# AlBH₂O in a plasma: bounds proved in Lean

## Problem

I want rigorous lower and upper bounds on the ground-state energy of the molecule AlBH₂O (SMILES O[B]=[AlH]) in a plasma, in hartree. Between every two charges, 1/r becomes exp(−μr)/r, as in Debye's theory, with μ = 0.16 per bohr. Otherwise the Hamiltonian is the nonrelativistic Coulomb one, with fixed point nuclei, and the energy includes their repulsion. The Lean file below gives their positions in bohr.

## Result

The exact value is between -325.37981 and -321.05882. The bounds differ by 1.3% of the size of the lower one.

## The claim in Lean 4

```lean
import Mathlib

open MeasureTheory

abbrev Space := EuclideanSpace ℝ (Fin 3)

/-- `N` quantum particles: their masses, their potential energy, and a condition on their wave function. -/
structure Particles (N : ℕ) where
  mass : Fin N → ℝ
  potential : (Fin N → Space) → ℝ
  Allowed : ((Fin N → Space) → ℝ) → Prop

def Particles.IsState {N : ℕ} (S : Particles N) (ψ : (Fin N → Space) → ℝ) : Prop :=
  ContDiff ℝ (⊤ : ℕ∞) ψ ∧ HasCompactSupport ψ ∧ S.Allowed ψ ∧ ∫ x, ψ x ^ 2 = 1

noncomputable def kinetic {N : ℕ} (mass : Fin N → ℝ) (ψ : (Fin N → Space) → ℝ)
    (x : Fin N → Space) : ℝ :=
  ∑ i, ∑ k, fderiv ℝ ψ x (Pi.single i (EuclideanSpace.single k 1)) ^ 2 / (2 * mass i)

noncomputable def Particles.energy {N : ℕ} (S : Particles N) (ψ : (Fin N → Space) → ℝ) : ℝ :=
  ∫ x, (kinetic S.mass ψ x + S.potential x * ψ x ^ 2)

noncomputable def Particles.groundEnergy {N : ℕ} (S : Particles N) : ℝ :=
  sInf (S.energy '' {ψ | S.IsState ψ})

/-- The Pauli principle for electrons, of which the first `up` have spin up and the rest spin down. -/
def Pauli {N : ℕ} (up : ℕ) (ψ : (Fin N → Space) → ℝ) : Prop :=
  ∀ i j : Fin N, i ≠ j → (i.val < up ↔ j.val < up) → ∀ x, ψ (x ∘ Equiv.swap i j) = -ψ x

/-- The Coulomb energy of electrons at `x`, among nuclei given as (charge, position). -/
noncomputable def coulomb {N : ℕ} (nuclei : List (ℝ × Space)) (x : Fin N → Space) : ℝ :=
  ∑ i, ((∑ j ∈ Finset.Iio i, 1 / ‖x i - x j‖) - (nuclei.map fun n => n.1 / ‖x i - n.2‖).sum)

/-- The Coulomb repulsion of the nuclei, with each pair counted once. -/
noncomputable def nuclearRepulsion : List (ℝ × Space) → ℝ
  | [] => 0
  | n :: rest => (rest.map fun m => n.1 * m.1 / ‖n.2 - m.2‖).sum + nuclearRepulsion rest

/-- `N` electrons, `up` of them with spin up, among fixed nuclei. -/
noncomputable def molecule (N up : ℕ) (nuclei : List (ℝ × Space)) : Particles N where
  mass _ := 1
  potential x := coulomb nuclei x + nuclearRepulsion nuclei
  Allowed := Pauli up

/-- The same particles, with a further condition on their wave function. -/
def Particles.restrict {N : ℕ} (S : Particles N) (P : ((Fin N → Space) → ℝ) → Prop) : Particles N :=
  { S with Allowed := fun ψ => S.Allowed ψ ∧ P ψ }

/-- The same particles, with `V` added to their potential energy. -/
def Particles.perturb {N : ℕ} (S : Particles N) (V : (Fin N → Space) → ℝ) : Particles N :=
  { S with potential := fun x => S.potential x + V x }

/-- The energy levels, by the min-max principle. They are counted from 0, with multiplicity. -/
noncomputable def Particles.level {N : ℕ} (S : Particles N) (k : ℕ) : ℝ :=
  sInf {E | ∃ ψ : Fin (k + 1) → (Fin N → Space) → ℝ, ∀ c : Fin (k + 1) → ℝ, ∑ a, c a ^ 2 = 1 →
    S.IsState (∑ a, c a • ψ a) ∧ S.energy (∑ a, c a • ψ a) ≤ E}

noncomputable def mean {N : ℕ} (f ψ : (Fin N → Space) → ℝ) : ℝ :=
  ∫ x, f x * ψ x ^ 2

/-- The value of `A` in the ground state, or its least value if there are several: the lower limit of
`A ψ` as the energy of `ψ` tends to the lowest. -/
noncomputable def Particles.groundValue {N : ℕ} (S : Particles N) (A : ((Fin N → Space) → ℝ) → ℝ) : ℝ :=
  sSup {a | ∃ ε > 0, ∀ ψ, S.IsState ψ → S.energy ψ ≤ S.groundEnergy + ε → a ≤ A ψ}

/-- The repulsion of the nuclei, if two unit charges a distance `r` apart have the energy `v r`. -/
noncomputable def screenedRepulsion (v : ℝ → ℝ) : List (ℝ × Space) → ℝ
  | [] => 0
  | n :: rest => (rest.map fun m => n.1 * m.1 * v ‖n.2 - m.2‖).sum + screenedRepulsion v rest

/-- `molecule`, with `v r` in place of every `1 / r`. -/
noncomputable def screened (v : ℝ → ℝ) (N up : ℕ) (nuclei : List (ℝ × Space)) : Particles N where
  mass _ := 1
  potential x := screenedRepulsion v nuclei +
    ∑ i, ((∑ j ∈ Finset.Iio i, v ‖x i - x j‖) - (nuclei.map fun n => n.1 * v ‖x i - n.2‖).sum)
  Allowed := Pauli up

noncomputable def nuclei : List (ℝ × Space) :=
  [(8, !₂[0.179, -0.01, 3.606]), (5, !₂[0.05, -0.217, 1.123]), (13, !₂[-0.012, 0.238, -2.643]),
   (1, !₂[-1.415, 0.085, 4.515]), (1, !₂[-0.113, -2.019, -4.617])]

noncomputable def quantity : ℝ :=
  (screened (fun r => Real.exp (-0.16 * r) / r) 28 14 nuclei).groundEnergy

def Claim (bound : ℝ) : Prop :=
  bound ≤ quantity
```

## Numerical facts

These assertions were checked in ball arithmetic. The proof assumes them, as the proposition `Facts` about exact real numbers, with their definitions in the namespace `Numerics`. A body of `...` stands for an array in the certificate.

```python
# Left out here: 73 repetitive lines, which define qm_gauss_derivative, qm_gauss_coefficient, qm_boys_down, qm_hermite_coulomb, qm_expansion, qm_product, qm_overlap, qm_slopes, qm_triple, qm_oscillator, kd, tri.

# The integral of x^n exp(-p (x - m)^2).
def mrec(k: Nat, n: Nat, h: Real, m: Real, a: Real, b: Real) -> Real:
    return b if k == 0 else mrec(k - 1, n + 1, h, m, b, m * b + n * h * a)

def mom1(n: Nat, p: Real, m: Real) -> Real:
    return mrec(n, 0, 1 / (2 * p), m, 0, sqrt(pi / p))

def momP(p: Real, q: Real, b: Real) -> Real:
    return p + b - b * b / (q + b)

def momA(p: Real, q: Real, b: Real, l: Real, n: Nat) -> Real:
    P = momP(p, q, b)
    m = l * (1 + b / (q + b)) / (2 * P)
    return exp(l * l / (4 * (q + b)) + P * m * m) * mom1(n, P, m)

def momB(q: Real, b: Real, l: Real, j: Nat, k: Nat) -> Real:
    return choose(j, k) * (b / (q + b)) ** k * mom1(j - k, q + b, l / (2 * (q + b)))

def nZ(a: Nat) -> Real:
    return real(8) if a == 0 else real(5) if a == 1 else real(13) if a == 2 else real(1)

def cXd(a: Nat, k: Nat) -> Real: ...

def pick(k: Nat, x: Real, y: Real, z: Real) -> Real:
    return x if k == 0 else y if k == 1 else z

# Centres. The first five are the nuclei.
def cX(a: Nat, k: Nat) -> Real:
    return (pick(k, 0.179, -0.01, 3.606) if a == 0 else pick(k, 0.05, -0.217, 1.123) if a == 1 else pick(k, -0.012, 0.238, -2.643) if a == 2
        else pick(k, -1.415, 0.085, 4.515) if a == 3 else pick(k, -0.113, -2.019, -4.617) if a == 4 else cXd(a, k))

def nCen() -> Nat: ...

@table(nCen(), 3)
def CX(a: Nat, k: Nat) -> Real:
    return cX(a, k)

def yuk(r: Real) -> Real:
    return exp(-0.16 * r) / r

def ylam(s: Real) -> Real:
    return 0.08 / sqrt(s) + 1 / (2 * s)

# The value at an end s of a cell, with midpoint m, of a line below c exp(-a s).
def glow(c: Real, a: Real, m: Real, s: Real) -> Real:
    return max(c, 0) * (exp(-a * m) * (1 - a * (s - m))) + min(c, 0) * exp(-a * s)

def nL() -> Nat: ...
def cL(k: Nat) -> Real: ...
def aL(k: Nat) -> Real: ...
def nR() -> Nat: ...
def cR(k: Nat) -> Real: ...
def bR(k: Nat) -> Real: ...
def kc0() -> Real: ...
def kn() -> Nat: ...
def ks(i: Nat) -> Real: ...

def kl1(m: Real, s: Real) -> Real:
    return yuk(sqrt(m)) * (1 - ylam(m) * (s - m)) + kc0() + sum(glow(-cL(k), aL(k), m, s) for k in range(nL()))

def kl2(m: Real, s: Real) -> Real:
    return sum(glow(cR(k), bR(k), m, s) for k in range(nR()))

def kok(x: Real, y: Real) -> Real:
    return min(y - 0.000000001, x * y - 1.000002)

assert 0 < kn() and ks(0) == 0 and 0 < nR() and bR(0) <= 0
assert all(0 < cL(k) and 0 < aL(k) for k in range(nL()))
assert all(bR(0) <= bR(k) for k in range(nR()))
assert all(0 < ks(i) + ks(i + 1) and all(0 <= kok(kl1((ks(i) + ks(i + 1)) / 2, ks(i + j)), kl2((ks(i) + ks(i + 1)) / 2, ks(i + j))) for j in range(2)) for i in range(kn()))
assert 0 <= kok(kc0() - sum(cL(k) * exp(-aL(k) * ks(kn())) for k in range(nL())),
    sum((cR(k) if k == 0 else min(cR(k), 0)) * exp(-bR(k) * ks(kn())) for k in range(nR())))

# The windows.
def wk() -> Real: ...
def wp(a: Nat) -> Real: ...
def wm(a: Nat) -> Real: ...

assert all(0 < wp(a) and 0 < wm(a) for a in range(3))
assert 1 <= wm(0) * wp(1) * exp(2 * wk() * (CX(0, 2) - CX(1, 2))) and 1 <= wm(1) * wp(2) * exp(2 * wk() * (CX(1, 2) - CX(2, 2))) and wp(1) * wm(1) <= 0.000001

# Radial factors exp(-rA |x - CX(rC)|^2). The first nV make up the potential, and the first nAct of those are treated exactly.
def nRad() -> Nat: ...
def rA(r: Nat) -> Real: ...
def rC(r: Nat) -> Nat: ...
def nV() -> Nat: ...
def nAct() -> Nat: ...
def vF(v: Nat) -> Real: ...
def vD(v: Nat) -> Real: ...
def vE(v: Nat) -> Real: ...
def vLam(v: Nat) -> Real: ...
def fn(k: Nat) -> Nat: ...
def fl(k: Nat, i: Nat) -> Nat: ...
def fq(k: Nat, i: Nat) -> Real: ...
def kap() -> Real: ...
def hd(a: Nat) -> Real: ...

assert all(0 <= rA(r) for r in range(nV())) and nAct() <= nV() and 0 < nAct() and rA(0) == 0

@table(nV())
def vM(v: Nat) -> Real:
    return sum(cL(k) * fq(k, i) if fl(k, i) == v else 0 for k in range(nL()) for i in range(fn(k))) + (kap() if v == 0 else 0)

def vAct(v: Nat) -> Real:
    return vD(v) + vM(v) if v < nAct() else 0

def vDel(v: Nat) -> Real:
    return -nZ(rC(v)) * vF(v) + (-vD(v) if v < nAct() else vM(v))

assert all(0 <= vF(v) and 0 <= vE(v) and 0 < vLam(v) and (rC(v) < 5 or (vF(v) == 0 and vDel(v) == 0)) for v in range(nV()))

@table(3, 5, nV())
def rc(w: Nat, a: Nat, v: Nat) -> Real:
    return pick(w, vE(v) + vDel(v), vE(v) - vDel(v), vF(v)) if rC(v) == a else 0

def rlow(w: Nat, a: Nat, m: Real, s: Real) -> Real:
    return sum(0 if rc(w, a, v) == 0 else glow(rc(w, a, v), rA(v), m, s) for v in range(nV()))

def en() -> Nat: ...
def es(i: Nat) -> Real: ...
def yn(a: Nat) -> Nat: ...
def ys(a: Nat, i: Nat) -> Real: ...

assert 0 < en() and es(0) == 0
assert all(0 <= rlow(w, a, (es(i) + es(i + 1)) / 2, es(i + j)) for i in range(en()) for j in range(2) for w in range(2) for a in range(5))
assert all(0 <= sum(rc(w, a, v) if rA(v) == 0 else min(rc(w, a, v), 0) * exp(-rA(v) * es(en())) for v in range(nV())) for w in range(2) for a in range(5))
assert all(0 < yn(a) and 0 <= hd(a) and ys(a, 0) <= hd(a) ** 2 and 0 < ys(a, yn(a)) and yuk(sqrt(ys(a, yn(a)))) <= sum(rc(2, a, v) if rA(v) == 0 else 0 for v in range(nV())) for a in range(5))
assert all(0 < ys(a, i) and ys(a, i) <= ys(a, i + 1) and all(
    yuk(sqrt(ys(a, i))) * exp(-ylam(ys(a, i + 1)) * (ys(a, i + j) - ys(a, i))) <= hd(a) / ys(a, i + 1) + rlow(2, a, (ys(a, i) + ys(a, i + 1)) / 2, ys(a, i + j))
    for j in range(2)) for a in range(5) for i in range(yn(a)))

# Plain Cartesian Gaussians: nT trial functions, then the fragments' primitives, and from nF on a cloud of nJ round ones.
def nT() -> Nat: ...
def nF() -> Nat: ...
def nJ() -> Nat: ...
def pr(j: Nat) -> Nat: ...
def pl(j: Nat, k: Nat) -> Nat: ...
def jc(j: Nat) -> Real: ...
def theta() -> Real: ...
nP = nF() + nJ()

assert nT() <= nF() and all(0 < rA(pr(j)) for j in range(nP)) and all(0 <= jc(j) and all(pl(nF() + j, k) == 0 for k in range(3)) for j in range(nJ()))

def pov(a: Nat, b: Nat) -> Real:
    return prod(qm_overlap(rA(pr(a)), CX(rC(pr(a)), x), pl(a, x), rA(pr(b)), CX(rC(pr(b)), x), pl(b, x)) for x in range(3))

@table(nF(), nF())
def pS(a: Nat, b: Nat) -> Real:
    return pov(a, b)

def vC(v: Nat) -> Real:
    return vE(v) * (1 + 1 / vLam(v))

# boys(n + k, x), from f = boys(n, x) and e = exp(-x).
def bup(k: Nat, n: Nat, x: Real, e: Real, f: Real) -> Real:
    return f if k == 0 else bup(k - 1, n + 1, x, e, ((2 * real(n) + 1) * f - e) / (2 * x))

def boys0(x: Real) -> Real:
    return 0 if x < 1.00001 else erf(sqrt(x)) * sqrt(pi / x) / 2

def boysn(n: Nat, x: Real, f: Real) -> Real:
    return boys(n, x) if x < 1.00001 else f if n == 0 else bup(n, 0, x, exp(-x), f)

# Hermite Gaussians, in shells, and their interaction through 1 / r plus u_kn Gaussians.
def u_kn() -> Nat: ...
def u_kc(k: Nat) -> Real: ...
def u_ka(k: Nat) -> Real: ...
def u_ns() -> Nat: ...
def u_s1(s: Nat) -> Nat: ...
def u_s2(s: Nat) -> Nat: ...
def u_sL(s: Nat) -> Nat: ...
def u_row(s: Nat) -> Nat: ...
def u_nr() -> Nat: ...
def u_rs(r: Nat) -> Nat: ...
def u_nh() -> Nat: ...
def u_hs(h: Nat) -> Nat: ...
def u_hl(h: Nat, k: Nat) -> Nat: ...

@table(u_ns())
def u_p(s: Nat) -> Real:
    return rA(u_s1(s)) + rA(u_s2(s))

@table(u_ns(), 3)
def u_P(s: Nat, k: Nat) -> Real:
    return (rA(u_s1(s)) * CX(rC(u_s1(s)), k) + rA(u_s2(s)) * CX(rC(u_s2(s)), k)) / u_p(s)

assert all(0 <= u_ka(k) for k in range(u_kn()))
assert all(0 < u_p(u_hs(h)) and u_hl(h, 0) + u_hl(h, 1) + u_hl(h, 2) <= u_sL(u_hs(h)) and all(u_rs(u_row(u_hs(h)) + n) == u_hs(h) for n in range(2 * u_sL(u_hs(h)) + 1))
    and all(u_hs(g) <= u_hs(h) and u_sL(u_hs(g)) <= u_sL(u_hs(h)) for g in range(h + 1)) for h in range(u_nh()))

def u_rho(s: Nat, u: Nat) -> Real:
    return u_p(s) * u_p(u) / (u_p(s) + u_p(u))

def u_d2(s: Nat, u: Nat) -> Real:
    return sum((u_P(s, k) - u_P(u, k)) ** 2 for k in range(3))

@table(u_ns(), u_ns())
def u_B(s: Nat, u: Nat) -> Real:
    return boys0(u_rho(s, u) * u_d2(s, u)) if u <= s else 0

u_pi2 = 2 * pi ** 2

def u_Fn(s: Nat, u: Nat, n: Nat) -> Real:
    r = u_rho(s, u)
    d = u_d2(s, u)
    w = sqrt(pi / (u_p(s) + u_p(u)))
    def term(k: Nat) -> Real:
        e = r * u_ka(k) / (r + u_ka(k))
        return u_kc(k) * w ** 3 * sqrt(pi / (r + u_ka(k))) ** 3 * ((-2 * e) ** n * exp(-e * d))
    return u_pi2 * w / (u_p(s) * u_p(u)) * ((-2 * r) ** n * boysn(n, r * d, u_B(s, u))) + sum(term(k) for k in range(u_kn()))

@table(u_nr(), u_ns())
def u_F(r: Nat, u: Nat) -> Real:
    return u_Fn(u_rs(r), u, r - u_row(u_rs(r))) if u <= u_rs(r) and r - u_row(u_rs(r)) <= u_sL(u_rs(r)) + u_sL(u) else 0

def u_R(t: Nat, u: Nat, v: Nat, r: Nat, s: Nat, x: Real, y: Real, z: Real) -> Real:
    return ((u_F(r, s) if v == 0 else z * u_R(t, u, v - 1, r + 1, s, x, y, z) if v == 1 else z * u_R(t, u, v - 1, r + 1, s, x, y, z) + (v - 1) * u_R(t, u, v - 2, r + 1, s, x, y, z))
        if u == 0 else y * u_R(t, u - 1, v, r + 1, s, x, y, z) if u == 1 else y * u_R(t, u - 1, v, r + 1, s, x, y, z) + (u - 1) * u_R(t, u - 2, v, r + 1, s, x, y, z)
        ) if t == 0 else x * u_R(t - 1, u, v, r + 1, s, x, y, z) if t == 1 else x * u_R(t - 1, u, v, r + 1, s, x, y, z) + (t - 1) * u_R(t - 2, u, v, r + 1, s, x, y, z)

def u_K0(h: Nat, g: Nat) -> Real:
    s = u_hs(h)
    u = u_hs(g)
    x = u_R(u_hl(h, 0) + u_hl(g, 0), u_hl(h, 1) + u_hl(g, 1), u_hl(h, 2) + u_hl(g, 2), u_row(s), u, u_P(s, 0) - u_P(u, 0), u_P(s, 1) - u_P(u, 1), u_P(s, 2) - u_P(u, 2))
    return x if (u_hl(g, 0) + u_hl(g, 1) + u_hl(g, 2)) % 2 == 0 else -x

# The lower triangle, folded into a rectangle.
def u_K1(i: Nat, j: Nat) -> Real:
    return u_K0(i, j) if j <= i else u_K0(u_nh() - 1 - i, u_nh() - j)

def u_fi(h: Nat, g: Nat) -> Nat:
    return max(h, g) if 2 * max(h, g) < u_nh() else u_nh() - 1 - max(h, g)

def u_fj(h: Nat, g: Nat) -> Nat:
    return min(h, g) if 2 * max(h, g) < u_nh() else u_nh() - min(h, g)

# The upper bound: configuration interaction with double excitations.
def un() -> Nat: ...
def ur(a: Nat) -> Nat: ...
def ul(a: Nat, k: Nat) -> Nat: ...
def uv() -> Nat: ...
def uC(i: Nat, a: Nat) -> Real: ...
uo = 14 + uv()

assert all(0 < rA(ur(a)) for a in range(un()))

# Gaussians below the Yukawa potential, and 1 / r plus Gaussians above it.
def wn() -> Nat: ...
def wc(k: Nat) -> Real: ...
def wa(k: Nat) -> Real: ...
def wm1() -> Nat: ...
def ws1(i: Nat) -> Real: ...
def wm2() -> Nat: ...
def ws2(i: Nat) -> Real: ...

def wl1(m: Real, s: Real) -> Real:
    return yuk(sqrt(m)) * (1 - ylam(m) * (s - m)) + sum(glow(-wc(k), wa(k), m, s) for k in range(wn()))

assert 0 < wm1() and ws1(0) == 0 and all(0 <= wa(k) for k in range(wn())) and sum(wc(k) if wa(k) == 0 else max(wc(k), 0) * exp(-wa(k) * ws1(wm1())) for k in range(wn())) <= 0
assert all(0 < ws1(i) + ws1(i + 1) and all(0 <= wl1((ws1(i) + ws1(i + 1)) / 2, ws1(i + j)) for j in range(2)) for i in range(wm1()))
assert 0 < wm2() and ws2(0) == 0 and all(u_ka(k) == 0 or u_kc(k) <= 0 for k in range(u_kn())) and 0 <= sum(u_kc(k) * exp(-u_ka(k) * ws2(wm2()) ** 2) for k in range(u_kn())) and 0 <= ws2(wm2())
assert all(0 <= ws2(i) and ws2(i) <= ws2(i + 1) and (exp(-0.16 * ws2(i + 1)) - 1) / ws2(i + 1) <= sum(u_kc(k) * exp(-u_ka(k) * ws2(i) ** 2) for k in range(u_kn())) for i in range(wm2()))

@table(un(), un())
def uS(a: Nat, b: Nat) -> Real:
    return prod(qm_overlap(rA(ur(a)), CX(rC(ur(a)), x), ul(a, x), rA(ur(b)), CX(rC(ur(b)), x), ul(b, x)) for x in range(3))

@table(un(), un())
def uKin(a: Nat, b: Nat) -> Real:
    return sum(prod(qm_slopes(rA(ur(a)), CX(rC(ur(a)), x), ul(a, x), rA(ur(b)), CX(rC(ur(b)), x), ul(b, x)) if x == k
        else qm_overlap(rA(ur(a)), CX(rC(ur(a)), x), ul(a, x), rA(ur(b)), CX(rC(ur(b)), x), ul(b, x)) for x in range(3)) / 2 for k in range(3))

@table(un(), un())
def uh0(a: Nat, b: Nat) -> Real:
    return uKin(a, b) + sum(-nZ(n) * wc(k) * prod(qm_triple(rA(ur(a)), CX(rC(ur(a)), x), ul(a, x), rA(ur(b)), CX(rC(ur(b)), x), ul(b, x), wa(k), CX(n, x), 0) for x in range(3))
        for n in range(5) for k in range(wn())) if b <= a else 0

@table(uo, un())
def uSC(i: Nat, p: Nat) -> Real:
    return sum(uS(p, q) * uC(i, q) for q in range(un()))

@table(uo, uo)
def uW(i: Nat, j: Nat) -> Real:
    return sum(uC(j, p) * uSC(i, p) for p in range(un())) - sum(uW(k, j) * uW(k, i) / uW(k, k) for k in range(i))

@table(uo, un())
def uU(i: Nat, p: Nat) -> Real:
    return (uC(i, p) - sum(uW(k, i) / sqrt(uW(k, k)) * uU(k, p) for k in range(i))) / sqrt(uW(i, i))

assert all(0 < uW(i, i) for i in range(uo))

@table(uo, un())
def uhU(j: Nat, a: Nat) -> Real:
    return sum(uU(j, b) * uh0(max(a, b), min(a, b)) for b in range(un()))

def uh(i: Nat, j: Nat) -> Real:
    return sum(uU(i, a) * uhU(j, a) for a in range(un()))

# Products of two primitives, in Hermite Gaussians.
def unp() -> Nat: ...
def ua(l: Nat) -> Nat: ...
def ub(l: Nat) -> Nat: ...
def upr(a: Nat, b: Nat) -> Nat: ...
def um(l: Nat) -> Nat: ...
def umx() -> Nat: ...
def unz(l: Nat, j: Nat) -> Nat: ...

def uL(l: Nat, k: Nat) -> Nat:
    return ul(ua(l), k) + ul(ub(l), k) + 1

def upos(l: Nat, t: Nat, u: Nat, v: Nat) -> Nat:
    return (t * uL(l, 1) + u) * uL(l, 2) + v

assert all(upr(a, b) < unp() and ((ua(upr(a, b)) == a and ub(upr(a, b)) == b) or (ua(upr(a, b)) == b and ub(upr(a, b)) == a)) for a in range(un()) for b in range(un()))
assert all(unz(l, j) < u_nh() for l in range(unp()) for j in range(um(l)))
assert all(upos(l, t, u, v) < um(l) and u_s1(u_hs(unz(l, upos(l, t, u, v)))) == ur(ua(l)) and u_s2(u_hs(unz(l, upos(l, t, u, v)))) == ur(ub(l))
    and u_hl(unz(l, upos(l, t, u, v)), 0) == t and u_hl(unz(l, upos(l, t, u, v)), 1) == u and u_hl(unz(l, upos(l, t, u, v)), 2) == v
    for l in range(unp()) for t in range(uL(l, 0)) for u in range(uL(l, 1)) for v in range(uL(l, 2)))

@table(unp(), umx())
def uc(l: Nat, j: Nat) -> Real:
    def E(k: Nat, t: Nat) -> Real:
        return qm_product(rA(ur(ua(l))), CX(rC(ur(ua(l))), k), ul(ua(l), k), rA(ur(ub(l))), CX(rC(ur(ub(l))), k), ul(ub(l), k), t)
    return sum(real(1) * E(0, t) * E(1, u) * E(2, v) if upos(l, t, u, v) == j else 0 for i in range(1) for t in range(uL(l, 0)) for u in range(uL(l, 1)) for v in range(uL(l, 2)))

# The amplitudes. Each group of occupied orbitals has its own virtual ones.
def ng() -> Nat: ...
def go(i: Nat) -> Nat: ...
def gv(a: Nat) -> Nat: ...
def vn(g: Nat) -> Nat: ...
def vm(g: Nat, c: Nat) -> Nat: ...
def uTd(i: Nat, j: Nat, a: Nat, b: Nat) -> Real: ...

@table(14, 14, uv(), uv())
def uT(i: Nat, j: Nat, a: Nat, b: Nat) -> Real:
    return (uTd(i, j, a, b) + uTd(j, i, b, a)) / 16384

@table(14, 14, uv(), uv())
def uTt(i: Nat, j: Nat, a: Nat, b: Nat) -> Real:
    return 2 * uT(i, j, a, b) - uT(i, j, b, a)

assert all(go(i) < ng() for i in range(14)) and all(all(vm(g, c) < uv() for c in range(vn(g))) and
    all(gv(a) != g or sum(1 if vm(g, c) == a else 0 for c in range(vn(g))) == 1 for a in range(uv())) for g in range(ng()))
assert all((go(j) == go(i) and gv(a) == go(i) and gv(b) == go(i)) or uT(i, j, a, b) == 0 for i in range(14) for j in range(14) for a in range(uv()) for b in range(uv()))

@table(14, uv(), 14, uv())
def uA(i: Nat, a: Nat, j: Nat, b: Nat) -> Real:
    return 2 * (sum(sum(uTt(i, k, a, vm(go(i), c)) * uT(j, k, b, vm(go(i), c)) for c in range(vn(go(i)))) if go(k) == go(i) else 0 for k in range(14))
        if go(j) == go(i) and gv(a) == go(i) and gv(b) == go(i) else 0)

@table(14, uv(), 14, uv())
def uB(i: Nat, a: Nat, j: Nat, b: Nat) -> Real:
    return 2 * (sum(sum(uTt(k, i, a, vm(go(i), c)) * uT(k, j, b, vm(go(i), c)) for c in range(vn(go(i)))) if go(k) == go(i) else 0 for k in range(14))
        if go(j) == go(i) and gv(a) == go(i) and gv(b) == go(i) else 0)

@table(14, uv(), 14, uv())
def uY(i: Nat, a: Nat, j: Nat, b: Nat) -> Real:
    return 2 * (sum(sum(uTt(i, k, a, vm(go(i), c)) * uTt(j, k, b, vm(go(i), c)) for c in range(vn(go(i)))) if go(k) == go(i) else 0 for k in range(14))
        if go(j) == go(i) and gv(a) == go(i) and gv(b) == go(i) else 0)

uN = 1 + sum(uA(i, a, i, a) for i in range(14) for a in range(uv())) / 2

@table(14, 14)
def uho(i: Nat, j: Nat) -> Real:
    return sum(uA(j, a, i, a) for a in range(uv()))

@table(uv(), uv())
def ugv(a: Nat, b: Nat) -> Real:
    return sum(uA(i, a, i, b) for i in range(14))

def uO(j: Nat, l: Nat, i: Nat, k: Nat) -> Real:
    return 2 * sum(sum(uTt(j, l, a, b) * uT(i, k, a, b) for b in range(uv())) if go(l) == go(j) and go(k) == go(i) and gv(a) == go(i) and gv(a) == go(j) else 0 for a in range(uv()))

def uGJ(i: Nat, j: Nat, a: Nat, b: Nat) -> Real:
    return 2 * kd(i, j) * ugv(a, b) - uB(j, a, i, b) - uA(j, a, i, b)

def uGK(i: Nat, j: Nat, a: Nat, b: Nat) -> Real:
    return uY(i, a, j, b) - kd(i, j) * ugv(a, b) + 2 * uTt(j, i, b, a)

assert all((go(i) == go(j) and (i == j or gv(b) == go(i)) and gv(a) == gv(b)) or (uGJ(i, j, a, b) == 0 and uGK(i, j, a, b) == 0)
    for i in range(14) for j in range(14) for a in range(uv()) for b in range(uv()))

# For the repulsion between excited electrons, each virtual orbital is uU0, on a short list of primitives, plus a small rest.
def uU0(a: Nat, p: Nat) -> Real: ...
def dom(g: Nat, p: Nat) -> Nat: ...
def lnp(g: Nat) -> Nat: ...
def lpa(g: Nat, i: Nat) -> Nat: ...
def lpb(g: Nat, i: Nat) -> Nat: ...
def lpw(g: Nat, i: Nat) -> Nat: ...
def lep(s: Nat, i: Nat, j: Nat) -> Real: ...
def lZ(s: Nat, i: Nat, j: Nat) -> Real: ...

assert all(all(dom(g, p) == 1 or uU0(vm(g, c), p) == 0 for c in range(vn(g)) for p in range(un())) and all(lpa(g, i) < un() and lpb(g, i) < un() for i in range(lnp(g))) and
    all(not (dom(g, a) == 1 and dom(g, b) == 1) or sum((lpw(g, i) if lpa(g, i) == a and lpb(g, i) == b else 0) + (lpw(g, i) if lpb(g, i) == a and lpa(g, i) == b else 0) for i in range(lnp(g))) == 2
    for a in range(un()) for b in range(un())) for g in range(ng()))
assert all(0 < lep(s, i, j) and 0 < lZ(s, i, j) for s in range(2) for i in range(14) for j in range(14))

@table(3, uv(), un())
def lU(w: Nat, a: Nat, p: Nat) -> Real:
    return uU(14 + a, p) - uU0(a, p) if w == 0 else uU(14 + a, p) + uU0(a, p)

@table(3, uv(), un())
def lSU(w: Nat, b: Nat, p: Nat) -> Real:
    return sum(lU(w, b, q) * (uKin(p, q) if w == 2 else uS(p, q)) for q in range(un()))

@table(3, uv(), uv())
def lS(w: Nat, a: Nat, b: Nat) -> Real:
    return sum(lU(w, a, p) * lSU(w, b, p) for p in range(un()))

assert 0 < uN
lcon = sum(max(u_kc(k), 0) for k in range(u_kn()))

# These are only for Lean. yE below is the same, with tables that are freed afterwards.
def xK(i: Nat, j: Nat) -> Real:
    return u_K1(i, j)

def xHalf(h: Nat, l: Nat) -> Real:
    return sum(uc(l, j) * xK(u_fi(h, unz(l, j)), u_fj(h, unz(l, j))) for j in range(um(l)))

def xQ1(h: Nat, p: Nat, i: Nat) -> Real:
    return sum(uU(i, q) * xHalf(h, upr(q, p)) for q in range(un()))

def xQ2(i: Nat, p: Nat, l: Nat) -> Real:
    return sum(uc(l, j) * xQ1(unz(l, j), p, i) for j in range(um(l)))

def xJ(i: Nat, j: Nat, l: Nat) -> Real:
    return sum(uU(j, p) * xQ2(i, p, l) for p in range(un()))

def xX(i: Nat, j: Nat, p: Nat, q: Nat) -> Real:
    return sum(uU(j, r) * xQ2(i, p, upr(r, q)) for r in range(un())) if go(i) == go(j) else 0

def xJH(i: Nat, j: Nat, b: Nat, p: Nat) -> Real:
    return sum(uU(b, q) * xJ(i, j, upr(p, q)) for q in range(un())) if b < 14 or (go(i) == go(j) and (i == j or gv(b - 14) == go(i))) else 0

def xXH(i: Nat, j: Nat, b: Nat, p: Nat) -> Real:
    return sum(uU(14 + b, q) * xX(i, j, p, q) for q in range(un())) if go(i) == go(j) and (i == j or gv(b) == go(i)) else 0

def xrr(g: Nat, s: Nat, m: Nat, n: Nat) -> Real:
    def eri(l: Nat, k: Nat) -> Real:
        return sum(uc(l, j) * xHalf(unz(l, j), k) for j in range(um(l)))
    return eri(upr(lpa(g, m), lpa(g, n)), upr(lpb(g, m), lpb(g, n))) + (1 if s == 0 else -1) * eri(upr(lpa(g, m), lpb(g, n)), upr(lpb(g, m), lpa(g, n)))

def xR(g: Nat, s: Nat, m: Nat, n: Nat) -> Real:
    return xrr(g, s, m, n) if n <= m else 0

def xT(g: Nat, s: Nat, i: Nat, j: Nat, a: Nat, b: Nat) -> Real:
    return uT(i, j, vm(g, a), vm(g, b)) + (1 if s == 0 else -1) * uT(i, j, vm(g, b), vm(g, a))

def xTU(g: Nat, s: Nat, i: Nat, j: Nat, p: Nat, b: Nat) -> Real:
    return sum(uU0(vm(g, a), p) * xT(g, s, i, j, a, b) for a in range(vn(g)))

def xz(g: Nat, s: Nat, i: Nat, j: Nat, m: Nat) -> Real:
    return lpw(g, m) * sum(uU0(vm(g, b), lpb(g, m)) * xTU(g, s, i, j, lpa(g, m), b) for b in range(vn(g)))

def xA(g: Nat, s: Nat, i: Nat, j: Nat, b: Nat, d: Nat) -> Real:
    return lS(2, vm(g, b), vm(g, d)) / lZ(s, i, j) + (lZ(s, i, j) / 2 + lcon) * lS(1, vm(g, b), vm(g, d))

def xpair(g: Nat, s: Nat, i: Nat, j: Nat) -> Real:
    return (1 + lep(s, i, j)) * sum(xz(g, s, i, j, m) * (sum(xR(g, s, m, n) * xz(g, s, i, j, n) for n in range(m)) + xrr(g, s, m, m) * xz(g, s, i, j, m) / 2) for m in range(lnp(g))) + (
        1 + 1 / lep(s, i, j)) * sum(sum(lS(0, vm(g, a), vm(g, c)) * xT(g, s, i, j, c, d) for c in range(vn(g))) * sum(xT(g, s, i, j, a, b) * xA(g, s, i, j, b, d) for b in range(vn(g)))
        for a in range(vn(g)) for d in range(vn(g)))

def xlad(g: Nat, s: Nat) -> Real:
    return sum((real(1) if j == i else real(2)) * xpair(g, s, i, j) if go(i) == g and go(j) == g and (s == 0 or j != i) else 0 for i in range(14) for j in range(i + 1))

def xE() -> Real:
    return (sum(uh(i, j) * (2 * kd(i, j) * uN - uho(i, j)) for i in range(14) for j in range(14)) + sum(uh(14 + a, 14 + b) * ugv(a, b) for a in range(uv()) for b in range(uv()))
        + sum(sum(uU(i, p) * xJH(k, l, j, p) for p in range(un())) * (2 * kd(i, j) * (2 * kd(k, l) * uN - uho(k, l)) - kd(l, i) * (2 * kd(k, j) * uN - uho(k, j))
            - 2 * kd(k, l) * uho(i, j) + kd(k, j) * uho(i, l) + uO(j, l, i, k)) for k in range(14) for l in range(14) for i in range(14) for j in range(14)) / 2
        + sum(sum(uU(14 + a, p) * xJH(i, j, 14 + b, p) for p in range(un())) * uGJ(i, j, a, b) + sum(uU(14 + a, p) * xXH(i, j, b, p) for p in range(un())) * uGK(i, j, a, b)
            if go(i) == go(j) and (i == j or gv(b) == go(i)) and gv(a) == gv(b) else 0 for i in range(14) for j in range(14) for a in range(uv()) for b in range(uv()))
        + show(sum((xlad(g, 0) + 3 * xlad(g, 1)) / 4 for g in range(ng()))))

def yE() -> Real:
    @table(u_nh() // 2 + 1, u_nh() + 1)
    def yK(i: Nat, j: Nat) -> Real:
        return u_K1(i, j)
    @table(u_nh(), unp())
    def yHalf(h: Nat, l: Nat) -> Real:
        return sum(uc(l, j) * yK(u_fi(h, unz(l, j)), u_fj(h, unz(l, j))) for j in range(um(l)))
    @table(u_nh(), un(), 14)
    def yQ1(h: Nat, p: Nat, i: Nat) -> Real:
        return sum(uU(i, q) * yHalf(h, upr(q, p)) for q in range(un()))
    @table(14, un(), unp())
    def yQ2(i: Nat, p: Nat, l: Nat) -> Real:
        return sum(uc(l, j) * yQ1(unz(l, j), p, i) for j in range(um(l)))
    @table(14, 14, unp())
    def yJ(i: Nat, j: Nat, l: Nat) -> Real:
        return sum(uU(j, p) * yQ2(i, p, l) for p in range(un()))
    @table(14, 14, un(), un())
    def yX(i: Nat, j: Nat, p: Nat, q: Nat) -> Real:
        return sum(uU(j, r) * yQ2(i, p, upr(r, q)) for r in range(un())) if go(i) == go(j) else 0
    @table(14, 14, uo, un())
    def yJH(i: Nat, j: Nat, b: Nat, p: Nat) -> Real:
        return sum(uU(b, q) * yJ(i, j, upr(p, q)) for q in range(un())) if b < 14 or (go(i) == go(j) and (i == j or gv(b - 14) == go(i))) else 0
    @table(14, 14, uv(), un())
    def yXH(i: Nat, j: Nat, b: Nat, p: Nat) -> Real:
        return sum(uU(14 + b, q) * yX(i, j, p, q) for q in range(un())) if go(i) == go(j) and (i == j or gv(b) == go(i)) else 0
    def ylad(g: Nat, s: Nat) -> Real:
        def yrr(m: Nat, n: Nat) -> Real:
            def eri(l: Nat, k: Nat) -> Real:
                return sum(uc(l, j) * yHalf(unz(l, j), k) for j in range(um(l)))
            return eri(upr(lpa(g, m), lpa(g, n)), upr(lpb(g, m), lpb(g, n))) + (1 if s == 0 else -1) * eri(upr(lpa(g, m), lpb(g, n)), upr(lpb(g, m), lpa(g, n)))
        @table(lnp(g), lnp(g))
        def yR(m: Nat, n: Nat) -> Real:
            return yrr(m, n) if n <= m else 0
        def ypair(i: Nat, j: Nat) -> Real:
            @table(vn(g), vn(g))
            def yT(a: Nat, b: Nat) -> Real:
                return uT(i, j, vm(g, a), vm(g, b)) + (1 if s == 0 else -1) * uT(i, j, vm(g, b), vm(g, a))
            @table(un(), vn(g))
            def yTU(p: Nat, b: Nat) -> Real:
                return sum(uU0(vm(g, a), p) * yT(a, b) for a in range(vn(g)))
            @table(lnp(g))
            def yz(m: Nat) -> Real:
                return lpw(g, m) * sum(uU0(vm(g, b), lpb(g, m)) * yTU(lpa(g, m), b) for b in range(vn(g)))
            @table(vn(g), vn(g))
            def yA(b: Nat, d: Nat) -> Real:
                return lS(2, vm(g, b), vm(g, d)) / lZ(s, i, j) + (lZ(s, i, j) / 2 + lcon) * lS(1, vm(g, b), vm(g, d))
            return (1 + lep(s, i, j)) * sum(yz(m) * (sum(yR(m, n) * yz(n) for n in range(m)) + yrr(m, m) * yz(m) / 2) for m in range(lnp(g))) + (
                1 + 1 / lep(s, i, j)) * sum(sum(lS(0, vm(g, a), vm(g, c)) * yT(c, d) for c in range(vn(g))) * sum(yT(a, b) * yA(b, d) for b in range(vn(g)))
                for a in range(vn(g)) for d in range(vn(g)))
        return sum((real(1) if j == i else real(2)) * ypair(i, j) if go(i) == g and go(j) == g and (s == 0 or j != i) else 0 for i in range(14) for j in range(i + 1))
    return (sum(uh(i, j) * (2 * kd(i, j) * uN - uho(i, j)) for i in range(14) for j in range(14)) + sum(uh(14 + a, 14 + b) * ugv(a, b) for a in range(uv()) for b in range(uv()))
        + sum(sum(uU(i, p) * yJH(k, l, j, p) for p in range(un())) * (2 * kd(i, j) * (2 * kd(k, l) * uN - uho(k, l)) - kd(l, i) * (2 * kd(k, j) * uN - uho(k, j))
            - 2 * kd(k, l) * uho(i, j) + kd(k, j) * uho(i, l) + uO(j, l, i, k)) for k in range(14) for l in range(14) for i in range(14) for j in range(14)) / 2
        + sum(sum(uU(14 + a, p) * yJH(i, j, 14 + b, p) for p in range(un())) * uGJ(i, j, a, b) + sum(uU(14 + a, p) * yXH(i, j, b, p) for p in range(un())) * uGK(i, j, a, b)
            if go(i) == go(j) and (i == j or gv(b) == go(i)) and gv(a) == gv(b) else 0 for i in range(14) for j in range(14) for a in range(uv()) for b in range(uv()))
        + show(sum((ylad(g, 0) + 3 * ylad(g, 1)) / 4 for g in range(ng()))))

upper = sum(nZ(a) * nZ(b) * yuk(sqrt(sum((CX(a, k) - CX(b, k)) ** 2 for k in range(3)))) for b in range(5) for a in range(b)) + yE() / uN

# Fixed-point arithmetic, which is faster than balls.
@table(64)
def p2(k: Nat) -> Nat:
    return 2 ** k

def floor2(k: Nat, n: Nat, x: Real) -> Nat:
    return n if k == 0 else floor2(k - 1, n if x < n + p2(k - 1) else n + p2(k - 1), x)

# x + 2^61, rounded.
def fix(x: Real) -> Nat:
    return floor2(62, 0, x + 2305843009213693952.3)

def fbad(n: Nat) -> Nat:
    return (1 - n) + (n - 4611686018427387902)

def fmul(a: Nat, b: Nat) -> Nat:
    return a // 2147483648 * (b // 2147483648) + (a // 2147483648 * (b % 2147483648) + a % 2147483648 * (b // 2147483648)) // 2147483648

def fshift(n: Nat, s: Nat) -> Nat:
    return 2305843009213693952 - (2305843009213693952 - n) // p2(s) if n < 2305843009213693952 else 2305843009213693952 + (n - 2305843009213693952) // p2(s)

# An atom's fragment: n active and k external orbitals, in nc parity classes.
def o_n() -> Nat: ...
def o_k() -> Nat: ...
def o_nc() -> Nat: ...
def o_nax() -> Nat: ...
def o_mx() -> Nat: ...
def o_cm(a: Nat) -> Nat: ...
def o_xo(c: Nat, d: Nat) -> Nat: ...
def o_par(c: Nat, x: Nat) -> Nat: ...
def o_cnt(c: Nat) -> Nat: ...
def o_mem(c: Nat, j: Nat) -> Nat: ...
def o_pos(a: Nat) -> Nat: ...
def o_Cnt(c: Nat) -> Nat: ...
def o_Mem(c: Nat, j: Nat) -> Nat: ...
def o_cls(r: Nat, p: Nat, q: Nat) -> Nat: ...
def o_ex(a: Nat) -> Real: ...
def o_l(a: Nat, x: Nat) -> Nat: ...
def o_U(i: Nat, a: Nat) -> Real: ...
def o_se(a: Nat) -> Real: ...
def o_b(a: Nat, p: Nat) -> Real: ...
def o_c(a: Nat, p: Nat) -> Real: ...
def o_w(a: Nat, p: Nat, q: Nat) -> Real: ...
def o_tq(r: Nat, p: Nat, q: Nat, j: Nat) -> Real: ...
def o_zd(m: Nat, a: Nat, j: Nat) -> Real: ...
def o_zr(a: Nat, b: Nat) -> Real: ...
def o_zc(m: Nat) -> Real: ...
def o_PP(a: Nat, b: Nat, p: Nat, q: Nat) -> Real: ...
o_M = o_n() + o_k()

assert all(0 < o_ex(a) and o_cm(a) < o_nc() and all(o_l(a, x) % 2 == o_par(o_cm(a), x) for x in range(o_nax())) and all(o_cm(i) == o_cm(a) or o_U(i, a) == 0 for i in range(o_M)) for a in range(o_M))
assert all(all(o_mem(c, j) < o_k() and o_cm(o_n() + o_mem(c, j)) == c and o_pos(o_mem(c, j)) == j for j in range(o_cnt(c))) and
    all(o_cm(o_n() + a) != c or sum(1 if o_mem(c, j) == a else 0 for j in range(o_cnt(c))) == 1 for a in range(o_k())) for c in range(o_nc()))
assert all(all(o_Mem(c, j) < o_M for j in range(o_Cnt(c))) and
    all(o_cm(a) != c or sum(1 if o_Mem(c, j) == a else 0 for j in range(o_Cnt(c))) == 1 for a in range(o_M)) for c in range(o_nc()))
assert all(all(0 < o_w(a, p, q) for q in range(o_n())) and sum(1 / o_w(a, p, q) for q in range(o_n())) <= 1 for a in range(o_k()) for p in range(o_n()))

@table(o_M, o_M)
def o_S(a: Nat, b: Nat) -> Real:
    return prod(qm_overlap(o_ex(a), CX(0, x), o_l(a, x), o_ex(b), CX(0, x), o_l(b, x)) for x in range(3))

@table(o_M, o_M)
def o_SU(j: Nat, a: Nat) -> Real:
    return sum(o_U(j, b) * o_S(a, b) for b in range(o_M))

assert psd(o_M, lambda i, j: kd(i, j) - sum(o_U(i, a) * o_SU(j, a) for a in range(o_M)))

def o_zq(a: Nat, b: Nat, p: Nat, q: Nat) -> Real:
    return o_zr(a, b) * o_zc(tri(p, q)) * (o_zd(tri(p, q), a, o_pos(b)) if q < p or (p == q and b <= a) else o_zd(tri(p, q), b, o_pos(a))) * o_se(a) / (o_se(a) ** 2 + o_se(b) ** 2)

@table(o_M, o_n(), o_n())
def o_cl(r: Nat, p: Nat, q: Nat) -> Nat:
    return o_cls(r, p, q) % o_nc()

@table(o_M, o_n(), o_n(), o_mx())
def o_T(r: Nat, p: Nat, q: Nat, j: Nat) -> Real:
    return (o_tq(r, p, q, j) if r < o_n() else o_zq(o_mem(o_cl(r, p, q), j), r - o_n(), p, q)) if j < o_cnt(o_cl(r, p, q)) else 0

def o_cs(r: Nat, p: Nat, q: Nat) -> Nat:
    return o_cl(r, max(p, q), min(p, q))

@table(o_M, o_n(), o_n(), o_mx())
def o_TU(r: Nat, p: Nat, q: Nat, j: Nat) -> Real:
    return 2 * o_T(r, p, q, j) - o_T(r, q, p, j)

def o_tt(r: Nat, p: Nat, q: Nat, a: Nat, s: Nat, t: Nat) -> Real:
    return sum(o_T(r, p, q, j) * o_T(a, s, t, j) for j in range(o_cnt(o_cs(r, p, q)))) if o_cs(r, p, q) == o_cs(a, s, t) else 0

def o_uu(r: Nat, p: Nat, q: Nat, a: Nat, s: Nat, t: Nat) -> Real:
    return sum(o_TU(r, p, q, j) * o_TU(a, s, t, j) for j in range(o_cnt(o_cs(r, p, q)))) if o_cs(r, p, q) == o_cs(a, s, t) else 0

def o_tu(r: Nat, p: Nat, q: Nat, a: Nat, s: Nat, t: Nat) -> Real:
    return sum(o_T(r, p, q, j) * o_TU(a, s, t, j) for j in range(o_cnt(o_cs(r, p, q)))) if o_cs(r, p, q) == o_cs(a, s, t) else 0

def o_wt(a: Nat) -> Real:
    return real(1) if a < o_n() else real(2)

@table(o_M, o_n(), o_n(), o_n())
def o_A2(a: Nat, r: Nat, p: Nat, q: Nat) -> Real:
    return sum(o_tt(p, r, s, a, q, s) for s in range(o_n()))

@table(o_M, o_n(), o_n(), o_n())
def o_TV(a: Nat, r: Nat, p: Nat, q: Nat) -> Real:
    return o_wt(a) * ((sum(o_uu(q, s, r, a, s, p) for s in range(o_n())) - o_A2(a, r, q, p)) / 2 - o_A2(a, r, p, q)) + 2 * sum(
        (o_b(o_mem(o_cs(a, q, p), j), r) - o_c(o_mem(o_cs(a, q, p), j), r)) * o_T(a, q, p, j) for j in range(o_cnt(o_cs(a, q, p))))

@table(o_n(), o_n(), o_n(), o_n())
def o_A1(p: Nat, q: Nat, s: Nat, t: Nat) -> Real:
    return sum(o_tt(r, p, q, r, s, t) for r in range(o_M)) if s <= p else 0

def o_TA(p: Nat, q: Nat, s: Nat, t: Nat) -> Real:
    return o_A1(p, q, s, t) if s <= p else o_A1(s, t, p, q)

def o_TH(a: Nat, r: Nat) -> Real:
    return o_wt(a) * sum(o_tu(r, p, q, a, p, q) for p in range(o_n()) for q in range(o_n())) + 2 * sum(
        o_c(o_mem(o_cs(a, s, r), j), s) * o_TU(a, s, r, j) for s in range(o_n()) for j in range(o_cnt(o_cs(a, s, r))))

@table(o_nc(), o_n(), o_n(), o_mx())
def o_ww(c: Nat, p: Nat, q: Nat, j: Nat) -> Real:
    return o_w(o_mem(c, j), p, q) + 1 / 24

@table(o_k(), o_k())
def o_C1(a: Nat, r: Nat) -> Real:
    return sum((sum(o_ww(o_cs(o_n() + a, p, q), p, q, j) * (o_TU(o_n() + a, p, q, j) * o_TU(o_n() + r, p, q, j) + 2 * (o_T(o_n() + a, q, p, j) * o_T(o_n() + r, q, p, j)))
        for j in range(o_cnt(o_cs(o_n() + a, p, q)))) if o_cs(o_n() + a, p, q) == o_cs(o_n() + r, p, q) else 0) for p in range(o_n()) for q in range(o_n())) if r <= a else 0

def o_TC(a: Nat, r: Nat) -> Real:
    return o_C1(a, r) if r <= a else o_C1(r, a)

@table(o_M, o_M)
def o_H1(a: Nat, r: Nat) -> Real:
    return (o_TH(a, r) + (sum(o_b(i, a) * o_b(i, r) - o_c(i, a) * o_c(i, r) for i in range(o_k())) if a < o_n() else 2 * o_se(a - o_n()) * o_b(a - o_n(), r)) if r < o_n()
        else 0 if a < o_n() else o_TC(a - o_n(), r - o_n()) + kd(a, r) * o_se(a - o_n()) ** 2)

o_c1 = 2 * sum(o_c(i, p) ** 2 for i in range(o_k()) for p in range(o_n()))

def o_t(a: Nat, r: Nat, p: Nat, q: Nat) -> Real:
    return o_T(r, p, q, o_pos(a)) if o_cm(o_n() + a) == o_cs(r, p, q) else 0

def o_Y(a: Nat, r: Nat, p: Nat, q: Nat) -> Real:
    return (o_PP(a, r, p, q) if r < o_n() else 0) if a < o_n() else o_se(a - o_n()) * o_t(a - o_n(), r, p, q) + (o_TV(a, r, p, q) / 2 if r < o_n() else 0)

def o_Z(a: Nat, b: Nat, p: Nat, q: Nat) -> Real:
    return o_Y(a, b, p, q) + o_Y(b, a, q, p)

# The columns of Z, in terms of the primitives.
def o_cx() -> Nat: ...
def o_cn(c: Nat) -> Nat: ...
def o_cp(c: Nat, m: Nat) -> Nat: ...
def o_cq(c: Nat, m: Nat) -> Nat: ...
def o_cc(p: Nat, q: Nat) -> Nat: ...
def o_col(p: Nat, q: Nat) -> Nat: ...

assert all(o_cc(p, q) < o_nc() and o_col(p, q) < o_cn(o_cc(p, q)) and o_cp(o_cc(p, q), o_col(p, q)) == max(p, q) and o_cq(o_cc(p, q), o_col(p, q)) == min(p, q) for p in range(o_n()) for q in range(o_n()))
assert all(o_cm(b) == o_xo(o_cm(a), c) or o_Z(a, b, o_cp(c, m), o_cq(c, m)) == 0 for c in range(o_nc()) for m in range(o_cn(c)) for a in range(o_M) for b in range(o_M))

@table(o_nc(), o_cx(), o_M, o_mx())
def o_ZT(c: Nat, m: Nat, a: Nat, j: Nat) -> Real:
    return o_Z(a, o_Mem(o_xo(o_cm(a), c), j), o_cp(c, m), o_cq(c, m)) if m < o_cn(c) else 0

@table(o_nc(), o_cx(), o_M, o_mx())
def o_ZH(c: Nat, m: Nat, a: Nat, j: Nat) -> Real:
    return sum(o_U(o_Mem(o_cm(a), i), a) * o_ZT(c, m, o_Mem(o_cm(a), i), j) for i in range(o_Cnt(o_cm(a)))) if m < o_cn(c) and j < o_Cnt(o_xo(o_cm(a), c)) else 0

def o_W(c: Nat, m: Nat, a: Nat, b: Nat) -> Real:
    return sum(o_U(o_Mem(o_cm(b), j), b) * o_ZH(c, m, a, j) for j in range(o_Cnt(o_cm(b))))

# Integrals of the reciprocal of the interaction.
def o_ns() -> Nat: ...
def o_s1(s: Nat) -> Nat: ...
def o_s2(s: Nat) -> Nat: ...
def o_lm() -> Nat: ...
def o_nd() -> Nat: ...
def o_ds(d: Nat) -> Nat: ...
def o_dl(d: Nat, x: Nat) -> Nat: ...
def o_id(a: Nat, b: Nat) -> Nat: ...

def o_ps(s: Nat) -> Real:
    return o_ex(o_s1(s)) + o_ex(o_s2(s))

assert all(o_ds(o_id(a, b)) < o_ns() and o_ps(o_ds(o_id(a, b))) == o_ex(a) + o_ex(b) and all(o_dl(o_id(a, b), x) == o_l(a, x) + o_l(b, x) for x in range(3)) for a in range(o_M) for b in range(o_M))
assert all(0 < o_ps(u) + bR(t) and 0 < momP(o_ps(s), o_ps(u), bR(t)) for s in range(o_ns()) for u in range(o_ns()) for t in range(nR()))
assert 0 < o_nc() and (o_nax() == 2 or (o_nax() == 3 and wp(0) == wm(0)))
assert all(c == d or 0 < sum((o_par(a, x) + o_par(o_xo(a, c), x) + o_par(b, x) + o_par(o_xo(b, d), x)) % 2 for x in range(o_nax()))
    for c in range(o_nc()) for d in range(o_nc()) for a in range(o_nc()) for b in range(o_nc()))

def o_np(c: Nat) -> Nat: ...
def o_pa(c: Nat, i: Nat) -> Nat: ...
def o_pb(c: Nat, i: Nat) -> Nat: ...
def o_pw(c: Nat, i: Nat) -> Nat: ...
def o_Gd(c: Nat, s: Nat, m: Nat, o: Nat) -> Real: ...
def o_eps() -> Real: ...

assert all(o_pa(c, i) < o_M and o_pb(c, i) < o_M and o_cm(o_pb(c, i)) == o_xo(o_cm(o_pa(c, i)), c) and o_cm(o_pa(c, i)) == o_xo(o_cm(o_pb(c, i)), c) for c in range(o_nc()) for i in range(o_np(c)))
assert all(o_cm(b) != o_xo(o_cm(a), c) or sum((o_pw(c, i) if o_pa(c, i) == a and o_pb(c, i) == b else 0) + (o_pw(c, i) if o_pb(c, i) == a and o_pa(c, i) == b else 0) for i in range(o_np(c))) == 2
    for c in range(o_nc()) for a in range(o_M) for b in range(o_M))

def o_me(i: Nat) -> Nat: ...
def o_pk(c: Nat, i: Nat) -> Nat: ...
def o_zs(c: Nat, s: Nat, m: Nat) -> Real: ...

def o_errs() -> Real:
    @table(3, o_ns(), o_ns(), nR(), 2 * o_lm())
    def mA(w: Nat, s: Nat, u: Nat, t: Nat, i: Nat) -> Real:
        return momA(o_ps(s), o_ps(u), bR(t), pick(w, 0, wk(), -wk()), i)
    @table(3, o_ns(), nR(), o_lm(), o_lm())
    def mB(w: Nat, u: Nat, t: Nat, j: Nat, i: Nat) -> Real:
        return momB(o_ps(u), bR(t), pick(w, 0, wk(), -wk()), j, i)
    def m2(w: Nat, s: Nat, u: Nat, i: Nat, j: Nat, t: Nat) -> Real:
        return sum(mA(w, s, u, t, i + h) * mB(w, u, t, j, h) for h in range(j + 1))
    @table(o_ns(), o_ns(), o_lm(), o_lm(), nR())
    def mX(s: Nat, u: Nat, i: Nat, j: Nat, t: Nat) -> Real:
        return m2(0, s, u, i, j, t)
    @table(o_ns(), o_ns(), o_lm(), o_lm(), nR())
    def mZ(s: Nat, u: Nat, i: Nat, j: Nat, t: Nat) -> Real:
        return cR(t) * (mX(s, u, i, j, t) + wp(0) * m2(1, s, u, i, j, t) + wm(0) * m2(2, s, u, i, j, t))
    @table(o_nd(), o_nd())
    def Mq(d: Nat, e: Nat) -> Nat:
        return fix(sum(mX(o_ds(d), o_ds(e), o_dl(d, 0), o_dl(e, 0), t) * mX(o_ds(d), o_ds(e), o_dl(d, 1), o_dl(e, 1), t) * mZ(o_ds(d), o_ds(e), o_dl(d, 2), o_dl(e, 2), t)
            for t in range(nR())) * real(2) ** o_me(tri(d, e))) if sum((o_dl(d, x) + o_dl(e, x)) % 2 for x in range(o_nax())) == 0 else 2305843009213693952
    def rq(d: Nat, e: Nat, k: Nat) -> Nat:
        return fshift(Mq(d, e), o_me(tri(d, e)) - k)
    def rbad(d: Nat, e: Nat, k: Nat) -> Nat:
        return fbad(Mq(d, e)) + (k - o_me(tri(d, e)))
    def err(c: Nat, s: Nat) -> Real:
        def dr(i: Nat, j: Nat) -> Nat:
            return rq(o_id(o_pa(c, i), o_pa(c, j)), o_id(o_pb(c, i), o_pb(c, j)), o_pk(c, i) + o_pk(c, j))
        def xr(i: Nat, j: Nat) -> Nat:
            return rq(o_id(o_pa(c, i), o_pb(c, j)), o_id(o_pb(c, i), o_pa(c, j)), o_pk(c, i) + o_pk(c, j))
        @table(o_cn(c), o_np(c))
        def z(m: Nat, i: Nat) -> Real:
            return o_pw(c, i) * (o_W(c, m, o_pa(c, i), o_pb(c, i)) + (1 if s == 0 else -1) * o_W(c, m, o_pb(c, i), o_pa(c, i))) / (real(2) ** o_pk(c, i) * o_zs(c, s, m))
        @table(o_cn(c), o_np(c))
        def q(m: Nat, i: Nat) -> Nat:
            return fix(z(m, i))
        @table(o_np(c), o_np(c))
        def R(i: Nat, j: Nat) -> Nat:
            return (dr(i, j) + xr(i, j) if s == 0 else dr(i, j) + (4611686018427387904 - xr(i, j))) if j <= i else 0
        @table(o_np(c))
        def Rs(i: Nat) -> Real:
            return sum(real(R(i, j)) for j in range(i))
        @table(o_np(c) // 64 + 1, o_cn(c))
        def qs(b: Nat, m: Nat) -> Real:
            return sum(real(q(m, j)) for j in range(64 * b))
        @table(o_np(c), o_cn(c))
        def RZ(i: Nat, m: Nat) -> Real:
            return (4294967296 * real(sum(fmul(R(i, j), q(m, j)) // 4294967296 for j in range(i))) + real(sum(fmul(R(i, j), q(m, j)) % 4294967296 for j in range(i)))
                - Rs(i) / 2 - (qs(i // 64, m) + sum(real(q(m, 64 * (i // 64) + j)) for j in range(i % 64))) + real(i) * 2305843009213693952
                + (real(fmul(R(i, i), q(m, i))) - real(R(i, i)) / 2 - real(q(m, i)) + 2305843009213693952) / 2)
        @table(o_cn(c), o_cn(c))
        def L(m: Nat, o: Nat) -> Real:
            return sum(z(m, i) * RZ(i, o) for i in range(o_np(c)))
        @table(o_cn(c))
        def E(m: Nat) -> Real:
            return sum(abs(z(m, i)) * (6 * real(i) + 3) for i in range(o_np(c)))
        def one(m: Nat, o: Nat) -> Real:
            f = 576460752303423488 * o_zs(c, s, m) * o_zs(c, s, o)
            return abs(f * (L(m, o) + L(o, m)) - o_Gd(c, s, m, o)) + abs(f) * (E(m) + E(o))
        return sum(one(m, o) ** 8 for m in range(o_cn(c)) for o in range(o_cn(c))) + real(sum(sum(fbad(q(m, i)) for m in range(o_cn(c))) + sum(
            rbad(o_id(o_pa(c, i), o_pa(c, j)), o_id(o_pb(c, i), o_pb(c, j)), o_pk(c, i) + o_pk(c, j)) + rbad(o_id(o_pa(c, i), o_pb(c, j)), o_id(o_pb(c, i), o_pa(c, j)), o_pk(c, i) + o_pk(c, j))
            for j in range(i + 1)) for i in range(o_np(c))))
    return sum(err(i // 2, i % 2) for i in range(o_nc() * 2))

assert 0 <= o_eps() and show(o_errs()) <= o_eps() ** 8 and o_eps() ** 8 < 1 and all(0 < o_zs(c, s, m) for c in range(o_nc()) for s in range(2) for m in range(o_cn(c)))

def o_sg(p: Nat, q: Nat) -> Real:
    return 1 if q <= p else -1

def o_G(p: Nat, q: Nat, r: Nat, s: Nat) -> Real:
    return o_Gd(o_cc(p, q), 0, o_col(p, q), o_col(r, s)) + o_sg(p, q) * o_sg(r, s) * o_Gd(o_cc(p, q), 1, o_col(p, q), o_col(r, s)) if o_cc(r, s) == o_cc(p, q) else 0

def o_V(p: Nat, q: Nat, r: Nat, s: Nat) -> Real:
    return -1 * ((o_TV(p, q, r, s) + o_TA(p, q, r, s) - 2 * o_PP(p, q, r, s)) + (o_G(p, q, r, s) + 2 * o_eps() * o_n() * o_n() * (kd(p, r) * kd(q, s))) / 2)

# The P, Q and G conditions for the operator o_V.
def o_ym(w: Nat) -> Nat: ...
def o_yo(w: Nat) -> Nat: ...
def o_yd(i: Nat) -> Real: ...
def o_ix(w: Nat, p: Nat, q: Nat) -> Nat: ...
def o_sc(w: Nat, p: Nat, q: Nat) -> Real: ...
def o_sh(p: Nat, q: Nat) -> Real: ...
def o_eta() -> Real: ...

def o_y(w: Nat, i: Nat, j: Nat) -> Real:
    return o_yd(o_yo(w) + tri(i, j))

def o_yt(w: Nat, p: Nat, q: Nat, r: Nat, s: Nat) -> Real:
    return o_sc(w, p, q) * o_sc(w, r, s) * o_y(w, o_ix(w, p, q), o_ix(w, r, s))

def o_yq(p: Nat, q: Nat, r: Nat, s: Nat) -> Real:
    return o_yt(2, p, q, r, s) + o_yt(3, p, q, r, s)

def o_res(a: Nat, b: Nat, c: Nat, d: Nat) -> Real:
    return o_V(a, b, c, d) - o_yt(0, c, a, b, d) + 2 * o_yt(1, d, a, b, c) + o_yt(1, c, a, b, d) - o_yq(a, b, c, d) + o_eta() * (kd(a, c) * kd(b, d))

assert 0 <= o_eta() and all(o_ix(w, p, q) < o_ym(w) for w in range(4) for p in range(o_n()) for q in range(o_n()))
assert all(psd(o_ym(w), lambda i, j: o_y(w, i, j)) for w in range(4))
assert psd(o_n() * o_n(), lambda i, j: o_res(i // o_n(), i % o_n(), j // o_n(), j % o_n()) + o_res(i % o_n(), i // o_n(), j % o_n(), j // o_n()))

@table(o_n(), o_n())
def o_dh(a: Nat, b: Nat) -> Real:
    return sum(o_yt(0, p, a, p, b) + 3 * o_yt(1, p, a, p, b) - 2 * o_yq(p, a, p, b) - 2 * o_yq(a, p, b, p) + o_yq(p, a, b, p) + o_yq(a, p, p, b) + 2 * o_eta() * kd(a, b) for p in range(o_n())) - sum(
        o_sh(r, s) * (o_yt(0, a, b, r, s) + o_yt(0, r, s, a, b)) for r in range(o_n()) for s in range(o_n()))

o_dc = sum(4 * o_yq(p, q, p, q) - 2 * o_yq(p, q, q, p) + o_sh(p, q) * sum(o_sh(r, s) * o_yt(0, p, q, r, s) for r in range(o_n()) for s in range(o_n())) for p in range(o_n()) for q in range(o_n()))

# An atom's fragment: n active and k external orbitals, in nc parity classes.
def b_n() -> Nat: ...
def b_k() -> Nat: ...
def b_nc() -> Nat: ...
def b_nax() -> Nat: ...
def b_mx() -> Nat: ...
def b_cm(a: Nat) -> Nat: ...
def b_xo(c: Nat, d: Nat) -> Nat: ...
def b_par(c: Nat, x: Nat) -> Nat: ...
def b_cnt(c: Nat) -> Nat: ...
def b_mem(c: Nat, j: Nat) -> Nat: ...
def b_pos(a: Nat) -> Nat: ...
def b_Cnt(c: Nat) -> Nat: ...
def b_Mem(c: Nat, j: Nat) -> Nat: ...
def b_cls(r: Nat, p: Nat, q: Nat) -> Nat: ...
def b_ex(a: Nat) -> Real: ...
def b_l(a: Nat, x: Nat) -> Nat: ...
def b_U(i: Nat, a: Nat) -> Real: ...
def b_se(a: Nat) -> Real: ...
def b_b(a: Nat, p: Nat) -> Real: ...
def b_c(a: Nat, p: Nat) -> Real: ...
def b_w(a: Nat, p: Nat, q: Nat) -> Real: ...
def b_tq(r: Nat, p: Nat, q: Nat, j: Nat) -> Real: ...
def b_zd(m: Nat, a: Nat, j: Nat) -> Real: ...
def b_zr(a: Nat, b: Nat) -> Real: ...
def b_zc(m: Nat) -> Real: ...
def b_PP(a: Nat, b: Nat, p: Nat, q: Nat) -> Real: ...
b_M = b_n() + b_k()

assert all(0 < b_ex(a) and b_cm(a) < b_nc() and all(b_l(a, x) % 2 == b_par(b_cm(a), x) for x in range(b_nax())) and all(b_cm(i) == b_cm(a) or b_U(i, a) == 0 for i in range(b_M)) for a in range(b_M))
assert all(all(b_mem(c, j) < b_k() and b_cm(b_n() + b_mem(c, j)) == c and b_pos(b_mem(c, j)) == j for j in range(b_cnt(c))) and
    all(b_cm(b_n() + a) != c or sum(1 if b_mem(c, j) == a else 0 for j in range(b_cnt(c))) == 1 for a in range(b_k())) for c in range(b_nc()))
assert all(all(b_Mem(c, j) < b_M for j in range(b_Cnt(c))) and
    all(b_cm(a) != c or sum(1 if b_Mem(c, j) == a else 0 for j in range(b_Cnt(c))) == 1 for a in range(b_M)) for c in range(b_nc()))
assert all(all(0 < b_w(a, p, q) for q in range(b_n())) and sum(1 / b_w(a, p, q) for q in range(b_n())) <= 1 for a in range(b_k()) for p in range(b_n()))

@table(b_M, b_M)
def b_S(a: Nat, b: Nat) -> Real:
    return prod(qm_overlap(b_ex(a), CX(1, x), b_l(a, x), b_ex(b), CX(1, x), b_l(b, x)) for x in range(3))

@table(b_M, b_M)
def b_SU(j: Nat, a: Nat) -> Real:
    return sum(b_U(j, b) * b_S(a, b) for b in range(b_M))

assert psd(b_M, lambda i, j: kd(i, j) - sum(b_U(i, a) * b_SU(j, a) for a in range(b_M)))

def b_zq(a: Nat, b: Nat, p: Nat, q: Nat) -> Real:
    return b_zr(a, b) * b_zc(tri(p, q)) * (b_zd(tri(p, q), a, b_pos(b)) if q < p or (p == q and b <= a) else b_zd(tri(p, q), b, b_pos(a))) * b_se(a) / (b_se(a) ** 2 + b_se(b) ** 2)

@table(b_M, b_n(), b_n())
def b_cl(r: Nat, p: Nat, q: Nat) -> Nat:
    return b_cls(r, p, q) % b_nc()

@table(b_M, b_n(), b_n(), b_mx())
def b_T(r: Nat, p: Nat, q: Nat, j: Nat) -> Real:
    return (b_tq(r, p, q, j) if r < b_n() else b_zq(b_mem(b_cl(r, p, q), j), r - b_n(), p, q)) if j < b_cnt(b_cl(r, p, q)) else 0

def b_cs(r: Nat, p: Nat, q: Nat) -> Nat:
    return b_cl(r, max(p, q), min(p, q))

@table(b_M, b_n(), b_n(), b_mx())
def b_TU(r: Nat, p: Nat, q: Nat, j: Nat) -> Real:
    return 2 * b_T(r, p, q, j) - b_T(r, q, p, j)

def b_tt(r: Nat, p: Nat, q: Nat, a: Nat, s: Nat, t: Nat) -> Real:
    return sum(b_T(r, p, q, j) * b_T(a, s, t, j) for j in range(b_cnt(b_cs(r, p, q)))) if b_cs(r, p, q) == b_cs(a, s, t) else 0

def b_uu(r: Nat, p: Nat, q: Nat, a: Nat, s: Nat, t: Nat) -> Real:
    return sum(b_TU(r, p, q, j) * b_TU(a, s, t, j) for j in range(b_cnt(b_cs(r, p, q)))) if b_cs(r, p, q) == b_cs(a, s, t) else 0

def b_tu(r: Nat, p: Nat, q: Nat, a: Nat, s: Nat, t: Nat) -> Real:
    return sum(b_T(r, p, q, j) * b_TU(a, s, t, j) for j in range(b_cnt(b_cs(r, p, q)))) if b_cs(r, p, q) == b_cs(a, s, t) else 0

def b_wt(a: Nat) -> Real:
    return real(1) if a < b_n() else real(2)

@table(b_M, b_n(), b_n(), b_n())
def b_A2(a: Nat, r: Nat, p: Nat, q: Nat) -> Real:
    return sum(b_tt(p, r, s, a, q, s) for s in range(b_n()))

@table(b_M, b_n(), b_n(), b_n())
def b_TV(a: Nat, r: Nat, p: Nat, q: Nat) -> Real:
    return b_wt(a) * ((sum(b_uu(q, s, r, a, s, p) for s in range(b_n())) - b_A2(a, r, q, p)) / 2 - b_A2(a, r, p, q)) + 2 * sum(
        (b_b(b_mem(b_cs(a, q, p), j), r) - b_c(b_mem(b_cs(a, q, p), j), r)) * b_T(a, q, p, j) for j in range(b_cnt(b_cs(a, q, p))))

@table(b_n(), b_n(), b_n(), b_n())
def b_A1(p: Nat, q: Nat, s: Nat, t: Nat) -> Real:
    return sum(b_tt(r, p, q, r, s, t) for r in range(b_M)) if s <= p else 0

def b_TA(p: Nat, q: Nat, s: Nat, t: Nat) -> Real:
    return b_A1(p, q, s, t) if s <= p else b_A1(s, t, p, q)

def b_TH(a: Nat, r: Nat) -> Real:
    return b_wt(a) * sum(b_tu(r, p, q, a, p, q) for p in range(b_n()) for q in range(b_n())) + 2 * sum(
        b_c(b_mem(b_cs(a, s, r), j), s) * b_TU(a, s, r, j) for s in range(b_n()) for j in range(b_cnt(b_cs(a, s, r))))

@table(b_nc(), b_n(), b_n(), b_mx())
def b_ww(c: Nat, p: Nat, q: Nat, j: Nat) -> Real:
    return b_w(b_mem(c, j), p, q) + 1 / 24

@table(b_k(), b_k())
def b_C1(a: Nat, r: Nat) -> Real:
    return sum((sum(b_ww(b_cs(b_n() + a, p, q), p, q, j) * (b_TU(b_n() + a, p, q, j) * b_TU(b_n() + r, p, q, j) + 2 * (b_T(b_n() + a, q, p, j) * b_T(b_n() + r, q, p, j)))
        for j in range(b_cnt(b_cs(b_n() + a, p, q)))) if b_cs(b_n() + a, p, q) == b_cs(b_n() + r, p, q) else 0) for p in range(b_n()) for q in range(b_n())) if r <= a else 0

def b_TC(a: Nat, r: Nat) -> Real:
    return b_C1(a, r) if r <= a else b_C1(r, a)

@table(b_M, b_M)
def b_H1(a: Nat, r: Nat) -> Real:
    return (b_TH(a, r) + (sum(b_b(i, a) * b_b(i, r) - b_c(i, a) * b_c(i, r) for i in range(b_k())) if a < b_n() else 2 * b_se(a - b_n()) * b_b(a - b_n(), r)) if r < b_n()
        else 0 if a < b_n() else b_TC(a - b_n(), r - b_n()) + kd(a, r) * b_se(a - b_n()) ** 2)

b_c1 = 2 * sum(b_c(i, p) ** 2 for i in range(b_k()) for p in range(b_n()))

def b_t(a: Nat, r: Nat, p: Nat, q: Nat) -> Real:
    return b_T(r, p, q, b_pos(a)) if b_cm(b_n() + a) == b_cs(r, p, q) else 0

def b_Y(a: Nat, r: Nat, p: Nat, q: Nat) -> Real:
    return (b_PP(a, r, p, q) if r < b_n() else 0) if a < b_n() else b_se(a - b_n()) * b_t(a - b_n(), r, p, q) + (b_TV(a, r, p, q) / 2 if r < b_n() else 0)

def b_Z(a: Nat, b: Nat, p: Nat, q: Nat) -> Real:
    return b_Y(a, b, p, q) + b_Y(b, a, q, p)

# The columns of Z, in terms of the primitives.
def b_cx() -> Nat: ...
def b_cn(c: Nat) -> Nat: ...
def b_cp(c: Nat, m: Nat) -> Nat: ...
def b_cq(c: Nat, m: Nat) -> Nat: ...
def b_cc(p: Nat, q: Nat) -> Nat: ...
def b_col(p: Nat, q: Nat) -> Nat: ...

assert all(b_cc(p, q) < b_nc() and b_col(p, q) < b_cn(b_cc(p, q)) and b_cp(b_cc(p, q), b_col(p, q)) == max(p, q) and b_cq(b_cc(p, q), b_col(p, q)) == min(p, q) for p in range(b_n()) for q in range(b_n()))
assert all(b_cm(b) == b_xo(b_cm(a), c) or b_Z(a, b, b_cp(c, m), b_cq(c, m)) == 0 for c in range(b_nc()) for m in range(b_cn(c)) for a in range(b_M) for b in range(b_M))

@table(b_nc(), b_cx(), b_M, b_mx())
def b_ZT(c: Nat, m: Nat, a: Nat, j: Nat) -> Real:
    return b_Z(a, b_Mem(b_xo(b_cm(a), c), j), b_cp(c, m), b_cq(c, m)) if m < b_cn(c) else 0

@table(b_nc(), b_cx(), b_M, b_mx())
def b_ZH(c: Nat, m: Nat, a: Nat, j: Nat) -> Real:
    return sum(b_U(b_Mem(b_cm(a), i), a) * b_ZT(c, m, b_Mem(b_cm(a), i), j) for i in range(b_Cnt(b_cm(a)))) if m < b_cn(c) and j < b_Cnt(b_xo(b_cm(a), c)) else 0

def b_W(c: Nat, m: Nat, a: Nat, b: Nat) -> Real:
    return sum(b_U(b_Mem(b_cm(b), j), b) * b_ZH(c, m, a, j) for j in range(b_Cnt(b_cm(b))))

# Integrals of the reciprocal of the interaction.
def b_ns() -> Nat: ...
def b_s1(s: Nat) -> Nat: ...
def b_s2(s: Nat) -> Nat: ...
def b_lm() -> Nat: ...
def b_nd() -> Nat: ...
def b_ds(d: Nat) -> Nat: ...
def b_dl(d: Nat, x: Nat) -> Nat: ...
def b_id(a: Nat, b: Nat) -> Nat: ...

def b_ps(s: Nat) -> Real:
    return b_ex(b_s1(s)) + b_ex(b_s2(s))

assert all(b_ds(b_id(a, b)) < b_ns() and b_ps(b_ds(b_id(a, b))) == b_ex(a) + b_ex(b) and all(b_dl(b_id(a, b), x) == b_l(a, x) + b_l(b, x) for x in range(3)) for a in range(b_M) for b in range(b_M))
assert all(0 < b_ps(u) + bR(t) and 0 < momP(b_ps(s), b_ps(u), bR(t)) for s in range(b_ns()) for u in range(b_ns()) for t in range(nR()))
assert 0 < b_nc() and (b_nax() == 2 or (b_nax() == 3 and wp(1) == wm(1)))
assert all(c == d or 0 < sum((b_par(a, x) + b_par(b_xo(a, c), x) + b_par(b, x) + b_par(b_xo(b, d), x)) % 2 for x in range(b_nax()))
    for c in range(b_nc()) for d in range(b_nc()) for a in range(b_nc()) for b in range(b_nc()))

def b_np(c: Nat) -> Nat: ...
def b_pa(c: Nat, i: Nat) -> Nat: ...
def b_pb(c: Nat, i: Nat) -> Nat: ...
def b_pw(c: Nat, i: Nat) -> Nat: ...
def b_Gd(c: Nat, s: Nat, m: Nat, o: Nat) -> Real: ...
def b_eps() -> Real: ...

assert all(b_pa(c, i) < b_M and b_pb(c, i) < b_M and b_cm(b_pb(c, i)) == b_xo(b_cm(b_pa(c, i)), c) and b_cm(b_pa(c, i)) == b_xo(b_cm(b_pb(c, i)), c) for c in range(b_nc()) for i in range(b_np(c)))
assert all(b_cm(b) != b_xo(b_cm(a), c) or sum((b_pw(c, i) if b_pa(c, i) == a and b_pb(c, i) == b else 0) + (b_pw(c, i) if b_pb(c, i) == a and b_pa(c, i) == b else 0) for i in range(b_np(c))) == 2
    for c in range(b_nc()) for a in range(b_M) for b in range(b_M))

def b_me(i: Nat) -> Nat: ...
def b_pk(c: Nat, i: Nat) -> Nat: ...
def b_zs(c: Nat, s: Nat, m: Nat) -> Real: ...

def b_errs() -> Real:
    @table(3, b_ns(), b_ns(), nR(), 2 * b_lm())
    def mA(w: Nat, s: Nat, u: Nat, t: Nat, i: Nat) -> Real:
        return momA(b_ps(s), b_ps(u), bR(t), pick(w, 0, wk(), -wk()), i)
    @table(3, b_ns(), nR(), b_lm(), b_lm())
    def mB(w: Nat, u: Nat, t: Nat, j: Nat, i: Nat) -> Real:
        return momB(b_ps(u), bR(t), pick(w, 0, wk(), -wk()), j, i)
    def m2(w: Nat, s: Nat, u: Nat, i: Nat, j: Nat, t: Nat) -> Real:
        return sum(mA(w, s, u, t, i + h) * mB(w, u, t, j, h) for h in range(j + 1))
    @table(b_ns(), b_ns(), b_lm(), b_lm(), nR())
    def mX(s: Nat, u: Nat, i: Nat, j: Nat, t: Nat) -> Real:
        return m2(0, s, u, i, j, t)
    @table(b_ns(), b_ns(), b_lm(), b_lm(), nR())
    def mZ(s: Nat, u: Nat, i: Nat, j: Nat, t: Nat) -> Real:
        return cR(t) * (mX(s, u, i, j, t) + wp(1) * m2(1, s, u, i, j, t) + wm(1) * m2(2, s, u, i, j, t))
    @table(b_nd(), b_nd())
    def Mq(d: Nat, e: Nat) -> Nat:
        return fix(sum(mX(b_ds(d), b_ds(e), b_dl(d, 0), b_dl(e, 0), t) * mX(b_ds(d), b_ds(e), b_dl(d, 1), b_dl(e, 1), t) * mZ(b_ds(d), b_ds(e), b_dl(d, 2), b_dl(e, 2), t)
            for t in range(nR())) * real(2) ** b_me(tri(d, e))) if sum((b_dl(d, x) + b_dl(e, x)) % 2 for x in range(b_nax())) == 0 else 2305843009213693952
    def rq(d: Nat, e: Nat, k: Nat) -> Nat:
        return fshift(Mq(d, e), b_me(tri(d, e)) - k)
    def rbad(d: Nat, e: Nat, k: Nat) -> Nat:
        return fbad(Mq(d, e)) + (k - b_me(tri(d, e)))
    def err(c: Nat, s: Nat) -> Real:
        def dr(i: Nat, j: Nat) -> Nat:
            return rq(b_id(b_pa(c, i), b_pa(c, j)), b_id(b_pb(c, i), b_pb(c, j)), b_pk(c, i) + b_pk(c, j))
        def xr(i: Nat, j: Nat) -> Nat:
            return rq(b_id(b_pa(c, i), b_pb(c, j)), b_id(b_pb(c, i), b_pa(c, j)), b_pk(c, i) + b_pk(c, j))
        @table(b_cn(c), b_np(c))
        def z(m: Nat, i: Nat) -> Real:
            return b_pw(c, i) * (b_W(c, m, b_pa(c, i), b_pb(c, i)) + (1 if s == 0 else -1) * b_W(c, m, b_pb(c, i), b_pa(c, i))) / (real(2) ** b_pk(c, i) * b_zs(c, s, m))
        @table(b_cn(c), b_np(c))
        def q(m: Nat, i: Nat) -> Nat:
            return fix(z(m, i))
        @table(b_np(c), b_np(c))
        def R(i: Nat, j: Nat) -> Nat:
            return (dr(i, j) + xr(i, j) if s == 0 else dr(i, j) + (4611686018427387904 - xr(i, j))) if j <= i else 0
        @table(b_np(c))
        def Rs(i: Nat) -> Real:
            return sum(real(R(i, j)) for j in range(i))
        @table(b_np(c) // 64 + 1, b_cn(c))
        def qs(b: Nat, m: Nat) -> Real:
            return sum(real(q(m, j)) for j in range(64 * b))
        @table(b_np(c), b_cn(c))
        def RZ(i: Nat, m: Nat) -> Real:
            return (4294967296 * real(sum(fmul(R(i, j), q(m, j)) // 4294967296 for j in range(i))) + real(sum(fmul(R(i, j), q(m, j)) % 4294967296 for j in range(i)))
                - Rs(i) / 2 - (qs(i // 64, m) + sum(real(q(m, 64 * (i // 64) + j)) for j in range(i % 64))) + real(i) * 2305843009213693952
                + (real(fmul(R(i, i), q(m, i))) - real(R(i, i)) / 2 - real(q(m, i)) + 2305843009213693952) / 2)
        @table(b_cn(c), b_cn(c))
        def L(m: Nat, o: Nat) -> Real:
            return sum(z(m, i) * RZ(i, o) for i in range(b_np(c)))
        @table(b_cn(c))
        def E(m: Nat) -> Real:
            return sum(abs(z(m, i)) * (6 * real(i) + 3) for i in range(b_np(c)))
        def one(m: Nat, o: Nat) -> Real:
            f = 576460752303423488 * b_zs(c, s, m) * b_zs(c, s, o)
            return abs(f * (L(m, o) + L(o, m)) - b_Gd(c, s, m, o)) + abs(f) * (E(m) + E(o))
        return sum(one(m, o) ** 8 for m in range(b_cn(c)) for o in range(b_cn(c))) + real(sum(sum(fbad(q(m, i)) for m in range(b_cn(c))) + sum(
            rbad(b_id(b_pa(c, i), b_pa(c, j)), b_id(b_pb(c, i), b_pb(c, j)), b_pk(c, i) + b_pk(c, j)) + rbad(b_id(b_pa(c, i), b_pb(c, j)), b_id(b_pb(c, i), b_pa(c, j)), b_pk(c, i) + b_pk(c, j))
            for j in range(i + 1)) for i in range(b_np(c))))
    return sum(err(i // 2, i % 2) for i in range(b_nc() * 2))

assert 0 <= b_eps() and show(b_errs()) <= b_eps() ** 8 and b_eps() ** 8 < 1 and all(0 < b_zs(c, s, m) for c in range(b_nc()) for s in range(2) for m in range(b_cn(c)))

def b_sg(p: Nat, q: Nat) -> Real:
    return 1 if q <= p else -1

def b_G(p: Nat, q: Nat, r: Nat, s: Nat) -> Real:
    return b_Gd(b_cc(p, q), 0, b_col(p, q), b_col(r, s)) + b_sg(p, q) * b_sg(r, s) * b_Gd(b_cc(p, q), 1, b_col(p, q), b_col(r, s)) if b_cc(r, s) == b_cc(p, q) else 0

def b_V(p: Nat, q: Nat, r: Nat, s: Nat) -> Real:
    return -1 * ((b_TV(p, q, r, s) + b_TA(p, q, r, s) - 2 * b_PP(p, q, r, s)) + (b_G(p, q, r, s) + 2 * b_eps() * b_n() * b_n() * (kd(p, r) * kd(q, s))) / 2)

# The P, Q and G conditions for the operator b_V.
def b_ym(w: Nat) -> Nat: ...
def b_yo(w: Nat) -> Nat: ...
def b_yd(i: Nat) -> Real: ...
def b_ix(w: Nat, p: Nat, q: Nat) -> Nat: ...
def b_sc(w: Nat, p: Nat, q: Nat) -> Real: ...
def b_sh(p: Nat, q: Nat) -> Real: ...
def b_eta() -> Real: ...

def b_y(w: Nat, i: Nat, j: Nat) -> Real:
    return b_yd(b_yo(w) + tri(i, j))

def b_yt(w: Nat, p: Nat, q: Nat, r: Nat, s: Nat) -> Real:
    return b_sc(w, p, q) * b_sc(w, r, s) * b_y(w, b_ix(w, p, q), b_ix(w, r, s))

def b_yq(p: Nat, q: Nat, r: Nat, s: Nat) -> Real:
    return b_yt(2, p, q, r, s) + b_yt(3, p, q, r, s)

def b_res(a: Nat, b: Nat, c: Nat, d: Nat) -> Real:
    return b_V(a, b, c, d) - b_yt(0, c, a, b, d) + 2 * b_yt(1, d, a, b, c) + b_yt(1, c, a, b, d) - b_yq(a, b, c, d) + b_eta() * (kd(a, c) * kd(b, d))

assert 0 <= b_eta() and all(b_ix(w, p, q) < b_ym(w) for w in range(4) for p in range(b_n()) for q in range(b_n()))
assert all(psd(b_ym(w), lambda i, j: b_y(w, i, j)) for w in range(4))
assert psd(b_n() * b_n(), lambda i, j: b_res(i // b_n(), i % b_n(), j // b_n(), j % b_n()) + b_res(i % b_n(), i // b_n(), j % b_n(), j // b_n()))

@table(b_n(), b_n())
def b_dh(a: Nat, b: Nat) -> Real:
    return sum(b_yt(0, p, a, p, b) + 3 * b_yt(1, p, a, p, b) - 2 * b_yq(p, a, p, b) - 2 * b_yq(a, p, b, p) + b_yq(p, a, b, p) + b_yq(a, p, p, b) + 2 * b_eta() * kd(a, b) for p in range(b_n())) - sum(
        b_sh(r, s) * (b_yt(0, a, b, r, s) + b_yt(0, r, s, a, b)) for r in range(b_n()) for s in range(b_n()))

b_dc = sum(4 * b_yq(p, q, p, q) - 2 * b_yq(p, q, q, p) + b_sh(p, q) * sum(b_sh(r, s) * b_yt(0, p, q, r, s) for r in range(b_n()) for s in range(b_n())) for p in range(b_n()) for q in range(b_n()))

# An atom's fragment: n active and k external orbitals, in nc parity classes.
def a_n() -> Nat: ...
def a_k() -> Nat: ...
def a_nc() -> Nat: ...
def a_nax() -> Nat: ...
def a_mx() -> Nat: ...
def a_cm(a: Nat) -> Nat: ...
def a_xo(c: Nat, d: Nat) -> Nat: ...
def a_par(c: Nat, x: Nat) -> Nat: ...
def a_cnt(c: Nat) -> Nat: ...
def a_mem(c: Nat, j: Nat) -> Nat: ...
def a_pos(a: Nat) -> Nat: ...
def a_Cnt(c: Nat) -> Nat: ...
def a_Mem(c: Nat, j: Nat) -> Nat: ...
def a_cls(r: Nat, p: Nat, q: Nat) -> Nat: ...
def a_ex(a: Nat) -> Real: ...
def a_l(a: Nat, x: Nat) -> Nat: ...
def a_U(i: Nat, a: Nat) -> Real: ...
def a_se(a: Nat) -> Real: ...
def a_b(a: Nat, p: Nat) -> Real: ...
def a_c(a: Nat, p: Nat) -> Real: ...
def a_w(a: Nat, p: Nat, q: Nat) -> Real: ...
def a_tq(r: Nat, p: Nat, q: Nat, j: Nat) -> Real: ...
def a_zd(m: Nat, a: Nat, j: Nat) -> Real: ...
def a_zr(a: Nat, b: Nat) -> Real: ...
def a_zc(m: Nat) -> Real: ...
def a_PP(a: Nat, b: Nat, p: Nat, q: Nat) -> Real: ...
a_M = a_n() + a_k()

assert all(0 < a_ex(a) and a_cm(a) < a_nc() and all(a_l(a, x) % 2 == a_par(a_cm(a), x) for x in range(a_nax())) and all(a_cm(i) == a_cm(a) or a_U(i, a) == 0 for i in range(a_M)) for a in range(a_M))
assert all(all(a_mem(c, j) < a_k() and a_cm(a_n() + a_mem(c, j)) == c and a_pos(a_mem(c, j)) == j for j in range(a_cnt(c))) and
    all(a_cm(a_n() + a) != c or sum(1 if a_mem(c, j) == a else 0 for j in range(a_cnt(c))) == 1 for a in range(a_k())) for c in range(a_nc()))
assert all(all(a_Mem(c, j) < a_M for j in range(a_Cnt(c))) and
    all(a_cm(a) != c or sum(1 if a_Mem(c, j) == a else 0 for j in range(a_Cnt(c))) == 1 for a in range(a_M)) for c in range(a_nc()))
assert all(all(0 < a_w(a, p, q) for q in range(a_n())) and sum(1 / a_w(a, p, q) for q in range(a_n())) <= 1 for a in range(a_k()) for p in range(a_n()))

@table(a_M, a_M)
def a_S(a: Nat, b: Nat) -> Real:
    return prod(qm_overlap(a_ex(a), CX(2, x), a_l(a, x), a_ex(b), CX(2, x), a_l(b, x)) for x in range(3))

@table(a_M, a_M)
def a_SU(j: Nat, a: Nat) -> Real:
    return sum(a_U(j, b) * a_S(a, b) for b in range(a_M))

assert psd(a_M, lambda i, j: kd(i, j) - sum(a_U(i, a) * a_SU(j, a) for a in range(a_M)))

def a_zq(a: Nat, b: Nat, p: Nat, q: Nat) -> Real:
    return a_zr(a, b) * a_zc(tri(p, q)) * (a_zd(tri(p, q), a, a_pos(b)) if q < p or (p == q and b <= a) else a_zd(tri(p, q), b, a_pos(a))) * a_se(a) / (a_se(a) ** 2 + a_se(b) ** 2)

@table(a_M, a_n(), a_n())
def a_cl(r: Nat, p: Nat, q: Nat) -> Nat:
    return a_cls(r, p, q) % a_nc()

@table(a_M, a_n(), a_n(), a_mx())
def a_T(r: Nat, p: Nat, q: Nat, j: Nat) -> Real:
    return (a_tq(r, p, q, j) if r < a_n() else a_zq(a_mem(a_cl(r, p, q), j), r - a_n(), p, q)) if j < a_cnt(a_cl(r, p, q)) else 0

def a_cs(r: Nat, p: Nat, q: Nat) -> Nat:
    return a_cl(r, max(p, q), min(p, q))

@table(a_M, a_n(), a_n(), a_mx())
def a_TU(r: Nat, p: Nat, q: Nat, j: Nat) -> Real:
    return 2 * a_T(r, p, q, j) - a_T(r, q, p, j)

def a_tt(r: Nat, p: Nat, q: Nat, a: Nat, s: Nat, t: Nat) -> Real:
    return sum(a_T(r, p, q, j) * a_T(a, s, t, j) for j in range(a_cnt(a_cs(r, p, q)))) if a_cs(r, p, q) == a_cs(a, s, t) else 0

def a_uu(r: Nat, p: Nat, q: Nat, a: Nat, s: Nat, t: Nat) -> Real:
    return sum(a_TU(r, p, q, j) * a_TU(a, s, t, j) for j in range(a_cnt(a_cs(r, p, q)))) if a_cs(r, p, q) == a_cs(a, s, t) else 0

def a_tu(r: Nat, p: Nat, q: Nat, a: Nat, s: Nat, t: Nat) -> Real:
    return sum(a_T(r, p, q, j) * a_TU(a, s, t, j) for j in range(a_cnt(a_cs(r, p, q)))) if a_cs(r, p, q) == a_cs(a, s, t) else 0

def a_wt(a: Nat) -> Real:
    return real(1) if a < a_n() else real(2)

@table(a_M, a_n(), a_n(), a_n())
def a_A2(a: Nat, r: Nat, p: Nat, q: Nat) -> Real:
    return sum(a_tt(p, r, s, a, q, s) for s in range(a_n()))

@table(a_M, a_n(), a_n(), a_n())
def a_TV(a: Nat, r: Nat, p: Nat, q: Nat) -> Real:
    return a_wt(a) * ((sum(a_uu(q, s, r, a, s, p) for s in range(a_n())) - a_A2(a, r, q, p)) / 2 - a_A2(a, r, p, q)) + 2 * sum(
        (a_b(a_mem(a_cs(a, q, p), j), r) - a_c(a_mem(a_cs(a, q, p), j), r)) * a_T(a, q, p, j) for j in range(a_cnt(a_cs(a, q, p))))

@table(a_n(), a_n(), a_n(), a_n())
def a_A1(p: Nat, q: Nat, s: Nat, t: Nat) -> Real:
    return sum(a_tt(r, p, q, r, s, t) for r in range(a_M)) if s <= p else 0

def a_TA(p: Nat, q: Nat, s: Nat, t: Nat) -> Real:
    return a_A1(p, q, s, t) if s <= p else a_A1(s, t, p, q)

def a_TH(a: Nat, r: Nat) -> Real:
    return a_wt(a) * sum(a_tu(r, p, q, a, p, q) for p in range(a_n()) for q in range(a_n())) + 2 * sum(
        a_c(a_mem(a_cs(a, s, r), j), s) * a_TU(a, s, r, j) for s in range(a_n()) for j in range(a_cnt(a_cs(a, s, r))))

@table(a_nc(), a_n(), a_n(), a_mx())
def a_ww(c: Nat, p: Nat, q: Nat, j: Nat) -> Real:
    return a_w(a_mem(c, j), p, q) + 1 / 24

@table(a_k(), a_k())
def a_C1(a: Nat, r: Nat) -> Real:
    return sum((sum(a_ww(a_cs(a_n() + a, p, q), p, q, j) * (a_TU(a_n() + a, p, q, j) * a_TU(a_n() + r, p, q, j) + 2 * (a_T(a_n() + a, q, p, j) * a_T(a_n() + r, q, p, j)))
        for j in range(a_cnt(a_cs(a_n() + a, p, q)))) if a_cs(a_n() + a, p, q) == a_cs(a_n() + r, p, q) else 0) for p in range(a_n()) for q in range(a_n())) if r <= a else 0

def a_TC(a: Nat, r: Nat) -> Real:
    return a_C1(a, r) if r <= a else a_C1(r, a)

@table(a_M, a_M)
def a_H1(a: Nat, r: Nat) -> Real:
    return (a_TH(a, r) + (sum(a_b(i, a) * a_b(i, r) - a_c(i, a) * a_c(i, r) for i in range(a_k())) if a < a_n() else 2 * a_se(a - a_n()) * a_b(a - a_n(), r)) if r < a_n()
        else 0 if a < a_n() else a_TC(a - a_n(), r - a_n()) + kd(a, r) * a_se(a - a_n()) ** 2)

a_c1 = 2 * sum(a_c(i, p) ** 2 for i in range(a_k()) for p in range(a_n()))

def a_t(a: Nat, r: Nat, p: Nat, q: Nat) -> Real:
    return a_T(r, p, q, a_pos(a)) if a_cm(a_n() + a) == a_cs(r, p, q) else 0

def a_Y(a: Nat, r: Nat, p: Nat, q: Nat) -> Real:
    return (a_PP(a, r, p, q) if r < a_n() else 0) if a < a_n() else a_se(a - a_n()) * a_t(a - a_n(), r, p, q) + (a_TV(a, r, p, q) / 2 if r < a_n() else 0)

def a_Z(a: Nat, b: Nat, p: Nat, q: Nat) -> Real:
    return a_Y(a, b, p, q) + a_Y(b, a, q, p)

# The columns of Z, in terms of the primitives.
def a_cx() -> Nat: ...
def a_cn(c: Nat) -> Nat: ...
def a_cp(c: Nat, m: Nat) -> Nat: ...
def a_cq(c: Nat, m: Nat) -> Nat: ...
def a_cc(p: Nat, q: Nat) -> Nat: ...
def a_col(p: Nat, q: Nat) -> Nat: ...

assert all(a_cc(p, q) < a_nc() and a_col(p, q) < a_cn(a_cc(p, q)) and a_cp(a_cc(p, q), a_col(p, q)) == max(p, q) and a_cq(a_cc(p, q), a_col(p, q)) == min(p, q) for p in range(a_n()) for q in range(a_n()))
assert all(a_cm(b) == a_xo(a_cm(a), c) or a_Z(a, b, a_cp(c, m), a_cq(c, m)) == 0 for c in range(a_nc()) for m in range(a_cn(c)) for a in range(a_M) for b in range(a_M))

@table(a_nc(), a_cx(), a_M, a_mx())
def a_ZT(c: Nat, m: Nat, a: Nat, j: Nat) -> Real:
    return a_Z(a, a_Mem(a_xo(a_cm(a), c), j), a_cp(c, m), a_cq(c, m)) if m < a_cn(c) else 0

@table(a_nc(), a_cx(), a_M, a_mx())
def a_ZH(c: Nat, m: Nat, a: Nat, j: Nat) -> Real:
    return sum(a_U(a_Mem(a_cm(a), i), a) * a_ZT(c, m, a_Mem(a_cm(a), i), j) for i in range(a_Cnt(a_cm(a)))) if m < a_cn(c) and j < a_Cnt(a_xo(a_cm(a), c)) else 0

def a_W(c: Nat, m: Nat, a: Nat, b: Nat) -> Real:
    return sum(a_U(a_Mem(a_cm(b), j), b) * a_ZH(c, m, a, j) for j in range(a_Cnt(a_cm(b))))

# Integrals of the reciprocal of the interaction.
def a_ns() -> Nat: ...
def a_s1(s: Nat) -> Nat: ...
def a_s2(s: Nat) -> Nat: ...
def a_lm() -> Nat: ...
def a_nd() -> Nat: ...
def a_ds(d: Nat) -> Nat: ...
def a_dl(d: Nat, x: Nat) -> Nat: ...
def a_id(a: Nat, b: Nat) -> Nat: ...

def a_ps(s: Nat) -> Real:
    return a_ex(a_s1(s)) + a_ex(a_s2(s))

assert all(a_ds(a_id(a, b)) < a_ns() and a_ps(a_ds(a_id(a, b))) == a_ex(a) + a_ex(b) and all(a_dl(a_id(a, b), x) == a_l(a, x) + a_l(b, x) for x in range(3)) for a in range(a_M) for b in range(a_M))
assert all(0 < a_ps(u) + bR(t) and 0 < momP(a_ps(s), a_ps(u), bR(t)) for s in range(a_ns()) for u in range(a_ns()) for t in range(nR()))
assert 0 < a_nc() and (a_nax() == 2 or (a_nax() == 3 and wp(2) == wm(2)))
assert all(c == d or 0 < sum((a_par(a, x) + a_par(a_xo(a, c), x) + a_par(b, x) + a_par(a_xo(b, d), x)) % 2 for x in range(a_nax()))
    for c in range(a_nc()) for d in range(a_nc()) for a in range(a_nc()) for b in range(a_nc()))

def a_np(c: Nat) -> Nat: ...
def a_pa(c: Nat, i: Nat) -> Nat: ...
def a_pb(c: Nat, i: Nat) -> Nat: ...
def a_pw(c: Nat, i: Nat) -> Nat: ...
def a_Gd(c: Nat, s: Nat, m: Nat, o: Nat) -> Real: ...
def a_eps() -> Real: ...

assert all(a_pa(c, i) < a_M and a_pb(c, i) < a_M and a_cm(a_pb(c, i)) == a_xo(a_cm(a_pa(c, i)), c) and a_cm(a_pa(c, i)) == a_xo(a_cm(a_pb(c, i)), c) for c in range(a_nc()) for i in range(a_np(c)))
assert all(a_cm(b) != a_xo(a_cm(a), c) or sum((a_pw(c, i) if a_pa(c, i) == a and a_pb(c, i) == b else 0) + (a_pw(c, i) if a_pb(c, i) == a and a_pa(c, i) == b else 0) for i in range(a_np(c))) == 2
    for c in range(a_nc()) for a in range(a_M) for b in range(a_M))

def a_me(i: Nat) -> Nat: ...
def a_pk(c: Nat, i: Nat) -> Nat: ...
def a_zs(c: Nat, s: Nat, m: Nat) -> Real: ...

def a_errs() -> Real:
    @table(3, a_ns(), a_ns(), nR(), 2 * a_lm())
    def mA(w: Nat, s: Nat, u: Nat, t: Nat, i: Nat) -> Real:
        return momA(a_ps(s), a_ps(u), bR(t), pick(w, 0, wk(), -wk()), i)
    @table(3, a_ns(), nR(), a_lm(), a_lm())
    def mB(w: Nat, u: Nat, t: Nat, j: Nat, i: Nat) -> Real:
        return momB(a_ps(u), bR(t), pick(w, 0, wk(), -wk()), j, i)
    def m2(w: Nat, s: Nat, u: Nat, i: Nat, j: Nat, t: Nat) -> Real:
        return sum(mA(w, s, u, t, i + h) * mB(w, u, t, j, h) for h in range(j + 1))
    @table(a_ns(), a_ns(), a_lm(), a_lm(), nR())
    def mX(s: Nat, u: Nat, i: Nat, j: Nat, t: Nat) -> Real:
        return m2(0, s, u, i, j, t)
    @table(a_ns(), a_ns(), a_lm(), a_lm(), nR())
    def mZ(s: Nat, u: Nat, i: Nat, j: Nat, t: Nat) -> Real:
        return cR(t) * (mX(s, u, i, j, t) + wp(2) * m2(1, s, u, i, j, t) + wm(2) * m2(2, s, u, i, j, t))
    @table(a_nd(), a_nd())
    def Mq(d: Nat, e: Nat) -> Nat:
        return fix(sum(mX(a_ds(d), a_ds(e), a_dl(d, 0), a_dl(e, 0), t) * mX(a_ds(d), a_ds(e), a_dl(d, 1), a_dl(e, 1), t) * mZ(a_ds(d), a_ds(e), a_dl(d, 2), a_dl(e, 2), t)
            for t in range(nR())) * real(2) ** a_me(tri(d, e))) if sum((a_dl(d, x) + a_dl(e, x)) % 2 for x in range(a_nax())) == 0 else 2305843009213693952
    def rq(d: Nat, e: Nat, k: Nat) -> Nat:
        return fshift(Mq(d, e), a_me(tri(d, e)) - k)
    def rbad(d: Nat, e: Nat, k: Nat) -> Nat:
        return fbad(Mq(d, e)) + (k - a_me(tri(d, e)))
    def err(c: Nat, s: Nat) -> Real:
        def dr(i: Nat, j: Nat) -> Nat:
            return rq(a_id(a_pa(c, i), a_pa(c, j)), a_id(a_pb(c, i), a_pb(c, j)), a_pk(c, i) + a_pk(c, j))
        def xr(i: Nat, j: Nat) -> Nat:
            return rq(a_id(a_pa(c, i), a_pb(c, j)), a_id(a_pb(c, i), a_pa(c, j)), a_pk(c, i) + a_pk(c, j))
        @table(a_cn(c), a_np(c))
        def z(m: Nat, i: Nat) -> Real:
            return a_pw(c, i) * (a_W(c, m, a_pa(c, i), a_pb(c, i)) + (1 if s == 0 else -1) * a_W(c, m, a_pb(c, i), a_pa(c, i))) / (real(2) ** a_pk(c, i) * a_zs(c, s, m))
        @table(a_cn(c), a_np(c))
        def q(m: Nat, i: Nat) -> Nat:
            return fix(z(m, i))
        @table(a_np(c), a_np(c))
        def R(i: Nat, j: Nat) -> Nat:
            return (dr(i, j) + xr(i, j) if s == 0 else dr(i, j) + (4611686018427387904 - xr(i, j))) if j <= i else 0
        @table(a_np(c))
        def Rs(i: Nat) -> Real:
            return sum(real(R(i, j)) for j in range(i))
        @table(a_np(c) // 64 + 1, a_cn(c))
        def qs(b: Nat, m: Nat) -> Real:
            return sum(real(q(m, j)) for j in range(64 * b))
        @table(a_np(c), a_cn(c))
        def RZ(i: Nat, m: Nat) -> Real:
            return (4294967296 * real(sum(fmul(R(i, j), q(m, j)) // 4294967296 for j in range(i))) + real(sum(fmul(R(i, j), q(m, j)) % 4294967296 for j in range(i)))
                - Rs(i) / 2 - (qs(i // 64, m) + sum(real(q(m, 64 * (i // 64) + j)) for j in range(i % 64))) + real(i) * 2305843009213693952
                + (real(fmul(R(i, i), q(m, i))) - real(R(i, i)) / 2 - real(q(m, i)) + 2305843009213693952) / 2)
        @table(a_cn(c), a_cn(c))
        def L(m: Nat, o: Nat) -> Real:
            return sum(z(m, i) * RZ(i, o) for i in range(a_np(c)))
        @table(a_cn(c))
        def E(m: Nat) -> Real:
            return sum(abs(z(m, i)) * (6 * real(i) + 3) for i in range(a_np(c)))
        def one(m: Nat, o: Nat) -> Real:
            f = 576460752303423488 * a_zs(c, s, m) * a_zs(c, s, o)
            return abs(f * (L(m, o) + L(o, m)) - a_Gd(c, s, m, o)) + abs(f) * (E(m) + E(o))
        return sum(one(m, o) ** 8 for m in range(a_cn(c)) for o in range(a_cn(c))) + real(sum(sum(fbad(q(m, i)) for m in range(a_cn(c))) + sum(
            rbad(a_id(a_pa(c, i), a_pa(c, j)), a_id(a_pb(c, i), a_pb(c, j)), a_pk(c, i) + a_pk(c, j)) + rbad(a_id(a_pa(c, i), a_pb(c, j)), a_id(a_pb(c, i), a_pa(c, j)), a_pk(c, i) + a_pk(c, j))
            for j in range(i + 1)) for i in range(a_np(c))))
    return sum(err(i // 2, i % 2) for i in range(a_nc() * 2))

assert 0 <= a_eps() and show(a_errs()) <= a_eps() ** 8 and a_eps() ** 8 < 1 and all(0 < a_zs(c, s, m) for c in range(a_nc()) for s in range(2) for m in range(a_cn(c)))

def a_sg(p: Nat, q: Nat) -> Real:
    return 1 if q <= p else -1

def a_G(p: Nat, q: Nat, r: Nat, s: Nat) -> Real:
    return a_Gd(a_cc(p, q), 0, a_col(p, q), a_col(r, s)) + a_sg(p, q) * a_sg(r, s) * a_Gd(a_cc(p, q), 1, a_col(p, q), a_col(r, s)) if a_cc(r, s) == a_cc(p, q) else 0

def a_V(p: Nat, q: Nat, r: Nat, s: Nat) -> Real:
    return -1 * ((a_TV(p, q, r, s) + a_TA(p, q, r, s) - 2 * a_PP(p, q, r, s)) + (a_G(p, q, r, s) + 2 * a_eps() * a_n() * a_n() * (kd(p, r) * kd(q, s))) / 2)

# The P, Q and G conditions for the operator a_V.
def a_ym(w: Nat) -> Nat: ...
def a_yo(w: Nat) -> Nat: ...
def a_yd(i: Nat) -> Real: ...
def a_ix(w: Nat, p: Nat, q: Nat) -> Nat: ...
def a_sc(w: Nat, p: Nat, q: Nat) -> Real: ...
def a_sh(p: Nat, q: Nat) -> Real: ...
def a_eta() -> Real: ...

def a_y(w: Nat, i: Nat, j: Nat) -> Real:
    return a_yd(a_yo(w) + tri(i, j))

def a_yt(w: Nat, p: Nat, q: Nat, r: Nat, s: Nat) -> Real:
    return a_sc(w, p, q) * a_sc(w, r, s) * a_y(w, a_ix(w, p, q), a_ix(w, r, s))

def a_yq(p: Nat, q: Nat, r: Nat, s: Nat) -> Real:
    return a_yt(2, p, q, r, s) + a_yt(3, p, q, r, s)

def a_res(a: Nat, b: Nat, c: Nat, d: Nat) -> Real:
    return a_V(a, b, c, d) - a_yt(0, c, a, b, d) + 2 * a_yt(1, d, a, b, c) + a_yt(1, c, a, b, d) - a_yq(a, b, c, d) + a_eta() * (kd(a, c) * kd(b, d))

assert 0 <= a_eta() and all(a_ix(w, p, q) < a_ym(w) for w in range(4) for p in range(a_n()) for q in range(a_n()))
assert all(psd(a_ym(w), lambda i, j: a_y(w, i, j)) for w in range(4))
assert psd(a_n() * a_n(), lambda i, j: a_res(i // a_n(), i % a_n(), j // a_n(), j % a_n()) + a_res(i % a_n(), i // a_n(), j % a_n(), j // a_n()))

@table(a_n(), a_n())
def a_dh(a: Nat, b: Nat) -> Real:
    return sum(a_yt(0, p, a, p, b) + 3 * a_yt(1, p, a, p, b) - 2 * a_yq(p, a, p, b) - 2 * a_yq(a, p, b, p) + a_yq(p, a, b, p) + a_yq(a, p, p, b) + 2 * a_eta() * kd(a, b) for p in range(a_n())) - sum(
        a_sh(r, s) * (a_yt(0, a, b, r, s) + a_yt(0, r, s, a, b)) for r in range(a_n()) for s in range(a_n()))

a_dc = sum(4 * a_yq(p, q, p, q) - 2 * a_yq(p, q, q, p) + a_sh(p, q) * sum(a_sh(r, s) * a_yt(0, p, q, r, s) for r in range(a_n()) for s in range(a_n())) for p in range(a_n()) for q in range(a_n()))

# The long-range interaction: Onsager's inequality, sharpened by the uncertainty principle.
def m_n() -> Nat: ...
def mU(p: Nat, a: Nat) -> Real: ...
def zn() -> Nat: ...
def zb() -> Real: ...
def z1(z: Nat, k: Nat) -> Nat: ...
def n1() -> Nat: ...
def ax1(i: Nat) -> Nat: ...
def x1(i: Nat) -> Real: ...
def nmid() -> Nat: ...
def mid(z: Nat, y: Nat) -> Nat: ...
def z2(d: Nat, k: Nat) -> Nat: ...
def n2() -> Nat: ...
def ax2(i: Nat) -> Nat: ...
def x2(i: Nat) -> Real: ...
def nK() -> Nat: ...
def nKx() -> Nat: ...
def Kd(m: Nat, i: Nat) -> Real: ...
def kix(p: Nat, q: Nat) -> Nat: ...
def ksg(p: Nat, q: Nat) -> Real: ...
def plo(q: Nat) -> Nat: ...
def plen(q: Nat) -> Nat: ...
def zk(k: Nat) -> Nat: ...
def zT(k: Nat, z: Nat, m: Nat) -> Real: ...
def kap2() -> Real: ...

assert 0 < zb() and 0 < kap2() and all(mU(p, nT() + a) == 0 for p in range(m_n()) for a in range(nF() - nT()))
assert all(all(fl(k, i) < nV() and 0 < rA(fl(k, i)) and rA(fl(k, i)) < 2 * aL(k) for i in range(fn(k))) and (zk(k) == 0 or (zk(k) == zn() and zb() < 2 * aL(k))) for k in range(nL()))
assert all(ax1(z1(z, k)) == k and all(ax2(z2(mid(z, y), k)) == k and 2 * x2(z2(mid(z, y), k)) == x1(z1(z, k)) + x1(z1(y, k)) for y in range(zn())) for z in range(zn()) for k in range(3))
assert all(plo(q) + plen(q) <= m_n() and all(kix(p, q) == kix(q, p) and ksg(p, q) + ksg(q, p) == 0 and
    (ksg(p, q) == 0 or sum(1 if plo(q) + j == p else 0 for j in range(plen(q))) == 1) for p in range(m_n())) for q in range(m_n()))

def gamma(a: Real, b: Real, c: Real, d: Real) -> Real:
    s = 1 / b + 1 / c - 1 / a
    return exp(-d / s) * sqrt(a / (b * c * s)) ** 3

mcon = sum(cL(k) / 2 * (28 + sum(fq(k, i) * fq(k, j) * gamma(aL(k), rA(fl(k, i)), rA(fl(k, j)), sum((CX(rC(fl(k, i)), x) - CX(rC(fl(k, j)), x)) ** 2 for x in range(3)))
    for i in range(fn(k)) for j in range(fn(k)))) for k in range(nL()))

@table(nL(), zn(), zn())
def zG(k: Nat, z: Nat, y: Nat) -> Real:
    return gamma(aL(k), zb(), zb(), sum((x1(z1(z, x)) - x1(z1(y, x))) ** 2 for x in range(3)))

@table(nL(), zn(), nK())
def zGT(k: Nat, z: Nat, m: Nat) -> Real:
    return sum(zG(k, z, y) * zT(k, y, m) for y in range(zk(k)))

assert psd(nK(), lambda m, o: kd(m, o) - sum(cL(k) / 2 * sum(zT(k, z, m) * zGT(k, z, o) for z in range(zk(k))) for k in range(nL())))

@table(m_n(), nT())
def mSU(q: Nat, a: Nat) -> Real:
    return sum(mU(q, b) * pS(a, b) for b in range(nT()))

@table(m_n(), m_n())
def mS(p: Nat, q: Nat) -> Real:
    return sum(mU(p, a) * mSU(q, a) for a in range(nT()))

assert psd(m_n(), lambda p, q: kd(p, q) - mS(p, q))

@table(nKx(), nKx())
def KK(i: Nat, j: Nat) -> Real:
    return sum(Kd(m, i) * Kd(m, j) for m in range(nK()))

def K4(p: Nat, q: Nat, r: Nat, s: Nat) -> Real:
    return ksg(p, q) * ksg(r, s) * KK(kix(p, q), kix(r, s))

def m_V(a: Nat, b: Nat, c: Nat, d: Nat) -> Real:
    return -K4(c, a, b, d)

@table(zn(), nK())
def zTb(z: Nat, m: Nat) -> Real:
    return sum(0 if zk(k) == 0 else cL(k) * zT(k, z, m) for k in range(nL()))

def Kzf(z: Nat, p: Nat, q: Nat) -> Real:
    return sum(zTb(z, m) * (ksg(p, q) * Kd(m, kix(p, q))) for m in range(nK()))

@table(m_n(), zn(), m_n())
def Kz(q: Nat, z: Nat, p: Nat) -> Real:
    return Kzf(z, p, q)

def ptri(a: Nat, b: Nat, k: Nat, e: Real, x: Real) -> Real:
    return qm_triple(rA(pr(a)), CX(rC(pr(a)), k), pl(a, k), rA(pr(b)), CX(rC(pr(b)), k), pl(b, k), e, x, 0)

@table(n1(), nF(), nT())
def mt1(i: Nat, l: Nat, a: Nat) -> Real:
    return ptri(a, l, ax1(i), zb(), x1(i))

@table(zn(), nF(), nT())
def mT1(z: Nat, l: Nat, a: Nat) -> Real:
    return prod(mt1(z1(z, k), l, a) for k in range(3))

@table(nF(), zn(), m_n())
def mO(l: Nat, z: Nat, p: Nat) -> Real:
    return sum(mU(p, a) * mT1(z, l, a) for a in range(nT()))

@table(m_n(), nF())
def mZP(q: Nat, l: Nat) -> Real:
    return sum(Kz(q, z, plo(q) + j) * mO(l, z, plo(q) + j) for z in range(zn()) for j in range(plen(q)))

@table(n2(), nT(), nT())
def mt2(i: Nat, a: Nat, b: Nat) -> Real:
    return ptri(a, b, ax2(i), 2 * zb(), x2(i))

def mT2f(d: Nat, a: Nat, b: Nat) -> Real:
    return prod(mt2(z2(d, k), a, b) for k in range(3))

@table(nmid(), nT(), nT())
def mT2(d: Nat, a: Nat, b: Nat) -> Real:
    return mT2f(d, a, b) if b <= a else 0

@table(nmid(), m_n(), nT())
def mH2(d: Nat, p: Nat, a: Nat) -> Real:
    return sum(mT2(d, a, b) * mU(p, b) for b in range(a)) + mT2f(d, a, a) * mU(p, a) / 2

@table(nmid(), m_n(), m_n())
def mL2(d: Nat, p: Nat, q: Nat) -> Real:
    return sum(mU(p, a) * mH2(d, q, a) for a in range(nT()))

@table(nmid(), m_n(), m_n())
def mG2(d: Nat, q: Nat, p: Nat) -> Real:
    return mL2(d, p, q) + mL2(d, q, p)

@table(zn(), zn())
def mpre(y: Nat, z: Nat) -> Real:
    return exp(-(zb() / 2) * sum((x1(z1(y, x)) - x1(z1(z, x))) ** 2 for x in range(3)))

@table(zn(), m_n(), m_n())
def mHf(z: Nat, p: Nat, q: Nat) -> Real:
    return sum(mpre(y, z) * sum(Kz(q, y, plo(q) + j) * mG2(mid(y, z), p, plo(q) + j) for j in range(plen(q))) for y in range(zn()))

@table(m_n(), nF())
def mSh(q: Nat, a: Nat) -> Real:
    return sum(mU(m_n() + q, b) * pS(a, b) for b in range(nF()))

def mZh(p: Nat, q: Nat) -> Real:
    return sum(mU(m_n() + q, l) * mZP(p, l) for l in range(nF()))

def mY(p: Nat, q: Nat) -> Real:
    return sum(Kz(p, z, plo(p) + j) * mHf(z, plo(p) + j, q) for z in range(zn()) for j in range(plen(p))) + mZh(p, q) + mZh(q, p) + sum(mU(m_n() + p, a) * mSh(q, a) for a in range(nF()))

@table(m_n(), m_n())
def mH(q: Nat, s: Nat) -> Real:
    return sum(K4(p, q, r, s) * mS(p, r) for p in range(m_n()) for r in range(m_n())) + 1 / (4 * kap2()) * mY(q, s)

# The P, Q and G conditions for the operator m_V.
def m_ym(w: Nat) -> Nat: ...
def m_yo(w: Nat) -> Nat: ...
def m_yd(i: Nat) -> Real: ...
def m_ix(w: Nat, p: Nat, q: Nat) -> Nat: ...
def m_sc(w: Nat, p: Nat, q: Nat) -> Real: ...
def m_sh(p: Nat, q: Nat) -> Real: ...
def m_eta() -> Real: ...

def m_y(w: Nat, i: Nat, j: Nat) -> Real:
    return m_yd(m_yo(w) + tri(i, j))

def m_yt(w: Nat, p: Nat, q: Nat, r: Nat, s: Nat) -> Real:
    return m_sc(w, p, q) * m_sc(w, r, s) * m_y(w, m_ix(w, p, q), m_ix(w, r, s))

def m_yq(p: Nat, q: Nat, r: Nat, s: Nat) -> Real:
    return m_yt(2, p, q, r, s) + m_yt(3, p, q, r, s)

def m_res(a: Nat, b: Nat, c: Nat, d: Nat) -> Real:
    return m_V(a, b, c, d) - m_yt(0, c, a, b, d) + 2 * m_yt(1, d, a, b, c) + m_yt(1, c, a, b, d) - m_yq(a, b, c, d) + m_eta() * (kd(a, c) * kd(b, d))

assert 0 <= m_eta() and all(m_ix(w, p, q) < m_ym(w) for w in range(4) for p in range(m_n()) for q in range(m_n()))
assert all(psd(m_ym(w), lambda i, j: m_y(w, i, j)) for w in range(4))
assert psd(m_n() * m_n(), lambda i, j: m_res(i // m_n(), i % m_n(), j // m_n(), j % m_n()) + m_res(i % m_n(), i // m_n(), j % m_n(), j // m_n()))

@table(m_n(), m_n())
def m_dh(a: Nat, b: Nat) -> Real:
    return sum(m_yt(0, p, a, p, b) + 3 * m_yt(1, p, a, p, b) - 2 * m_yq(p, a, p, b) - 2 * m_yq(a, p, b, p) + m_yq(p, a, b, p) + m_yq(a, p, p, b) + 2 * m_eta() * kd(a, b) for p in range(m_n())) - sum(
        m_sh(r, s) * (m_yt(0, a, b, r, s) + m_yt(0, r, s, a, b)) for r in range(m_n()) for s in range(m_n()))

m_dc = sum(4 * m_yq(p, q, p, q) - 2 * m_yq(p, q, q, p) + m_sh(p, q) * sum(m_sh(r, s) * m_yt(0, p, q, r, s) for r in range(m_n()) for s in range(m_n())) for p in range(m_n()) for q in range(m_n()))

# Hermite Gaussians, in shells, and their interaction through 1 / r plus g_kn Gaussians.
def g_kn() -> Nat: ...
def g_kc(k: Nat) -> Real: ...
def g_ka(k: Nat) -> Real: ...
def g_ns() -> Nat: ...
def g_s1(s: Nat) -> Nat: ...
def g_s2(s: Nat) -> Nat: ...
def g_sL(s: Nat) -> Nat: ...
def g_row(s: Nat) -> Nat: ...
def g_nr() -> Nat: ...
def g_rs(r: Nat) -> Nat: ...
def g_nh() -> Nat: ...
def g_hs(h: Nat) -> Nat: ...
def g_hl(h: Nat, k: Nat) -> Nat: ...

@table(g_ns())
def g_p(s: Nat) -> Real:
    return rA(g_s1(s)) + rA(g_s2(s))

@table(g_ns(), 3)
def g_P(s: Nat, k: Nat) -> Real:
    return (rA(g_s1(s)) * CX(rC(g_s1(s)), k) + rA(g_s2(s)) * CX(rC(g_s2(s)), k)) / g_p(s)

assert all(0 <= g_ka(k) for k in range(g_kn()))
assert all(0 < g_p(g_hs(h)) and g_hl(h, 0) + g_hl(h, 1) + g_hl(h, 2) <= g_sL(g_hs(h)) and all(g_rs(g_row(g_hs(h)) + n) == g_hs(h) for n in range(2 * g_sL(g_hs(h)) + 1))
    and all(g_hs(g) <= g_hs(h) and g_sL(g_hs(g)) <= g_sL(g_hs(h)) for g in range(h + 1)) for h in range(g_nh()))

def g_rho(s: Nat, u: Nat) -> Real:
    return g_p(s) * g_p(u) / (g_p(s) + g_p(u))

def g_d2(s: Nat, u: Nat) -> Real:
    return sum((g_P(s, k) - g_P(u, k)) ** 2 for k in range(3))

@table(g_ns(), g_ns())
def g_B(s: Nat, u: Nat) -> Real:
    return boys0(g_rho(s, u) * g_d2(s, u)) if u <= s else 0

g_pi2 = 2 * pi ** 2

def g_Fn(s: Nat, u: Nat, n: Nat) -> Real:
    r = g_rho(s, u)
    d = g_d2(s, u)
    w = sqrt(pi / (g_p(s) + g_p(u)))
    def term(k: Nat) -> Real:
        e = r * g_ka(k) / (r + g_ka(k))
        return g_kc(k) * w ** 3 * sqrt(pi / (r + g_ka(k))) ** 3 * ((-2 * e) ** n * exp(-e * d))
    return g_pi2 * w / (g_p(s) * g_p(u)) * ((-2 * r) ** n * boysn(n, r * d, g_B(s, u))) + sum(term(k) for k in range(g_kn()))

@table(g_nr(), g_ns())
def g_F(r: Nat, u: Nat) -> Real:
    return g_Fn(g_rs(r), u, r - g_row(g_rs(r))) if u <= g_rs(r) and r - g_row(g_rs(r)) <= g_sL(g_rs(r)) + g_sL(u) else 0

def g_R(t: Nat, u: Nat, v: Nat, r: Nat, s: Nat, x: Real, y: Real, z: Real) -> Real:
    return ((g_F(r, s) if v == 0 else z * g_R(t, u, v - 1, r + 1, s, x, y, z) if v == 1 else z * g_R(t, u, v - 1, r + 1, s, x, y, z) + (v - 1) * g_R(t, u, v - 2, r + 1, s, x, y, z))
        if u == 0 else y * g_R(t, u - 1, v, r + 1, s, x, y, z) if u == 1 else y * g_R(t, u - 1, v, r + 1, s, x, y, z) + (u - 1) * g_R(t, u - 2, v, r + 1, s, x, y, z)
        ) if t == 0 else x * g_R(t - 1, u, v, r + 1, s, x, y, z) if t == 1 else x * g_R(t - 1, u, v, r + 1, s, x, y, z) + (t - 1) * g_R(t - 2, u, v, r + 1, s, x, y, z)

def g_K0(h: Nat, g: Nat) -> Real:
    s = g_hs(h)
    u = g_hs(g)
    x = g_R(g_hl(h, 0) + g_hl(g, 0), g_hl(h, 1) + g_hl(g, 1), g_hl(h, 2) + g_hl(g, 2), g_row(s), u, g_P(s, 0) - g_P(u, 0), g_P(s, 1) - g_P(u, 1), g_P(s, 2) - g_P(u, 2))
    return x if (g_hl(g, 0) + g_hl(g, 1) + g_hl(g, 2)) % 2 == 0 else -x

# The lower triangle, folded into a rectangle.
def g_K1(i: Nat, j: Nat) -> Real:
    return g_K0(i, j) if j <= i else g_K0(g_nh() - 1 - i, g_nh() - j)

def g_fi(h: Nat, g: Nat) -> Nat:
    return max(h, g) if 2 * max(h, g) < g_nh() else g_nh() - 1 - max(h, g)

def g_fj(h: Nat, g: Nat) -> Nat:
    return min(h, g) if 2 * max(h, g) < g_nh() else g_nh() - min(h, g)

# Two sums of Gaussians are bounded on all of space, box by box.
def tn(w: Nat) -> Nat:
    return nRad()

def tr(j: Nat) -> Nat:
    return j

@table(2, nRad())
def tc(w: Nat, r: Nat) -> Real:
    return sum((-jc(j) if w == 0 else jc(j) / rA(pr(nF() + j))) if pr(nF() + j) == r else 0 for j in range(nJ())) + (vC(r) - vAct(r) if w == 0 and r < nV() else 0)

def tlim(w: Nat) -> Real:
    return 0 if w == 0 else theta()

def bn(w: Nat) -> Nat: ...
def bx(w: Nat, b: Nat, k: Nat) -> Real: ...
def bh(w: Nat, b: Nat) -> Real: ...
def bch(w: Nat, b: Nat) -> Nat: ...
def bcnt(w: Nat, b: Nat) -> Nat: ...
def boff(w: Nat, b: Nat) -> Nat: ...
def bstep(i: Nat) -> Nat: ...

def ghi(a: Real, H: Real, x: Real) -> Real:
    return exp(a * (H * H / 4 - x * x))

def glo(a: Real, H: Real, x: Real) -> Real:
    D = a * H * (abs(x) + H / 2)
    return exp(D - a * x * x) * max(0, 1 - D)

def gnode(w: Nat, b: Nat, j: Nat, k: Nat, i: Nat) -> Real:
    H = bh(w, b) / 4
    x = bx(w, b, k) - bh(w, b) + i * H - CX(rC(tr(j)), k)
    return ghi(rA(tr(j)), H, x) if 0 < tc(w, j) else glo(rA(tr(j)), H, x)

def gfar(w: Nat, b: Nat, j: Nat) -> Real:
    return tc(w, j) * exp(-rA(tr(j)) * sum(max(0, abs(bx(w, b, k) - CX(rC(tr(j)), k)) - bh(w, b)) ** 2 for k in range(3))) if 0 < tc(w, j) else 0

def bad(w: Nat, b: Nat) -> Nat:
    n = bcnt(w, b)
    @table(n)
    def L(i: Nat) -> Nat:
        return sum(bstep(boff(w, b) + j) for j in range(i + 1)) % tn(w)
    @table(tn(w))
    def mult(j: Nat) -> Nat:
        return sum(1 if L(i) == j else 0 for i in range(n))
    @table(3, 9, n)
    def t(k: Nat, i: Nat, j: Nat) -> Real:
        return gnode(w, b, L(j), k, i)
    @table(9, 9, n)
    def u(i: Nat, k: Nat, j: Nat) -> Real:
        return tc(w, L(j)) * t(0, i, j) * t(1, k, j)
    room = tlim(w) - sum(gfar(w, b, j) if mult(j) == 0 else 0 for j in range(tn(w)))
    return sum(mult(j) - 1 for j in range(tn(w))) + sum(
        0 if sum(u(i, k, j) * t(2, m, j) for j in range(n)) <= room else 1 for i in range(9) for k in range(9) for m in range(9))

assert all(0 < bn(w) and 0 < tn(w) and 16 <= bh(w, 0) and all(abs(bx(w, 0, k) - CX(rC(tr(j)), k)) <= 16 for j in range(tn(w)) for k in range(3))
    and sum(tc(w, j) if rA(tr(j)) == 0 else max(tc(w, j), 0) * exp(-rA(tr(j)) * (bh(w, 0) - 16) ** 2) for j in range(tn(w))) <= tlim(w) for w in range(2))
assert all((bch(w, b) == 0 and bad(w, b) == 0) or (b < bch(w, b) and bch(w, b) + 8 <= bn(w) and all(bh(w, bch(w, b) + i) == bh(w, b) / 2 and
    all(bx(w, bch(w, b) + i, k) == bx(w, b, k) + (-1 if i // 2 ** k % 2 == 0 else 1) * (bh(w, b) / 2) for k in range(3)) for i in range(8)))
    for w in range(2) for b in range(bn(w)))
assert nV() <= nRad() and all(0 <= rA(r) for r in range(nRad())) and all(pr(nF() + j) < nRad() for j in range(nJ()))

# The one-electron problem. The functions are the plain Gaussians, and then (theta T + V) applied to each trial function.
nG = nP + nT()
def gm(l: Nat) -> Nat: ...
def gmx() -> Nat: ...
def gnz(l: Nat, j: Nat) -> Nat: ...
def gpo(l: Nat, i: Nat) -> Nat: ...
def gpd(i: Nat) -> Nat: ...

def gni(l: Nat) -> Nat:
    return 1 if l < nP else nAct() + 9

def gb(l: Nat) -> Nat:
    return l if l < nP else l - nP

def lapc(a: Nat, k: Nat, w: Nat) -> Real:
    return -theta() / 2 * pick(w, pl(a, k) * (real(pl(a, k)) - 1), -2 * rA(pr(a)) * (2 * real(pl(a, k)) + 1), 4 * rA(pr(a)) ** 2)

def gco(l: Nat, i: Nat) -> Real:
    return 1 if l < nP else vAct(i) if i < nAct() else lapc(l - nP, (i - nAct()) // 3, (i - nAct()) % 3)

def gr2(l: Nat, i: Nat) -> Nat:
    return i if i < nAct() else 0

def gl(l: Nat, i: Nat, k: Nat) -> Nat:
    return pl(gb(l), k) + 2 * ((i - nAct()) % 3) - 2 if nAct() <= i and (i - nAct()) // 3 == k else pl(gb(l), k)

def gpos(l: Nat, i: Nat, t: Nat, u: Nat, v: Nat) -> Nat:
    return gpd(gpo(l, i) + (t * (gl(l, i, 1) + 1) + u) * (gl(l, i, 2) + 1) + v)

def gh(l: Nat, i: Nat, t: Nat, u: Nat, v: Nat) -> Nat:
    return gnz(l, gpos(l, i, t, u, v))

assert g_kn() == 0 and all(gnz(l, j) < g_nh() for l in range(nG) for j in range(gm(l)))
assert all(gpos(l, i, t, u, v) < gm(l) and g_s1(g_hs(gh(l, i, t, u, v))) == pr(gb(l)) and g_s2(g_hs(gh(l, i, t, u, v))) == gr2(l, i)
    and g_hl(gh(l, i, t, u, v), 0) == t and g_hl(gh(l, i, t, u, v), 1) == u and g_hl(gh(l, i, t, u, v), 2) == v
    for l in range(nG) for i in range(gni(l)) for t in range(gl(l, i, 0) + 1) for u in range(gl(l, i, 1) + 1) for v in range(gl(l, i, 2) + 1))

def gE(l: Nat, i: Nat, k: Nat, t: Nat) -> Real:
    return qm_product(rA(pr(gb(l))), CX(rC(pr(gb(l))), k), gl(l, i, k), rA(gr2(l, i)), CX(rC(gr2(l, i)), k), 0, t)

@table(nG, gmx())
def gc(l: Nat, j: Nat) -> Real:
    return sum(gco(l, i) * gE(l, i, 0, t) * gE(l, i, 1, u) * gE(l, i, 2, v) if gpos(l, i, t, u, v) == j else 0
        for i in range(gni(l)) for t in range(gl(l, i, 0) + 1) for u in range(gl(l, i, 1) + 1) for v in range(gl(l, i, 2) + 1))

@table(g_nh() // 2 + 1, g_nh() + 1)
def gK(i: Nat, j: Nat) -> Real:
    return g_K1(i, j)

@table(g_nh(), nG)
def gHalf(h: Nat, l: Nat) -> Real:
    return sum(gc(l, j) * gK(g_fi(h, gnz(l, j)), g_fj(h, gnz(l, j))) for j in range(gm(l)))

@table(nG, nG)
def G1(l: Nat, m: Nat) -> Real:
    return sum(gc(l, j) * gHalf(gnz(l, j), m) for j in range(gm(l)))

def jd(j: Nat) -> Real:
    return jc(j) * sqrt(rA(pr(nF() + j)) / pi) ** 3

@table(nT(), nJ())
def jS(a: Nat, j: Nat) -> Real:
    return pov(nF() + j, a)

@table(nT(), nJ())
def jdS(a: Nat, j: Nat) -> Real:
    return jd(j) * jS(a, j)

@table(nV())
def vR(v: Nat) -> Real:
    return vAct(v) + vE(v) * vLam(v) - vDel(v)

@table(nT(), nT())
def Rm(a: Nat, b: Nat) -> Real:
    return theta() * sum(prod(qm_slopes(rA(pr(a)), CX(rC(pr(a)), x), pl(a, x), rA(pr(b)), CX(rC(pr(b)), x), pl(b, x)) if x == k
        else qm_overlap(rA(pr(a)), CX(rC(pr(a)), x), pl(a, x), rA(pr(b)), CX(rC(pr(b)), x), pl(b, x)) for x in range(3)) / 2 for k in range(3)) + sum(
        vR(v) * prod(ptri(a, b, k, rA(v), CX(rC(v), k)) for k in range(3)) for v in range(nV())) + sum(jdS(a, j) * jS(b, j) for j in range(nJ())) if b <= a else 0

def RC(i: Nat, a: Nat) -> Real: ...

@table(nT(), nT())
def RmC(j: Nat, a: Nat) -> Real:
    return sum(RC(j, b) * Rm(max(a, b), min(a, b)) for b in range(nT()))

assert psd(nT(), lambda i, j: kd(i, j) - sum(RC(i, a) * RmC(j, a) for a in range(nT())))

# The one-electron forms that the four certificates need: group 0 is O, 1 is B, 2 is Al, and 3 is the long range.
def foff(g: Nat) -> Nat: ...

def fdim(g: Nat) -> Nat:
    return o_M if g == 0 else b_M if g == 1 else a_M if g == 2 else m_n() + m_n()

def flen(g: Nat) -> Nat:
    return o_M if g == 0 else b_M if g == 1 else a_M if g == 2 else nF()

def fU(g: Nat, a: Nat, j: Nat) -> Real:
    return o_U(a, j) if g == 0 else b_U(a, j) if g == 1 else a_U(a, j) if g == 2 else mU(a, j)

def fH(g: Nat, a: Nat, b: Nat) -> Real:
    return (o_H1(a, b) + (o_dh(a, b) if a < o_n() and b < o_n() else 0) if g == 0 else b_H1(a, b) + (b_dh(a, b) if a < b_n() and b < b_n() else 0) if g == 1
        else a_H1(a, b) + (a_dh(a, b) if a < a_n() and b < a_n() else 0) if g == 2 else (mH(a, b) + m_dh(a, b) if a < m_n() and b < m_n() else 0) - kd(m_n() + b, a))

assert foff(3) == 0 and all(foff(g) + flen(g) <= nF() for g in range(4))
assert all(rA(pr(foff(0) + a)) == o_ex(a) and rC(pr(foff(0) + a)) == 0 and all(pl(foff(0) + a, k) == o_l(a, k) for k in range(3)) for a in range(o_M))
assert all(rA(pr(foff(1) + a)) == b_ex(a) and rC(pr(foff(1) + a)) == 1 and all(pl(foff(1) + a, k) == b_l(a, k) for k in range(3)) for a in range(b_M))
assert all(rA(pr(foff(2) + a)) == a_ex(a) and rC(pr(foff(2) + a)) == 2 and all(pl(foff(2) + a, k) == a_l(a, k) for k in range(3)) for a in range(a_M))

# Each is below a difference of sums of squares.
def fcnt(s: Nat, g: Nat) -> Nat: ...
def fD(s: Nat, g: Nat, i: Nat, a: Nat) -> Real: ...
def nW() -> Nat: ...
def fW(i: Nat, a: Nat) -> Real: ...

assert all(psd(fdim(g), lambda a, b: sum(fD(0, g, i, a) * fD(0, g, i, b) for i in range(fcnt(0, g))) - sum(fD(1, g, i, a) * fD(1, g, i, b) for i in range(fcnt(1, g))) - fH(g, a, b)) for g in range(4))

# All the squares: side 0 has to be paid for, and side 1 helps. Group 4 is the cloud or the trial functions, and group 5 the filled levels.
def qcnt(s: Nat, g: Nat) -> Nat:
    return fcnt(s, g) if g < 4 else (nJ() if s == 0 else nT()) if g == 4 else 0 if s == 0 else nW()

def qlo(s: Nat, g: Nat, i: Nat) -> Nat:
    return foff(g) if g < 4 else (nF() + i if s == 0 else nF()) if g == 4 else 0

def qlen(s: Nat, g: Nat) -> Nat:
    return flen(g) if g < 4 else (1 if s == 0 else nJ() + nT()) if g == 4 else nF()

def qW(s: Nat, g: Nat, i: Nat, j: Nat) -> Real:
    return (sum(fD(s, g, i, a) * fU(g, a, j) for a in range(fdim(g))) if g < 4 else
        (sqrt(jd(i)) if s == 0 else sum(RC(i, a) * jdS(a, j) for a in range(nT())) if j < nJ() else RC(i, j - nJ())) if g == 4 else fW(i, j))

def qn(s: Nat) -> Nat: ...
def qg(s: Nat, r: Nat) -> Nat: ...
def qi(s: Nat, r: Nat) -> Nat: ...

assert all(qg(s, r) < 6 and qi(s, r) < qcnt(s, qg(s, r)) and qlo(s, qg(s, r), qi(s, r)) + qlen(s, qg(s, r)) <= nG for s in range(2) for r in range(qn(s)))
assert all(sum(1 if qg(s, r) == g and qi(s, r) == i else 0 for r in range(qn(s))) == 1 for s in range(2) for g in range(6) for i in range(qcnt(s, g)))

tleft = 1 - theta() - 8 * sum(nZ(a) * hd(a) for a in range(5))
tfac = 2 * pi * tleft

@table(2, qn(0), nJ() + nT())
def qWt(s: Nat, r: Nat, j: Nat) -> Real:
    return qW(s, qg(s, r), qi(s, r), j) if r < qn(s) and j < qlen(s, qg(s, r)) else 0

@table(2, qn(0), nG)
def qWG(s: Nat, r: Nat, l: Nat) -> Real:
    o = qlo(s, qg(s, r), qi(s, r))
    return sum(qWt(s, r, j) * G1(l, o + j) for j in range(qlen(s, qg(s, r)))) if r < qn(s) else 0

def G2(s: Nat, r: Nat, t: Nat, q: Nat) -> Real:
    o = qlo(s, qg(s, r), qi(s, r))
    return sum(qWt(s, r, j) * qWG(t, q, o + j) for j in range(qlen(s, qg(s, r)))) / tfac

def qL(i: Nat, p: Nat) -> Real: ...

@table(qn(1), qn(1))
def qC(p: Nat, q: Nat) -> Real:
    return kd(p, q) + G2(1, p, 1, q)

@table(qn(1), qn(1))
def qCL(j: Nat, p: Nat) -> Real:
    return sum(qL(j, q) * qC(p, q) for q in range(qn(1)))

@table(qn(0), qn(1))
def qB(r: Nat, p: Nat) -> Real:
    return G2(0, r, 1, p)

@table(qn(0), qn(1))
def qLB(r: Nat, i: Nat) -> Real:
    return sum(qL(i, p) * qB(r, p) for p in range(qn(1)))

@table(qn(0), qn(0))
def qZ(r: Nat, q: Nat) -> Real:
    return sum(qLB(r, i) * qLB(q, i) for i in range(qn(1))) if q <= r else 0

assert 0 < tleft and psd(qn(1), lambda i, j: kd(i, j) - sum(qL(i, p) * qCL(j, p) for p in range(qn(1))))
assert psd(qn(0), lambda r, q: kd(r, q) + qZ(max(r, q), min(r, q)) - G2(0, r, 0, q))

enuc = sum(nZ(a) * nZ(b) * yuk(sqrt(sum((CX(a, k) - CX(b, k)) ** 2 for k in range(3)))) for b in range(5) for a in range(b))
filled = sum(sum(fW(i, a) * sum(fW(i, b) * pS(a, b) for b in range(nF())) for a in range(nF())) for i in range(nW()))
lower = enuc - 378 * kc0() - (o_c1 + o_dc) - (b_c1 + b_dc) - (a_c1 + a_dc) - (mcon + 28 * (kap() + kap2()) + m_dc) - 2 * filled

assert -325.37981 <= show(lower)
assert show(upper) < -321.05882
```

## Proof

Comments that start with `-->` or `/->` are Lean's own output: what is new in the first goal and its hypotheses before the next tactic, apart from very long entries. In them, … is a subterm that hasn't changed since that goal or hypothesis was last shown.

```lean
-- Left out here: 1295 repetitive declarations (Config, unit, unitOf, …, gaussian_poincare).
section
noncomputable section
namespace Z
open Finset QM

macro "sums" : tactic => `(tactic| repeat' (refine Finset.sum_congr rfl fun _ _ => ?_))

open Lean in
/-- `perm [2, 0, 1]` reorders the sums on the left: old sum 2 comes first, and so on. -/
macro "perm " "[" xs:num,* "]" : tactic => do
  let target := xs.getElems.map (·.getNat)
  let mut cur := Array.range target.size
  let mut tacs : Array (TSyntax `tactic) := #[]
  for i in [0:target.size] do
    let mut j := (cur.findIdx? (· == target[i]!)).getD 0
    for _ in [0:target.size] do
      if i < j then
        let mut t ← `(Finset.sum_comm)
        for _ in [0:j-1] do
          t ← `(Finset.sum_congr rfl fun _ _ => $t)
        tacs := tacs.push (← `(tactic| refine Eq.trans $t ?_))
        cur := cur.swapIfInBounds (j-1) j
        j := j - 1
  `(tactic| ($[$tacs];*))

def S2 (n : ℕ) (h g : ℕ → ℕ → ℝ) : ℝ := ∑ p ∈ range n, ∑ q ∈ range n, h p q * g p q
def S4 (n : ℕ) (V D : ℕ → ℕ → ℕ → ℕ → ℝ) : ℝ :=
  ∑ p ∈ range n, ∑ q ∈ range n, ∑ r ∈ range n, ∑ s ∈ range n, V p q r s * D p q r s
def dl (p q : ℕ) : ℝ := if p = q then 1 else 0
def ip (f u : Space → ℝ) : ℝ := ∫ y, f y * u y
def gs (a : ℝ) (P x : Space) : ℝ := Real.exp (-a * ‖x - P‖ ^ 2)
def pt (f : ℕ → ℝ) : Space := .toLp 2 fun k => f k
def lv (f : ℕ → ℕ) : Fin 3 → ℕ := fun k => f k
def lc (n : ℕ) (c : ℕ → ℝ) (f : ℕ → Space → ℝ) (x : Space) : ℝ := ∑ a ∈ range n, c a * f a x

@[simp] theorem pt_apply (f : ℕ → ℝ) (k : Fin 3) : pt f k = f k := rfl
theorem nsq (x : Space) : ‖x‖ ^ 2 = x 0 ^ 2 + x 1 ^ 2 + x 2 ^ 2 := by
  rw [EuclideanSpace.real_norm_sq_eq, Fin.sum_univ_three]
theorem pt_dist (f g : ℕ → ℝ) : ‖pt f - pt g‖ ^ 2 = ∑ k ∈ range 3, (f k - g k) ^ 2 := by
  simp [nsq, sum_range_succ]
theorem gs_pos (a P x) : 0 < gs a P x := Real.exp_pos _
theorem gs_eq (a P) : gs a P = gto a P 0 := by funext x; simp [gs, gto]
theorem gs_trial {a : ℝ} (h : 0 < a) (P) : Trial (gs a P) := gs_eq a P ▸ trial_gto h
theorem lc_rapid {n c f} (h : ∀ a < n, Rapid (f a)) : Rapid (lc n c f) :=
  Rapid.sum _ fun a ha => (h a (mem_range.1 ha)).const_mul _
theorem lc_trial {n c f} (h : ∀ a < n, Trial (f a)) : Trial (lc n c f) :=
  Trial.sum _ fun a ha => (h a (mem_range.1 ha)).const_mul _
theorem ip_comm (f g) : ip f g = ip g f := by simp only [ip, mul_comm]
theorem ip_lc {n c f u} (h : ∀ a < n, Rapid (f a)) (hu : Rapid u) :
    ip (lc n c f) u = ∑ a ∈ range n, c a * ip (f a) u := by
  simp only [ip, lc, sum_mul, mul_assoc]
  rw [integral_finsetSum]
  · simp only [integral_const_mul]
  · exact fun a ha => ((h a (mem_range.1 ha)).mul_slow hu.slow).integrable.const_mul _
theorem ip_add {f g u} (hf : Rapid f) (hg : Rapid g) (hu : Rapid u) :
    ip (fun x => f x + g x) u = ip f u + ip g u := by
  simp only [ip, add_mul]
  exact integral_add (hf.mul_slow hu.slow).integrable (hg.mul_slow hu.slow).integrable
theorem ip_sub {f g u} (hf : Rapid f) (hg : Rapid g) (hu : Rapid u) :
    ip (fun x => f x - g x) u = ip f u - ip g u := by
  simp only [ip, sub_mul]
  exact integral_sub (hf.mul_slow hu.slow).integrable (hg.mul_slow hu.slow).integrable
theorem ip_lc_lc {n m c d f g} (hf : ∀ a < n, Rapid (f a)) (hg : ∀ a < m, Rapid (g a)) :
    ip (lc n c f) (lc m d g) = ∑ a ∈ range n, c a * ∑ b ∈ range m, d b * ip (f a) (g b) := by
  rw [ip_lc hf (lc_rapid hg)]
  --> ⊢ ∑ a ∈ range n, c a * ip (f a) (lc m d g) = ∑ a ∈ range n, c a * ∑ b ∈ range m, d b * ip (f a) (g b)
  refine sum_congr rfl fun a ha => ?_
  --> a : ℕ;  ha : a ∈ range n  ⊢ c a * ip (f a) (lc m d g) = c a * ∑ b ∈ range m, d b * ip (f a) (g b)
  rw [ip_comm, ip_lc hg (hf a (mem_range.1 ha))]
  --> ⊢ c a * ∑ a_1 ∈ range m, d a_1 * ip (g a_1) (f a) = c a * ∑ b ∈ range m, d b * ip (f a) (g b)
  simp only [ip_comm]
theorem lc_lc (n m c) (d : ℕ → ℕ → ℝ) (f) :
    lc n c (fun a => lc m (d a) f) = lc m (fun b => ∑ a ∈ range n, c a * d a b) f := by
  funext x
  simp only [lc, mul_sum, sum_mul, mul_assoc]
  exact sum_comm

theorem rsum {n : ℕ} {f g : ℕ → ℝ} (h : ∀ i < n, f i = g i) : ∑ i ∈ range n, f i = ∑ i ∈ range n, g i :=
  sum_congr rfl fun i hi => h i (mem_range.1 hi)
theorem rle {n : ℕ} {f g : ℕ → ℝ} (h : ∀ i < n, f i ≤ g i) : ∑ i ∈ range n, f i ≤ ∑ i ∈ range n, g i :=
  sum_le_sum fun i hi => h i (mem_range.1 hi)
theorem S2_congr {n h h' g g'} (H : ∀ p < n, ∀ q < n, h p q * g p q = h' p q * g' p q) : S2 n h g = S2 n h' g' :=
  rsum fun p hp => rsum (H p hp)
theorem S4_congr {n V V' D D'} (H : ∀ p < n, ∀ q < n, ∀ r < n, ∀ s < n,
    V p q r s * D p q r s = V' p q r s * D' p q r s) : S4 n V D = S4 n V' D' :=
  rsum fun p hp => rsum fun q hq => rsum fun r hr => rsum (H p hp q hq r hr)
theorem S2_add (n h h' g) : S2 n (fun p q => h p q + h' p q) g = S2 n h g + S2 n h' g := by
  simp only [S2, add_mul, sum_add_distrib]
theorem S2_sub (n h h' g) : S2 n (fun p q => h p q - h' p q) g = S2 n h g - S2 n h' g := by
  simp only [S2, sub_mul, sum_sub_distrib]
theorem S2_mul (n c h g) : S2 n (fun p q => c * h p q) g = c * S2 n h g := by
  simp only [S2, mul_sum, mul_assoc]
theorem S4_add (n V W D) : S4 n (fun p q r s => V p q r s + W p q r s) D = S4 n V D + S4 n W D := by
  simp only [S4, add_mul, sum_add_distrib]
theorem S4_sub (n V W D) : S4 n (fun p q r s => V p q r s - W p q r s) D = S4 n V D - S4 n W D := by
  simp only [S4, sub_mul, sum_sub_distrib]
theorem S4_mul (n c V D) : S4 n (fun p q r s => c * V p q r s) D = c * S4 n V D := by
  simp only [S4, mul_sum, mul_assoc]

/-- A list that meets each point of the support with total weight `k`. -/
theorem cover {ι : Type} [DecidableEq ι] (S : Finset ι) (F : ι → ℝ) (n k : ℕ) (e : ℕ → ι) (w : ℕ → ℕ)
    (he : ∀ i < n, e i ∈ S) (h : ∀ x ∈ S, F x ≠ 0 → ∑ i ∈ range n, (if e i = x then w i else 0) = k) :
    k * ∑ x ∈ S, F x = ∑ i ∈ range n, w i * F (e i) := by
  have : ∀ x ∈ S, k * F x = ∑ i ∈ range n, if e i = x then w i * F x else 0 := fun x hx => by
    --> x : ι;  hx : x ∈ S  ⊢ ↑k * F x = ∑ i ∈ range n, if e i = x then ↑(w i) * F x else 0
    by_cases h0 : F x = 0
    --> h0 : F x = 0
    · simp [h0]
    --> h0 : ¬F x = 0
    · rw [← h x hx h0]; push_cast; /-> ⊢ (∑ x_1 ∈ range n, if e x_1 = x then ↑(w x_1) else 0) * F x = … -/ simp [sum_mul]
  rw [mul_sum, sum_congr rfl this, sum_comm]
  --> ⊢ (∑ y ∈ range n, ∑ x ∈ S, if e y = x then ↑(w y) * F x else 0) = ∑ i ∈ range n, ↑(w i) * F (e i)
  exact rsum fun i hi => by simp [he i hi]

theorem psd_le {n : ℕ} {A B : ℕ → ℕ → ℝ} (h : Numerics.psd n fun i j => B i j - A i j) (x : ℕ → ℝ) :
    S2 n A (fun a b => x a * x b) ≤ S2 n B (fun a b => x a * x b) := by
  rw [← sub_nonneg, ← S2_sub]
  --> ⊢ 0 ≤ S2 n (fun p q => B p q - A p q) fun a b => x a * x b
  exact (h x).trans_eq (by unfold S2; sums; /-> x✝² : x✝³ ∈ range n;  x✝ : x✝¹ ∈ range n  ⊢ x x✝³ * (fun i j => B i j - A i j) x✝³ x✝¹ * x x✝¹ = (fun p q => B p q - A p q) x✝³ x✝¹ * (fun a b => x a * x b) x✝³ x✝¹ -/ ring)

theorem S2_gram (n m : ℕ) (L : ℕ → ℕ → ℝ) (x : ℕ → ℝ) :
    S2 n (fun a b => ∑ j ∈ range m, L j a * L j b) (fun a b => x a * x b) =
      ∑ j ∈ range m, (∑ a ∈ range n, L j a * x a) ^ 2 := by
  simp only [S2, sq, sum_mul_sum]
  --> ⊢ ∑ x_1 ∈ range n, ∑ x_2 ∈ range n, (∑ j ∈ range m, L j x_1 * L j x_2) * (x x_1 * x x_2) = ∑ x_1 ∈ range m, ∑ i ∈ range n, ∑ j ∈ range n, L x_1 i * x i * (L x_1 j * x j)
  simp only [sum_mul]
  --> ⊢ ∑ x_1 ∈ range n, ∑ x_2 ∈ range n, ∑ i ∈ range m, L i x_1 * L i x_2 * (x x_1 * x x_2) = …
  perm [2, 0, 1]; sums; /-> x✝⁴ : x✝⁵ ∈ range m;  x✝² : x✝³ ∈ range n;  x✝ : x✝¹ ∈ range n  ⊢ L x✝⁵ x✝³ * L x✝⁵ x✝¹ * (x x✝³ * x x✝¹) = L x✝⁵ x✝³ * x x✝³ * (L x✝⁵ x✝¹ * x x✝¹) -/ ring

abbrev WF := Config 28 → ℝ
structure St (ψ : WF) : Prop where
  test : Test ψ
  pauli : Pauli 14 ψ
  norm : ∫ x, ψ x ^ 2 = 1

def g1 (ψ : WF) (f g : Space → ℝ) : ℝ := ∑ s ∈ range 2, spinRdm₁ 14 ψ s f g
def gam (ψ : WF) (f : ℕ → Space → ℝ) (p q : ℕ) : ℝ := g1 ψ (f p) (f q)
def DD (ψ : WF) (f : ℕ → Space → ℝ) (p q r s : ℕ) : ℝ :=
  ∑ a ∈ range 2, ∑ b ∈ range 2, spinRdm₂ 14 ψ a b (f p) (f q) (f r) (f s)

def Lift (ψ : WF) (q : (Space → ℝ) → ℝ) (Q : ℝ) : Prop :=
  ∃ R : Fin 28 → ℝ, (∀ i, (Slice.one i).Lifts ψ q (R i)) ∧ Q = ∑ i, R i

variable {ψ : WF} {q r : (Space → ℝ) → ℝ} {Q R : ℝ}
theorem Lift.add (h : Lift ψ q Q) (k : Lift ψ r R) : Lift ψ (fun u => q u + r u) (Q + R) := by
  obtain ⟨A, hA, rfl⟩ := h; obtain ⟨B, hB, rfl⟩ := k
  --> A : Fin 28 → ℝ;  hA : ∀ (i : Fin 28), (Slice.one i).Lifts ψ q (A i);  B : Fin 28 → ℝ
  --> hB : ∀ (i : Fin 28), (Slice.one i).Lifts ψ r (B i)
  --> ⊢ Lift ψ (fun u => q u + r u) (∑ i, A i + ∑ i, B i)
  exact ⟨_, fun i => (hA i).add (hB i), sum_add_distrib.symm⟩
theorem Lift.mul (h : Lift ψ q Q) (c : ℝ) : Lift ψ (fun u => c * q u) (c * Q) := by
  obtain ⟨A, hA, rfl⟩ := h
  --> A : Fin 28 → ℝ;  hA : ∀ (i : Fin 28), (Slice.one i).Lifts ψ q (A i)
  --> ⊢ Lift ψ (fun u => c * q u) (c * ∑ i, A i)
  exact ⟨_, fun i => (hA i).const_mul c, mul_sum ..⟩
theorem Lift.sum {n : ℕ} {q : ℕ → (Space → ℝ) → ℝ} {Q : ℕ → ℝ} (h : ∀ a < n, Lift ψ (q a) (Q a)) :
    Lift ψ (fun u => ∑ a ∈ range n, q a u) (∑ a ∈ range n, Q a) := by
  induction n with
  --> h : ∀ a < 0, Lift ψ (q a) (Q a)  ⊢ Lift ψ (fun u => ∑ a ∈ range 0, q a u) (∑ a ∈ range 0, Q a)
  | zero => exact ⟨fun _ => 0, fun i => by simpa using Slice.Lifts.zero, by simp⟩
  --> ih : (∀ a < n, Lift ψ (q a) (Q a)) → Lift ψ (fun u => ∑ a ∈ range n, q a u) (∑ a ∈ range n, Q a)
  --> h : ∀ a < n + 1, Lift ψ (q a) (Q a)
  --> ⊢ Lift ψ (fun u => ∑ a ∈ range (n + 1), q a u) (∑ a ∈ range (n + 1), Q a)
  | succ n ih => simpa only [sum_range_succ] using (ih fun a ha => h a (by omega)).add (h n (by omega))
theorem Lift.le (hψ : St ψ) (h : Lift ψ q Q) (k : Lift ψ r R) (H : ∀ u, Test u → q u ≤ r u) : Q ≤ R := by
  obtain ⟨A, hA, rfl⟩ := h; obtain ⟨B, hB, rfl⟩ := k
  --> A : Fin 28 → ℝ;  hA : ∀ (i : Fin 28), (Slice.one i).Lifts ψ q (A i);  B : Fin 28 → ℝ
  --> hB : ∀ (i : Fin 28), (Slice.one i).Lifts ψ r (B i)  ⊢ ∑ i, A i ≤ ∑ i, B i
  exact sum_le_sum fun i _ => (hA i).le (hB i) fun x => H _ ((Slice.one i).test hψ.test x)
theorem St.ip (hψ : St ψ) {f g} (hf : Rapid f) (hg : Rapid g) : Lift ψ (fun u => ip f u * ip g u) (g1 ψ f g) :=
  ⟨_, fun i => (Slice.one i).lifts_overlaps hψ.test.rapid hf.weight hg.weight, by
    --> ⊢ g1 ψ f g = ∑ i, (Slice.one i).rdm ψ f g
    simp only [Slice.one_rdm]; /-> ⊢ g1 ψ f g = ∑ x, rdm₁ ψ x f g -/ exact (sum_by_spin 14 _).symm⟩
def fm (n : ℕ) (H : ℕ → ℕ → ℝ) (f : ℕ → Space → ℝ) (u : Space → ℝ) : ℝ := S2 n H fun a b => ip (f a) u * ip (f b) u
theorem St.fm (hψ : St ψ) {n f} (hf : ∀ a < n, Rapid (f a)) (H) : Lift ψ (fm n H f) (S2 n H (gam ψ f)) :=
  .sum fun a ha => .sum fun b hb => (hψ.ip (hf a ha) (hf b hb)).mul _
theorem St.sq (hψ : St ψ) : Lift ψ (fun u => ∫ y, u y ^ 2) 28 :=
  ⟨_, fun i => (Slice.one i).lifts_sq hψ.test.rapid, by simp [hψ.norm]⟩
theorem St.kin (hψ : St ψ) : Lift ψ (fun u => ∫ y, gradSq u y) (∑ i, ∫ x, gradSqOf i ψ x) :=
  ⟨_, fun i => by simpa using lifts_gradSq hψ.test i (.const 1), rfl⟩
theorem St.pot (hψ : St ψ) {v : Space → ℝ} (hv : Weight v) :
    Lift ψ (fun u => ∫ y, v y * u y ^ 2) (∑ i, ∫ x, v (x i) * ψ x ^ 2) :=
  ⟨_, fun i => (Slice.one i).lifts_mean hψ.test.rapid hv, rfl⟩
theorem St.occ (hψ : St ψ) {f} (hf : Rapid f) : g1 ψ f f ≤ 2 * Z.ip f f := by
  have h s := spinRdm₁_le s hψ.pauli hψ.test.rapid hf
  --> h : ∀ (s : ℕ), spinRdm₁ 14 ψ s f f ≤ (∫ (y : Space), f y ^ 2) * ∫ (x : Config 28), ψ x ^ 2
  simp only [hψ.norm, mul_one] at h
  --> h : ∀ (s : ℕ), spinRdm₁ 14 ψ s f f ≤ ∫ (y : Space), f y ^ 2
  simp only [g1, sum_range_succ, sum_range_zero, Z.ip, ← _root_.sq]
  --> ⊢ 0 + spinRdm₁ 14 ψ 0 f f + spinRdm₁ 14 ψ 1 f f ≤ 2 * ∫ (y : Space), f y ^ 2
  linarith [h 0, h 1]

def pairs (w : Space → Space → ℝ) (x : Config 28) : ℝ := ∑ i, ∑ j ∈ Iio i, w (x i) (x j)

end Z
end
end

-- Module Alg
section
noncomputable section
namespace Z
open Finset QM

abbrev SO := SpinOrbitals (· % 2) (spinCount 28 14)
def mo (p s : ℕ) : ℕ := 2 * p + s
variable (m : SO)
def mg (p q : ℕ) : ℝ := ∑ s ∈ range 2, m.γ (mo p s) (mo q s)
def mD (p q r s : ℕ) : ℝ := ∑ a ∈ range 2, ∑ b ∈ range 2, m.Γ (mo p a) (mo q b) (mo r a) (mo s b)

theorem exists_so {ψ : WF} (hψ : St ψ) {n : ℕ} {f : ℕ → Space → ℝ} (hf : ∀ a < n, Rapid (f a))
    (h : Numerics.psd n fun a b => dl a b - ip (f a) (f b)) :
    ∃ m : SO, (∀ p < n, ∀ q < n, mg m p q = gam ψ f p q) ∧
      ∀ p < n, ∀ q < n, ∀ r < n, ∀ s < n, mD m p q r s = DD ψ f p q r s := by
  have two (F : ℕ → ℝ) (n : ℕ) : ∑ i ∈ range (2 * n), F i = ∑ i ∈ range n, (F (2 * i) + F (2 * i + 1)) := by
    induction n with
    --> hf : ∀ a < n, Rapid (f a);  h : Numerics.psd n fun a b => dl a b - ip (f a) (f b)
    --> ⊢ ∑ i ∈ range (2 * 0), F i = ∑ i ∈ range 0, (F (2 * i) + F (2 * i + 1))
    | zero => simp
    --> ih : ∑ i ∈ range (2 * n), F i = ∑ i ∈ range n, (F (2 * i) + F (2 * i + 1))
    --> ⊢ ∑ i ∈ range (2 * (n + 1)), F i = ∑ i ∈ range (n + 1), (F (2 * i) + F (2 * i + 1))
    | succ n ih => rw [Nat.mul_succ, sum_range_succ, sum_range_succ, ih, sum_range_succ, add_assoc]
  have e1 (p s : ℕ) (hs : s < 2) : mo p s / 2 = p ∧ mo p s % 2 = s := by unfold mo; /-> ⊢ (2 * p + s) / 2 = p ∧ (2 * p + s) % 2 = s -/ omega
  have e2 {p s : ℕ} (hp : p < n) (hs : s < 2) : mo p s < 2 * n := by unfold mo; /-> ⊢ 2 * p + s < 2 * n -/ omega
  obtain ⟨m, h1, h2⟩ := exists_spinOrbitals (n := 2 * n) (f := fun p => f (p / 2)) (· % 2) (by norm_num : 14 ≤ 28)
    hψ.pauli hψ.test.rapid hψ.norm (fun p hp => hf _ (by omega)) (fun x => by
      --> x : ℕ → ℝ
      refine (add_nonneg (h fun i => x (2 * i)) (h fun i => x (2 * i + 1))).trans_eq ?_
      --> ⊢ ∑ i ∈ range n, ∑ j ∈ range n, x (2 * i) * (fun a b => dl a b - ip (f a) (f b)) i j * x (2 * j) + ∑ i ∈ range n, ∑ j ∈ range n, x (2 * i + 1) * (fun a b => dl a b - ip (f a) (f b)) i j * x (2 * j + 1) = …
      simp only [two, ← sum_add_distrib]
      refine rsum fun i _ => rsum fun j _ => ?_
      --> i : ℕ;  x✝¹ : i < n;  j : ℕ;  x✝ : j < n  ⊢ (long)
      have a1 (i : ℕ) : (2 * i + 1) / 2 = i := by omega
      have a2 (i j : ℕ) : 2 * i + 1 ≠ 2 * j := by omega
      simp [SpinOrbitals.δ, dl, ip, a1, a2, (a2 _ _).symm])
  --> m : SpinOrbitals (fun x => x % 2) (spinCount 28 14)
  --> h1 : ∀ p < 2 * n, ∀ q < 2 * n, p % 2 = q % 2 → m.γ p q = spinRdm₁ 14 ψ (p % 2) (f (p / 2)) (f (q / 2))
  --> h2 : ∀ p < 2 * n, ∀ q < 2 * n, ∀ r < 2 * n, ∀ s < 2 * n, p % 2 = r % 2 → q % 2 = s % 2 → m.Γ p q r s = spinRdm₂ 14 ψ (p % 2) (q % 2) (f (p / 2)) (f (q / 2)) (f (r / 2)) (f (s / 2))
  refine ⟨m, fun p hp q hq => ?_, fun p hp q hq r hr s hs => rsum fun a ha => rsum fun b hb => ?_⟩
  --> p : ℕ;  hp : p < n;  q : ℕ;  hq : q < n  ⊢ mg m p q = gam ψ f p q
  · unfold mg gam g1
    --> ⊢ ∑ s ∈ range 2, m.γ (mo p s) (mo q s) = ∑ s ∈ range 2, spinRdm₁ 14 ψ s (f p) (f q)
    refine rsum fun a ha => ?_
    --> a : ℕ;  ha : a < 2  ⊢ m.γ (mo p a) (mo q a) = spinRdm₁ 14 ψ a (f p) (f q)
    rw [h1 _ (e2 hp ha) _ (e2 hq ha)] <;> simp only [e1 _ _ ha]
  --> p : ℕ;  hp : p < n;  q : ℕ;  hq : q < n;  r : ℕ;  hr : r < n;  s : ℕ;  hs : s < n;  a : ℕ;  ha : a < 2
  --> b : ℕ;  hb : b < 2
  --> ⊢ m.Γ (mo p a) (mo q b) (mo r a) (mo s b) = spinRdm₂ 14 ψ a b (f p) (f q) (f r) (f s)
  · rw [h2 _ (e2 hp ha) _ (e2 hq hb) _ (e2 hr ha) _ (e2 hs hb)] <;> simp only [e1 _ _ ha, e1 _ _ hb]

theorem d0 (p q s) : SpinOrbitals.δ (mo p s) (mo q s) = dl p q := by simp [SpinOrbitals.δ, mo, dl]
theorem d1 (p q) : SpinOrbitals.δ (mo p 0) (mo q 1) = 0 := if_neg (by unfold mo; omega)
theorem d2 (p q) : SpinOrbitals.δ (mo p 1) (mo q 0) = 0 := if_neg (by unfold mo; omega)
theorem mg_comm (p q) : mg m p q = mg m q p := rsum fun _ _ => m.γ_comm ..
theorem mD_comm (p q r s) : mD m p q r s = mD m r s p q := rsum fun _ _ => rsum fun _ _ => m.Γ_comm ..
theorem mD_swap (p q r s) : mD m p q r s = mD m q p s r := by
  unfold mD; rw [sum_comm]; sums; /-> x✝² : x✝³ ∈ range 2;  x✝ : x✝¹ ∈ range 2  ⊢ SpinOrbitals.Γ m (mo p x✝¹) (mo q x✝³) (mo r x✝¹) (mo s x✝³) = SpinOrbitals.Γ m (mo q x✝³) (mo p x✝¹) (mo s x✝³) (mo r x✝¹) -/ rw [m.Γ_swap_left, m.Γ_swap_right, neg_neg]
theorem mD_x (p q r s) : mD m p q r s = -∑ a ∈ range 2, ∑ b ∈ range 2, m.Γ (mo p a) (mo q b) (mo s b) (mo r a) := by
  simp only [mD, ← sum_neg_distrib]; sums; /-> x✝² : x✝³ ∈ range 2;  x✝ : x✝¹ ∈ range 2  ⊢ SpinOrbitals.Γ m (mo p x✝³) (mo q x✝¹) (mo r x✝³) (mo s x✝¹) = -SpinOrbitals.Γ m (mo p x✝³) (mo q x✝¹) (mo s x✝¹) (mo r x✝³) -/ exact m.Γ_swap_right ..

/-- A positive kernel. -/
def PK {X : Type} (K : X → X → ℝ) : Prop := (∀ x y, K x y = K y x) ∧
  ∀ (ι : Type) (I : Finset ι) (c : ι → ℝ) (x : ι → X), 0 ≤ ∑ i ∈ I, ∑ j ∈ I, c i * K (x i) (x j) * c j
theorem pk_inner {X : Type} (v : X → Fock) : PK fun x y => inner ℝ (v x) (v y) := by
  refine ⟨fun _ _ => real_inner_comm .., fun ι I c x => ?_⟩
  --> ι : Type;  I : Finset ι;  c : ι → ℝ;  x : ι → X
  --> ⊢ 0 ≤ ∑ i ∈ I, ∑ j ∈ I, c i * (fun x y => inner ℝ (v x) (v y)) (x i) (x j) * c j
  refine (real_inner_self_nonneg (x := ∑ i ∈ I, c i • v (x i))).trans_eq ?_
  --> ⊢ inner ℝ (∑ i ∈ I, c i • v (x i)) (∑ i ∈ I, c i • v (x i)) = …
  rw [sum_inner]
  --> ⊢ ∑ i ∈ I, inner ℝ (c i • v (x i)) (∑ i ∈ I, c i • v (x i)) = …
  simp only [inner_sum, real_inner_smul_left, real_inner_smul_right]
  --> ⊢ ∑ x_1 ∈ I, ∑ x_2 ∈ I, c x_2 * (c x_1 * inner ℝ (v (x x_1)) (v (x x_2))) = ∑ x_1 ∈ I, ∑ x_2 ∈ I, c x_1 * inner ℝ (v (x x_1)) (v (x x_2)) * c x_2
  sums; /-> x✝³ : ι;  x✝² : x✝³ ∈ I;  x✝¹ : ι;  x✝ : x✝¹ ∈ I  ⊢ c x✝¹ * (c x✝³ * inner ℝ (v (x x✝³)) (v (x x✝¹))) = c x✝³ * inner ℝ (v (x x✝³)) (v (x x✝¹)) * c x✝¹ -/ ring
theorem PK.add {X : Type} {K L : X → X → ℝ} (h : PK K) (k : PK L) : PK fun x y => K x y + L x y := by
  refine ⟨fun x y => congrArg₂ _ (h.1 x y) (k.1 x y), fun ι I c x => ?_⟩
  --> ι : Type;  I : Finset ι;  c : ι → ℝ;  x : ι → X
  --> ⊢ 0 ≤ ∑ i ∈ I, ∑ j ∈ I, c i * (fun x y => K x y + L x y) (x i) (x j) * c j
  simpa only [mul_add, add_mul, sum_add_distrib] using add_nonneg (h.2 ι I c x) (k.2 ι I c x)
theorem PK.congr {X : Type} {K L : X → X → ℝ} (h : PK K) (e : ∀ x y, K x y = L x y) : PK L := by
  rwa [show L = K from funext₂ fun x y => (e x y).symm]
theorem pk2 {X : Type} (v : ℕ → X → Fock) : PK fun x y => inner ℝ (v 0 x) (v 0 y) + inner ℝ (v 1 x) (v 1 y) :=
  (pk_inner _).add (pk_inner _)
theorem PK.tr {K : ℕ × ℕ → ℕ × ℕ → ℝ} (h : PK K) {n : ℕ} {Y : ℕ → ℕ → ℕ → ℕ → ℝ}
    (hY : Numerics.psd (n * n) fun i j => Y (i / n) (i % n) (j / n) (j % n)) :
    0 ≤ S4 n Y fun p q r s => K (p, q) (r, s) := by
  refine (psd_trace (B := fun i j => K (i / n, i % n) (j / n, j % n)) hY (fun c => h.2 ℕ _ c _) fun i _ j _ => h.1 ..).trans_eq ?_
  --> ⊢ ∑ i ∈ range (n * n), ∑ j ∈ range (n * n), Y (i / n) (i % n) (j / n) (j % n) * K (i / n, i % n) (j / n, j % n) = …
  rw [S4, ← sum_range_div_mod n n]
  --> ⊢ … = ∑ p ∈ range (n * n), ∑ r ∈ range n, ∑ s ∈ range n, Y (p / n) (p % n) r s * K (p / n, p % n) (r, s)
  refine rsum fun i _ => ?_
  --> i : ℕ;  x✝ : i < n * n
  --> ⊢ … = ∑ r ∈ range n, ∑ s ∈ range n, Y (i / n) (i % n) r s * K (i / n, i % n) (r, s)
  rw [← sum_range_div_mod n n]

macro "spins" : tactic => `(tactic| simp only [mg, mD, sum_range_succ, sum_range_zero, zero_add, d0, d1, d2])

theorem pk_g : PK (mg m) := (pk2 fun s p => m.a (mo p s) m.Ψ).congr fun x y => by spins; /-> ⊢ inner ℝ ((m.a (mo x 0)) m.Ψ) ((m.a (mo y 0)) m.Ψ) + inner ℝ ((m.a (mo x 1)) m.Ψ) ((m.a (mo y 1)) m.Ψ) = SpinOrbitals.γ m (mo x 0) (mo y 0) + SpinOrbitals.γ m (mo x 1) (mo y 1) -/ rfl
theorem pk_P : PK fun x y : ℕ × ℕ => mD m x.1 x.2 y.1 y.2 :=
  let v a b (x : ℕ × ℕ) := m.a (mo x.2 b) (m.a (mo x.1 a) m.Ψ)
  ((pk2 (v 0)).add (pk2 (v 1))).congr fun x y => by spins; /-> ⊢ inner ℝ (v 0 0 x) (v 0 0 y) + inner ℝ (v 0 1 x) (v 0 1 y) + (inner ℝ (v 1 0 x) (v 1 0 y) + inner ℝ (v 1 1 x) (v 1 1 y)) = SpinOrbitals.Γ m (mo x.1 0) (mo x.2 0) (mo y.1 0) (mo y.2 0) + SpinOrbitals.Γ m (mo x.1 0) (mo x.2 1) (mo y.1 0) (mo y.2 1) + (SpinOrbitals.Γ m (mo x.1 1) (mo x.2 0) (mo y.1 1) (mo y.2 0) + SpinOrbitals.Γ m (mo x.1 1) (mo x.2 1) (mo y.1 1) (mo y.2 1)) -/ rfl
def kQ (p q r s : ℕ) : ℝ := 4 * (dl p r * dl q s) - 2 * (dl p s * dl q r) - 2 * (dl p r * mg m s q) - 2 * (dl q s * mg m r p) +
  dl p s * mg m r q + dl q r * mg m s p + mD m p q r s
theorem pk_Q : PK fun x y : ℕ × ℕ => kQ m x.1 x.2 y.1 y.2 :=
  let v a b (x : ℕ × ℕ) := m.c (mo x.1 a) (m.c (mo x.2 b) m.Ψ)
  ((pk2 (v 0)).add (pk2 (v 1))).congr fun x y => by
    --> ⊢ inner ℝ (v 0 0 x) (v 0 0 y) + inner ℝ (v 0 1 x) (v 0 1 y) + (inner ℝ (v 1 0 x) (v 1 0 y) + inner ℝ (v 1 1 x) (v 1 1 y)) = kQ m x.1 x.2 y.1 y.2
    simp only [v, m.Q, kQ]; rw [mD_comm]; spins; ring
def ev (a b : ℕ) (x : ℕ × ℕ) : Fock := m.c (mo x.1 a) (m.a (mo x.2 b) m.Ψ)
def kG (p q r s : ℕ) : ℝ := dl p r * mg m q s + mD m q r p s
def kS (p q r s : ℕ) : ℝ := 2 * (dl p r * mg m q s) - mD m q r s p
theorem kG_eq (x y : ℕ × ℕ) : inner ℝ (ev m 0 0 x + ev m 1 1 x) (ev m 0 0 y + ev m 1 1 y) = kG m x.1 x.2 y.1 y.2 := by
  simp only [ev, inner_add_left, inner_add_right, m.G, kG, mD_x]; spins; ring
theorem pk_G : PK fun x y : ℕ × ℕ => kG m x.1 x.2 y.1 y.2 := (pk_inner _).congr (kG_eq m)
theorem pk_G' (c : ℕ → ℕ → ℝ) : PK fun x y : ℕ × ℕ =>
    kG m x.1 x.2 y.1 y.2 - c y.1 y.2 * mg m x.1 x.2 - c x.1 x.2 * mg m y.1 y.2 + c x.1 x.2 * c y.1 y.2 :=
  (pk_inner fun x => ev m 0 0 x + ev m 1 1 x - c x.1 x.2 • m.Ψ).congr fun i j => by
    --> ⊢ inner ℝ (ev m 0 0 i + ev m 1 1 i - c i.1 i.2 • m.Ψ) (ev m 0 0 j + ev m 1 1 j - c j.1 j.2 • m.Ψ) = kG m i.1 i.2 j.1 j.2 - c j.1 j.2 * mg m i.1 i.2 - c i.1 i.2 * mg m j.1 j.2 + c i.1 i.2 * c j.1 j.2
    have h (x : ℕ × ℕ) : inner ℝ (ev m 0 0 x + ev m 1 1 x) m.Ψ = mg m x.1 x.2 := by
      simp only [ev, inner_add_left, m.adjoint]; rw [mg_comm]; spins; /-> ⊢ inner ℝ ((m.a (mo x.2 0)) m.Ψ) ((m.a (mo x.1 0)) m.Ψ) + inner ℝ ((m.a (mo x.2 1)) m.Ψ) ((m.a (mo x.1 1)) m.Ψ) = SpinOrbitals.γ m (mo x.2 0) (mo x.1 0) + SpinOrbitals.γ m (mo x.2 1) (mo x.1 1) -/ rfl
    have h' x := (real_inner_comm _ _).trans (h x)
    --> h' : ∀ (x : ℕ × ℕ), inner ℝ m.Ψ (ev m 0 0 x + ev m 1 1 x) = mg m x.1 x.2
    simp only [inner_sub_left, inner_sub_right, real_inner_smul_left, real_inner_smul_right, kG_eq, h, h', m.normal]
    --> ⊢ kG m i.1 i.2 j.1 j.2 - c i.1 i.2 * mg m j.1 j.2 - (c j.1 j.2 * mg m i.1 i.2 - c j.1 j.2 * (c i.1 i.2 * 1)) = …
    ring
theorem pk_T : PK fun x y : ℕ × ℕ => 2 * kS m x.1 x.2 y.1 y.2 - kG m x.1 x.2 y.1 y.2 :=
  have h := (pk_inner (ev m 0 1)).add (pk_inner (ev m 1 0))
  ((h.add h).add (pk_inner fun x => ev m 0 0 x - ev m 1 1 x)).congr fun x y => by
    --> ⊢ inner ℝ (ev m 0 1 x) (ev m 0 1 y) + inner ℝ (ev m 1 0 x) (ev m 1 0 y) + (inner ℝ (ev m 0 1 x) (ev m 0 1 y) + inner ℝ (ev m 1 0 x) (ev m 1 0 y)) + inner ℝ (ev m 0 0 x - ev m 1 1 x) (ev m 0 0 y - ev m 1 1 y) = 2 * kS m x.1 x.2 y.1 y.2 - kG m x.1 x.2 y.1 y.2
    simp only [ev, inner_sub_left, inner_sub_right, m.G, kG, mD_x]; simp only [kS]; spins; ring

theorem cs (n : ℕ) (w : ℕ → ℝ) (hw : ∀ q < n, 0 < w q) (h1 : ∑ q ∈ range n, 1 / w q ≤ 1) (e : ℕ → ℕ) (v : ℕ → Fock) :
    inner ℝ (∑ q ∈ range n, m.c (e q) (v q)) (∑ q ∈ range n, m.c (e q) (v q)) ≤ ∑ q ∈ range n, w q * inner ℝ (v q) (v q) := by
  set S := ∑ q ∈ range n, m.c (e q) (v q) with hS
  --> ⊢ inner ℝ S S ≤ ∑ q ∈ range n, w q * inner ℝ (v q) (v q)
  have : ∀ q < n, 2 * inner ℝ (m.c (e q) (v q)) S ≤ w q * inner ℝ (v q) (v q) + 1 / w q * inner ℝ S S := fun q hq => by
    --> q : ℕ;  hq : q < n
    --> ⊢ 2 * inner ℝ ((m.c (e q)) (v q)) S ≤ w q * inner ℝ (v q) (v q) + 1 / w q * inner ℝ S S
    have a := real_inner_self_nonneg (x := w q • m.c (e q) (v q) - S)
    --> a : 0 ≤ inner ℝ (w q • (m.c (e q)) (v q) - S) (w q • (m.c (e q)) (v q) - S)
    simp only [inner_sub_left, inner_sub_right, real_inner_smul_left, real_inner_smul_right, m.inner_c,
      SpinOrbitals.δ, if_true] at a
    --> a : 0 ≤ w q * (w q * (1 * inner ℝ (v q) (v q) - inner ℝ ((m.a (e q)) (v q)) ((m.a (e q)) (v q)))) - w q * inner ℝ S ((m.c (e q)) (v q)) - (w q * inner ℝ ((m.c (e q)) (v q)) S - inner ℝ S S)
    rw [real_inner_comm _ S] at a
    --> a : 0 ≤ … - w q * inner ℝ ((m.c (e q)) (v q)) S - …
    have b := mul_nonneg (sq_nonneg (w q)) (real_inner_self_nonneg (x := m.a (e q) (v q)))
    --> b : 0 ≤ w q ^ 2 * inner ℝ ((m.a (e q)) (v q)) ((m.a (e q)) (v q))
    have := hw q hq
    --> this : 0 < w q
    refine le_of_mul_le_mul_left ?_ this
    --> ⊢ w q * (2 * inner ℝ ((m.c (e q)) (v q)) S) ≤ w q * (w q * inner ℝ (v q) (v q) + 1 / w q * inner ℝ S S)
    rw [mul_add, ← mul_assoc _ (1 / _), mul_one_div_cancel this.ne']
    --> ⊢ w q * (2 * inner ℝ ((m.c (e q)) (v q)) S) ≤ w q * (w q * inner ℝ (v q) (v q)) + 1 * inner ℝ S S
    nlinarith
  have h := rle this
  --> h : ∑ i ∈ range n, 2 * inner ℝ ((m.c (e i)) (v i)) S ≤ ∑ i ∈ range n, (w i * inner ℝ (v i) (v i) + 1 / w i * inner ℝ S S)
  rw [sum_add_distrib, ← mul_sum, ← sum_inner, ← sum_mul, ← hS] at h
  --> h : 2 * inner ℝ S S ≤ ∑ x ∈ range n, w x * inner ℝ (v x) (v x) + (∑ i ∈ range n, 1 / w i) * inner ℝ S S
  nlinarith [real_inner_self_nonneg (x := S)]

/-- Bounds on particle-hole operators. -/
theorem cs_G (n k : ℕ) (w : ℕ → ℝ) (hw : ∀ q < n, 0 < w q) (h1 : ∑ q ∈ range n, 1 / w q ≤ 1) (o : ℕ) (u : ℕ → ℕ → ℝ) :
    ∀ K, K = kG m ∨ K = kS m →
    ∑ q ∈ range n, ∑ b ∈ range k, ∑ q' ∈ range n, ∑ b' ∈ range k, u b q * u b' q' * K q (o + b) q' (o + b') ≤
      2 * ∑ q ∈ range n, w q * ∑ b ∈ range k, ∑ b' ∈ range k, u b q * u b' q * mg m (o + b) (o + b') := by
  let B (v : ℕ × ℕ → Fock) := ∑ q ∈ range n, ∑ b ∈ range k, u b q • v (q, o + b)
  have hB v : inner ℝ (B v) (B v) = ∑ q ∈ range n, ∑ b ∈ range k, ∑ q' ∈ range n, ∑ b' ∈ range k,
      u b q * u b' q' * inner ℝ (v (q, o + b)) (v (q', o + b')) := by
    simp only [B, sum_inner]; simp only [inner_sum, real_inner_smul_left, real_inner_smul_right]; sums; /-> x✝⁶ : x✝⁷ ∈ range n;  x✝⁴ : x✝⁵ ∈ range k;  x✝² : x✝³ ∈ range n;  x✝ : x✝¹ ∈ range k  ⊢ u x✝¹ x✝³ * (u x✝⁵ x✝⁷ * inner ℝ (v (x✝⁷, o + x✝⁵)) (v (x✝³, o + x✝¹))) = u x✝⁵ x✝⁷ * u x✝¹ x✝³ * inner ℝ (v (x✝⁷, o + x✝⁵)) (v (x✝³, o + x✝¹)) -/ ring
  let R t := ∑ q ∈ range n, w q * ∑ b ∈ range k, ∑ b' ∈ range k, u b q * u b' q * m.γ (mo (o + b) t) (mo (o + b') t)
  have h s t : inner ℝ (B (ev m s t)) (B (ev m s t)) ≤ R t := by
    have := cs m n w hw h1 (mo · s) fun q => ∑ b ∈ range k, u b q • m.a (mo (o + b) t) m.Ψ
    --> this : inner ℝ (∑ q ∈ range n, (m.c (mo q s)) (∑ b ∈ range k, u b q • (m.a (mo (o + b) t)) m.Ψ)) (∑ q ∈ range n, (m.c (mo q s)) (∑ b ∈ range k, u b q • (m.a (mo (o + b) t)) m.Ψ)) ≤ ∑ q ∈ range n, w q * inner ℝ (∑ b ∈ range k, u b q • (m.a (mo (o + b) t)) m.Ψ) (∑ b ∈ range k, u b q • (m.a (mo (o + b) t)) m.Ψ)
    simp only [map_sum, map_smul] at this
    --> this : inner ℝ (∑ x ∈ range n, ∑ x_1 ∈ range k, u x_1 x • (m.c (mo x s)) ((m.a (mo (o + x_1) t)) m.Ψ)) (∑ x ∈ range n, ∑ x_1 ∈ range k, u x_1 x • (m.c (mo x s)) ((m.a (mo (o + x_1) t)) m.Ψ)) ≤ …
    refine this.trans_eq (rsum fun q _ => congrArg _ ?_)
    --> q : ℕ;  x✝ : q < n
    --> ⊢ inner ℝ (∑ b ∈ range k, u b q • (m.a (mo (o + b) t)) m.Ψ) (∑ b ∈ range k, u b q • (m.a (mo (o + b) t)) m.Ψ) = ∑ b ∈ range k, ∑ b' ∈ range k, u b q * u b' q * SpinOrbitals.γ m (mo (o + b) t) (mo (o + b') t)
    simp only [sum_inner]; simp only [inner_sum, real_inner_smul_left, real_inner_smul_right, SpinOrbitals.γ]; sums; /-> x✝² : x✝³ ∈ range k;  x✝ : x✝¹ ∈ range k  ⊢ u x✝¹ q * (u x✝³ q * inner ℝ ((m.a (mo (o + x✝³) t)) m.Ψ) ((m.a (mo (o + x✝¹) t)) m.Ψ)) = u x✝³ q * u x✝¹ q * inner ℝ ((m.a (mo (o + x✝³) t)) m.Ψ) ((m.a (mo (o + x✝¹) t)) m.Ψ) -/ ring
  have hR : ∑ q ∈ range n, w q * ∑ b ∈ range k, ∑ b' ∈ range k, u b q * u b' q * mg m (o + b) (o + b') = R 0 + R 1 := by
    spins; /-> ⊢ ∑ x ∈ range n, w x * ∑ x_1 ∈ range k, ∑ x_2 ∈ range k, u x_1 x * u x_2 x * (SpinOrbitals.γ m (mo (o + x_1) 0) (mo (o + x_2) 0) + SpinOrbitals.γ m (mo (o + x_1) 1) (mo (o + x_2) 1)) = R 0 + R 1 -/ simp only [R, mul_add, sum_add_distrib]
  rw [hR]
  --> ⊢ ∀ (K : ℕ → ℕ → ℕ → ℕ → ℝ), K = kG m ∨ K = kS m → … ≤ 2 * (R 0 + R 1)
  rintro K (rfl | rfl)
  --> ⊢ ∑ q ∈ range n, ∑ b ∈ range k, ∑ q' ∈ range n, ∑ b' ∈ range k, u b q * u b' q' * kG m q (o + b) q' (o + b') ≤ 2 * (R 0 + R 1)
  · have a := hB fun x => ev m 0 0 x + ev m 1 1 x
    --> a : inner ℝ (B fun x => ev m 0 0 x + ev m 1 1 x) (B fun x => ev m 0 0 x + ev m 1 1 x) = ∑ q ∈ range n, ∑ b ∈ range k, ∑ q' ∈ range n, ∑ b' ∈ range k, u b q * u b' q' * inner ℝ (ev m 0 0 (q, o + b) + ev m 1 1 (q, o + b)) (ev m 0 0 (q', o + b') + ev m 1 1 (q', o + b'))
    simp only [kG_eq] at a
    --> a : … = ∑ x ∈ range n, ∑ x_1 ∈ range k, ∑ x_2 ∈ range n, ∑ x_3 ∈ range k, u x_1 x * u x_3 x_2 * kG m x (o + x_1) x_2 (o + x_3)
    have b : (B fun x => ev m 0 0 x + ev m 1 1 x) = B (ev m 0 0) + B (ev m 1 1) := by simp only [B, smul_add, sum_add_distrib]
    rw [← a, b]
    --> ⊢ inner ℝ (B (ev m 0 0) + B (ev m 1 1)) (B (ev m 0 0) + B (ev m 1 1)) ≤ 2 * (R 0 + R 1)
    have c := real_inner_self_nonneg (x := B (ev m 0 0) - B (ev m 1 1))
    --> c : 0 ≤ inner ℝ (B (ev m 0 0) - B (ev m 1 1)) (B (ev m 0 0) - B (ev m 1 1))
    simp only [inner_sub_left, inner_sub_right, inner_add_left, inner_add_right] at c ⊢
    --> c : 0 ≤ inner ℝ (B (ev m 0 0)) (B (ev m 0 0)) - inner ℝ (B (ev m 1 1)) (B (ev m 0 0)) - (inner ℝ (B (ev m 0 0)) (B (ev m 1 1)) - inner ℝ (B (ev m 1 1)) (B (ev m 1 1)))
    --> ⊢ inner ℝ (B (ev m 0 0)) (B (ev m 0 0)) + inner ℝ (B (ev m 1 1)) (B (ev m 0 0)) + (inner ℝ (B (ev m 0 0)) (B (ev m 1 1)) + inner ℝ (B (ev m 1 1)) (B (ev m 1 1))) ≤ 2 * (R 0 + R 1)
    linarith [h 0 0, h 1 1]
  --> ⊢ ∑ q ∈ range n, ∑ b ∈ range k, ∑ q' ∈ range n, ∑ b' ∈ range k, u b q * u b' q' * kS m q (o + b) q' (o + b') ≤ 2 * (R 0 + R 1)
  · refine le_trans (le_of_eq ?_) ((add_le_add (add_le_add (h 0 0) (h 0 1)) (add_le_add (h 1 0) (h 1 1))).trans_eq (by ring))
    --> ⊢ … = inner ℝ (B (ev m 0 0)) (B (ev m 0 0)) + inner ℝ (B (ev m 0 1)) (B (ev m 0 1)) + (inner ℝ (B (ev m 1 0)) (B (ev m 1 0)) + inner ℝ (B (ev m 1 1)) (B (ev m 1 1)))
    simp only [hB, ← sum_add_distrib]; sums
    --> x✝⁶ : x✝⁷ ∈ range n;  x✝⁴ : x✝⁵ ∈ range k;  x✝² : x✝³ ∈ range n;  x✝ : x✝¹ ∈ range k
    --> ⊢ u x✝⁵ x✝⁷ * u x✝¹ x✝³ * kS m x✝⁷ (o + x✝⁵) x✝³ (o + x✝¹) = u x✝⁵ x✝⁷ * u x✝¹ x✝³ * inner ℝ (ev m 0 0 (x✝⁷, o + x✝⁵)) (ev m 0 0 (x✝³, o + x✝¹)) + u x✝⁵ x✝⁷ * u x✝¹ x✝³ * inner ℝ (ev m 0 1 (x✝⁷, o + x✝⁵)) (ev m 0 1 (x✝³, o + x✝¹)) + (u x✝⁵ x✝⁷ * u x✝¹ x✝³ * inner ℝ (ev m 1 0 (x✝⁷, o + x✝⁵)) (ev m 1 0 (x✝³, o + x✝¹)) + u x✝⁵ x✝⁷ * u x✝¹ x✝³ * inner ℝ (ev m 1 1 (x✝⁷, o + x✝⁵)) (ev m 1 1 (x✝³, o + x✝¹)))
    simp only [ev, m.G, kS]; spins; ring

def tv (s r p q : ℕ) : Fock := ∑ t ∈ range 2, m.c (mo r t) (m.a (mo q t) (m.a (mo p s) m.Ψ))
def tw (s r p q : ℕ) : Fock := ∑ t ∈ range 2, m.c (mo p s) (m.c (mo q t) (m.a (mo r t) m.Ψ))
def kT (r p q r' p' q' : ℕ) : ℝ := dl r r' * mD m p q p' q' + (2 * dl p p' * dl q q' - dl p q' * dl q p') * mg m r r' +
  2 * dl p p' * mD m r q' q r' - dl q q' * mD m r p' r' p - dl p q' * mD m r p' q r' - dl q p' * mD m r q' p r'
def I2 (u v : ℕ → Fock) : ℝ := ∑ s ∈ range 2, inner ℝ (u s) (v s)
theorem I2_comm (u v) : I2 u v = I2 v u := rsum fun _ _ => real_inner_comm ..
theorem I2_sum (n : ℕ) (u : ℕ → ℕ → Fock) (v) : I2 (∑ i ∈ range n, u i) v = ∑ i ∈ range n, I2 (u i) v := by
  simp only [I2, Finset.sum_apply, sum_inner]; /-> ⊢ ∑ x ∈ range 2, ∑ i ∈ range n, inner ℝ (u i x) (v x) = ∑ i ∈ range n, ∑ s ∈ range 2, inner ℝ (u i s) (v s) -/ exact sum_comm
theorem I2_sum' (n : ℕ) (u : ℕ → ℕ → Fock) (v) : I2 v (∑ i ∈ range n, u i) = ∑ i ∈ range n, I2 v (u i) := by
  simp only [I2_comm v, I2_sum]
theorem I2_smul (c : ℝ) (u v) : I2 (c • u) v = c * I2 u v := by
  simp only [I2, Pi.smul_apply, real_inner_smul_left, mul_sum]
theorem I2_smul' (c : ℝ) (u v) : I2 v (c • u) = c * I2 v u := by simp only [I2_comm v, I2_smul]
theorem I2_add (u w v) : I2 v (u + w) = I2 v u + I2 v w := by
  simp only [I2, Pi.add_apply, inner_add_right, sum_add_distrib]
theorem I2_sq (u v) : I2 (u + v) (u + v) = I2 u u + 2 * I2 u v + I2 v v := by
  rw [I2_add, I2_comm, I2_comm _ v, I2_add, I2_add, I2_comm v u]; /-> ⊢ I2 u u + I2 u v + (I2 u v + I2 v v) = I2 u u + 2 * I2 u v + I2 v v -/ ring
theorem I2_pos (u) : 0 ≤ I2 u u := sum_nonneg fun _ _ => real_inner_self_nonneg
def av (p s : ℕ) : Fock := m.a (mo p s) m.Ψ
def cv (p s : ℕ) : Fock := m.c (mo p s) m.Ψ
theorem kT_eq (r p q r' p' q') : I2 (tv m · r p q) (tv m · r' p' q') + I2 (tw m · r p q) (tw m · r' p' q') = kT m r p q r' p' q' := by
  simp only [I2, tv, tw, sum_inner, inner_sum, ← sum_add_distrib, m.T2, kT]
  rw [mD_x m r q' q r', mD_x m r p' q r', mD_x m r q' p r']; spins; ring
theorem av_av (p q) : I2 (av m p) (av m q) = mg m p q := rfl
theorem cv_cv (p q) : I2 (cv m p) (cv m q) = 2 * dl p q - mg m p q := by
  simp only [I2, cv, m.inner_c, m.normal]; rw [mg_comm]; spins; simp only [SpinOrbitals.γ]; /-> ⊢ dl p q * 1 - inner ℝ ((m.a (mo q 0)) m.Ψ) ((m.a (mo p 0)) m.Ψ) + (dl p q * 1 - inner ℝ ((m.a (mo q 1)) m.Ψ) ((m.a (mo p 1)) m.Ψ)) = 2 * dl p q - (inner ℝ ((m.a (mo q 0)) m.Ψ) ((m.a (mo p 0)) m.Ψ) + inner ℝ ((m.a (mo q 1)) m.Ψ) ((m.a (mo p 1)) m.Ψ)) -/ ring
theorem av_tv (a r p q) : I2 (av m a) (tv m · r p q) = mD m a r p q := by
  simp only [I2, tv, inner_sum, mD]; sums
  --> x✝² : x✝³ ∈ range 2;  x✝ : x✝¹ ∈ range 2
  --> ⊢ inner ℝ (av m a x✝³) ((m.c (mo r x✝¹)) ((m.a (mo q x✝¹)) ((m.a (mo p x✝³)) m.Ψ))) = SpinOrbitals.Γ m (mo a x✝³) (mo r x✝¹) (mo p x✝³) (mo q x✝¹)
  rw [real_inner_comm, m.adjoint, real_inner_comm]; /-> ⊢ inner ℝ ((m.a (mo r x✝¹)) (av m a x✝³)) … = … -/ rfl
theorem cv_tw (a r p q) : I2 (cv m a) (tw m · r p q) = 2 * dl a p * mg m r q - dl a q * mg m r p - mD m a r p q := by
  have (a p q r : ℕ) : inner ℝ (m.c a m.Ψ) (m.c p (m.c q (m.a r m.Ψ))) =
      SpinOrbitals.δ a p * m.γ r q - SpinOrbitals.δ a q * m.γ r p - m.Γ a r p q := by
    rw [m.inner_c, m.ac, inner_sub_right, real_inner_smul_right, real_inner_comm _ m.Ψ, m.adjoint,
      real_inner_comm (m.c _ _), m.adjoint, m.aa a, inner_neg_left, real_inner_comm (m.a r m.Ψ) (m.a p m.Ψ)]
    --> ⊢ SpinOrbitals.δ a p * inner ℝ ((m.a r) m.Ψ) ((m.a q) m.Ψ) - (SpinOrbitals.δ a q * inner ℝ ((m.a r) m.Ψ) ((m.a p) m.Ψ) - -inner ℝ ((m.a r) ((m.a a) m.Ψ)) ((m.a q) ((m.a p) m.Ψ))) = …
    simp only [SpinOrbitals.γ, SpinOrbitals.Γ]; /-> ⊢ … = SpinOrbitals.δ a p * inner ℝ ((m.a r) m.Ψ) ((m.a q) m.Ψ) - SpinOrbitals.δ a q * inner ℝ ((m.a r) m.Ψ) ((m.a p) m.Ψ) - inner ℝ ((m.a r) ((m.a a) m.Ψ)) ((m.a q) ((m.a p) m.Ψ)) -/ ring
  simp only [I2, tw, cv, inner_sum, this]; spins; ring

/-- One cubic square. -/
theorem square (n k o a : ℕ) (e : ℝ) (t : ℕ → ℕ → ℕ → ℝ) (b c : ℕ → ℝ) :
    0 ≤ e * e * mg m a a + 2 * e * (∑ p ∈ range n, b p * mg m a p +
      ∑ r ∈ range k, ∑ p ∈ range n, ∑ q ∈ range n, t r p q * mD m a (o + r) p q) +
      ∑ p ∈ range n, ∑ q ∈ range n, (b p * b q * mg m p q + c p * c q * (2 * dl p q - mg m p q)) +
      2 * ∑ s ∈ range n, ∑ r ∈ range k, ∑ p ∈ range n, ∑ q ∈ range n, t r p q *
        ((b s - c s) * mD m s (o + r) p q + c s * (2 * dl s p * mg m (o + r) q - dl s q * mg m (o + r) p)) +
      ∑ r ∈ range k, ∑ p ∈ range n, ∑ q ∈ range n, ∑ r' ∈ range k, ∑ p' ∈ range n, ∑ q' ∈ range n,
        t r p q * t r' p' q' * kT m (o + r) p q (o + r') p' q' := by
  let T := ∑ r ∈ range k, ∑ p ∈ range n, ∑ q ∈ range n, t r p q • (tv m · (o + r) p q)
  let W := ∑ r ∈ range k, ∑ p ∈ range n, ∑ q ∈ range n, t r p q • (tw m · (o + r) p q)
  let B := ∑ p ∈ range n, b p • av m p
  let C := ∑ p ∈ range n, c p • cv m p
  have h : 0 ≤ e * e * I2 (av m a) (av m a) + 2 * e * (I2 (av m a) B + I2 (av m a) T) + (I2 B B + I2 C C) +
      2 * (I2 B T + I2 C W) + (I2 T T + I2 W W) := by
    have := add_nonneg (I2_pos (e • av m a + (B + T))) (I2_pos (C + W))
    --> this : 0 ≤ I2 (e • av m a + (B + T)) (e • av m a + (B + T)) + I2 (C + W) (C + W)
    rw [I2_sq, I2_sq, I2_sq, I2_add] at this
    --> this : 0 ≤ I2 (e • av m a) (e • av m a) + 2 * (I2 (e • av m a) B + I2 (e • av m a) T) + (I2 B B + 2 * I2 B T + I2 T T) + (I2 C C + 2 * I2 C W + I2 W W)
    simp only [I2_smul, I2_smul'] at this
    --> this : 0 ≤ e * (e * I2 (av m a) (av m a)) + 2 * (e * I2 (av m a) B + e * I2 (av m a) T) + (I2 B B + 2 * I2 B T + I2 T T) + (I2 C C + 2 * I2 C W + I2 W W)
    linarith
  refine h.trans_eq (congrArg₂ _ (congrArg₂ _ (congrArg₂ _ ?_ ?_) (congrArg _ ?_)) ?_)
  --> ⊢ e * e * I2 (av m a) (av m a) + 2 * e * (I2 (av m a) B + I2 (av m a) T) = …
  · simp only [B, T, I2_sum', I2_smul', av_av, av_tv]
  --> ⊢ I2 B B + I2 C C = ∑ p ∈ range n, ∑ q ∈ range n, (b p * b q * mg m p q + c p * c q * (2 * dl p q - mg m p q))
  all_goals
    simp only [B, C, T, W, I2_sum]
    simp only [I2_sum', ← sum_add_distrib]; sums
    simp only [I2_smul, I2_smul', av_av, av_tv, cv_cv, cv_tw, ← kT_eq]; ring

end Z
end
end

-- Module Sos
section
noncomputable section
namespace Z
open Finset QM
variable (m : SO)
abbrev T4 := ℕ → ℕ → ℕ → ℕ → ℝ

theorem dsum {n p : ℕ} (hp : p < n) (f : ℕ → ℝ) : ∑ q ∈ range n, dl p q * f q = f p := by simp [dl, hp]
theorem dsum1 {n p : ℕ} (hp : p < n) (f : ℕ → ℕ → ℝ) :
    ∑ r ∈ range n, ∑ s ∈ range n, dl p r * f r s = ∑ s ∈ range n, f p s := by simp [dl, hp]
theorem dsum2 {n p : ℕ} (hp : p < n) (f : ℕ → ℕ → ℝ) :
    ∑ r ∈ range n, ∑ s ∈ range n, dl p s * f r s = ∑ r ∈ range n, f r p := by simp [dl, hp]

theorem collapse (n : ℕ) (K F A B C D : T4)
    (h : ∀ p q r s, K p q r s = F p q r s + dl p r * A p q r s + dl p s * B p q r s + dl q r * C p q r s + dl q s * D p q r s) :
    ∑ p ∈ range n, ∑ q ∈ range n, ∑ r ∈ range n, ∑ s ∈ range n, K p q r s =
    ∑ p ∈ range n, ∑ q ∈ range n, ∑ r ∈ range n, ∑ s ∈ range n, F p q r s +
      ∑ a ∈ range n, ∑ b ∈ range n, ∑ p ∈ range n, (A p a p b + B p a b p + C a p p b + D a p b p) := by
  have : ∀ p < n, ∀ q < n, ∑ r ∈ range n, ∑ s ∈ range n, K p q r s = ∑ r ∈ range n, ∑ s ∈ range n, F p q r s +
      (∑ b ∈ range n, (A p q p b + B p q b p) + ∑ b ∈ range n, (C p q q b + D p q b q)) := fun p hp q hq => by
    --> p : ℕ;  hp : p < n;  q : ℕ;  hq : q < n
    --> ⊢ … = … + (∑ b ∈ range n, (A p q p b + B p q b p) + ∑ b ∈ range n, (C p q q b + D p q b q))
    simp only [h, sum_add_distrib, dsum1 hp, dsum1 hq, dsum2 hp, dsum2 hq]; /-> ⊢ ∑ x ∈ range n, ∑ x_1 ∈ range n, F p q x x_1 + ∑ s ∈ range n, A p q p s + ∑ r ∈ range n, B p q r p + ∑ s ∈ range n, C p q q s + ∑ r ∈ range n, D p q r q = ∑ x ∈ range n, ∑ x_1 ∈ range n, F p q x x_1 + (∑ s ∈ range n, A p q p s + ∑ r ∈ range n, B p q r p + (∑ s ∈ range n, C p q q s + ∑ r ∈ range n, D p q r q)) -/ ring
  rw [rsum fun p hp => rsum (this p hp)]
  --> ⊢ ∑ i ∈ range n, ∑ i_1 ∈ range n, (∑ r ∈ range n, ∑ s ∈ range n, F i i_1 r s + (∑ b ∈ range n, (A i i_1 i b + B i i_1 b i) + ∑ b ∈ range n, (C i i_1 i_1 b + D i i_1 b i_1))) = …
  simp only [sum_add_distrib, add_assoc]
  refine congrArg _ (congrArg₂ _ ?_ (congrArg₂ _ ?_ (congrArg₂ _ ?_ ?_)))
  --> ⊢ ∑ x ∈ range n, ∑ x_1 ∈ range n, ∑ x_2 ∈ range n, A x x_1 x x_2 = ∑ x ∈ range n, ∑ x_1 ∈ range n, ∑ x_2 ∈ range n, A x_2 x x_2 x_1
  · perm [1, 2, 0]; /-> ⊢ ∑ x ∈ range n, ∑ y ∈ range n, ∑ x_1 ∈ range n, A x_1 x x_1 y = … -/ rfl
  --> ⊢ ∑ x ∈ range n, ∑ x_1 ∈ range n, ∑ x_2 ∈ range n, B x x_1 x_2 x = ∑ x ∈ range n, ∑ x_1 ∈ range n, ∑ x_2 ∈ range n, B x_2 x x_1 x_2
  · perm [1, 2, 0]; /-> ⊢ ∑ x ∈ range n, ∑ y ∈ range n, ∑ x_1 ∈ range n, B x_1 x y x_1 = … -/ rfl
  --> ⊢ ∑ x ∈ range n, ∑ x_1 ∈ range n, ∑ x_2 ∈ range n, C x x_1 x_1 x_2 = ∑ x ∈ range n, ∑ x_1 ∈ range n, ∑ x_2 ∈ range n, C x x_2 x_2 x_1
  · perm [0, 2, 1]; /-> ⊢ ∑ x ∈ range n, ∑ y ∈ range n, ∑ x_1 ∈ range n, C x x_1 x_1 y = … -/ rfl
  --> ⊢ ∑ x ∈ range n, ∑ x_1 ∈ range n, ∑ x_2 ∈ range n, D x x_1 x_2 x_1 = ∑ x ∈ range n, ∑ x_1 ∈ range n, ∑ x_2 ∈ range n, D x x_2 x_1 x_2
  · perm [0, 2, 1]; /-> ⊢ ∑ x ∈ range n, ∑ y ∈ range n, ∑ x_1 ∈ range n, D x x_1 y x_1 = … -/ rfl

def P4 (n : ℕ) (Y : T4) : Prop := Numerics.psd (n * n) fun i j => Y (i / n) (i % n) (j / n) (j % n)
theorem P4.of {n k : ℕ} {Y} (h : Numerics.psd k Y) (ix : ℕ → ℕ → ℕ) (sc : ℕ → ℕ → ℝ) (hi : ∀ p < n, ∀ q < n, ix p q < k) :
    P4 n fun p q r s => sc p q * sc r s * Y (ix p q) (ix r s) := fun x => by
  refine (psd_reindex h (range (n * n)) (fun i => ix (i / n) (i % n)) (fun i h => ?_)
    fun i => x i * sc (i / n) (i % n)).trans_eq (by sums; /-> x✝² : x✝³ ∈ range (n * n);  x✝ : x✝¹ ∈ range (n * n)  ⊢ x x✝³ * sc (x✝³ / n) (x✝³ % n) * Y (ix (x✝³ / n) (x✝³ % n)) (ix (x✝¹ / n) (x✝¹ % n)) * (x x✝¹ * sc (x✝¹ / n) (x✝¹ % n)) = x x✝³ * … x✝³ x✝¹ * x x✝¹ -/ ring)
  --> i : ℕ;  h : i ∈ range (n * n)  ⊢ ix (i / n) (i % n) < k
  have h := mem_range.1 h
  --> h : i < n * n
  exact hi _ (Nat.div_lt_of_lt_mul h) _ (Nat.mod_lt _ (Nat.pos_of_ne_zero fun e => by simp [e] at h))

def resid (V G T Q : T4) (η : ℝ) : T4 := fun a b c d =>
  V a b c d - G c a b d + 2 * T d a b c + T c a b d - Q a b c d + η * (dl a c * dl b d)

theorem dqg {n : ℕ} {V G T Q : T4} {η : ℝ} (c : ℕ → ℕ → ℝ) (hη : 0 ≤ η) (hG : P4 n G) (hT : P4 n T) (hQ : P4 n Q)
    (hP : P4 n fun a b c d => resid V G T Q η a b c d + resid V G T Q η b a d c) :
    0 ≤ S4 n V (mD m) + S2 n (fun a b => ∑ p ∈ range n, (G p a p b + 3 * T p a p b - 2 * Q p a p b - 2 * Q a p b p + Q p a b p + Q a p p b + 2 * η * dl a b) -
      ∑ r ∈ range n, ∑ s ∈ range n, c r s * (G a b r s + G r s a b)) (mg m) +
      ∑ p ∈ range n, ∑ q ∈ range n, (4 * Q p q p q - 2 * Q p q q p + c p q * ∑ r ∈ range n, ∑ s ∈ range n, c r s * G p q r s) := by
  have h1 := (pk_G' m c).tr hG
  --> h1 : 0 ≤ S4 n G fun p q r s => kG m (p, q).1 (p, q).2 (r, s).1 (r, s).2 - c (r, s).1 (r, s).2 * mg m (p, q).1 (p, q).2 - c (p, q).1 (p, q).2 * mg m (r, s).1 (r, s).2 + c (p, q).1 (p, q).2 * c (r, s).1 (r, s).2
  have h2 := (pk_T m).tr hT
  --> h2 : 0 ≤ S4 n T fun p q r s => 2 * kS m (p, q).1 (p, q).2 (r, s).1 (r, s).2 - kG m (p, q).1 (p, q).2 (r, s).1 (r, s).2
  have h3 := (pk_Q m).tr hQ
  --> h3 : 0 ≤ S4 n Q fun p q r s => kQ m (p, q).1 (p, q).2 (r, s).1 (r, s).2
  have h4 := (pk_P m).tr (Y := fun a b c d => resid V G T Q η a b c d + resid V G T Q η b a d c) hP
  --> h4 : 0 ≤ S4 n (fun a b c d => resid V G T Q η a b c d + resid V G T Q η b a d c) fun p q r s => mD m (p, q).1 (p, q).2 (r, s).1 (r, s).2
  have h5 : 0 ≤ ∑ a ∈ range n, ∑ p ∈ range n, η * kS m p a p a := sum_nonneg fun a _ => sum_nonneg fun p _ => mul_nonneg hη (by
    --> a : ℕ;  x✝¹ : a ∈ range n;  p : ℕ;  x✝ : p ∈ range n  ⊢ 0 ≤ kS m p a p a
    have := ((pk_T m).add (pk_G m)).2 Unit univ (fun _ => 1) fun _ => (p, a)
    --> this : 0 ≤ ∑ i, ∑ j, 1 * (fun x y => 2 * kS m x.1 x.2 y.1 y.2 - kG m x.1 x.2 y.1 y.2 + kG m x.1 x.2 y.1 y.2) (p, a) (p, a) * 1
    simpa using this)
  dsimp only at h1 h2 h3 h4
  --> h1 : 0 ≤ S4 n G fun p q r s => kG m p q r s - c r s * mg m p q - c p q * mg m r s + c p q * c r s
  --> h2 : 0 ≤ S4 n T fun p q r s => 2 * kS m p q r s - kG m p q r s
  --> h3 : 0 ≤ S4 n Q fun p q r s => kQ m p q r s
  --> h4 : 0 ≤ S4 n (fun a b c d => resid V G T Q η a b c d + resid V G T Q η b a d c) fun p q r s => mD m p q r s
  rw [S4, collapse n _ (fun p q r s => G p q r s * mD m q r p s - c r s * G p q r s * mg m p q - c p q * G p q r s * mg m r s + c p q * (c r s * G p q r s))
    (fun p q r s => G p q r s * mg m q s) 0 0 0 (by intros; simp only [kG, Pi.zero_apply]; ring)] at h1
  --> h1 : 0 ≤ ∑ p ∈ range n, ∑ q ∈ range n, ∑ r ∈ range n, ∑ s ∈ range n, (G p q r s * mD m q r p s - c r s * G p q r s * mg m p q - c p q * G p q r s * mg m r s + c p q * (c r s * G p q r s)) + ∑ a ∈ range n, ∑ b ∈ range n, ∑ p ∈ range n, (G p a p b * mg m a b + 0 p a b p + 0 a p p b + 0 a p b p)
  rw [S4, collapse n _ (fun p q r s => -(2 * (T p q r s * mD m q r s p)) - T p q r s * mD m q r p s)
    (fun p q r s => 3 * (T p q r s * mg m q s)) 0 0 0 (by intros; simp only [kG, kS, Pi.zero_apply]; ring)] at h2
  --> h2 : 0 ≤ ∑ p ∈ range n, ∑ q ∈ range n, ∑ r ∈ range n, ∑ s ∈ range n, (-(2 * (T p q r s * mD m q r s p)) - T p q r s * mD m q r p s) + ∑ a ∈ range n, ∑ b ∈ range n, ∑ p ∈ range n, (3 * (T p a p b * mg m a b) + 0 p a b p + 0 a p p b + 0 a p b p)
  rw [S4, collapse n _ (fun p q r s => Q p q r s * mD m p q r s + (dl p r * (dl q s * (4 * Q p q r s)) - dl q r * (dl p s * (2 * Q p q r s))))
    (fun p q r s => -(2 * (Q p q r s * mg m q s))) (fun p q r s => Q p q r s * mg m q r) (fun p q r s => Q p q r s * mg m p s)
    (fun p q r s => -(2 * (Q p q r s * mg m p r))) (by intro p q r s; rw [kQ, mg_comm m s, mg_comm m s, mg_comm m r, mg_comm m r]; ring)] at h3
  --> h3 : 0 ≤ ∑ p ∈ range n, ∑ q ∈ range n, ∑ r ∈ range n, ∑ s ∈ range n, (Q p q r s * mD m p q r s + (dl p r * (dl q s * (4 * Q p q r s)) - dl q r * (dl p s * (2 * Q p q r s)))) + ∑ a ∈ range n, ∑ b ∈ range n, ∑ p ∈ range n, (-(2 * (Q p a p b * mg m a b)) + Q p a b p * mg m a b + Q a p p b * mg m a b + -(2 * (Q a p b p * mg m a b)))
  have e1 : S4 n (fun a b c d => resid V G T Q η b a d c) (mD m) = S4 n (resid V G T Q η) (mD m) := by
    unfold S4; perm [1, 0, 3, 2]; sums; /-> x✝⁶ : x✝⁷ ∈ range n;  x✝⁴ : x✝⁵ ∈ range n;  x✝² : x✝³ ∈ range n;  x✝ : x✝¹ ∈ range n  ⊢ … x✝⁵ x✝⁷ x✝¹ x✝³ * mD m x✝⁵ x✝⁷ x✝¹ x✝³ = resid V G T Q η x✝⁷ x✝⁵ x✝³ x✝¹ * mD m x✝⁷ x✝⁵ x✝³ x✝¹ -/ rw [mD_swap]
  rw [S4_add, e1] at h4
  --> h4 : 0 ≤ (S4 n (resid V G T Q η) fun p q r s => mD m p q r s) + S4 n (resid V G T Q η) (mD m)
  have p1 (X : T4) : ∑ p ∈ range n, ∑ q ∈ range n, ∑ r ∈ range n, ∑ s ∈ range n, X p q r s * mD m q r p s = S4 n (fun a b c d => X c a b d) (mD m) := by
    perm [1, 2, 0, 3]; /-> ⊢ ∑ x ∈ range n, ∑ y ∈ range n, ∑ x_1 ∈ range n, ∑ s ∈ range n, X x_1 x y s * mD m x y x_1 s = … -/ rfl
  have p2 : ∑ p ∈ range n, ∑ q ∈ range n, ∑ r ∈ range n, ∑ s ∈ range n, T p q r s * mD m q r s p = S4 n (fun a b c d => T d a b c) (mD m) := by
    perm [1, 2, 3, 0]; /-> ⊢ ∑ x ∈ range n, ∑ x_1 ∈ range n, ∑ y ∈ range n, ∑ x_2 ∈ range n, T x_2 x x_1 y * mD m x x_1 y x_2 = … -/ rfl
  have p3 : ∑ p ∈ range n, ∑ q ∈ range n, ∑ r ∈ range n, ∑ s ∈ range n, c p q * G p q r s * mg m r s =
      ∑ p ∈ range n, ∑ q ∈ range n, ∑ r ∈ range n, ∑ s ∈ range n, c r s * G r s p q * mg m p q := by
    perm [2, 3, 0, 1]; /-> ⊢ ∑ x ∈ range n, ∑ y ∈ range n, ∑ x_1 ∈ range n, ∑ x_2 ∈ range n, c x_1 x_2 * G x_1 x_2 x y * mg m x y = … -/ rfl
  have q1 (X : T4) : ∑ p ∈ range n, ∑ q ∈ range n, ∑ r ∈ range n, ∑ s ∈ range n, dl p r * (dl q s * X p q r s) = ∑ p ∈ range n, ∑ q ∈ range n, X p q p q :=
    rsum fun p hp => rsum fun q hq => by rw [dsum1 hp, dsum hq]
  have q2 (X : T4) : ∑ p ∈ range n, ∑ q ∈ range n, ∑ r ∈ range n, ∑ s ∈ range n, dl q r * (dl p s * X p q r s) = ∑ p ∈ range n, ∑ q ∈ range n, X p q q p :=
    rsum fun p hp => rsum fun q hq => by rw [dsum1 hq, dsum hp]
  have q3 : S4 n (fun a b c d => η * (dl a c * dl b d)) (mD m) = ∑ p ∈ range n, ∑ q ∈ range n, η * mD m p q p q := by
    rw [← q1 fun p q r s => η * mD m p q r s]; unfold S4; sums; /-> x✝⁶ : x✝⁷ ∈ range n;  x✝⁴ : x✝⁵ ∈ range n;  x✝² : x✝³ ∈ range n;  x✝ : x✝¹ ∈ range n  ⊢ … x✝⁷ x✝⁵ x✝³ x✝¹ * mD m x✝⁷ x✝⁵ x✝³ x✝¹ = dl x✝⁷ x✝³ * (dl x✝⁵ x✝¹ * (η * mD m x✝⁷ x✝⁵ x✝³ x✝¹)) -/ ring
  have q4 : ∑ a ∈ range n, ∑ b ∈ range n, ∑ _p ∈ range n, 2 * η * dl a b * mg m a b = ∑ a ∈ range n, ∑ p ∈ range n, η * (2 * (dl p p * mg m a a)) :=
    rsum fun a ha => by simp [dl, ha]; left; /-> a : ℕ;  ha : a < n  ⊢ 2 * η * mg m a a = η * (2 * mg m a a) -/ ring
  unfold resid at h4
  --> h4 : 0 ≤ (S4 n (fun a b c d => V a b c d - G c a b d + 2 * T d a b c + T c a b d - Q a b c d + η * (dl a c * dl b d)) fun p q r s => mD m p q r s) + S4 n (fun a b c d => V a b c d - G c a b d + 2 * T d a b c + T c a b d - Q a b c d + η * (dl a c * dl b d)) (mD m)
  simp only [S4_add, S4_sub, q3] at h4
  simp only [S4_mul] at h4
  simp only [kS, mul_sub, sum_sub_distrib] at h5
  --> h5 : 0 ≤ ∑ x ∈ range n, ∑ x_1 ∈ range n, η * (2 * (dl x_1 x_1 * mg m x x)) - ∑ x ∈ range n, ∑ x_1 ∈ range n, η * mD m x x_1 x x_1
  simp only [S2, sub_mul, sum_mul, add_mul, mul_add, sum_add_distrib, sum_sub_distrib, sum_neg_distrib, Pi.zero_apply, add_zero, q1, q2, q4, p3] at h1 h2 h3 ⊢
  --> h2 : 0 ≤ -∑ x ∈ range n, ∑ x_1 ∈ range n, ∑ x_2 ∈ range n, ∑ x_3 ∈ range n, 2 * (T x x_1 x_2 x_3 * mD m x_1 x_2 x_3 x) - ∑ x ∈ range n, ∑ x_1 ∈ range n, ∑ x_2 ∈ range n, ∑ x_3 ∈ range n, T x x_1 x_2 x_3 * mD m x_1 x_2 x x_3 + ∑ x ∈ range n, ∑ x_1 ∈ range n, ∑ x_2 ∈ range n, 3 * (T x_2 x x_2 x_1 * mg m x x_1)
  --> ⊢ (long)
  simp only [mul_assoc (2 : ℝ), mul_assoc (3 : ℝ), ← mul_sum _ _ (2 : ℝ), ← mul_sum _ _ (3 : ℝ), p1, p2] at h1 h2 h3 ⊢
  --> h2 : 0 ≤ -(2 * S4 n (fun a b c d => T d a b c) (mD m)) - S4 n (fun a b c d => T c a b d) (mD m) + 3 * ∑ i ∈ range n, ∑ i_1 ∈ range n, ∑ i_2 ∈ range n, T i_2 i i_2 i_1 * mg m i i_1
  --> ⊢ (long)
  have : ∑ p ∈ range n, ∑ q ∈ range n, c p q * ∑ r ∈ range n, ∑ s ∈ range n, c r s * G p q r s =
      ∑ p ∈ range n, ∑ q ∈ range n, ∑ r ∈ range n, ∑ s ∈ range n, c p q * (c r s * G p q r s) := by simp only [mul_sum]
  have : S4 n Q (mD m) = ∑ p ∈ range n, ∑ q ∈ range n, ∑ r ∈ range n, ∑ s ∈ range n, Q p q r s * mD m p q r s := rfl
  linarith

def XX (n : ℕ) (t : ℕ → ℕ → ℕ → ℝ) (r r' : ℕ) : ℝ :=
  ∑ p ∈ range n, ∑ q ∈ range n, ∑ p' ∈ range n, ∑ q' ∈ range n, t r p q * t r' p' q' * kT m r p q r' p' q'
theorem XX_comm (n t r r') : XX m n t r r' = XX m n t r' r := by
  unfold XX; perm [2, 3, 0, 1]; sums
  --> x✝⁶ : x✝⁷ ∈ range n;  x✝⁴ : x✝⁵ ∈ range n;  x✝² : x✝³ ∈ range n;  x✝ : x✝¹ ∈ range n
  --> ⊢ t r x✝³ x✝¹ * t r' x✝⁷ x✝⁵ * kT m r x✝³ x✝¹ r' x✝⁷ x✝⁵ = t r' x✝⁷ x✝⁵ * t r x✝³ x✝¹ * kT m r' x✝⁷ x✝⁵ r x✝³ x✝¹
  rw [← kT_eq, ← kT_eq, I2_comm, I2_comm (tw m · r _ _)]; /-> ⊢ t r x✝³ x✝¹ * t r' x✝⁷ x✝⁵ * ((I2 (fun x => tv m x r' x✝⁷ x✝⁵) fun x => tv m x r x✝³ x✝¹) + I2 (fun x => tw m x r' x✝⁷ x✝⁵) fun x => tw m x r x✝³ x✝¹) = t r' x✝⁷ x✝⁵ * t r x✝³ x✝¹ * ((I2 (fun x => tv m x r' x✝⁷ x✝⁵) fun x => tv m x r x✝³ x✝¹) + I2 (fun x => tw m x r' x✝⁷ x✝⁵) fun x => tw m x r x✝³ x✝¹) -/ ring

theorem XX_eq (n : ℕ) (t u : ℕ → ℕ → ℕ → ℝ) (hu : ∀ r p q, u r p q = 2 * t r p q - t r q p) (r r' : ℕ) : XX m n t r r' =
    dl r r' * S4 n (fun p q p' q' => t r p q * t r' p' q') (mD m) +
    (∑ p ∈ range n, ∑ q ∈ range n, t r p q * u r' p q * mg m r r' +
    ∑ q ∈ range n, ∑ q' ∈ range n, ∑ p ∈ range n, ((u r p q * u r' p q' - t r q p * t r' q' p) / 2 * mD m r q' q r' -
      t r q p * t r' q' p * mD m r q' r' q)) := by
  rw [XX, collapse n _ (fun p q p' q' => dl r r' * (t r p q * t r' p' q' * mD m p q p' q') +
      (dl p p' * (dl q q' * (2 * t r p q * t r' p' q' * mg m r r')) - dl q p' * (dl p q' * (t r p q * t r' p' q' * mg m r r'))))
    (fun p q p' q' => 2 * t r p q * t r' p' q' * mD m r q' q r') (fun p q p' q' => -t r p q * t r' p' q' * mD m r p' q r')
    (fun p q p' q' => -t r p q * t r' p' q' * mD m r q' p r') (fun p q p' q' => -t r p q * t r' p' q' * mD m r p' r' p)
    (by intros; rw [kT]; ring), ← add_assoc]
  refine congrArg₂ _ ?_ (by sums; simp only [hu]; ring)
  --> ⊢ ∑ p ∈ range n, ∑ q ∈ range n, ∑ r_1 ∈ range n, ∑ s ∈ range n, (dl r r' * (t r p q * t r' r_1 s * mD m p q r_1 s) + (dl p r_1 * (dl q s * (2 * t r p q * t r' r_1 s * mg m r r')) - dl q r_1 * (dl p s * (t r p q * t r' r_1 s * mg m r r')))) = … + …
  simp only [sum_add_distrib, S4, mul_sum]
  refine congrArg _ (rsum fun p hp => rsum fun q hq => ?_)
  --> p : ℕ;  hp : p < n;  q : ℕ;  hq : q < n
  --> ⊢ ∑ x ∈ range n, ∑ x_1 ∈ range n, (dl p x * (dl q x_1 * (2 * t r p q * t r' x x_1 * mg m r r')) - dl q x * (dl p x_1 * (t r p q * t r' x x_1 * mg m r r'))) = t r p q * u r' p q * mg m r r'
  simp only [sum_sub_distrib]
  --> ⊢ ∑ x ∈ range n, ∑ x_1 ∈ range n, … - ∑ x ∈ range n, ∑ x_1 ∈ range n, … = t r p q * u r' p q * mg m r r'
  rw [dsum1 hp, dsum hq, dsum1 hq, dsum hp, hu]; /-> ⊢ 2 * t r p q * t r' p q * mg m r r' - t r p q * t r' q p * mg m r r' = t r p q * (2 * t r' p q - t r' q p) * mg m r r' -/ ring

theorem XX_ext (n k : ℕ) (t u : ℕ → ℕ → ℕ → ℝ) (hu : ∀ r p q, u r p q = 2 * t r p q - t r q p) (w : ℕ → ℕ → ℝ)
    (hw : ∀ p < n, (∀ q < n, 0 < w p q) ∧ ∑ q ∈ range n, 1 / w p q ≤ 1) :
    ∑ b ∈ range k, ∑ b' ∈ range k, XX m n t (n + b) (n + b') ≤
      ∑ b ∈ range k, S4 n (fun p q p' q' => t (n + b) p q * t (n + b) p' q') (mD m) +
      ∑ p ∈ range n, ∑ q ∈ range n, ∑ b ∈ range k, ∑ b' ∈ range k, (w p q + 1 / 24) *
        (u (n + b) p q * u (n + b') p q + 2 * (t (n + b) q p * t (n + b') q p)) * mg m (n + b) (n + b') := by
  simp only [XX_eq m n t u hu]
  rw [rsum fun _ _ => sum_add_distrib, sum_add_distrib]
  refine add_le_add (rsum fun b hb => by simp [dl, hb]).le ?_
  --> ⊢ ∑ x ∈ range k, ∑ x_1 ∈ range k, (∑ p ∈ range n, ∑ q ∈ range n, t (n + x) p q * u (n + x_1) p q * mg m (n + x) (n + x_1) + ∑ q ∈ range n, ∑ q' ∈ range n, ∑ p ∈ range n, ((u (n + x) p q * u (n + x_1) p q' - t (n + x) q p * t (n + x_1) q' p) / 2 * mD m (n + x) q' q (n + x_1) - t (n + x) q p * t (n + x_1) q' p * mD m (n + x) q' (n + x_1) q)) ≤ …
  let G (v v' : ℕ → ℝ) := ∑ b ∈ range k, ∑ b' ∈ range k, v b * v' b' * mg m (n + b) (n + b')
  let F (K : T4) (v : ℕ → ℕ → ℝ) := ∑ q ∈ range n, ∑ b ∈ range k, ∑ q' ∈ range n, ∑ b' ∈ range k, v b q * v b' q' * K q (n + b) q' (n + b')
  let U p b q := u (n + b) p q
  let T p b q := t (n + b) q p
  let K0 : T4 := fun q b q' b' => dl q q' * mg m b b'
  have e0 v : F K0 v = ∑ q ∈ range n, G (v · q) (v · q) := rsum fun q hq => rsum fun b _ => by simp [K0, dl, hq]
  trans ∑ p ∈ range n, (∑ q ∈ range n, G (fun b => t (n + b) p q) (U p · q) +
    ((F (kG m) (U p) - F K0 (U p) - F (kG m) (T p) - 3 * F K0 (T p)) / 2 + F (kS m) (T p)))
  --> ⊢ … ≤ ∑ p ∈ range n, ((∑ q ∈ range n, G (fun b => t (n + b) p q) fun x => U p x q) + ((F (kG m) (U p) - F K0 (U p) - F (kG m) (T p) - 3 * F K0 (T p)) / 2 + F (kS m) (T p)))
  · rw [rsum fun _ _ => sum_add_distrib, sum_add_distrib, sum_add_distrib]
    --> ⊢ ∑ x ∈ range k, ∑ x_1 ∈ range k, … + ∑ x ∈ range k, ∑ x_1 ∈ range k, … ≤ (∑ x ∈ range n, ∑ q ∈ range n, G (fun b => t (n + b) x q) fun x_1 => U x x_1 q) + ∑ x ∈ range n, ((F (kG m) (U x) - F K0 (U x) - F (kG m) (T x) - 3 * F K0 (T x)) / 2 + F (kS m) (T x))
    refine (congrArg₂ _ ?_ ?_).le
    --> ⊢ … = ∑ x ∈ range n, …
    · perm [2, 3, 0, 1]; /-> ⊢ ∑ x ∈ range n, ∑ y ∈ range n, ∑ x_1 ∈ range k, ∑ x_2 ∈ range k, t (n + x_1) x y * u (n + x_2) x y * mg m (n + x_1) (n + x_2) = … -/ rfl
    --> ⊢ ∑ x ∈ range k, ∑ x_1 ∈ range k, ∑ q ∈ range n, ∑ q' ∈ range n, ∑ p ∈ range n, ((u (n + x) p q * u (n + x_1) p q' - t (n + x) q p * t (n + x_1) q' p) / 2 * mD m (n + x) q' q (n + x_1) - t (n + x) q p * t (n + x_1) q' p * mD m (n + x) q' (n + x_1) q) = ∑ x ∈ range n, ((F (kG m) (U x) - F K0 (U x) - F (kG m) (T x) - 3 * F K0 (T x)) / 2 + F (kS m) (T x))
    · perm [4, 2, 0, 3, 1]
      --> ⊢ ∑ x ∈ range n, ∑ x_1 ∈ range n, ∑ x_2 ∈ range k, ∑ y ∈ range n, ∑ x_3 ∈ range k, ((u (n + x_2) x x_1 * u (n + x_3) x y - t (n + x_2) x_1 x * t (n + x_3) y x) / 2 * mD m (n + x_2) y x_1 (n + x_3) - t (n + x_2) x_1 x * t (n + x_3) y x * mD m (n + x_2) y (n + x_3) x_1) = …
      simp only [F, mul_sum, ← sum_sub_distrib, sum_div, ← sum_add_distrib]; sums
      --> x✝⁸ : x✝⁹ ∈ range n;  x✝⁶ : x✝⁷ ∈ range n;  x✝⁴ : x✝⁵ ∈ range k;  x✝² : x✝³ ∈ range n
      --> x✝ : x✝¹ ∈ range k  ⊢ (long)
      simp only [U, T, K0, kG, kS]; ring
  --> ⊢ ∑ p ∈ range n, ((∑ q ∈ range n, G (fun b => t (n + b) p q) fun x => U p x q) + ((F (kG m) (U p) - F K0 (U p) - F (kG m) (T p) - 3 * F K0 (T p)) / 2 + F (kS m) (T p))) ≤ …
  refine rle fun p hp => ?_
  --> p : ℕ;  hp : p < n
  --> ⊢ (∑ q ∈ range n, G (fun b => t (n + b) p q) fun x => U p x q) + ((F (kG m) (U p) - F K0 (U p) - F (kG m) (T p) - 3 * F K0 (T p)) / 2 + F (kS m) (T p)) ≤ ∑ q ∈ range n, ∑ b ∈ range k, ∑ b' ∈ range k, (w p q + 1 / 24) * (u (n + b) p q * u (n + b') p q + 2 * (t (n + b) q p * t (n + b') q p)) * mg m (n + b) (n + b')
  have a : F (kG m) (U p) ≤ 2 * ∑ q ∈ range n, w p q * G (U p · q) (U p · q) := cs_G m n k _ (hw p hp).1 (hw p hp).2 n _ _ (.inl rfl)
  have b : F (kS m) (T p) ≤ 2 * ∑ q ∈ range n, w p q * G (T p · q) (T p · q) := cs_G m n k _ (hw p hp).1 (hw p hp).2 n _ _ (.inr rfl)
  have c : 0 ≤ F (kG m) (T p) := ((pk_G m).2 _ (range n ×ˢ range k) (fun x => T p x.2 x.1) fun x => (x.1, n + x.2)).trans_eq (by
    --> ⊢ ∑ i ∈ range n ×ˢ range k, ∑ j ∈ range n ×ˢ range k, T p i.2 i.1 * (fun x y => kG m x.1 x.2 y.1 y.2) (i.1, n + i.2) (j.1, n + j.2) * T p j.2 j.1 = F (kG m) (T p)
    simp only [sum_product, F]; sums; /-> x✝⁶ : x✝⁷ ∈ range n;  x✝⁴ : x✝⁵ ∈ range k;  x✝² : x✝³ ∈ range n;  x✝ : x✝¹ ∈ range k  ⊢ T p x✝⁵ x✝⁷ * kG m x✝⁷ (n + x✝⁵) x✝³ (n + x✝¹) * T p x✝¹ x✝³ = T p x✝⁵ x✝⁷ * T p x✝¹ x✝³ * kG m x✝⁷ (n + x✝⁵) x✝³ (n + x✝¹) -/ ring)
  have d : ∀ q < n, G (fun b => t (n + b) p q) (U p · q) + (w p q * G (U p · q) (U p · q) + 2 * (w p q * G (T p · q) (T p · q))) ≤
      1 / 2 * G (U p · q) (U p · q) + 3 / 2 * G (T p · q) (T p · q) + ∑ b ∈ range k, ∑ b' ∈ range k, (w p q + 1 / 24) *
        (u (n + b) p q * u (n + b') p q + 2 * (t (n + b) q p * t (n + b') q p)) * mg m (n + b) (n + b') := fun q _ => by
    --> q : ℕ;  x✝ : q < n
    --> ⊢ (G (fun b => t (n + b) p q) fun x => U p x q) + ((w p q * G (fun x => U p x q) fun x => U p x q) + 2 * (w p q * G (fun x => T p x q) fun x => T p x q)) ≤ ((1 / 2 * G (fun x => U p x q) fun x => U p x q) + 3 / 2 * G (fun x => T p x q) fun x => T p x q) + …
    have pos v : 0 ≤ G v v := ((pk_g m).2 _ (range k) v (n + ·)).trans_eq (by simp only [G]; sums; /-> v : ℕ → ℝ;  x✝² : x✝³ ∈ range k;  x✝ : x✝¹ ∈ range k  ⊢ v x✝³ * mg m (n + x✝³) (n + x✝¹) * v x✝¹ = v x✝³ * v x✝¹ * mg m (n + x✝³) (n + x✝¹) -/ ring)
    have sy : G (U p · q) (T p · q) = G (T p · q) (U p · q) := by simp only [G]; perm [1, 0]; sums; rw [mg_comm]; /-> x✝² : x✝³ ∈ range k;  x✝ : x✝¹ ∈ range k  ⊢ U p x✝¹ q * T p x✝³ q * mg m (n + x✝³) (n + x✝¹) = T p x✝³ q * U p x✝¹ q * mg m (n + x✝³) (n + x✝¹) -/ ring
    have : 0 ≤ 1 / 24 * G (fun b => U p b q - 6 * T p b q) (fun b => U p b q - 6 * T p b q) + 1 / 12 * G (T p · q) (T p · q) +
        1 / 4 * (G (U p · q) (T p · q) - G (T p · q) (U p · q)) := by linarith [pos fun b => U p b q - 6 * T p b q, pos (T p · q)]
    refine sub_nonneg.1 (this.trans_eq ?_)
    --> ⊢ ((1 / 24 * G (fun b => U p b q - 6 * T p b q) fun b => U p b q - 6 * T p b q) + 1 / 12 * …) + 1 / 4 * ((G (fun x => U p x q) fun x => T p x q) - G (fun x => T p x q) fun x => U p x q) = … - ((G (fun b => t (n + b) p q) fun x => U p x q) + ((w p q * G (fun x => U p x q) fun x => U p x q) + 2 * (w p q * G (fun x => T p x q) fun x => T p x q)))
    simp only [G, mul_sum, ← sum_sub_distrib, ← sum_add_distrib]; sums
    --> x✝² : x✝³ ∈ range k;  x✝ : x✝¹ ∈ range k  ⊢ (long)
    simp only [U, T, hu]; ring
  have d := rle d
  simp only [sum_add_distrib, ← mul_sum] at d
  rw [e0, e0]; /-> ⊢ … + (((F (kG m) (U p) - ∑ q ∈ range n, G (fun x => U p x q) fun x => U p x q) - F (kG m) (T p) - 3 * ∑ q ∈ range n, G (fun x => T p x q) fun x => T p x q) / 2 + F (kS m) (T p)) ≤ … -/ linarith

section
variable (n k : ℕ) (se : ℕ → ℝ) (t u : T4) (b c : ℕ → ℕ → ℝ) (w : ℕ → ℕ → ℕ → ℝ)
def wt (a : ℕ) : ℝ := if a < n then 1 else 2
def tV (α : ℕ) : T4 := fun a r p q => wt n a * ∑ s ∈ range n, ((u α q s r * u α a s p - t α q r s * t α a p s) / 2 - t α p r s * t α a q s) +
  2 * ((b α r - c α r) * t α a q p)
def tH (α a r : ℕ) : ℝ := wt n a * ∑ p ∈ range n, ∑ q ∈ range n, t α r p q * u α a p q + 2 * ∑ s ∈ range n, c α s * u α a s r
def tC (α a r : ℕ) : ℝ := ∑ p ∈ range n, ∑ q ∈ range n, (w α p q + 1 / 24) * (u α a p q * u α r p q + 2 * (t α a q p * t α r q p))
def tA (α : ℕ) : T4 := fun p q p' q' => ∑ r ∈ range (n + k), t α r p q * t α r p' q'

theorem t2_one (α : ℕ) (hu : ∀ r p q, u α r p q = 2 * t α r p q - t α r q p)
    (hw : ∀ p < n, (∀ q < n, 0 < w α p q) ∧ ∑ q ∈ range n, 1 / w α p q ≤ 1) :
    0 ≤ se α * se α * mg m (n + α) (n + α) + ∑ p ∈ range n, 2 * se α * b α p * mg m (n + α) p +
      2 * ∑ r ∈ range (n + k), ∑ p ∈ range n, ∑ q ∈ range n, se α * t α r p q * mD m (n + α) r p q +
      2 * ∑ p ∈ range n, c α p ^ 2 + S2 n (fun p q => b α p * b α q - c α p * c α q) (mg m) +
      ∑ a ∈ range (n + k), ∑ r ∈ range n, (tH n t u c α a r * mg m a r + ∑ p ∈ range n, ∑ q ∈ range n, tV n t u b c α a r p q * mD m a r p q) +
      S4 n (tA n k t α) (mD m) + ∑ a ∈ range k, ∑ r ∈ range k, tC n t u w α (n + a) (n + r) * mg m (n + a) (n + r) := by
  have h := square m n (n + k) 0 (n + α) (se α) (t α) (b α) (c α)
  simp only [Nat.zero_add] at h
  have x := XX_ext m n k (t α) (u α) hu (w α) hw
  --> x : ∑ b ∈ range k, ∑ b' ∈ range k, XX m n (t α) (n + b) (n + b') ≤ ∑ b ∈ range k, S4 n (fun p q p' q' => t α (n + b) p q * t α (n + b) p' q') (mD m) + ∑ p ∈ range n, ∑ q ∈ range n, ∑ b ∈ range k, ∑ b' ∈ range k, (w α p q + 1 / 24) * (u α (n + b) p q * u α (n + b') p q + 2 * (t α (n + b) q p * t α (n + b') q p)) * mg m (n + b) (n + b')
  have e1 : ∑ r ∈ range (n + k), ∑ p ∈ range n, ∑ q ∈ range n, ∑ r' ∈ range (n + k), ∑ p' ∈ range n, ∑ q' ∈ range n,
      t α r p q * t α r' p' q' * kT m r p q r' p' q' = ∑ a ∈ range (n + k), ∑ r ∈ range n, wt n a * XX m n (t α) r a +
      ∑ b ∈ range k, ∑ b' ∈ range k, XX m n (t α) (n + b) (n + b') := by
    perm [3, 0, 1, 2, 4, 5]
    --> ⊢ ∑ y ∈ range (n + k), ∑ x ∈ range (n + k), ∑ x_1 ∈ range n, ∑ x_2 ∈ range n, ∑ p' ∈ range n, ∑ q' ∈ range n, t α x x_1 x_2 * t α y p' q' * kT m x x_1 x_2 y p' q' = …
    change ∑ a ∈ range (n + k), ∑ r ∈ range (n + k), XX m n (t α) r a = _
    --> ⊢ ∑ a ∈ range (n + k), ∑ r ∈ range (n + k), XX m n (t α) r a = …
    have a1 : ∑ a ∈ range n, ∑ r ∈ range n, wt n a * XX m n (t α) r a = ∑ a ∈ range n, ∑ r ∈ range n, XX m n (t α) r a :=
      rsum fun a ha => by simp [wt, ha]
    have a2 : ∑ a ∈ range n, ∑ r ∈ range k, XX m n (t α) (n + r) a = ∑ a ∈ range k, ∑ r ∈ range n, XX m n (t α) r (n + a) := by
      perm [1, 0]; /-> ⊢ ∑ y ∈ range k, ∑ x ∈ range n, XX m n (t α) (n + y) x = ∑ a ∈ range k, ∑ r ∈ range n, XX m n (t α) r (n + a) -/ exact rsum fun _ _ => rsum fun _ _ => XX_comm ..
    have a3 a : wt n (n + a) = 2 := by simp [wt]
    simp only [sum_range_add, sum_add_distrib, a1, a2, a3]
    --> ⊢ ∑ x ∈ range n, ∑ r ∈ range n, XX m n (t α) r x + ∑ x ∈ range k, ∑ r ∈ range n, XX m n (t α) r (n + x) + (∑ x ∈ range k, ∑ r ∈ range n, XX m n (t α) r (n + x) + ∑ x ∈ range k, ∑ x_1 ∈ range k, XX m n (t α) (n + x_1) (n + x)) = ∑ x ∈ range n, ∑ r ∈ range n, XX m n (t α) r x + ∑ x ∈ range k, ∑ x_1 ∈ range n, 2 * XX m n (t α) x_1 (n + x) + …
    simp only [← mul_sum]; rw [sum_comm (s := range k) (t := range k)]; /-> ⊢ … + (… + ∑ y ∈ range k, ∑ x ∈ range k, XX m n (t α) (n + y) (n + x)) = … + 2 * ∑ i ∈ range k, ∑ i_1 ∈ range n, XX m n (t α) i_1 (n + i) + … -/ ring
  have e2 : ∑ p ∈ range n, ∑ q ∈ range n, (b α p * b α q * mg m p q + c α p * c α q * (2 * dl p q - mg m p q)) =
      2 * ∑ p ∈ range n, c α p ^ 2 + S2 n (fun p q => b α p * b α q - c α p * c α q) (mg m) := by
    rw [S2, mul_sum, ← sum_add_distrib]
    --> ⊢ … = ∑ x ∈ range n, (2 * c α x ^ 2 + ∑ q ∈ range n, (b α x * b α q - c α x * c α q) * mg m x q)
    refine rsum fun p hp => ?_
    --> p : ℕ;  hp : p < n  ⊢ … = 2 * c α p ^ 2 + ∑ q ∈ range n, (b α p * b α q - c α p * c α q) * mg m p q
    rw [sq, ← dsum hp fun q => 2 * (c α p * c α q), ← sum_add_distrib]; sums; /-> x✝ : x✝¹ ∈ range n  ⊢ b α p * b α x✝¹ * mg m p x✝¹ + c α p * c α x✝¹ * (2 * dl p x✝¹ - mg m p x✝¹) = dl p x✝¹ * (2 * (c α p * c α x✝¹)) + (b α p * b α x✝¹ - c α p * c α x✝¹) * mg m p x✝¹ -/ ring
  have e3 : ∑ s ∈ range n, ∑ r ∈ range (n + k), ∑ p ∈ range n, ∑ q ∈ range n, t α r p q *
      ((b α s - c α s) * mD m s r p q + c α s * (2 * dl s p * mg m r q - dl s q * mg m r p)) =
      ∑ a ∈ range (n + k), ∑ r ∈ range n, ∑ p ∈ range n, ∑ q ∈ range n, (b α r - c α r) * t α a q p * mD m a r p q +
      ∑ a ∈ range (n + k), ∑ r ∈ range n, ∑ s ∈ range n, c α s * u α a s r * mg m a r := by
    simp only [mul_add, sum_add_distrib]
    --> ⊢ ∑ x ∈ range n, ∑ x_1 ∈ range (n + k), ∑ x_2 ∈ range n, ∑ x_3 ∈ range n, t α x_1 x_2 x_3 * ((b α x - c α x) * mD m x x_1 x_2 x_3) + ∑ x ∈ range n, ∑ x_1 ∈ range (n + k), ∑ x_2 ∈ range n, ∑ x_3 ∈ range n, t α x_1 x_2 x_3 * (c α x * (2 * dl x x_2 * mg m x_1 x_3 - dl x x_3 * mg m x_1 x_2)) = …
    refine congrArg₂ _ (by perm [1, 0, 3, 2]; sums; rw [mD_swap]; ring) (Eq.symm ?_)
    --> ⊢ … = ∑ x ∈ range n, ∑ x_1 ∈ range (n + k), ∑ x_2 ∈ range n, ∑ x_3 ∈ range n, t α x_1 x_2 x_3 * (c α x * (2 * dl x x_2 * mg m x_1 x_3 - dl x x_3 * mg m x_1 x_2))
    perm [2, 0, 1]
    --> ⊢ ∑ y ∈ range n, ∑ x ∈ range (n + k), ∑ x_1 ∈ range n, c α y * u α x y x_1 * mg m x x_1 = …
    refine rsum fun s hs => rsum fun a _ => ?_
    --> s : ℕ;  hs : s < n;  a : ℕ;  x✝ : a < n + k
    --> ⊢ ∑ x ∈ range n, c α s * u α a s x * mg m a x = ∑ x ∈ range n, ∑ x_1 ∈ range n, t α a x x_1 * (c α s * (2 * dl s x * mg m a x_1 - dl s x_1 * mg m a x))
    trans ∑ p ∈ range n, ∑ q ∈ range n, (dl s p * (2 * c α s * t α a p q * mg m a q) - dl s q * (c α s * t α a p q * mg m a p))
    --> ⊢ … = ∑ p ∈ range n, ∑ q ∈ range n, (dl s p * (2 * c α s * t α a p q * mg m a q) - dl s q * (c α s * t α a p q * mg m a p))
    · simp only [sum_sub_distrib]; rw [dsum1 hs, dsum2 hs, ← sum_sub_distrib]; sums; rw [hu]; /-> x✝ : x✝¹ ∈ range n  ⊢ c α s * (2 * t α a s x✝¹ - t α a x✝¹ s) * mg m a x✝¹ = 2 * c α s * t α a s x✝¹ * mg m a x✝¹ - c α s * t α a x✝¹ s * mg m a x✝¹ -/ ring
    --> ⊢ ∑ p ∈ range n, ∑ q ∈ range n, (dl s p * (2 * c α s * t α a p q * mg m a q) - dl s q * (c α s * t α a p q * mg m a p)) = …
    · sums; /-> x✝² : x✝³ ∈ range n;  x✝ : x✝¹ ∈ range n  ⊢ dl s x✝³ * (2 * c α s * t α a x✝³ x✝¹ * mg m a x✝¹) - dl s x✝¹ * (c α s * t α a x✝³ x✝¹ * mg m a x✝³) = t α a x✝³ x✝¹ * (c α s * (2 * dl s x✝³ * mg m a x✝¹ - dl s x✝¹ * mg m a x✝³)) -/ ring
  have e4 : ∑ a ∈ range (n + k), ∑ r ∈ range n, wt n a * XX m n (t α) r a =
      ∑ r ∈ range n, S4 n (fun p q p' q' => t α r p q * t α r p' q') (mD m) +
      (∑ a ∈ range (n + k), ∑ r ∈ range n, wt n a * (∑ p ∈ range n, ∑ q ∈ range n, t α r p q * u α a p q) * mg m a r +
      ∑ a ∈ range (n + k), ∑ r ∈ range n, ∑ p ∈ range n, ∑ q ∈ range n,
        (wt n a * ∑ s ∈ range n, ((u α q s r * u α a s p - t α q r s * t α a p s) / 2 - t α p r s * t α a q s)) * mD m a r p q) := by
    simp only [XX_eq m n _ _ hu, mul_add, sum_add_distrib]
    refine congrArg₂ _ ?_ (congrArg₂ _ ?_ (rsum fun a _ => ?_))
    --> ⊢ ∑ x ∈ range (n + k), ∑ x_1 ∈ range n, wt n x * (dl x_1 x * S4 n (fun p q p' q' => t α x_1 p q * t α x p' q') (mD m)) = …
    · perm [1, 0]; /-> ⊢ ∑ y ∈ range n, ∑ x ∈ range (n + k), wt n x * (dl y x * S4 n (fun p q p' q' => t α y p q * t α x p' q') (mD m)) = … -/ exact rsum fun r hr => by simp [dl, wt, hr, show r < n + k by omega]
    --> ⊢ ∑ x ∈ range (n + k), ∑ x_1 ∈ range n, wt n x * ∑ p ∈ range n, ∑ q ∈ range n, t α x_1 p q * u α x p q * mg m x_1 x = …
    · simp only [mul_sum, sum_mul]; sums; rw [mg_comm]; /-> x✝⁶ : x✝⁷ ∈ range (n + k);  x✝⁴ : x✝⁵ ∈ range n;  x✝² : x✝³ ∈ range n;  x✝ : x✝¹ ∈ range n  ⊢ wt n x✝⁷ * (t α x✝⁵ x✝³ x✝¹ * u α x✝⁷ x✝³ x✝¹ * mg m x✝⁷ x✝⁵) = wt n x✝⁷ * (t α x✝⁵ x✝³ x✝¹ * u α x✝⁷ x✝³ x✝¹) * mg m x✝⁷ x✝⁵ -/ ring
    --> a : ℕ;  x✝ : a < n + k
    --> ⊢ ∑ x ∈ range n, wt n a * ∑ q ∈ range n, ∑ q' ∈ range n, ∑ p ∈ range n, ((u α x p q * u α a p q' - t α x q p * t α a q' p) / 2 * mD m x q' q a - t α x q p * t α a q' p * mD m x q' a q) = …
    · simp only [mul_sum, sum_mul]
      --> ⊢ ∑ x ∈ range n, ∑ x_1 ∈ range n, ∑ x_2 ∈ range n, ∑ i ∈ range n, wt n a * ((u α x i x_1 * u α a i x_2 - t α x x_1 i * t α a x_2 i) / 2 * mD m x x_2 x_1 a - t α x x_1 i * t α a x_2 i * mD m x x_2 a x_1) = ∑ x ∈ range n, ∑ x_1 ∈ range n, ∑ x_2 ∈ range n, ∑ i ∈ range n, wt n a * ((u α x_2 i x * u α a i x_1 - t α x_2 x i * t α a x_1 i) / 2 - t α x_1 x i * t α a x_2 i) * mD m a x x_1 x_2
      simp only [mul_sub (wt n a), sub_mul (wt n a * _), sum_sub_distrib]
      refine congrArg₂ _ ?_ ?_
      --> ⊢ ∑ x ∈ range n, ∑ x_1 ∈ range n, ∑ x_2 ∈ range n, ∑ x_3 ∈ range n, wt n a * ((u α x x_3 x_1 * u α a x_3 x_2 - t α x x_1 x_3 * t α a x_2 x_3) / 2 * mD m x x_2 x_1 a) = ∑ x ∈ range n, ∑ x_1 ∈ range n, ∑ x_2 ∈ range n, ∑ x_3 ∈ range n, wt n a * ((u α x_2 x_3 x * u α a x_3 x_1 - t α x_2 x x_3 * t α a x_1 x_3) / 2) * mD m a x x_1 x_2
      · perm [1, 2, 0, 3]; sums; rw [mD_comm, mD_swap]; /-> x✝⁶ : x✝⁷ ∈ range n;  x✝⁴ : x✝⁵ ∈ range n;  x✝² : x✝³ ∈ range n;  x✝ : x✝¹ ∈ range n  ⊢ wt n a * ((u α x✝³ x✝¹ x✝⁷ * u α a x✝¹ x✝⁵ - t α x✝³ x✝⁷ x✝¹ * t α a x✝⁵ x✝¹) / 2 * mD m a x✝⁷ x✝⁵ x✝³) = wt n a * ((u α x✝³ x✝¹ x✝⁷ * u α a x✝¹ x✝⁵ - t α x✝³ x✝⁷ x✝¹ * t α a x✝⁵ x✝¹) / 2) * mD m a x✝⁷ x✝⁵ x✝³ -/ ring
      --> ⊢ ∑ x ∈ range n, ∑ x_1 ∈ range n, ∑ x_2 ∈ range n, ∑ x_3 ∈ range n, wt n a * (t α x x_1 x_3 * t α a x_2 x_3 * mD m x x_2 a x_1) = ∑ x ∈ range n, ∑ x_1 ∈ range n, ∑ x_2 ∈ range n, ∑ x_3 ∈ range n, wt n a * (t α x_1 x x_3 * t α a x_2 x_3) * mD m a x x_1 x_2
      · perm [1, 0, 2, 3]; sums; rw [mD_comm]; /-> x✝⁶ : x✝⁷ ∈ range n;  x✝⁴ : x✝⁵ ∈ range n;  x✝² : x✝³ ∈ range n;  x✝ : x✝¹ ∈ range n  ⊢ wt n a * (t α x✝⁵ x✝⁷ x✝¹ * t α a x✝³ x✝¹ * mD m a x✝⁷ x✝⁵ x✝³) = wt n a * (t α x✝⁵ x✝⁷ x✝¹ * t α a x✝³ x✝¹) * mD m a x✝⁷ x✝⁵ x✝³ -/ ring
  have e5 : S4 n (tA n k t α) (mD m) = ∑ r ∈ range (n + k), S4 n (fun p q p' q' => t α r p q * t α r p' q') (mD m) := by
    simp only [S4, tA, sum_mul]; perm [4, 0, 1, 2, 3]; /-> ⊢ ∑ y ∈ range (n + k), ∑ x ∈ range n, ∑ x_1 ∈ range n, ∑ x_2 ∈ range n, ∑ x_3 ∈ range n, t α y x x_1 * t α y x_2 x_3 * mD m x x_1 x_2 x_3 = ∑ r ∈ range (n + k), ∑ x ∈ range n, ∑ x_1 ∈ range n, ∑ x_2 ∈ range n, ∑ x_3 ∈ range n, t α r x x_1 * t α r x_2 x_3 * mD m x x_1 x_2 x_3 -/ rfl
  have e6 : ∑ a ∈ range k, ∑ r ∈ range k, tC n t u w α (n + a) (n + r) * mg m (n + a) (n + r) =
      ∑ p ∈ range n, ∑ q ∈ range n, ∑ b ∈ range k, ∑ b' ∈ range k, (w α p q + 1 / 24) *
        (u α (n + b) p q * u α (n + b') p q + 2 * (t α (n + b) q p * t α (n + b') q p)) * mg m (n + b) (n + b') := by
    simp only [tC, sum_mul]; perm [2, 3, 0, 1]; /-> ⊢ ∑ x ∈ range n, ∑ y ∈ range n, ∑ x_1 ∈ range k, ∑ x_2 ∈ range k, (w α x y + 1 / 24) * (u α (n + x_1) x y * u α (n + x_2) x y + 2 * (t α (n + x_1) y x * t α (n + x_2) y x)) * mg m (n + x_1) (n + x_2) = … -/ rfl
  rw [e1, e2, e3, e4] at h
  rw [sum_range_add] at e5
  --> e5 : S4 n (tA n k t α) (mD m) = ∑ x ∈ range n, S4 n (fun p q p' q' => t α x p q * t α x p' q') (mD m) + ∑ x ∈ range k, S4 n (fun p q p' q' => t α (n + x) p q * t α (n + x) p' q') (mD m)
  rw [e5, e6]
  --> ⊢ 0 ≤ … + (∑ x ∈ range n, S4 n (fun p q p' q' => t α x p q * t α x p' q') (mD m) + ∑ x ∈ range k, S4 n (fun p q p' q' => t α (n + x) p q * t α (n + x) p' q') (mD m)) + ∑ p ∈ range n, ∑ q ∈ range n, ∑ b ∈ range k, ∑ b' ∈ range k, (w α p q + 1 / 24) * (u α (n + b) p q * u α (n + b') p q + 2 * (t α (n + b) q p * t α (n + b') q p)) * mg m (n + b) (n + b')
  generalize (∑ p ∈ range n, ∑ q ∈ range n, ∑ b ∈ range k, ∑ b' ∈ range k, (w α p q + 1 / 24) *
        (u α (n + b) p q * u α (n + b') p q + 2 * (t α (n + b) q p * t α (n + b') q p)) * mg m (n + b) (n + b')) = C at x
  --> C : ℝ
  --> x : ∑ b ∈ range k, ∑ b' ∈ range k, XX m n (t α) (n + b) (n + b') ≤ ∑ b ∈ range k, S4 n (fun p q p' q' => t α (n + b) p q * t α (n + b) p' q') (mD m) + C
  --> ⊢ (long)
  simp only [tH, tV, add_mul, sum_add_distrib, mul_assoc (2 : ℝ), mul_assoc (se α), ← mul_sum _ _ (2 : ℝ), ← mul_sum _ _ (se α), sum_mul]
  linarith

theorem t2 (hu : ∀ α r p q, u α r p q = 2 * t α r p q - t α r q p)
    (hw : ∀ α < k, ∀ p < n, (∀ q < n, 0 < w α p q) ∧ ∑ q ∈ range n, 1 / w α p q ≤ 1) (V A PP : T4) (H C : ℕ → ℕ → ℝ)
    (hV : ∀ a r p q, V a r p q = ∑ α ∈ range k, tV n t u b c α a r p q) (hA : ∀ a r p q, A a r p q = ∑ α ∈ range k, tA n k t α a r p q)
    (hH : ∀ a r, H a r = ∑ α ∈ range k, tH n t u c α a r) (hC : ∀ a r, C a r = ∑ α ∈ range k, tC n t u w α (n + a) (n + r)) :
    0 ≤ 2 * ∑ α ∈ range k, ∑ p ∈ range n, c α p ^ 2 +
      S2 (n + k) (fun a r => if r < n then H a r + (if a < n then ∑ α ∈ range k, (b α a * b α r - c α a * c α r) else 2 * se (a - n) * b (a - n) r)
        else if a < n then 0 else C (a - n) (r - n) + dl a r * se (a - n) ^ 2) (mg m) +
      2 * ∑ a ∈ range (n + k), ∑ r ∈ range (n + k), ∑ p ∈ range n, ∑ q ∈ range n,
        (if a < n then (if r < n then PP a r p q else 0) else se (a - n) * t (a - n) r p q + if r < n then V a r p q / 2 else 0) * mD m a r p q +
      S4 n (fun p q r s => V p q r s + A p q r s - 2 * PP p q r s) (mD m) := by
  refine (sum_nonneg fun α hα => t2_one m n k se t u b c w α (hu α) (hw α (mem_range.1 hα))).trans_eq ?_
  have split (F A B C D : ℕ → ℕ → ℝ) (h1 : ∀ a < n, ∀ r < n, F a r = A a r) (h2 : ∀ a < n, ∀ r, F a (n + r) = B a r)
      (h3 : ∀ a, ∀ r < n, F (n + a) r = C a r) (h4 : ∀ a r, F (n + a) (n + r) = D a r) :
      ∑ a ∈ range (n + k), ∑ r ∈ range (n + k), F a r = ∑ a ∈ range n, ∑ r ∈ range n, A a r + ∑ a ∈ range n, ∑ r ∈ range k, B a r +
        ∑ a ∈ range k, ∑ r ∈ range n, C a r + ∑ a ∈ range k, ∑ r ∈ range k, D a r := by
    simp only [sum_range_add, sum_add_distrib, h4]
    --> ⊢ ∑ x ∈ range n, ∑ r ∈ range n, F x r + ∑ x ∈ range k, ∑ r ∈ range n, F (n + x) r + (∑ x ∈ range n, ∑ x_1 ∈ range k, F x (n + x_1) + ∑ x ∈ range k, ∑ x_1 ∈ range k, D x x_1) = … + ∑ x ∈ range k, ∑ x_1 ∈ range k, D x x_1
    rw [rsum fun a ha => rsum (h1 a ha), rsum fun a ha => rsum fun r _ => h2 a ha r, rsum fun a _ => rsum (h3 a)]; /-> ⊢ ∑ i ∈ range n, ∑ i_1 ∈ range n, A i i_1 + ∑ i ∈ range k, ∑ i_1 ∈ range n, C i i_1 + (∑ i ∈ range n, ∑ i_1 ∈ range k, B i i_1 + …) = … -/ ring
  conv_rhs => rw [S2, split _ (fun a r => H a r * mg m a r + (∑ α ∈ range k, (b α a * b α r - c α a * c α r)) * mg m a r) (fun _ _ => 0)
      (fun a r => H (n + a) r * mg m (n + a) r + 2 * se a * b a r * mg m (n + a) r)
      (fun a r => C a r * mg m (n + a) (n + r) + dl a r * (se a * se a * mg m (n + a) (n + r)))
      (by intro a ha r hr; simp only [ha, hr, if_true]; ring) (by intro a ha r; simp [ha]) (by intro a r hr; simp [hr]; /-> a r : ℕ;  hr : r < n  ⊢ (H (n + a) r + 2 * se a * b a r) * mg m (n + a) r = H (n + a) r * mg m (n + a) r + 2 * se a * b a r * mg m (n + a) r -/ ring)
      (by intro a r; by_cases h : a = r <;> simp [dl, h]; /-> a r : ℕ;  h : a = r  ⊢ (C r r + se r ^ 2) * mg m (n + r) (n + r) = C r r * mg m (n + r) (n + r) + se r * se r * mg m (n + r) (n + r) -/ ring),
    split _ (fun a r => ∑ p ∈ range n, ∑ q ∈ range n, PP a r p q * mD m a r p q) (fun _ _ => 0)
      (fun a r => ∑ p ∈ range n, ∑ q ∈ range n, (se a * t a r p q * mD m (n + a) r p q + 1 / 2 * (V (n + a) r p q * mD m (n + a) r p q)))
      (fun a r => ∑ p ∈ range n, ∑ q ∈ range n, se a * t a (n + r) p q * mD m (n + a) (n + r) p q)
      (by intro a ha r hr; simp [ha, hr]) (by intro a ha r; simp [ha]) (by intro a r hr; sums; simp [hr]; ring) (by intro a r; /-> a r : ℕ  ⊢ ∑ p ∈ range n, ∑ q ∈ range n, (if n + a < n then if n + r < n then PP (n + a) (n + r) p q else 0 else se (n + a - n) * t (n + a - n) (n + r) p q + if n + r < n then V (n + a) (n + r) p q / 2 else 0) * mD m (n + a) (n + r) p q = ∑ p ∈ range n, ∑ q ∈ range n, se a * t a (n + r) p q * mD m (n + a) (n + r) p q -/ simp)]
  have e1 : ∑ α ∈ range k, S2 n (fun p q => b α p * b α q - c α p * c α q) (mg m) =
      ∑ a ∈ range n, ∑ r ∈ range n, (∑ α ∈ range k, (b α a * b α r - c α a * c α r)) * mg m a r := by
    simp only [S2, sum_mul]; perm [1, 2, 0]; /-> ⊢ ∑ x ∈ range n, ∑ y ∈ range n, ∑ x_1 ∈ range k, (b x_1 x * b x_1 y - c x_1 x * c x_1 y) * mg m x y = ∑ x ∈ range n, ∑ x_1 ∈ range n, ∑ i ∈ range k, (b i x * b i x_1 - c i x * c i x_1) * mg m x x_1 -/ rfl
  have e2 : ∑ α ∈ range k, ∑ a ∈ range (n + k), ∑ r ∈ range n, tH n t u c α a r * mg m a r = ∑ a ∈ range (n + k), ∑ r ∈ range n, H a r * mg m a r := by
    simp only [hH, sum_mul]; perm [1, 2, 0]; /-> ⊢ ∑ x ∈ range (n + k), ∑ y ∈ range n, ∑ x_1 ∈ range k, tH n t u c x_1 x y * mg m x y = ∑ x ∈ range (n + k), ∑ x_1 ∈ range n, ∑ i ∈ range k, tH n t u c i x x_1 * mg m x x_1 -/ rfl
  have e3 : ∑ α ∈ range k, ∑ a ∈ range (n + k), ∑ r ∈ range n, ∑ p ∈ range n, ∑ q ∈ range n, tV n t u b c α a r p q * mD m a r p q =
      ∑ a ∈ range (n + k), ∑ r ∈ range n, ∑ p ∈ range n, ∑ q ∈ range n, V a r p q * mD m a r p q := by
    simp only [hV, sum_mul]; perm [1, 2, 3, 4, 0]; /-> ⊢ ∑ x ∈ range (n + k), ∑ x_1 ∈ range n, ∑ x_2 ∈ range n, ∑ y ∈ range n, ∑ x_3 ∈ range k, tV n t u b c x_3 x x_1 x_2 y * mD m x x_1 x_2 y = ∑ x ∈ range (n + k), ∑ x_1 ∈ range n, ∑ x_2 ∈ range n, ∑ x_3 ∈ range n, ∑ i ∈ range k, tV n t u b c i x x_1 x_2 x_3 * mD m x x_1 x_2 x_3 -/ rfl
  have e4 : ∑ α ∈ range k, S4 n (tA n k t α) (mD m) = S4 n A (mD m) := by
    simp only [S4, hA, sum_mul]; perm [1, 2, 3, 4, 0]; /-> ⊢ ∑ x ∈ range n, ∑ x_1 ∈ range n, ∑ x_2 ∈ range n, ∑ y ∈ range n, ∑ x_3 ∈ range k, tA n k t x_3 x x_1 x_2 y * mD m x x_1 x_2 y = ∑ x ∈ range n, ∑ x_1 ∈ range n, ∑ x_2 ∈ range n, ∑ x_3 ∈ range n, ∑ i ∈ range k, tA n k t i x x_1 x_2 x_3 * mD m x x_1 x_2 x_3 -/ rfl
  have e5 : ∑ α ∈ range k, ∑ a ∈ range k, ∑ r ∈ range k, tC n t u w α (n + a) (n + r) * mg m (n + a) (n + r) =
      ∑ a ∈ range k, ∑ r ∈ range k, C a r * mg m (n + a) (n + r) := by
    simp only [hC, sum_mul]; perm [1, 2, 0]; /-> ⊢ ∑ x ∈ range k, ∑ y ∈ range k, ∑ x_1 ∈ range k, tC n t u w x_1 (n + x) (n + y) * mg m (n + x) (n + y) = ∑ x ∈ range k, ∑ x_1 ∈ range k, ∑ i ∈ range k, tC n t u w i (n + x) (n + x_1) * mg m (n + x) (n + x_1) -/ rfl
  simp only [sum_add_distrib, e1, e2, e3, e4, e5, S4_sub, S4_add, S4_mul]
  rw [rsum (n := k) fun a ha => dsum ha fun r => se a * se a * mg m (n + a) (n + r)]
  simp only [sum_range_add, sum_add_distrib, sum_const_zero, ← mul_sum _ _ (2 : ℝ), ← mul_sum _ _ (1 / 2 : ℝ), S4]
  ring
end

end Z
end
end

-- Module Mom
section
noncomputable section
namespace Z
open Finset QM Real Numerics

theorem kd_eq : kd = dl := rfl

def HasI {X : Type} [MeasureSpace X] (f : X → ℝ) (v : ℝ) : Prop := Integrable f ∧ ∫ x, f x = v
section
variable {X Y : Type} [MeasureSpace X] [MeasureSpace Y] {f g : X → ℝ} {v w : ℝ}
theorem HasI.congr (h : HasI f v) (e : ∀ x, f x = g x) (e' : v = w) : HasI g w := by rwa [← funext e, ← e']
theorem HasI.add (h : HasI f v) (k : HasI g w) : HasI (fun x => f x + g x) (v + w) :=
  ⟨h.1.add k.1, by rw [integral_add h.1 k.1, h.2, k.2]⟩
theorem HasI.sub (h : HasI f v) (k : HasI g w) : HasI (fun x => f x - g x) (v - w) :=
  ⟨h.1.sub k.1, by rw [integral_sub h.1 k.1, h.2, k.2]⟩
theorem HasI.mul (h : HasI f v) (c : ℝ) : HasI (fun x => c * f x) (c * v) := ⟨h.1.const_mul c, by rw [integral_const_mul, h.2]⟩
theorem HasI.fsum {ι : Type} {s : Finset ι} {f : ι → X → ℝ} {v : ι → ℝ} (h : ∀ i ∈ s, HasI (f i) (v i)) :
    HasI (fun x => ∑ i ∈ s, f i x) (∑ i ∈ s, v i) := …  -- left out, as it's much like another proof
theorem HasI.sum {n : ℕ} {f : ℕ → X → ℝ} {v : ℕ → ℝ} (h : ∀ i < n, HasI (f i) (v i)) :
    HasI (fun x => ∑ i ∈ range n, f i x) (∑ i ∈ range n, v i) := .fsum fun i hi => h i (mem_range.1 hi)
theorem HasI.le (h : HasI f v) (k : HasI g w) (e : ∀ x, f x ≤ g x) : v ≤ w := h.2 ▸ k.2 ▸ integral_mono h.1 k.1 e
theorem HasI.le' (h : HasI f v) (k : HasI g w) (e : ∀ᵐ x, f x ≤ g x) : v ≤ w := h.2 ▸ k.2 ▸ integral_mono_ae h.1 k.1 e
theorem HasI.of (h : Integrable f) : HasI f (∫ x, f x) := ⟨h, rfl⟩
theorem HasI.comp (h : HasI f v) {e : Y → X} (he : MeasurePreserving e) : HasI (fun y => f (e y)) v :=
  ⟨he.integrable_comp_of_integrable h.1, by
    rw [← integral_map he.measurable.aemeasurable (he.map_eq.symm ▸ h.1.1), he.map_eq, h.2]⟩
end

theorem hasI_mom1 {p : ℝ} (hp : 0 < p) (m : ℝ) (n : ℕ) : HasI (fun x : ℝ => x ^ n * exp (-p * (x - m) ^ 2)) (mom1 n p m) := by
  have hi (n : ℕ) : Integrable fun x : ℝ => x ^ n * exp (-p * (x - m) ^ 2) := by
    have := ((Trial.gaussian (Proper.id.sub_const m) hp).tempered_mul (Tempered.id.pow n)).integrable
    --> this : Integrable (fun x => x ^ n * rexp (-p * ‖x - m‖ ^ 2)) volume
    simpa using this
  refine ⟨hi n, ?_⟩
  --> ⊢ ∫ (x : ℝ), (fun x => x ^ n * rexp (-p * (x - m) ^ 2)) x = mom1 n p m
  let M (n : ℕ) := ∫ x : ℝ, x ^ n * exp (-p * (x - m) ^ 2)
  have step (n : ℕ) : M (n + 1) = m * M n + n * (1 / (2 * p)) * M (n - 1) := by
    have h := (((HasI.of (hi n)).mul m).add ((HasI.of (hi (n - 1))).mul (n * (1 / (2 * p))))).sub (HasI.of (hi (n + 1)))
    --> h : HasI (fun x => m * (x ^ n * rexp (-p * (x - m) ^ 2)) + ↑n * (1 / (2 * p)) * (x ^ (n - 1) * rexp (-p * (x - m) ^ 2)) - x ^ (n + 1) * rexp (-p * (x - m) ^ 2)) (((m * ∫ (x : ℝ), x ^ n * rexp (-p * (x - m) ^ 2)) + ↑n * (1 / (2 * p)) * ∫ (x : ℝ), x ^ (n - 1) * rexp (-p * (x - m) ^ 2)) - ∫ (x : ℝ), x ^ (n + 1) * rexp (-p * (x - m) ^ 2))
    refine (sub_eq_zero.1 (h.2.symm.trans (integral_eq_zero_of_hasDerivAt_of_integrable (fun x => ?_) h.1 ((hi n).const_mul (1 / (2 * p)))))).symm
    --> x : ℝ
    --> ⊢ HasDerivAt (fun x => 1 / (2 * p) * (x ^ n * rexp (-p * (x - m) ^ 2))) (m * (x ^ n * rexp (-p * (x - m) ^ 2)) + ↑n * (1 / (2 * p)) * (x ^ (n - 1) * rexp (-p * (x - m) ^ 2)) - x ^ (n + 1) * rexp (-p * (x - m) ^ 2)) x
    refine (((hasDerivAt_pow n x).fun_mul ((((hasDerivAt_id' x).sub_const m).fun_pow 2).const_mul (-p)).exp).const_mul _).congr_deriv ?_
    --> ⊢ 1 / (2 * p) * (↑n * x ^ (n - 1) * rexp (-p * (x - m) ^ 2) + x ^ n * (rexp (-p * (x - m) ^ 2) * (-p * (↑2 * (x - m) ^ (2 - 1) * 1)))) = … - …
    generalize exp _ = E
    --> E : ℝ
    --> ⊢ 1 / (2 * p) * (↑n * x ^ (n - 1) * E + x ^ n * (E * (-p * (↑2 * (x - m) ^ (2 - 1) * 1)))) = m * (x ^ n * E) + ↑n * (1 / (2 * p)) * (x ^ (n - 1) * E) - x ^ (n + 1) * E
    field_simp; /-> ⊢ E * (↑n * x ^ (n - 1) + -(p * x ^ n * ↑2 * (x - m) ^ (2 - 1))) = E * (2 * p * x ^ n * m + ↑n * x ^ (n - 1) - 2 * p * x ^ (n + 1)) -/ ring
  have key (k : ℕ) : ∀ (n : ℕ) (a : ℝ), (n = 0 ∨ a = M (n - 1)) → mrec k n (1 / (2 * p)) m a (M n) = M (n + k) := by
    induction k with
    --> ⊢ ∀ (n : ℕ) (a : ℝ), n = 0 ∨ a = M (n - 1) → mrec 0 n (1 / (2 * p)) m a (M n) = M (n + 0)
    | zero => intros; rw [mrec]; /-> a✝ : n✝ = 0 ∨ a✝¹ = M (n✝ - 1)  ⊢ (if 0 = 0 then M n✝ else mrec (0 - 1) (n✝ + 1) (1 / (2 * p)) m (M n✝) (m * M n✝ + ↑n✝ * (1 / (2 * p)) * a✝¹)) = M (n✝ + 0) -/ simp
    | succ k ih =>
      --> ih : ∀ (n : ℕ) (a : ℝ), n = 0 ∨ a = M (n - 1) → mrec k n (1 / (2 * p)) m a (M n) = M (n + k)
      --> ⊢ ∀ (n : ℕ) (a : ℝ), n = 0 ∨ a = M (n - 1) → mrec (k + 1) n (1 / (2 * p)) m a (M n) = M (n + (k + 1))
      intro n a h
      --> a : ℝ;  h : n = 0 ∨ a = M (n - 1)
      rw [mrec, if_neg (by simp), show n + (k + 1) = n + 1 + k by omega, ← ih (n + 1) (M n) (.inr rfl), step]
      --> ⊢ mrec (k + 1 - 1) (n + 1) (1 / (2 * p)) m (M n) (m * M n + ↑n * (1 / (2 * p)) * a) = mrec k (n + 1) (1 / (2 * p)) m (M n) (m * M n + ↑n * (1 / (2 * p)) * M (n - 1))
      rcases h with rfl | rfl <;> simp
  have h0 : M 0 = √(π / p) := by
    simp only [M, pow_zero, one_mul]
    --> ⊢ ∫ (x : ℝ), rexp (-p * (x - m) ^ 2) = √(π / p)
    rw [integral_sub_right_eq_self (fun x => exp (-p * x ^ 2)), integral_gaussian]
  rw [mom1, ← h0, key n 0 0 (.inl rfl), Nat.zero_add]

def g2 (p q b l : ℝ) (i j : ℕ) (z : ℝ × ℝ) : ℝ :=
  z.1 ^ i * z.2 ^ j * (exp (-p * z.1 ^ 2) * exp (-q * z.2 ^ 2) * exp (-b * (z.1 - z.2) ^ 2) * exp (l * (z.1 + z.2)))
def mom2 (p q b l : ℝ) (i j : ℕ) : ℝ := ∑ k ∈ range (j + 1), momA p q b l (i + k) * momB q b l j k

theorem hasI_mom2 {p q b : ℝ} (h : 0 < q + b ∧ 0 < momP p q b) (l : ℝ) (i j : ℕ) : HasI (g2 p q b l i j) (mom2 p q b l i j) := by
  obtain ⟨hq, hp⟩ := h
  --> hq : 0 < q + b;  hp : 0 < momP p q b
  have sh : MeasurePreserving fun z : ℝ × ℝ => (z.1, z.2 - b / (q + b) * z.1) :=
    (MeasurePreserving.id volume).skew_product (g := fun x y : ℝ => y - b / (q + b) * x) (by fun_prop)
      (.of_forall fun x => (measurePreserving_sub_right volume _).map_eq)
  have pr {f g : ℝ → ℝ} {v w} (h : HasI f v) (k : HasI g w) : HasI (fun z : ℝ × ℝ => f z.1 * g z.2) (v * w) :=
    ⟨h.1.mul_prod k.1, by rw [← h.2, ← k.2]; /-> f g : ℝ → ℝ;  v w : ℝ;  h : HasI f v;  k : HasI g w  ⊢ ∫ (x : ℝ × ℝ), (fun z => f z.1 * g z.2) x = (∫ (x : ℝ), f x) * ∫ (x : ℝ), g x -/ exact integral_prod_mul ..⟩
  set m := l * (1 + b / (q + b)) / (2 * momP p q b) with hm
  refine ((HasI.sum (n := j + 1) fun k _ => pr ((hasI_mom1 hp m (i + k)).mul (exp (l * l / (4 * (q + b)) + momP p q b * m * m)))
    ((hasI_mom1 hq (l / (2 * (q + b))) (j - k)).mul (j.choose k * (b / (q + b)) ^ k))).comp sh).congr (fun z => ?_) rfl
  --> z : ℝ × ℝ
  --> ⊢ ∑ i_1 ∈ range (j + 1), rexp (l * l / (4 * (q + b)) + momP p q b * m * m) * ((z.1, z.2 - b / (q + b) * z.1).1 ^ (i + i_1) * rexp (-momP p q b * ((z.1, z.2 - b / (q + b) * z.1).1 - m) ^ 2)) * (↑(j.choose i_1) * (b / (q + b)) ^ i_1 * ((z.1, z.2 - b / (q + b) * z.1).2 ^ (j - i_1) * rexp (-(q + b) * ((z.1, z.2 - b / (q + b) * z.1).2 - l / (2 * (q + b))) ^ 2))) = g2 p q b l i j z
  obtain ⟨x, y⟩ := z
  --> x y : ℝ
  --> ⊢ ∑ i_1 ∈ range (j + 1), … * (((x, y).1, (x, y).2 - b / (q + b) * (x, y).1).1 ^ (i + i_1) * rexp (-momP p q b * (((x, y).1, (x, y).2 - b / (q + b) * (x, y).1).1 - m) ^ 2)) * (… * (((x, y).1, (x, y).2 - b / (q + b) * (x, y).1).2 ^ (j - i_1) * rexp (-(q + b) * (((x, y).1, (x, y).2 - b / (q + b) * (x, y).1).2 - l / (2 * (q + b))) ^ 2))) = g2 p q b l i j (x, y)
  have e : exp (-p * x ^ 2) * exp (-q * y ^ 2) * exp (-b * (x - y) ^ 2) * exp (l * (x + y)) =
      exp (l * l / (4 * (q + b)) + momP p q b * m * m) * exp (-momP p q b * (x - m) ^ 2) * exp (-(q + b) * (y - b / (q + b) * x - l / (2 * (q + b))) ^ 2) := by
    simp only [← exp_add]; congr 1
    --> ⊢ -p * x ^ 2 + -q * y ^ 2 + -b * (x - y) ^ 2 + l * (x + y) = l * l / (4 * (q + b)) + momP p q b * m * m + -momP p q b * (x - m) ^ 2 + -(q + b) * …
    have h1 : 2 * momP p q b * m = l * (1 + b / (q + b)) := by rw [hm]; /-> ⊢ 2 * momP p q b * (l * (1 + b / (q + b)) / (2 * momP p q b)) = l * (1 + b / (q + b)) -/ field_simp
    trans l * l / (4 * (q + b)) - momP p q b * x ^ 2 + 2 * momP p q b * m * x - (q + b) * (y - b / (q + b) * x - l / (2 * (q + b))) ^ 2
    --> ⊢ … = l * l / (4 * (q + b)) - momP p q b * x ^ 2 + 2 * momP p q b * m * x - (q + b) * …
    · rw [h1, momP]; field_simp; /-> ⊢ (-(p * x ^ 2) + -(q * y ^ 2) + -(b * (x - y) ^ 2) + l * (x + y)) * 4 * (q + b) * 2 ^ 2 = (l ^ 2 - x ^ 2 * 4 * ((q + b) * (p + b) - b ^ 2) + x * l * 4 * (q + b + b)) * 2 ^ 2 - 4 * ((y * (q + b) - x * b) * 2 - l) ^ 2 -/ ring
    --> ⊢ l * l / (4 * (q + b)) - momP p q b * x ^ 2 + 2 * momP p q b * m * x - (q + b) * … = l * l / (4 * (q + b)) + momP p q b * m * m + -momP p q b * (x - m) ^ 2 + -(q + b) * (y - b / (q + b) * x - l / (2 * (q + b))) ^ 2
    · ring
  have e2 := add_pow (b / (q + b) * x) (y - b / (q + b) * x) j
  --> e2 : (b / (q + b) * x + (y - b / (q + b) * x)) ^ j = ∑ m ∈ range (j + 1), (b / (q + b) * x) ^ m * (y - b / (q + b) * x) ^ (j - m) * ↑(j.choose m)
  rw [add_sub_cancel] at e2
  --> e2 : y ^ j = ∑ m ∈ range (j + 1), (b / (q + b) * x) ^ m * (y - b / (q + b) * x) ^ (j - m) * ↑(j.choose m)
  simp only [g2, e, e2, mul_sum, sum_mul]; sums
  --> x✝ : x✝¹ ∈ range (j + 1)  ⊢ (long)
  rw [mul_pow, pow_add]; ring

theorem mom2_neg {p q b : ℝ} (h : 0 < q + b ∧ 0 < momP p q b) (l : ℝ) {i j : ℕ} (o : (i + j) % 2 = 1) :
    mom2 p q b (-l) i j = -mom2 p q b l i j := by
  refine (hasI_mom2 h (-l) i j).2.symm.trans ((((hasI_mom2 h l i j).comp
    ((Measure.measurePreserving_neg (volume : Measure ℝ)).prod (Measure.measurePreserving_neg (volume : Measure ℝ)))).mul (-1)).congr (fun z => ?_) (by ring)).2
  --> z : ℝ × ℝ  ⊢ -1 * g2 p q b l i j (Prod.map Neg.neg Neg.neg z) = g2 p q b (-l) i j z
  have := (Nat.odd_iff.2 o).neg_one_pow (α := ℝ)
  --> this : (-1) ^ (i + j) = -1
  simp only [g2, Prod.map_fst, Prod.map_snd]
  --> ⊢ -1 * ((-z.1) ^ i * (-z.2) ^ j * (rexp (-p * (-z.1) ^ 2) * rexp (-q * (-z.2) ^ 2) * rexp (-b * (-z.1 - -z.2) ^ 2) * rexp (l * (-z.1 + -z.2)))) = z.1 ^ i * z.2 ^ j * (rexp (-p * z.1 ^ 2) * rexp (-q * z.2 ^ 2) * rexp (-b * (z.1 - z.2) ^ 2) * rexp (-l * (z.1 + z.2)))
  rw [neg_pow z.1 i, neg_pow z.2 j, mul_mul_mul_comm ((-1) ^ i), ← pow_add, this]
  --> ⊢ -1 * (-1 * (z.1 ^ i * z.2 ^ j) * …) = …
  ring_nf

theorem hasI_axes {F : Fin 3 → ℝ × ℝ → ℝ} {v : Fin 3 → ℝ} (h : ∀ k, HasI (F k) (v k)) (A : Space) :
    HasI (fun y : Config 2 => ∏ k, F k (y 0 k - A k, y 1 k - A k)) (∏ k, v k) := by
  have a : HasI (fun z : Fin 3 → ℝ × ℝ => ∏ k, F k (z k)) (∏ k, v k) :=
    ⟨Integrable.fintype_prod fun k => (h k).1, by rw [integral_fintype_prod_volume_eq_prod]; /-> ⊢ ∏ i, ∫ (x : ℝ × ℝ), F i x = ∏ k, v k -/ exact prod_congr rfl fun k _ => (h k).2⟩
  have s := (PiLp.volume_preserving_ofLp (Fin 3)).comp (measurePreserving_sub_right volume A)
  --> s : MeasurePreserving (WithLp.ofLp ∘ fun x => x - A) volume volume
  have s2 : MeasurePreserving (Prod.map _ _) volume volume := s.prod s
  --> s2 : MeasurePreserving (Prod.map (WithLp.ofLp ∘ fun x => x - A) (WithLp.ofLp ∘ fun x => x - A)) volume volume
  exact ((a.comp (volume_measurePreserving_arrowProdEquivProdArrow ℝ ℝ (Fin 3)).symm).comp s2).comp (volume_preserving_finTwoArrow Space)

theorem hasI_quartet {a b c d β : ℝ} (h : 0 < b + d + β ∧ 0 < momP (a + c) (b + d) β) (l : ℝ) (A : Space) (la lb lc ld : ℕ → ℕ) :
    HasI (fun y : Config 2 => exp (-β * ‖y 0 - y 1‖ ^ 2) * exp (l * (y 0 2 - A 2 + (y 1 2 - A 2))) *
      (gto a A (lv la) (y 0) * gto b A (lv lb) (y 1) * (gto c A (lv lc) (y 0) * gto d A (lv ld) (y 1))))
      (mom2 (a + c) (b + d) β 0 (la 0 + lc 0) (lb 0 + ld 0) * mom2 (a + c) (b + d) β 0 (la 1 + lc 1) (lb 1 + ld 1) *
        mom2 (a + c) (b + d) β l (la 2 + lc 2) (lb 2 + ld 2)) := by
  refine (hasI_axes (fun k => hasI_mom2 h (if k = 2 then l else 0) (la k + lc k) (lb k + ld k)) A).congr (fun y => ?_) (by simp [Fin.prod_univ_three])
  --> y : Config 2
  --> ⊢ ∏ k, g2 (a + c) (b + d) β (if k = 2 then l else 0) (la ↑k + lc ↑k) (lb ↑k + ld ↑k) ((y 0).ofLp k - A.ofLp k, (y 1).ofLp k - A.ofLp k) = …
  have e (a c x : ℝ) : exp (-(a + c) * x) = exp (-a * x) * exp (-c * x) := by rw [← exp_add]; /-> ⊢ rexp (-(a + c) * x) = rexp (-a * x + -c * x) -/ ring_nf
  simp only [gto, HermiteGaussian.exp_norm_sq, Fin.prod_univ_three, g2, e, pow_add, lv, PiLp.sub_apply, sub_sub_sub_cancel_right]
  simp only [Fin.isValue, Fin.reduceEq, if_false, if_true, zero_mul, exp_zero, Fin.val_zero, Fin.val_one, Fin.val_two, mul_one]
  ac_rfl

def pp (f : ℕ → Space → ℝ) (a b : ℕ) (y : Config 2) : ℝ := f a (y 0) * f b (y 1)
def pc (n : ℕ) (W : ℕ → ℕ → ℝ) (f : ℕ → Space → ℝ) (y : Config 2) : ℝ := S2 n W fun a b => pp f a b y
theorem hasI_S2 {X : Type} [MeasureSpace X] {n : ℕ} {ρ : X → ℝ} {F : ℕ → ℕ → X → ℝ} {R : T4} (W W')
    (h : ∀ a < n, ∀ b < n, ∀ c < n, ∀ d < n, HasI (fun y => ρ y * (F a b y * F c d y)) (R a b c d)) :
    HasI (fun y => ρ y * (S2 n W (F · · y) * S2 n W' (F · · y))) (S2 n W fun a b => S2 n W' (R a b)) := by
  refine (HasI.sum fun a ha => .sum fun b hb => (HasI.sum fun c hc => .sum fun d hd => (h a ha b hb c hc d hd).mul (W' c d)).mul (W a b)).congr (fun y => ?_) rfl
  --> y : X
  --> ⊢ ∑ i ∈ range n, ∑ i_1 ∈ range n, W i i_1 * ∑ i_2 ∈ range n, ∑ i_3 ∈ range n, W' i_2 i_3 * (ρ y * (F i i_1 y * F i_2 i_3 y)) = …
  simp only [S2, sum_mul]; simp only [mul_sum]; sums; /-> x✝⁶ : x✝⁷ ∈ range n;  x✝⁴ : x✝⁵ ∈ range n;  x✝² : x✝³ ∈ range n;  x✝ : x✝¹ ∈ range n  ⊢ W x✝⁷ x✝⁵ * (W' x✝³ x✝¹ * (ρ y * (F x✝⁷ x✝⁵ y * F x✝³ x✝¹ y))) = ρ y * (W x✝⁷ x✝⁵ * F x✝⁷ x✝⁵ y * (W' x✝³ x✝¹ * F x✝³ x✝¹ y)) -/ ring

theorem pc_lc (n : ℕ) (W U : ℕ → ℕ → ℝ) (f) : pc n W (fun α => lc n (U α) f) =
    pc n (fun a b => ∑ β ∈ range n, U β b * ∑ α ∈ range n, U α a * W α β) f := by
  funext y
  --> y : Config 2
  --> ⊢ pc n W (fun α => lc n (U α) f) y = pc n (fun a b => ∑ β ∈ range n, U β b * ∑ α ∈ range n, U α a * W α β) f y
  simp only [pc, pp, lc, S2, sum_mul_sum]
  --> ⊢ ∑ x ∈ range n, ∑ x_1 ∈ range n, W x x_1 * ∑ i ∈ range n, ∑ j ∈ range n, U x i * f i (y 0) * (U x_1 j * f j (y 1)) = ∑ p ∈ range n, ∑ q ∈ range n, (∑ β ∈ range n, U β q * ∑ α ∈ range n, U α p * W α β) * (f p (y 0) * f q (y 1))
  simp only [mul_sum, sum_mul]
  --> ⊢ ∑ x ∈ range n, ∑ x_1 ∈ range n, ∑ x_2 ∈ range n, ∑ i ∈ range n, W x x_1 * (U x x_2 * f x_2 (y 0) * (U x_1 i * f i (y 1))) = ∑ x ∈ range n, ∑ x_1 ∈ range n, ∑ x_2 ∈ range n, ∑ i ∈ range n, U x_2 x_1 * (U i x * W i x_2) * (f x (y 0) * f x_1 (y 1))
  perm [2, 3, 1, 0]; sums; /-> x✝⁶ : x✝⁷ ∈ range n;  x✝⁴ : x✝⁵ ∈ range n;  x✝² : x✝³ ∈ range n;  x✝ : x✝¹ ∈ range n  ⊢ W x✝¹ x✝³ * (U x✝¹ x✝⁷ * f x✝⁷ (y 0) * (U x✝³ x✝⁵ * f x✝⁵ (y 1))) = U x✝³ x✝⁵ * (U x✝¹ x✝⁷ * W x✝¹ x✝³) * (f x✝⁷ (y 0) * f x✝⁵ (y 1)) -/ ring

theorem tri_sum (n : ℕ) (R : ℕ → ℕ → ℝ) (h : ∀ i < n, ∀ j < n, R i j = R j i) (x y : ℕ → ℝ) :
    ∑ i ∈ range n, ∑ j ∈ range n, x i * R i j * y j =
      ∑ i ∈ range n, x i * (∑ j ∈ range i, (if j ≤ i then R i j else 0) * y j + R i i * y i / 2) +
      ∑ i ∈ range n, y i * (∑ j ∈ range i, (if j ≤ i then R i j else 0) * x j + R i i * x i / 2) := by
  induction n with
  --> h : ∀ i < 0, ∀ j < 0, R i j = R j i
  --> ⊢ ∑ i ∈ range 0, ∑ j ∈ range 0, x i * R i j * y j = ∑ i ∈ range 0, … + ∑ i ∈ range 0, …
  | zero => simp
  | succ n ih =>
    --> ih : (∀ i < n, ∀ j < n, R i j = R j i) → ∑ i ∈ range n, ∑ j ∈ range n, x i * R i j * y j = ∑ i ∈ range n, x i * (∑ j ∈ range i, (if j ≤ i then R i j else 0) * y j + R i i * y i / 2) + ∑ i ∈ range n, y i * (∑ j ∈ range i, (if j ≤ i then R i j else 0) * x j + R i i * x i / 2)
    --> h : ∀ i < n + 1, ∀ j < n + 1, R i j = R j i
    --> ⊢ ∑ i ∈ range (n + 1), ∑ j ∈ range (n + 1), x i * R i j * y j = ∑ i ∈ range (n + 1), … + ∑ i ∈ range (n + 1), …
    have a : ∑ i ∈ range n, x i * R i n * y n = y n * ∑ j ∈ range n, (if j ≤ n then R n j else 0) * x j := by
      rw [mul_sum]; /-> ⊢ ∑ i ∈ range n, x i * R i n * y n = ∑ i ∈ range n, y n * ((if i ≤ n then R n i else 0) * x i) -/ exact rsum fun i hi => by rw [if_pos hi.le, h i (by omega) n (by omega)]; /-> i : ℕ;  hi : i < n  ⊢ x i * R n i * y n = y n * (R n i * x i) -/ ring
    have b : ∑ i ∈ range n, x n * R n i * y i = x n * ∑ j ∈ range n, (if j ≤ n then R n j else 0) * y j := by
      rw [mul_sum]; /-> ⊢ ∑ i ∈ range n, x n * R n i * y i = ∑ i ∈ range n, x n * ((if i ≤ n then R n i else 0) * y i) -/ exact rsum fun i hi => by rw [if_pos hi.le]; /-> i : ℕ;  hi : i < n  ⊢ x n * R n i * y i = x n * (R n i * y i) -/ ring
    simp only [sum_range_succ, sum_add_distrib]
    --> ⊢ ∑ x_1 ∈ range n, ∑ j ∈ range n, x x_1 * R x_1 j * y j + ∑ j ∈ range n, x n * R n j * y j + (∑ x_1 ∈ range n, x x_1 * R x_1 n * y n + x n * R n n * y n) = ∑ i ∈ range n, … + x n * (∑ j ∈ range n, (if j ≤ n then R n j else 0) * y j + R n n * y n / 2) + (∑ i ∈ range n, … + y n * (∑ j ∈ range n, (if j ≤ n then R n j else 0) * x j + R n n * x n / 2))
    rw [ih fun i hi j hj => h i (by omega) j (by omega), a, b]; ring

theorem bazley {ψ : WF} (hψ : St ψ) {n M : ℕ} (hn : n ≤ M) {f : ℕ → Space → ℝ} (hf : ∀ a < M, Rapid (f a))
    {ρ : Space → Space → ℝ} (pos : ∀ x y, 0 < ρ x y) (sy : ∀ x y, ρ x y = ρ y x)
    (sl : ∀ N (i j : Fin N), Slow fun x : Config N => 1 / ρ (x i) (x j)) (Zs G : T4) {ε : ℝ} (hε : 0 ≤ ε)
    (hG : ∀ p < n, ∀ q < n, ∀ r < n, ∀ s < n, ∃ v, HasI (fun y => ρ (y 0) (y 1) * (pc M (Zs · · p q) f y * pc M (Zs · · r s) f y)) v ∧ |v - G p q r s| ≤ ε) :
    ∑ a ∈ range M, ∑ b ∈ range M, ∑ p ∈ range n, ∑ q ∈ range n, Zs a b p q * DD ψ f a b p q -
      S4 n (fun p q r s => (G p q r s + ε * n * n * (dl p r * dl q s)) / 2) (DD ψ f) ≤ ∫ x, pairs (fun x y => 1 / ρ x y) x * ψ x ^ 2 := by
  choose! v hv using hG
  --> v : ℕ → ℕ → ℕ → ℕ → ℝ
  --> hv : ∀ p < n, ∀ q < n, ∀ r < n, ∀ s < n, HasI (fun y => ρ (y 0) (y 1) * (pc M (fun x1 x2 => Zs x1 x2 p q) f y * pc M (fun x1 x2 => Zs x1 x2 r s) f y)) (v p q r s) ∧ |v p q r s - G p q r s| ≤ ε
  let K : T4 := fun a b p q => if p < n then if q < n then 2 * Zs a b p q - (if a < n then if b < n then G a b p q + ε * n * n * (dl a p * dl b q) else 0 else 0) else 0 else 0
  have cut (F : ℕ → ℝ) : ∑ p ∈ range M, (if p < n then F p else 0) = ∑ p ∈ range n, F p := by
    rw [← sum_filter]; congr 1; ext; simp; /-> ⊢ a✝ < n → a✝ < M -/ omega
  have hK (D : T4) : S4 M K D = 2 * (∑ a ∈ range M, ∑ b ∈ range M, ∑ p ∈ range n, ∑ q ∈ range n, Zs a b p q * D a b p q -
      S4 n (fun p q r s => (G p q r s + ε * n * n * (dl p r * dl q s)) / 2) D) := by
    simp only [S4, K, ite_mul, zero_mul, sum_ite_irrel, sum_const_zero, cut, sub_mul, sum_sub_distrib, mul_sub, mul_sum]
    refine congrArg₂ _ ?_ ?_ <;> sums <;> ring
  have key s t := lift_pairs (I := range M ×ˢ range M) (M := fun x y => K x.1 x.2 y.1 y.2) (f := fun x => f x.1) (g := fun x => f x.2)
    s t hψ.pauli hψ.test (sl 2 0 1).weight (fun x hx => by simp at hx; exact ⟨hf _ hx.1, hf _ hx.2⟩) fun u hu _ => by
    --> s t : ℕ;  u : (Fin 2 → Space) → ℝ;  hu : Test u;  x✝ : s = t → Pauli 2 u
    --> ⊢ ∑ a ∈ range M ×ˢ range M, ∑ b ∈ range M ×ˢ range M, K a.1 a.2 b.1 b.2 * ((∫ (y : Fin 2 → Space), f a.1 (y 0) * f a.2 (y 1) * u y) * ∫ (y : Fin 2 → Space), f b.1 (y 0) * f b.2 (y 1) * u y) ≤ ∫ (y : Config 2), 1 / ρ (y 0) (y 1) * u y ^ 2
    let x a b := ∫ y, pp f a b y * u y
    simp only [sum_product]
    --> ⊢ ∑ x ∈ range M, ∑ x_1 ∈ range M, ∑ x_2 ∈ range M, ∑ x_3 ∈ range M, K x x_1 x_2 x_3 * ((∫ (y : Fin 2 → Space), f x (y 0) * f x_1 (y 1) * u y) * ∫ (y : Fin 2 → Space), f x_2 (y 0) * f x_3 (y 1) * u y) ≤ …
    change S4 M K (fun a b c d => x a b * x c d) ≤ _
    --> ⊢ (S4 M K fun a b c d => x a b * x c d) ≤ ∫ (y : Config 2), 1 / ρ (y 0) (y 1) * u y ^ 2
    rw [hK]
    --> ⊢ 2 * (∑ a ∈ range M, ∑ b ∈ range M, ∑ p ∈ range n, ∑ q ∈ range n, Zs a b p q * (x a b * x p q) - S4 n (fun p q r s => (G p q r s + ε * ↑n * ↑n * (dl p r * dl q s)) / 2) fun a b c d => x a b * x c d) ≤ …
    have i1 := hasI_S2 (F := fun p q => pc M (Zs · · p q) f) (ρ := fun y => ρ (y 0) (y 1)) x x fun p hp q hq r hr s hs => (hv p hp q hq r hr s hs).1
    --> i1 : HasI (fun y => ρ (y 0) (y 1) * ((S2 n x fun x1 x2 => pc M (fun x1_1 x2_1 => Zs x1_1 x2_1 x1 x2) f y) * S2 n x fun x1 x2 => pc M (fun x1_1 x2_1 => Zs x1_1 x2_1 x1 x2) f y)) (S2 n x fun a b => S2 n x (v a b))
    have i2 : HasI (fun y => S2 n x (fun p q => pc M (Zs · · p q) f y) * u y)
        (∑ a ∈ range M, ∑ b ∈ range M, ∑ p ∈ range n, ∑ q ∈ range n, Zs a b p q * (x a b * x p q)) := by
      refine (HasI.sum (n := M) fun a ha => .sum (n := M) fun b hb => .sum (n := n) fun p _ => .sum (n := n) fun q _ => (HasI.of (f := fun y => pp f a b y * u y) ?_).mul (Zs a b p q * x p q)).congr (fun y => ?_) ?_
      --> a : ℕ;  ha : a < M;  b : ℕ;  hb : b < M;  p : ℕ;  x✝¹ : p < n;  q : ℕ;  x✝ : q < n
      --> ⊢ Integrable (fun y => pp f a b y * u y) volume
      · have := hf a ha; have := hf b hb
        --> this✝ : Rapid (f a);  this : Rapid (f b)
        exact (Rapid.mul_slow (by unfold pp; fun_prop) hu.rapid.slow).integrable
      --> y : Config 2
      --> ⊢ ∑ i ∈ range M, ∑ i_1 ∈ range M, ∑ i_2 ∈ range n, ∑ i_3 ∈ range n, Zs i i_1 i_2 i_3 * x i_2 i_3 * (pp f i i_1 y * u y) = …
      · simp only [S2, pc, mul_sum, sum_mul]; perm [2, 3, 0, 1]; sums; /-> x✝⁶ : x✝⁷ ∈ range n;  x✝⁴ : x✝⁵ ∈ range n;  x✝² : x✝³ ∈ range M;  x✝ : x✝¹ ∈ range M  ⊢ Zs x✝³ x✝¹ x✝⁷ x✝⁵ * x x✝⁷ x✝⁵ * (pp f x✝³ x✝¹ y * u y) = x x✝⁷ x✝⁵ * (Zs x✝³ x✝¹ x✝⁷ x✝⁵ * pp f x✝³ x✝¹ y) * u y -/ ring
      --> ⊢ ∑ i ∈ range M, ∑ i_1 ∈ range M, ∑ i_2 ∈ range n, ∑ i_3 ∈ range n, Zs i i_1 i_2 i_3 * x i_2 i_3 * ∫ (x : Config 2), pp f i i_1 x * u x = ∑ a ∈ range M, …
      · sums; simp only [x]; /-> x✝⁶ : x✝⁷ ∈ range M;  x✝⁴ : x✝⁵ ∈ range M;  x✝² : x✝³ ∈ range n;  x✝ : x✝¹ ∈ range n  ⊢ (Zs x✝⁷ x✝⁵ x✝³ x✝¹ * ∫ (y : Config 2), pp f x✝³ x✝¹ y * u y) * ∫ (x : Config 2), pp f x✝⁷ x✝⁵ x * u x = Zs x✝⁷ x✝⁵ x✝³ x✝¹ * ((∫ (y : Config 2), pp f x✝⁷ x✝⁵ y * u y) * ∫ (y : Config 2), pp f x✝³ x✝¹ y * u y) -/ ring
    have h := ((i2.mul 2).sub i1).le (.of ((sl 2 0 1).weight.mul_rapid (hu.pow 2).rapid).integrable) fun y => by
      --> y : Config 2
      --> ⊢ 2 * ((S2 n x fun p q => pc M (fun x1 x2 => Zs x1 x2 p q) f y) * u y) - ρ (y 0) (y 1) * ((S2 n x fun x1 x2 => pc M (fun x1_1 x2_1 => Zs x1_1 x2_1 x1 x2) f y) * S2 n x fun x1 x2 => pc M (fun x1_1 x2_1 => Zs x1_1 x2_1 x1 x2) f y) ≤ 1 / ρ (y 0) (y 1) * u y ^ 2
      generalize S2 _ _ _ = z
      --> z : ℝ  ⊢ 2 * (z * u y) - ρ (y 0) (y 1) * (z * z) ≤ 1 / ρ (y 0) (y 1) * u y ^ 2
      rw [one_div_mul_eq_div, le_div_iff₀ (pos _ _)]
      --> ⊢ (2 * (z * u y) - ρ (y 0) (y 1) * (z * z)) * ρ (y 0) (y 1) ≤ u y ^ 2
      nlinarith [sq_nonneg (ρ (y 0) (y 1) * z - u y)]
    --> h : (2 * ∑ a ∈ range M, ∑ b ∈ range M, ∑ p ∈ range n, ∑ q ∈ range n, Zs a b p q * (x a b * x p q) - S2 n x fun a b => S2 n x (v a b)) ≤ ∫ (x : Config 2), 1 / ρ (x 0) (x 1) * u x ^ 2
    have h2 : S2 n x (fun a b => S2 n x (v a b)) ≤ S4 n G (fun a b c d => x a b * x c d) +
        ∑ a ∈ range n, ∑ b ∈ range n, ∑ c ∈ range n, ∑ d ∈ range n, (ε / 2 * x a b ^ 2 + ε / 2 * x c d ^ 2) := by
      simp only [S2, S4, mul_sum, ← sum_add_distrib]
      --> ⊢ ∑ x_1 ∈ range n, ∑ q ∈ range n, ∑ x_2 ∈ range n, ∑ i ∈ range n, x x_1 q * (x x_2 i * v x_1 q x_2 i) ≤ ∑ x_1 ∈ range n, ∑ x_2 ∈ range n, ∑ x_3 ∈ range n, ∑ x_4 ∈ range n, (G x_1 x_2 x_3 x_4 * (x x_1 x_2 * x x_3 x_4) + (ε / 2 * x x_1 x_2 ^ 2 + ε / 2 * x x_3 x_4 ^ 2))
      refine rle fun a ha => rle fun b hb => rle fun c hc => rle fun d hd => ?_
      --> a : ℕ;  ha : a < n;  b : ℕ;  hb : b < n;  c : ℕ;  hc : c < n;  d : ℕ;  hd : d < n
      --> ⊢ x a b * (x c d * v a b c d) ≤ G a b c d * (x a b * x c d) + (ε / 2 * x a b ^ 2 + ε / 2 * x c d ^ 2)
      obtain ⟨l, r⟩ := abs_le.1 (hv a ha b hb c hc d hd).2
      --> l : -ε ≤ v a b c d - G a b c d;  r : v a b c d - G a b c d ≤ ε
      nlinarith [mul_nonneg (sub_nonneg.2 l) (sq_nonneg (x a b - x c d)), mul_nonneg (sub_nonneg.2 r) (sq_nonneg (x a b + x c d))]
    have h3 : 2 * S4 n (fun p q r s => (G p q r s + ε * n * n * (dl p r * dl q s)) / 2) (fun a b c d => x a b * x c d) =
        S4 n G (fun a b c d => x a b * x c d) + ε * n * n * ∑ a ∈ range n, ∑ b ∈ range n, x a b ^ 2 := by
      simp only [S4, mul_sum, ← sum_add_distrib]
      --> ⊢ ∑ x_1 ∈ range n, ∑ x_2 ∈ range n, ∑ x_3 ∈ range n, ∑ i ∈ range n, 2 * ((G x_1 x_2 x_3 i + ε * ↑n * ↑n * (dl x_1 x_3 * dl x_2 i)) / 2 * (x x_1 x_2 * x x_3 i)) = ∑ x_1 ∈ range n, ∑ x_2 ∈ range n, (∑ x_3 ∈ range n, ∑ x_4 ∈ range n, G x_1 x_2 x_3 x_4 * (x x_1 x_2 * x x_3 x_4) + ε * ↑n * ↑n * x x_1 x_2 ^ 2)
      refine rsum fun a ha => rsum fun b hb => ?_
      --> a : ℕ;  ha : a < n;  b : ℕ;  hb : b < n
      --> ⊢ ∑ x_1 ∈ range n, ∑ i ∈ range n, 2 * ((G a b x_1 i + ε * ↑n * ↑n * (dl a x_1 * dl b i)) / 2 * (x a b * x x_1 i)) = ∑ x_1 ∈ range n, ∑ x_2 ∈ range n, G a b x_1 x_2 * (x a b * x x_1 x_2) + ε * ↑n * ↑n * x a b ^ 2
      rw [sq, ← dsum hb fun d => ε * n * n * (x a b * x a d), ← dsum1 ha fun c d => dl b d * (ε * n * n * (x a b * x c d))]
      --> ⊢ … = … + ∑ r ∈ range n, ∑ s ∈ range n, dl a r * (dl b s * (ε * ↑n * ↑n * (x a b * x r s)))
      simp only [← sum_add_distrib]; sums; /-> x✝² : x✝³ ∈ range n;  x✝ : x✝¹ ∈ range n  ⊢ 2 * ((G a b x✝³ x✝¹ + ε * ↑n * ↑n * (dl a x✝³ * dl b x✝¹)) / 2 * (x a b * x x✝³ x✝¹)) = G a b x✝³ x✝¹ * (x a b * x x✝³ x✝¹) + dl a x✝³ * (dl b x✝¹ * (ε * ↑n * ↑n * (x a b * x x✝³ x✝¹))) -/ ring
    simp only [sum_add_distrib, sum_const, card_range, nsmul_eq_mul, ← mul_sum] at h2
    --> h2 : (S2 n x fun a b => S2 n x (v a b)) ≤ … + (↑n * (↑n * (ε / 2 * ∑ i ∈ range n, ∑ i_1 ∈ range n, x i i_1 ^ 2)) + ↑n * (↑n * (ε / 2 * ∑ i ∈ range n, ∑ i_1 ∈ range n, x i i_1 ^ 2)))
    linarith
  --> key : ∀ (s t : ℕ), ∑ a ∈ range M ×ˢ range M, ∑ b ∈ range M ×ˢ range M, K a.1 a.2 b.1 b.2 * spinRdm₂ 14 ψ s t (f a.1) (f a.2) (f b.1) (f b.2) ≤ ∑ i with spin 14 i = s, ∑ j with spin 14 j = t ∧ j ≠ i, ∫ (x : Config 28), 1 / ρ (![x i, x j] 0) (![x i, x j] 1) * ψ x ^ 2
  have h := rle (n := 2) fun s _ => rle (n := 2) fun t _ => key s t
  --> h : ∑ i ∈ range 2, ∑ i_1 ∈ range 2, ∑ a ∈ range M ×ˢ range M, ∑ b ∈ range M ×ˢ range M, K a.1 a.2 b.1 b.2 * spinRdm₂ 14 ψ i i_1 (f a.1) (f a.2) (f b.1) (f b.2) ≤ ∑ i ∈ range 2, ∑ i_1 ∈ range 2, ∑ i with spin 14 i = i, ∑ j with spin 14 j = i_1 ∧ j ≠ i, ∫ (x : Config 28), 1 / ρ (![x i, x j] 0) (![x i, x j] 1) * ψ x ^ 2
  rw [← sum_pairs_by_spin] at h
  --> h : … ≤ ∑ i, ∑ j < i, ((∫ (x : Config 28), …) + ∫ (x : Config 28), 1 / ρ (![x j, x i] 0) (![x j, x i] 1) * ψ x ^ 2)
  have e1 : S4 M K (DD ψ f) ≤ _ := le_of_eq_of_le (by
    --> ⊢ S4 M K (DD ψ f) = ∑ i ∈ range 2, ∑ i_1 ∈ range 2, ∑ a ∈ range M ×ˢ range M, ∑ b ∈ range M ×ˢ range M, K a.1 a.2 b.1 b.2 * spinRdm₂ 14 ψ i i_1 (f a.1) (f a.2) (f b.1) (f b.2)
    simp only [sum_product, S4, DD, mul_sum]; perm [4, 5, 0, 1, 2, 3]; rfl) h
  --> e1 : S4 M K (DD ψ f) ≤ ∑ i, ∑ j < i, ((∫ (x : Config 28), 1 / ρ (![x i, x j] 0) (![x i, x j] 1) * ψ x ^ 2) + ∫ (x : Config 28), 1 / ρ (![x j, x i] 0) (![x j, x i] 1) * ψ x ^ 2)
  have e2 := (HasI.fsum (s := univ) fun i _ => HasI.fsum (s := Iio i) fun j _ => .of ((sl 28 i j).weight.mul_rapid (hψ.test.pow 2).rapid).integrable).2
  --> e2 : ∫ (x : Config 28), (fun x => ∑ i, ∑ i_1 < i, 1 / ρ (x i) (x i_1) * ψ x ^ 2) x = ∑ i, ∑ i_1 < i, ∫ (x : Config 28), 1 / ρ (x i) (x i_1) * ψ x ^ 2
  simp only [pairs, sum_mul]
  --> ⊢ … ≤ ∫ (x : Config 28), ∑ x_1, ∑ i < x_1, 1 / ρ (x x_1) (x i) * ψ x ^ 2
  rw [e2]
  --> ⊢ … ≤ ∑ i, ∑ i_1 < i, ∫ (x : Config 28), 1 / ρ (x i) (x i_1) * ψ x ^ 2
  rw [hK] at e1
  --> e1 : 2 * (∑ a ∈ range M, ∑ b ∈ range M, ∑ p ∈ range n, ∑ q ∈ range n, Zs a b p q * DD ψ f a b p q - S4 n (fun p q r s => (G p q r s + ε * ↑n * ↑n * (dl p r * dl q s)) / 2) (DD ψ f)) ≤ …
  refine le_of_mul_le_mul_left (e1.trans_eq ?_) two_pos
  --> ⊢ ∑ i, ∑ j < i, ((∫ (x : Config 28), 1 / ρ (![x i, x j] 0) (![x i, x j] 1) * ψ x ^ 2) + ∫ (x : Config 28), 1 / ρ (![x j, x i] 0) (![x j, x i] 1) * ψ x ^ 2) = 2 * …
  simp only [mul_sum]
  --> ⊢ … = ∑ x, ∑ i < x, 2 * ∫ (x_1 : Config 28), 1 / ρ (x_1 x) (x_1 i) * ψ x_1 ^ 2
  refine sum_congr rfl fun i _ => sum_congr rfl fun j _ => ?_
  --> i : Fin 28;  x✝¹ : i ∈ univ;  j : Fin 28;  x✝ : j ∈ Iio i
  --> ⊢ … + … = 2 * ∫ (x : Config 28), 1 / ρ (x i) (x j) * ψ x ^ 2
  simp only [Matrix.cons_val_zero, Matrix.cons_val_one, two_mul, fun x : Config 28 => sy (x j) (x i)]

end Z
end
end

-- Module Ker
def Ker.Facts : Prop :=
  (((0 : ℕ) < (Numerics.«kn»)) ∧ (((Numerics.«ks» (0 : ℕ)) = (0 : ℝ)) ∧ (((0 : ℕ) < (Numerics.«nR»)) ∧ ((Numerics.«bR» (0 : ℕ)) ≤ (0 : ℝ))))) ∧
  (∀ «k» : ℕ, «k» < (Numerics.«nL») → (((0 : ℝ) < (Numerics.«cL» «k»)) ∧ ((0 : ℝ) < (Numerics.«aL» «k»)))) ∧
  (∀ «k» : ℕ, «k» < … (the rest restates the numerics in Lean)
section
noncomputable section
namespace Z
open Finset QM Real Numerics

def gsum (n : ℕ) (c a : ℕ → ℝ) (s : ℝ) : ℝ := ∑ k ∈ range n, c k * exp (-a k * s)

theorem mesh (g : ℕ → ℝ) {n : ℕ} (hn : 0 < n) {s : ℝ} (h0 : g 0 ≤ s) (h1 : s ≤ g n) :
    ∃ i < n, ∃ t : ℝ, 0 ≤ t ∧ t ≤ 1 ∧ s = (1 - t) * g i + t * g (i + 1) := …  -- left out, as it's proved elsewhere

theorem exp_chord {t : ℝ} (h0 : 0 ≤ t) (h1 : t ≤ 1) (x y : ℝ) : exp ((1 - t) * x + t * y) ≤ (1 - t) * exp x + t * exp y :=
  convexOn_exp.2 trivial trivial (sub_nonneg.2 h1) h0 (by ring)
theorem exp_tan (x m : ℝ) : exp m * (1 + (x - m)) ≤ exp x := by
  have := mul_le_mul_of_nonneg_left (add_one_le_exp (x - m)) (exp_pos m).le
  rw [← exp_add, add_sub_cancel] at this; linarith

theorem glow_le {t : ℝ} (h0 : 0 ≤ t) (h1 : t ≤ 1) (c a m x y : ℝ) :
    (1 - t) * glow c a m x + t * glow c a m y ≤ c * exp (-a * ((1 - t) * x + t * y)) := by
  have p := mul_le_mul_of_nonneg_left (exp_tan (-a * ((1 - t) * x + t * y)) (-a * m)) (le_max_right c 0)
  --> p : max c 0 * (rexp (-a * m) * (1 + (-a * ((1 - t) * x + t * y) - -a * m))) ≤ max c 0 * rexp (-a * ((1 - t) * x + t * y))
  have q := mul_le_mul_of_nonpos_left (exp_chord h0 h1 (-a * x) (-a * y)) (min_le_right c 0)
  --> q : min c 0 * ((1 - t) * rexp (-a * x) + t * rexp (-a * y)) ≤ min c 0 * rexp ((1 - t) * (-a * x) + t * (-a * y))
  rw [show (1 - t) * (-a * x) + t * (-a * y) = -a * ((1 - t) * x + t * y) by ring] at q
  --> q : min c 0 * ((1 - t) * rexp (-a * x) + t * rexp (-a * y)) ≤ min c 0 * rexp (-a * ((1 - t) * x + t * y))
  conv_rhs => rw [show c = max c 0 + min c 0 by simp]
  --> ⊢ (1 - t) * glow c a m x + t * glow c a m y ≤ (max c 0 + min c 0) * rexp (-a * ((1 - t) * x + t * y))
  unfold glow; /-> ⊢ (1 - t) * (max c 0 * (rexp (-a * m) * (1 - a * (x - m))) + min c 0 * rexp (-a * x)) + t * (max c 0 * (rexp (-a * m) * (1 - a * (y - m))) + min c 0 * rexp (-a * y)) ≤ … -/ linarith
theorem gsum_le {t : ℝ} (h0 : 0 ≤ t) (h1 : t ≤ 1) (n) (c a : ℕ → ℝ) (m x y : ℝ) :
    (1 - t) * ∑ k ∈ range n, glow (c k) (a k) m x + t * ∑ k ∈ range n, glow (c k) (a k) m y ≤ gsum n c a ((1 - t) * x + t * y) := by
  simp only [mul_sum, ← sum_add_distrib]; /-> ⊢ ∑ x_1 ∈ range n, ((1 - t) * glow (c x_1) (a x_1) m x + t * glow (c x_1) (a x_1) m y) ≤ gsum n c a ((1 - t) * x + t * y) -/ exact rle fun k _ => glow_le h0 h1 ..

theorem yuk_nonneg {r : ℝ} (h : 0 ≤ r) : 0 ≤ yuk r := by unfold yuk; /-> ⊢ 0 ≤ rexp (-0.16 * r) / r -/ positivity
theorem yuk_tan {m s : ℝ} (hm : 0 < m) (hs : 0 < s) : yuk √m * exp (-(ylam m * (s - m))) ≤ yuk √s := by
  obtain ⟨a, ha, rfl⟩ : ∃ a, 0 < a ∧ m = a ^ 2 := ⟨√m, sqrt_pos.2 hm, (sq_sqrt hm.le).symm⟩
  --> ⊢ yuk √(a ^ 2) * rexp (-(ylam (a ^ 2) * (s - a ^ 2))) ≤ yuk √s
  obtain ⟨r, hr, rfl⟩ : ∃ a, 0 < a ∧ s = a ^ 2 := ⟨√s, sqrt_pos.2 hs, (sq_sqrt hs.le).symm⟩
  --> ⊢ yuk √(a ^ 2) * rexp (-(ylam (a ^ 2) * (r ^ 2 - a ^ 2))) ≤ yuk √(r ^ 2)
  simp only [yuk, ylam, sqrt_sq ha.le, sqrt_sq hr.le]
  --> ⊢ rexp (-0.16 * a) / a * rexp (-((8e-2 / a + 1 / (2 * a ^ 2)) * (r ^ 2 - a ^ 2))) ≤ rexp (-0.16 * r) / r
  rw [le_div_iff₀ hr]
  --> ⊢ rexp (-0.16 * a) / a * rexp (-((8e-2 / a + 1 / (2 * a ^ 2)) * (r ^ 2 - a ^ 2))) * r ≤ rexp (-0.16 * r)
  have h : r / a ≤ exp (r / a - 1) := by linarith [add_one_le_exp (r / a - 1)]
  calc _ = exp (-0.16 * a) * exp (-((0.08 / a + 1 / (2 * a ^ 2)) * (r ^ 2 - a ^ 2))) * (r / a) := by ring
    _ ≤ exp (-0.16 * a) * exp (-((0.08 / a + 1 / (2 * a ^ 2)) * (r ^ 2 - a ^ 2))) * exp (r / a - 1) := by gcongr
    _ ≤ _ := by
      rw [← exp_add, ← exp_add, exp_le_exp, ← sub_nonneg]
      --> ⊢ 0 ≤ -0.16 * r - (-0.16 * a + -((8e-2 / a + 1 / (2 * a ^ 2)) * (r ^ 2 - a ^ 2)) + (r / a - 1))
      exact (show 0 ≤ (0.08 / a + 1 / (2 * a ^ 2)) * (r - a) ^ 2 by positivity).trans_eq (by field_simp; /-> ⊢ (8e-2 * a * 2 + 1) * (r - a) ^ 2 = -(a ^ 2 * 2 * r * 0.16) - (-(a ^ 3 * 2 * 0.16) + -((8e-2 * a * 2 + 1) * (r ^ 2 - a ^ 2)) + a * 2 * (r - a)) -/ ring)

def wL (s : ℝ) := gsum nL cL aL s
def RR (s : ℝ) := gsum nR cR bR s

theorem kok_iff {x y : ℝ} : 0 ≤ kok x y ↔ 1e-9 ≤ y ∧ 1.000002 / y ≤ x := by
  simp only [kok, le_min_iff, sub_nonneg]
  --> ⊢ 1e-9 ≤ y ∧ 1.000002 ≤ x * y ↔ 1e-9 ≤ y ∧ 1.000002 / y ≤ x
  exact and_congr_right fun h => (div_le_iff₀ (by linarith)).symm

theorem ker_ok (h : Ker.Facts) {s : ℝ} (hs : 0 ≤ s) : 1e-9 ≤ RR s ∧ (0 < s → 1.000002 / RR s ≤ yuk √s + kc0 - wL s) := by
  obtain ⟨⟨hn, h0, hR, hb⟩, hL, hB, hc, ht, -⟩ := h
  --> hn : 0 < kn;  h0 : ks 0 = 0;  hR : 0 < nR;  hb : bR 0 ≤ 0;  hL : ∀ k < nL, 0 < cL k ∧ 0 < aL k
  --> hB : ∀ k < nR, bR 0 ≤ bR k
  --> hc : ∀ i < kn, 0 < ks i + ks (i + 1) ∧ ∀ j < 2, 0 ≤ kok (kl1 ((ks i + ks (i + 1)) / 2) (ks (i + j))) (kl2 ((ks i + ks (i + 1)) / 2) (ks (i + j)))
  --> ht : 0 ≤ kok (kc0 - ∑ k ∈ range nL, cL k * rexp (-aL k * ks kn)) (∑ k ∈ range nR, (if k = 0 then cR k else min (cR k) 0) * rexp (-bR k * ks kn))
  suffices ∃ x y, 0 ≤ kok x y ∧ y ≤ RR s ∧ (0 < s → x ≤ yuk √s + kc0 - wL s) by
    --> this : ∃ x y, 0 ≤ kok x y ∧ y ≤ RR s ∧ (0 < s → x ≤ yuk √s + kc0 - wL s)
    obtain ⟨x, y, k, a, b⟩ := this
    --> x y : ℝ;  k : 0 ≤ kok x y;  a : y ≤ RR s;  b : 0 < s → x ≤ yuk √s + kc0 - wL s
    obtain ⟨k1, k2⟩ := kok_iff.1 k
    --> k1 : 1e-9 ≤ y;  k2 : 1.000002 / y ≤ x
    exact ⟨k1.trans a, fun p => le_trans (div_le_div_of_nonneg_left (by norm_num) (by linarith) a) (k2.trans (b p))⟩
  rcases le_total s (ks kn) with l | l
  --> l : s ≤ ks kn
  · obtain ⟨i, hi, t, t0, t1, e⟩ := mesh ks hn (h0.trans_le hs) l
    --> i : ℕ;  hi : i < kn;  t : ℝ;  t0 : 0 ≤ t;  t1 : t ≤ 1;  e : s = (1 - t) * ks i + t * ks (i + 1)
    obtain ⟨p, c⟩ := hc i hi
    --> p : 0 < ks i + ks (i + 1)
    --> c : ∀ j < 2, 0 ≤ kok (kl1 ((ks i + ks (i + 1)) / 2) (ks (i + j))) (kl2 ((ks i + ks (i + 1)) / 2) (ks (i + j)))
    have a := kok_iff.1 (c 0 two_pos); have b := kok_iff.1 (c 1 one_lt_two)
    --> a : 1e-9 ≤ kl2 ((ks i + ks (i + 1)) / 2) (ks (i + 0)) ∧ 1.000002 / kl2 ((ks i + ks (i + 1)) / 2) (ks (i + 0)) ≤ kl1 ((ks i + ks (i + 1)) / 2) (ks (i + 0))
    --> b : 1e-9 ≤ kl2 ((ks i + ks (i + 1)) / 2) (ks (i + 1)) ∧ 1.000002 / kl2 ((ks i + ks (i + 1)) / 2) (ks (i + 1)) ≤ kl1 ((ks i + ks (i + 1)) / 2) (ks (i + 1))
    simp only [Nat.add_zero] at a
    --> a : 1e-9 ≤ kl2 ((ks i + ks (i + 1)) / 2) (ks i) ∧ 1.000002 / kl2 ((ks i + ks (i + 1)) / 2) (ks i) ≤ kl1 ((ks i + ks (i + 1)) / 2) (ks i)
    have p := half_pos p
    --> p : 0 < (ks i + ks (i + 1)) / 2
    generalize (ks i + ks (i + 1)) / 2 = m at a b p
    --> m : ℝ;  a : 1e-9 ≤ kl2 m (ks i) ∧ 1.000002 / kl2 m (ks i) ≤ kl1 m (ks i)
    --> b : 1e-9 ≤ kl2 m (ks (i + 1)) ∧ 1.000002 / kl2 m (ks (i + 1)) ≤ kl1 m (ks (i + 1));  p : 0 < m
    have t2 := sub_nonneg.2 t1
    --> t2 : 0 ≤ 1 - t
    refine ⟨(1 - t) * kl1 m (ks i) + t * kl1 m (ks (i + 1)), (1 - t) * kl2 m (ks i) + t * kl2 m (ks (i + 1)), kok_iff.2 ⟨?_, ?_⟩,
      e ▸ gsum_le t0 t1 .., fun ps => ?_⟩
    --> ⊢ 1e-9 ≤ (1 - t) * kl2 m (ks i) + t * kl2 m (ks (i + 1))
    · have := mul_le_mul_of_nonneg_left a.1 t2; have := mul_le_mul_of_nonneg_left b.1 t0
      --> this✝ : (1 - t) * 1e-9 ≤ (1 - t) * kl2 m (ks i);  this : t * 1e-9 ≤ t * kl2 m (ks (i + 1))
      generalize (1e-9 : ℝ) = d at *; /-> d : ℝ;  a : d ≤ kl2 m (ks i) ∧ 1.000002 / kl2 m (ks i) ≤ kl1 m (ks i);  b : d ≤ kl2 m (ks (i + 1)) ∧ 1.000002 / kl2 m (ks (i + 1)) ≤ kl1 m (ks (i + 1));  this✝ : (1 - t) * d ≤ (1 - t) * kl2 m (ks i);  this : t * d ≤ t * kl2 m (ks (i + 1))  ⊢ d ≤ (1 - t) * kl2 m (ks i) + t * kl2 m (ks (i + 1)) -/ linarith
    --> ⊢ 1.000002 / ((1 - t) * kl2 m (ks i) + t * kl2 m (ks (i + 1))) ≤ (1 - t) * kl1 m (ks i) + t * kl1 m (ks (i + 1))
    · have := (convexOn_zpow (𝕜 := ℝ) (-1)).2 (x := kl2 m (ks i)) (y := kl2 m (ks (i + 1)))
        (lt_of_lt_of_le (by norm_num) a.1 : (0 : ℝ) < _) (lt_of_lt_of_le (by norm_num) b.1 : (0 : ℝ) < _) t2 t0 (by ring)
      --> this : (fun x => x ^ (-1)) ((1 - t) • kl2 m (ks i) + t • kl2 m (ks (i + 1))) ≤ (1 - t) • (fun x => x ^ (-1)) (kl2 m (ks i)) + t • (fun x => x ^ (-1)) (kl2 m (ks (i + 1)))
      have a := mul_le_mul_of_nonneg_left a.2 t2; have b := mul_le_mul_of_nonneg_left b.2 t0
      --> a : (1 - t) * (1.000002 / kl2 m (ks i)) ≤ (1 - t) * kl1 m (ks i)
      --> b : t * (1.000002 / kl2 m (ks (i + 1))) ≤ t * kl1 m (ks (i + 1))
      simp only [smul_eq_mul, zpow_neg_one, div_eq_mul_inv] at this a b ⊢
      --> this : ((1 - t) * kl2 m (ks i) + t * kl2 m (ks (i + 1)))⁻¹ ≤ (1 - t) * (kl2 m (ks i))⁻¹ + t * (kl2 m (ks (i + 1)))⁻¹
      --> a : (1 - t) * (1.000002 * (kl2 m (ks i))⁻¹) ≤ (1 - t) * kl1 m (ks i)
      --> b : t * (1.000002 * (kl2 m (ks (i + 1)))⁻¹) ≤ t * kl1 m (ks (i + 1))  ⊢ 1.000002 * …⁻¹ ≤ …
      have := mul_le_mul_of_nonneg_left this (by norm_num : (0 : ℝ) ≤ 1.000002)
      --> this : 1.000002 * … ≤ 1.000002 * ((1 - t) * (kl2 m (ks i))⁻¹ + t * (kl2 m (ks (i + 1)))⁻¹)
      generalize (1.000002 : ℝ) = d at *
      --> d : ℝ;  a✝ : 1e-9 ≤ kl2 m (ks i) ∧ d / kl2 m (ks i) ≤ kl1 m (ks i)
      --> b✝ : 1e-9 ≤ kl2 m (ks (i + 1)) ∧ d / kl2 m (ks (i + 1)) ≤ kl1 m (ks (i + 1))
      --> a : (1 - t) * (d * (kl2 m (ks i))⁻¹) ≤ (1 - t) * kl1 m (ks i)
      --> b : t * (d * (kl2 m (ks (i + 1)))⁻¹) ≤ t * kl1 m (ks (i + 1))
      --> this : d * ((1 - t) * kl2 m (ks i) + t * kl2 m (ks (i + 1)))⁻¹ ≤ d * ((1 - t) * (kl2 m (ks i))⁻¹ + t * (kl2 m (ks (i + 1)))⁻¹)
      --> ⊢ d * ((1 - t) * kl2 m (ks i) + t * kl2 m (ks (i + 1)))⁻¹ ≤ (1 - t) * kl1 m (ks i) + t * kl1 m (ks (i + 1))
      linarith
    --> ps : 0 < s  ⊢ (1 - t) * kl1 m (ks i) + t * kl1 m (ks (i + 1)) ≤ yuk √s + kc0 - wL s
    · have g := gsum_le t0 t1 nL (-cL ·) aL m (ks i) (ks (i + 1))
      --> g : (1 - t) * ∑ k ∈ range nL, glow (-cL k) (aL k) m (ks i) + t * ∑ k ∈ range nL, glow (-cL k) (aL k) m (ks (i + 1)) ≤ gsum nL (fun x => -cL x) aL ((1 - t) * ks i + t * ks (i + 1))
      rw [← e, show gsum nL (-cL ·) aL s = -wL s by simp only [gsum, wL, ← sum_neg_distrib, neg_mul]] at g
      --> g : (1 - t) * ∑ k ∈ range nL, glow (-cL k) (aL k) m (ks i) + t * ∑ k ∈ range nL, glow (-cL k) (aL k) m (ks (i + 1)) ≤ -wL s
      have y := (mul_le_mul_of_nonneg_left (add_one_le_exp _) (yuk_nonneg (sqrt_nonneg m))).trans (yuk_tan p ps)
      --> y : yuk √m * (-(ylam m * (s - m)) + 1) ≤ yuk √s
      unfold kl1
      --> ⊢ (1 - t) * (yuk √m * (1 - ylam m * (ks i - m)) + kc0 + ∑ k ∈ range nL, glow (-cL k) (aL k) m (ks i)) + t * (yuk √m * (1 - ylam m * (ks (i + 1) - m)) + kc0 + ∑ k ∈ range nL, glow (-cL k) (aL k) m (ks (i + 1))) ≤ yuk √s + kc0 - wL s
      generalize yuk √s = Y at y; generalize wL s = W at g
      --> Y : ℝ;  y : yuk √m * (-(ylam m * (s - m)) + 1) ≤ Y;  W : ℝ
      --> g : (1 - t) * ∑ k ∈ range nL, glow (-cL k) (aL k) m (ks i) + t * ∑ k ∈ range nL, glow (-cL k) (aL k) m (ks (i + 1)) ≤ -W
      --> ⊢ … ≤ Y + kc0 - W
      rw [e] at y; /-> y : yuk √m * (-(ylam m * ((1 - t) * ks i + t * ks (i + 1) - m)) + 1) ≤ Y -/ linarith
  --> l : ks kn ≤ s
  · refine ⟨_, _, ht, ?_, fun _ => ?_⟩
    --> ⊢ ∑ k ∈ range nR, (if k = 0 then cR k else min (cR k) 0) * rexp (-bR k * ks kn) ≤ RR s
    · refine (le_mul_of_one_le_left (le_trans (by norm_num) (kok_iff.1 ht).1) (one_le_exp (x := -bR 0 * (s - ks kn)) (by nlinarith))).trans ?_
      --> ⊢ rexp (-bR 0 * (s - ks kn)) * … ≤ RR s
      rw [mul_sum]
      --> ⊢ ∑ i ∈ range nR, rexp (-bR 0 * (s - ks kn)) * ((if i = 0 then cR i else min (cR i) 0) * rexp (-bR i * ks kn)) ≤ RR s
      refine rle fun k hk => ?_
      --> k : ℕ;  hk : k < nR
      --> ⊢ rexp (-bR 0 * (s - ks kn)) * ((if k = 0 then cR k else min (cR k) 0) * rexp (-bR k * ks kn)) ≤ cR k * rexp (-bR k * s)
      rw [mul_left_comm, ← exp_add]
      --> ⊢ (if k = 0 then cR k else min (cR k) 0) * rexp (-bR 0 * (s - ks kn) + -bR k * ks kn) ≤ cR k * rexp (-bR k * s)
      split_ifs with e
      --> e : k = 0  ⊢ cR k * rexp (-bR 0 * (s - ks kn) + -bR k * ks kn) ≤ cR k * rexp (-bR k * s)
      · subst e; /-> hk : 0 < nR  ⊢ cR 0 * rexp (-bR 0 * (s - ks kn) + -bR 0 * ks kn) ≤ cR 0 * rexp (-bR 0 * s) -/ exact le_of_eq (by ring_nf)
      --> e : ¬k = 0  ⊢ min (cR k) 0 * rexp (-bR 0 * (s - ks kn) + -bR k * ks kn) ≤ cR k * rexp (-bR k * s)
      · exact (mul_le_mul_of_nonpos_left (exp_le_exp.2 (by nlinarith [hB k hk])) (min_le_right _ _)).trans
          (mul_le_mul_of_nonneg_right (min_le_left _ _) (exp_pos _).le)
    --> x✝ : 0 < s  ⊢ kc0 - ∑ k ∈ range nL, cL k * rexp (-aL k * ks kn) ≤ yuk √s + kc0 - wL s
    · have : wL s ≤ ∑ k ∈ range nL, cL k * exp (-aL k * ks kn) :=
        rle fun k hk => mul_le_mul_of_nonneg_left (exp_le_exp.2 (by nlinarith [(hL k hk).2])) (hL k hk).1.le
      linarith [yuk_nonneg (sqrt_nonneg s)]

def cen (a : ℕ) : Space := pt (CX a)
def win (a : ℕ) (x y : Space) : ℝ := 1 + wp a * exp (wk * (x 2 - cen a 2 + (y 2 - cen a 2))) + wm a * exp (-wk * (x 2 - cen a 2 + (y 2 - cen a 2)))
def rho (a : ℕ) (x y : Space) : ℝ := RR (‖x - y‖ ^ 2) * win a x y

theorem rho_symm (a x y) : rho a x y = rho a y x := by rw [rho, rho, win, win, norm_sub_rev, add_comm (x 2 - _)]
theorem rho_ge (h : Ker.Facts) {a} (ha : a < 3) (x y) : 1e-9 ≤ rho a x y := by
  obtain ⟨p, q⟩ := h.2.2.2.2.2.1 a ha
  --> p : 0 < wp a;  q : 0 < wm a
  have r := (ker_ok h (sq_nonneg ‖x - y‖)).1
  --> r : 1e-9 ≤ RR (‖x - y‖ ^ 2)
  refine r.trans (le_mul_of_one_le_right (by linarith) ?_)
  --> ⊢ 1 ≤ win a x y
  rw [win, add_assoc]; /-> ⊢ 1 ≤ 1 + (wp a * rexp (wk * (x.ofLp 2 - (cen a).ofLp 2 + (y.ofLp 2 - (cen a).ofLp 2))) + wm a * rexp (-wk * (x.ofLp 2 - (cen a).ofLp 2 + (y.ofLp 2 - (cen a).ofLp 2)))) -/ exact le_add_of_nonneg_right (by positivity)
theorem rho_pos (h : Ker.Facts) {a} (ha : a < 3) (x y) : 0 < rho a x y := lt_of_lt_of_le (by norm_num) (rho_ge h ha x y)
theorem rho_slow (h : Ker.Facts) {a} (ha : a < 3) (N) (i j : Fin N) : Slow fun x : Config N => 1 / rho a (x i) (x j) :=
  .of_bounded (by unfold rho RR gsum win; fun_prop) (1 / 1e-9) fun x => by
    --> ⊢ |1 / rho a (x i) (x j)| ≤ 1 / 1e-9
    rw [abs_of_pos (one_div_pos.2 (rho_pos h ha _ _))]; /-> ⊢ 1 / rho a (x i) (x j) ≤ 1 / 1e-9 -/ exact one_div_le_one_div_of_le (by norm_num) (rho_ge h ha _ _)

theorem ker_split (h : Ker.Facts) {x y : Space} (e : x ≠ y) :
    wL (‖x - y‖ ^ 2) - kc0 + (1 / rho 0 x y + 1 / rho 1 x y + 1 / rho 2 x y) ≤ yuk ‖x - y‖ := by
  obtain ⟨r, k⟩ := ker_ok h (sq_nonneg ‖x - y‖)
  --> r : 1e-9 ≤ RR (‖x - y‖ ^ 2)
  --> k : 0 < ‖x - y‖ ^ 2 → 1.000002 / RR (‖x - y‖ ^ 2) ≤ yuk √(‖x - y‖ ^ 2) + kc0 - wL (‖x - y‖ ^ 2)
  have k := k (pow_pos (norm_sub_pos_iff.2 e) 2)
  --> k : 1.000002 / RR (‖x - y‖ ^ 2) ≤ yuk √(‖x - y‖ ^ 2) + kc0 - wL (‖x - y‖ ^ 2)
  rw [sqrt_sq (norm_nonneg _)] at k
  --> k : 1.000002 / RR (‖x - y‖ ^ 2) ≤ yuk ‖x - y‖ + kc0 - wL (‖x - y‖ ^ 2)
  obtain ⟨-, -, -, -, -, p, ⟨a, b, c⟩, -⟩ := h
  --> p : ∀ a < 3, 0 < wp a ∧ 0 < wm a;  a : 1 ≤ wm 0 * wp 1 * rexp (2 * wk * (CX 0 2 - CX 1 2))
  --> b : 1 ≤ wm 1 * wp 2 * rexp (2 * wk * (CX 1 2 - CX 2 2));  c : wp 1 * wm 1 ≤ 1e-6
  obtain ⟨p0, m0⟩ := p 0 (by norm_num); obtain ⟨p1, m1⟩ := p 1 (by norm_num); obtain ⟨p2, m2⟩ := p 2 (by norm_num)
  --> p0 : 0 < wp 0;  m0 : 0 < wm 0;  p1 : 0 < wp 1;  m1 : 0 < wm 1;  p2 : 0 < wp 2;  m2 : 0 < wm 2
  suffices 1 / win 0 x y + 1 / win 1 x y + 1 / win 2 x y ≤ 1.000002 by
    --> this : 1 / win 0 x y + 1 / win 1 x y + 1 / win 2 x y ≤ 1.000002
    have := div_le_div_of_nonneg_right this (show 0 ≤ RR (‖x - y‖ ^ 2) by linarith)
    --> this : (1 / win 0 x y + 1 / win 1 x y + 1 / win 2 x y) / RR (‖x - y‖ ^ 2) ≤ 1.000002 / RR (‖x - y‖ ^ 2)
    simp only [add_div, div_div] at this
    --> this : 1 / (win 0 x y * RR (‖x - y‖ ^ 2)) + 1 / (win 1 x y * RR (‖x - y‖ ^ 2)) + 1 / (win 2 x y * RR (‖x - y‖ ^ 2)) ≤ 1.000002 / RR (‖x - y‖ ^ 2)
    simp only [rho, mul_comm (RR _)]; /-> ⊢ wL (‖x - y‖ ^ 2) - kc0 + (1 / (win 0 x y * RR (‖x - y‖ ^ 2)) + 1 / (win 1 x y * RR (‖x - y‖ ^ 2)) + 1 / (win 2 x y * RR (‖x - y‖ ^ 2))) ≤ yuk ‖x - y‖ -/ linarith
  have key (u v U V A B : ℝ) (hu : 0 < u) (hv : 0 < v) (hU : 0 < U) (hV : 0 < V) (hA : 0 < A) (hB : 0 < B)
      (a : 1 ≤ U * u) (b : 1 ≤ v * V) (c : u * v ≤ 1e-6) : 1 / (1 + A + U) + 1 / (1 + u + v) + 1 / (1 + V + B) ≤ 1.000002 := by
    have h1 : 1 / (1 + A + U) ≤ (u + u * v) / (1 + u + v) := by
      rw [div_le_div_iff₀ (by positivity) (by positivity)]
      --> ⊢ 1 * (1 + u + v) ≤ (u + u * v) * (1 + A + U)
      nlinarith [mul_pos hu hv, mul_pos hu hA, mul_pos (mul_pos hu hv) hA, mul_le_mul_of_nonneg_left a hv.le]
    have h2 : 1 / (1 + V + B) ≤ (v + u * v) / (1 + u + v) := by
      rw [div_le_div_iff₀ (by positivity) (by positivity)]
      --> ⊢ 1 * (1 + u + v) ≤ (v + u * v) * (1 + V + B)
      nlinarith [mul_pos hu hv, mul_pos hv hB, mul_pos (mul_pos hu hv) hB, mul_le_mul_of_nonneg_left b hu.le]
    have h3 : (u + u * v) / (1 + u + v) + 1 / (1 + u + v) + (v + u * v) / (1 + u + v) ≤ 1.000002 := by
      rw [← add_div, ← add_div, div_le_iff₀ (by positivity)]; /-> ⊢ u + u * v + 1 + (v + u * v) ≤ 1.000002 * (1 + u + v) -/ linarith
    linarith
  refine key _ _ _ _ _ _ (by positivity) (by positivity) (by positivity) (by positivity) (by positivity) (by positivity)
    (a.trans_eq ?_) (b.trans_eq ?_) (le_of_eq_of_le ?_ c)
  --> ⊢ wm 0 * wp 1 * rexp (2 * wk * (CX 0 2 - CX 1 2)) = wm 0 * rexp (-wk * (x.ofLp 2 - (cen 0).ofLp 2 + (y.ofLp 2 - (cen 0).ofLp 2))) * (wp 1 * rexp (wk * (x.ofLp 2 - (cen 1).ofLp 2 + (y.ofLp 2 - (cen 1).ofLp 2))))
  · rw [mul_mul_mul_comm (wm 0) (exp _), ← exp_add]; congr 2; simp [cen]; /-> ⊢ 2 * wk * (CX 0 2 - CX 1 2) = -(wk * (x.ofLp 2 - CX 0 2 + (y.ofLp 2 - CX 0 2))) + wk * (x.ofLp 2 - CX 1 2 + (y.ofLp 2 - CX 1 2)) -/ ring
  --> ⊢ wm 1 * wp 2 * rexp (2 * wk * (CX 1 2 - CX 2 2)) = wm 1 * rexp (-wk * (x.ofLp 2 - (cen 1).ofLp 2 + (y.ofLp 2 - (cen 1).ofLp 2))) * (wp 2 * rexp (wk * (x.ofLp 2 - (cen 2).ofLp 2 + (y.ofLp 2 - (cen 2).ofLp 2))))
  · rw [mul_mul_mul_comm (wm 1) (exp _), ← exp_add]; congr 2; simp [cen]; /-> ⊢ 2 * wk * (CX 1 2 - CX 2 2) = -(wk * (x.ofLp 2 - CX 1 2 + (y.ofLp 2 - CX 1 2))) + wk * (x.ofLp 2 - CX 2 2 + (y.ofLp 2 - CX 2 2)) -/ ring
  --> ⊢ wp 1 * rexp (wk * (x.ofLp 2 - (cen 1).ofLp 2 + (y.ofLp 2 - (cen 1).ofLp 2))) * (wm 1 * rexp (-wk * (x.ofLp 2 - (cen 1).ofLp 2 + (y.ofLp 2 - (cen 1).ofLp 2)))) = wp 1 * wm 1
  · rw [mul_mul_mul_comm, ← exp_add]; /-> ⊢ wp 1 * wm 1 * rexp (wk * … + -wk * …) = wp 1 * wm 1 -/ simp

end Z
end
end

-- Module Fra
section
noncomputable section
namespace Z
open Finset QM Real Numerics

theorem csum {k n c : ℕ} {mem cm : ℕ → ℕ} (h1 : ∀ j < n, mem j < k)
    (h2 : ∀ a < k, cm a ≠ c ∨ ∑ j ∈ range n, (if mem j = a then 1 else 0) = 1) (F : ℕ → ℝ) (hF : ∀ a < k, cm a ≠ c → F a = 0) :
    ∑ a ∈ range k, F a = ∑ j ∈ range n, F (mem j) := by
  simpa using cover (range k) F n 1 mem (fun _ => 1) (by simpa using h1) fun a ha h =>
    (h2 a (mem_range.1 ha)).resolve_left fun e => h (hF a (mem_range.1 ha) e)

theorem psum {M n : ℕ} {pa pb pw : ℕ → ℕ} {P : ℕ → ℕ → Prop} (h1 : ∀ i < n, pa i < M ∧ pb i < M)
    (h2 : ∀ a < M, ∀ b < M, ¬P a b ∨ ∑ i ∈ range n, ((if pa i = a ∧ pb i = b then pw i else 0) + (if pb i = a ∧ pa i = b then pw i else 0)) = 2)
    {W : ℕ → ℕ → ℝ} (hW : ∀ a < M, ∀ b < M, ¬P a b → W a b = 0) (F : ℕ → ℕ → ℝ) :
    S2 M W F = ∑ i ∈ range n, pw i / 2 * (W (pa i) (pb i) * F (pa i) (pb i) + W (pb i) (pa i) * F (pb i) (pa i)) := by
  trans ∑ a ∈ range M, ∑ b ∈ range M, ∑ i ∈ range n, (dl (pa i) a * (dl (pb i) b * (pw i / 2 * (W a b * F a b))) + dl (pb i) a * (dl (pa i) b * (pw i / 2 * (W a b * F a b))))
  --> ⊢ S2 M W F = ∑ a ∈ range M, ∑ b ∈ range M, ∑ i ∈ range n, (dl (pa i) a * (dl (pb i) b * (↑(pw i) / 2 * (W a b * F a b))) + dl (pb i) a * (dl (pa i) b * (↑(pw i) / 2 * (W a b * F a b))))
  · refine rsum fun a ha => rsum fun b hb => ?_
    --> a : ℕ;  ha : a < M;  b : ℕ;  hb : b < M  ⊢ W a b * F a b = …
    rcases h2 a ha b hb with h | h
    --> h : ¬P a b
    · simp [hW a ha b hb h]
    --> h : ∑ i ∈ range n, ((if pa i = a ∧ pb i = b then pw i else 0) + if pb i = a ∧ pa i = b then pw i else 0) = 2
    · trans ((2 : ℕ) : ℝ) * (W a b * F a b / 2)
      --> ⊢ W a b * F a b = ↑2 * (W a b * F a b / 2)
      · push_cast; /-> ⊢ W a b * F a b = 2 * (W a b * F a b / 2) -/ ring
      --> ⊢ ↑2 * (W a b * F a b / 2) = …
      · conv_lhs => rw [← h]
        --> ⊢ ↑(∑ i ∈ range n, ((if pa i = a ∧ pb i = b then pw i else 0) + if pb i = a ∧ pa i = b then pw i else 0)) * (W a b * F a b / 2) = …
        push_cast; rw [sum_mul]; sums
        --> x✝ : x✝¹ ∈ range n
        --> ⊢ ((if pa x✝¹ = a ∧ pb x✝¹ = b then ↑(pw x✝¹) else 0) + if pb x✝¹ = a ∧ pa x✝¹ = b then ↑(pw x✝¹) else 0) * (W a b * F a b / 2) = dl (pa x✝¹) a * (dl (pb x✝¹) b * (↑(pw x✝¹) / 2 * (W a b * F a b))) + dl (pb x✝¹) a * (dl (pa x✝¹) b * (↑(pw x✝¹) / 2 * (W a b * F a b)))
        simp only [dl, ite_and]; /-> ⊢ ((if pa x✝¹ = a then if pb x✝¹ = b then ↑(pw x✝¹) else 0 else 0) + if pb x✝¹ = a then if pa x✝¹ = b then ↑(pw x✝¹) else 0 else 0) * (W a b * F a b / 2) = (if pa x✝¹ = a then 1 else 0) * ((if pb x✝¹ = b then 1 else 0) * (↑(pw x✝¹) / 2 * (W a b * F a b))) + (if pb x✝¹ = a then 1 else 0) * ((if pa x✝¹ = b then 1 else 0) * (↑(pw x✝¹) / 2 * (W a b * F a b))) -/ split_ifs <;> ring
  --> ⊢ ∑ a ∈ range M, ∑ b ∈ range M, ∑ i ∈ range n, (dl (pa i) a * (dl (pb i) b * (↑(pw i) / 2 * (W a b * F a b))) + dl (pb i) a * (dl (pa i) b * (↑(pw i) / 2 * (W a b * F a b)))) = …
  · perm [2, 0, 1]
    --> ⊢ ∑ y ∈ range n, ∑ x ∈ range M, ∑ x_1 ∈ range M, (dl (pa y) x * (dl (pb y) x_1 * (↑(pw y) / 2 * (W x x_1 * F x x_1))) + dl (pb y) x * (dl (pa y) x_1 * (↑(pw y) / 2 * (W x x_1 * F x x_1)))) = …
    refine rsum fun i hi => ?_
    --> i : ℕ;  hi : i < n
    --> ⊢ ∑ x ∈ range M, ∑ x_1 ∈ range M, (dl (pa i) x * (dl (pb i) x_1 * (↑(pw i) / 2 * (W x x_1 * F x x_1))) + dl (pb i) x * (dl (pa i) x_1 * (↑(pw i) / 2 * (W x x_1 * F x x_1)))) = …
    obtain ⟨a, b⟩ := h1 i hi
    --> a : pa i < M;  b : pb i < M
    simp only [sum_add_distrib]; rw [dsum1 a, dsum b, dsum1 b, dsum a]; /-> ⊢ ↑(pw i) / 2 * (W (pa i) (pb i) * F (pa i) (pb i)) + ↑(pw i) / 2 * (W (pb i) (pa i) * F (pb i) (pa i)) = … -/ ring

theorem S2_zero {n : ℕ} {W F : ℕ → ℕ → ℝ} (h : ∀ a < n, ∀ b < n, W a b = 0 ∨ F a b = 0) : S2 n W F = 0 :=
  sum_eq_zero fun a ha => sum_eq_zero fun b hb => mul_eq_zero.2 (h a (mem_range.1 ha) b (mem_range.1 hb))

theorem le_rsum {n i : ℕ} (f : ℕ → ℝ) (h : ∀ i, 0 ≤ f i) (hi : i < n) : f i ≤ ∑ j ∈ range n, f j :=
  single_le_sum (fun j _ => h j) (mem_range.2 hi)

theorem S2_cut {n M : ℕ} (hn : n ≤ M) (h g : ℕ → ℕ → ℝ) : S2 M (fun a b => if a < n ∧ b < n then h a b else 0) g = S2 n h g := by
  have cut (F : ℕ → ℝ) : ∑ p ∈ range M, (if p < n then F p else 0) = ∑ p ∈ range n, F p := by
    rw [← sum_filter]; congr 1; ext; simp; omega
  simp only [S2, ite_and, ite_mul, zero_mul, sum_ite_irrel, sum_const_zero, cut]

theorem ip_gto {a b : ℝ} (h : 0 < a + b) (A B : ℕ → ℝ) (l m : ℕ → ℕ) :
    ip (gto a (pt A) (lv l)) (gto b (pt B) (lv m)) = ∏ x ∈ range 3, qm_overlap a (A x) (l x) b (B x) (m x) := by
  rw [ip, gto_overlap h, prod_range]; /-> ⊢ ∏ k, qm_overlap a ((pt A).ofLp k) (lv l k) b ((pt B).ofLp k) (lv m k) = ∏ i, qm_overlap a (A ↑i) (l ↑i) b (B ↑i) (m ↑i) -/ rfl

end Z
end
end

-- Module Rad
def Rad.Facts : Prop :=
  ((∀ «r» : ℕ, «r» < (Numerics.«nV») → ((0 : ℝ) ≤ (Numerics.«rA» «r»))) ∧ (((Numerics.«nAct») ≤ (Numerics.«nV»)) ∧ (((0 : ℕ) < (Numerics.«nAct»)) ∧ ((Numerics.«rA» (0 : ℕ)) = (0 : ℝ))))) ∧
  (∀ «v» : ℕ, «v» < (Numerics.«nV») → (((0 : ℝ) ≤ (Numerics.«vF» «v»)) ∧ (((0 : ℝ) ≤ … (the rest restates the numerics in Lean)
section
noncomputable section
namespace Z
open Finset QM Real Numerics

def rg (r : ℕ) : Space → ℝ := gs (rA r) (cen (rC r))
def pg (j : ℕ) : Space → ℝ := gto (rA (pr j)) (cen (rC (pr j))) (lv (pl j))
theorem pg_pos (h : Rad.Facts) : ∀ j < nP, 0 < rA (pr j) := h.2.2.2.2.2.2.2.1.2.1
theorem pg_t (h : Rad.Facts) : ∀ j < nP, Trial (pg j) := fun j hj => trial_gto (pg_pos h j hj)
theorem nF_le : nF ≤ nP := Nat.le_add_right ..
theorem nT_le (h : Rad.Facts) : nT ≤ nP := h.2.2.2.2.2.2.2.1.1.trans nF_le
theorem pg_r (h : Rad.Facts) {n} (hn : n ≤ nP) : ∀ j < n, Rapid (pg j) := fun j hj => (pg_t h j (hj.trans_le hn)).rapid
theorem pov_eq (h : Rad.Facts) {a b} (ha : a < nP) (hb : b < nP) : ip (pg a) (pg b) = pov a b :=
  ip_gto (add_pos (pg_pos h a ha) (pg_pos h b hb)) ..
theorem gs_slow {a : ℝ} (h : 0 ≤ a) (P) : Slow (gs a P) := gs_eq a P ▸ (tempered_gto h).slow
theorem pot_slow (h : Rad.Facts) (c) : Slow (lc nV c rg) := Slow.sum _ fun v hv => (gs_slow (h.1.1 v (mem_range.1 hv)) _).const_mul _

theorem rlow_eq (w a m s) : rlow w a m s = ∑ v ∈ range nV, glow (rc w a v) (rA v) m s :=
  rsum fun v _ => by split_ifs with e <;> simp [glow, e]

theorem rc_sum (w : ℕ) (z : ℕ → ℝ) (x : Space) : ∑ a ∈ range 5, z a * gsum nV (rc w a) rA (‖x - cen a‖ ^ 2) =
    ∑ v ∈ range nV, if rC v < 5 then z (rC v) * pick w (vE v + vDel v) (vE v - vDel v) (vF v) * rg v x else 0 := by
  simp only [gsum, mul_sum]; perm [1, 0]
  --> ⊢ ∑ y ∈ range nV, ∑ x_1 ∈ range 5, z x_1 * (rc w x_1 y * rexp (-rA y * ‖x - cen x_1‖ ^ 2)) = …
  refine rsum fun v _ => ?_
  --> v : ℕ;  x✝ : v < nV  ⊢ ∑ x_1 ∈ range 5, z x_1 * (rc w x_1 v * rexp (-rA v * ‖x - cen x_1‖ ^ 2)) = …
  simp only [rc, ite_mul, zero_mul, mul_ite, mul_zero, sum_ite_eq, mem_range, rg, gs, mul_assoc]

theorem envelope (h : Rad.Facts) (x : Space) : |lc nV vDel rg x| ≤ lc nV vE rg x := by
  obtain ⟨⟨hA, -⟩, hv, ⟨hn, h0⟩, hc, ht, -⟩ := h
  --> hA : ∀ r < nV, 0 ≤ rA r
  --> hv : ∀ v < nV, 0 ≤ vF v ∧ 0 ≤ vE v ∧ 0 < vLam v ∧ (rC v < 5 ∨ vF v = 0 ∧ vDel v = 0);  hn : 0 < en
  --> h0 : es 0 = 0
  --> hc : ∀ i < en, ∀ j < 2, ∀ w < 2, ∀ a < 5, 0 ≤ rlow w a ((es i + es (i + 1)) / 2) (es (i + j))
  --> ht : ∀ w < 2, ∀ a < 5, 0 ≤ ∑ v ∈ range nV, if rA v = 0 then rc w a v else min (rc w a v) 0 * rexp (-rA v * es en)
  have k w (hw : w < 2) a (ha : a < 5) s (hs : 0 ≤ s) : 0 ≤ gsum nV (rc w a) rA s := by
    rcases le_total s (es en) with l | l
    --> l : s ≤ es en
    · obtain ⟨i, hi, t, t0, t1, rfl⟩ := mesh es hn (h0.trans_le hs) l
      --> i : ℕ;  hi : i < en;  t : ℝ;  t0 : 0 ≤ t;  t1 : t ≤ 1;  hs : 0 ≤ (1 - t) * es i + t * es (i + 1)
      --> l : (1 - t) * es i + t * es (i + 1) ≤ es en
      --> ⊢ 0 ≤ gsum nV (rc w a) rA ((1 - t) * es i + t * es (i + 1))
      refine le_trans ?_ (gsum_le t0 t1 _ _ _ ((es i + es (i + 1)) / 2) _ _)
      --> ⊢ 0 ≤ (1 - t) * ∑ k ∈ range nV, glow (rc w a k) (rA k) ((es i + es (i + 1)) / 2) (es i) + t * ∑ k ∈ range nV, glow (rc w a k) (rA k) ((es i + es (i + 1)) / 2) (es (i + 1))
      rw [← rlow_eq, ← rlow_eq]
      --> ⊢ 0 ≤ (1 - t) * rlow w a ((es i + es (i + 1)) / 2) (es i) + t * rlow w a ((es i + es (i + 1)) / 2) (es (i + 1))
      exact add_nonneg (mul_nonneg (sub_nonneg.2 t1) (hc i hi 0 two_pos w hw a ha)) (mul_nonneg t0 (hc i hi 1 one_lt_two w hw a ha))
    --> l : es en ≤ s
    · refine (ht w hw a ha).trans (rle fun v hv => ?_)
      --> v : ℕ;  hv : v < nV
      --> ⊢ (if rA v = 0 then rc w a v else min (rc w a v) 0 * rexp (-rA v * es en)) ≤ rc w a v * rexp (-rA v * s)
      split_ifs with e
      --> e : rA v = 0  ⊢ rc w a v ≤ rc w a v * rexp (-rA v * s)
      · simp [e]
      --> e : ¬rA v = 0  ⊢ min (rc w a v) 0 * rexp (-rA v * es en) ≤ rc w a v * rexp (-rA v * s)
      · exact (mul_le_mul_of_nonpos_left (exp_le_exp.2 (by nlinarith [hA v hv])) (min_le_right _ _)).trans
          (mul_le_mul_of_nonneg_right (min_le_left _ _) (exp_pos _).le)
  have k2 w (hw : w < 2) : 0 ≤ ∑ v ∈ range nV, pick w (vE v + vDel v) (vE v - vDel v) (vF v) * rg v x := by
    refine (sum_nonneg fun a ha => mul_nonneg zero_le_one (k w hw a (mem_range.1 ha) _ (sq_nonneg _))).trans ((rc_sum w (fun _ => 1) x).trans_le (rle fun v h => ?_))
    --> v : ℕ;  h : v < nV
    --> ⊢ (if rC v < 5 then 1 * … * rg v x else 0) ≤ pick w (vE v + vDel v) (vE v - vDel v) (vF v) * rg v x
    obtain ⟨-, e, -, o⟩ := hv v h
    --> e : 0 ≤ vE v;  o : rC v < 5 ∨ vF v = 0 ∧ vDel v = 0
    split_ifs with l
    --> l : rC v < 5
    --> ⊢ 1 * pick w (vE v + vDel v) (vE v - vDel v) (vF v) * rg v x ≤ pick w (vE v + vDel v) (vE v - vDel v) (vF v) * rg v x
    · rw [one_mul]
    --> l : ¬rC v < 5  ⊢ 0 ≤ pick w (vE v + vDel v) (vE v - vDel v) (vF v) * rg v x
    · refine mul_nonneg ?_ (gs_pos ..).le
      --> ⊢ 0 ≤ pick w (vE v + vDel v) (vE v - vDel v) (vF v)
      interval_cases w <;> simpa [pick, (o.resolve_left l).2]
  have a := k2 0 two_pos; have b := k2 1 one_lt_two
  --> a : 0 ≤ ∑ v ∈ range nV, pick 0 (vE v + vDel v) (vE v - vDel v) (vF v) * rg v x
  --> b : 0 ≤ ∑ v ∈ range nV, pick 1 (vE v + vDel v) (vE v - vDel v) (vF v) * rg v x
  simp only [pick, if_true, one_ne_zero, if_false, add_mul, sub_mul, sum_add_distrib, sum_sub_distrib] at a b
  --> a : 0 ≤ ∑ x_1 ∈ range nV, vE x_1 * rg x_1 x + ∑ x_1 ∈ range nV, vDel x_1 * rg x_1 x
  --> b : 0 ≤ ∑ x_1 ∈ range nV, vE x_1 * rg x_1 x - ∑ x_1 ∈ range nV, vDel x_1 * rg x_1 x
  rw [abs_le]; unfold lc; /-> ⊢ -∑ a ∈ range nV, vE a * rg a x ≤ ∑ a ∈ range nV, vDel a * rg a x ∧ ∑ a ∈ range nV, vDel a * rg a x ≤ ∑ a ∈ range nV, vE a * rg a x -/ constructor <;> linarith

theorem nuclear (h : Rad.Facts) (x : Space) : ∑ a ∈ range 5, nZ a * yuk ‖x - cen a‖ ≤
    lc nV (fun v => nZ (rC v) * vF v) rg x + ∑ a ∈ range 5, nZ a * hd a * (1 / ‖x - cen a‖ ^ 2) := by
  obtain ⟨-, hv, -, -, -, ht, hc, -⟩ := h
  --> hv : ∀ v < nV, 0 ≤ vF v ∧ 0 ≤ vE v ∧ 0 < vLam v ∧ (rC v < 5 ∨ vF v = 0 ∧ vDel v = 0)
  --> ht : ∀ a < 5, 0 < yn a ∧ 0 ≤ hd a ∧ ys a 0 ≤ hd a ^ 2 ∧ 0 < ys a (yn a) ∧ yuk √(ys a (yn a)) ≤ ∑ v ∈ range nV, if rA v = 0 then rc 2 a v else 0
  --> hc : ∀ a < 5, ∀ i < yn a, 0 < ys a i ∧ ys a i ≤ ys a (i + 1) ∧ ∀ j < 2, yuk √(ys a i) * rexp (-ylam (ys a (i + 1)) * (ys a (i + j) - ys a i)) ≤ hd a / ys a (i + 1) + rlow 2 a ((ys a i + ys a (i + 1)) / 2) (ys a (i + j))
  have k a (ha : a < 5) r (hr : 0 ≤ r) : yuk r ≤ gsum nV (rc 2 a) rA (r ^ 2) + hd a / r ^ 2 := by
    have p v (h : v < nV) : 0 ≤ rc 2 a v := by unfold rc; /-> ⊢ 0 ≤ if rC v = a then pick 2 (vE v + vDel v) (vE v - vDel v) (vF v) else 0 -/ split_ifs <;> simp [pick, (hv v h).1]
    have g : 0 ≤ gsum nV (rc 2 a) rA (r ^ 2) := sum_nonneg fun v h => mul_nonneg (p v (mem_range.1 h)) (exp_pos _).le
    obtain ⟨hn, d0, d1, S0, S1⟩ := ht a ha
    --> hn : 0 < yn a;  d0 : 0 ≤ hd a;  d1 : ys a 0 ≤ hd a ^ 2;  S0 : 0 < ys a (yn a)
    --> S1 : yuk √(ys a (yn a)) ≤ ∑ v ∈ range nV, if rA v = 0 then rc 2 a v else 0
    rcases hr.eq_or_lt with rfl | hr
    --> hr : 0 ≤ 0;  g : 0 ≤ gsum nV (rc 2 a) rA (0 ^ 2)
    --> ⊢ yuk 0 ≤ gsum nV (rc 2 a) rA (0 ^ 2) + hd a / 0 ^ 2
    · simpa [yuk] using g
    --> hr : 0 < r
    rcases le_total (r ^ 2) (ys a 0) with l | l
    --> l : r ^ 2 ≤ ys a 0
    · have : r ≤ hd a := abs_le_abs_of_nonneg hr.le (le_of_sq_le_sq (l.trans d1) d0) |>.trans_eq (abs_of_nonneg d0) |> (le_abs_self r).trans
      refine le_add_of_nonneg_of_le g ?_
      --> ⊢ yuk r ≤ hd a / r ^ 2
      rw [yuk, div_le_div_iff₀ hr (by positivity)]
      --> ⊢ rexp (-0.16 * r) * r ^ 2 ≤ hd a * r
      have e : exp (-0.16 * r) ≤ 1 := exp_le_one_iff.2 (by nlinarith)
      nlinarith [sq_nonneg r]
    --> l : ys a 0 ≤ r ^ 2
    rcases le_total (r ^ 2) (ys a (yn a)) with u | u
    --> u : r ^ 2 ≤ ys a (yn a)
    · obtain ⟨i, hi, t, t0, t1, e⟩ := mesh (ys a) hn l u
      --> i : ℕ;  hi : i < yn a;  t : ℝ;  t0 : 0 ≤ t;  t1 : t ≤ 1
      --> e : r ^ 2 = (1 - t) * ys a i + t * ys a (i + 1)
      obtain ⟨p0, p1, c⟩ := hc a ha i hi
      --> p0 : 0 < ys a i;  p1 : ys a i ≤ ys a (i + 1)
      --> c : ∀ j < 2, yuk √(ys a i) * rexp (-ylam (ys a (i + 1)) * (ys a (i + j) - ys a i)) ≤ hd a / ys a (i + 1) + rlow 2 a ((ys a i + ys a (i + 1)) / 2) (ys a (i + j))
      have c0 := mul_le_mul_of_nonneg_left (c 0 two_pos) (sub_nonneg.2 t1); have c1 := mul_le_mul_of_nonneg_left (c 1 one_lt_two) t0
      --> c0 : (1 - t) * (yuk √(ys a i) * rexp (-ylam (ys a (i + 1)) * (ys a (i + 0) - ys a i))) ≤ (1 - t) * (hd a / ys a (i + 1) + rlow 2 a ((ys a i + ys a (i + 1)) / 2) (ys a (i + 0)))
      --> c1 : t * (yuk √(ys a i) * rexp (-ylam (ys a (i + 1)) * (ys a (i + 1) - ys a i))) ≤ t * (hd a / ys a (i + 1) + rlow 2 a ((ys a i + ys a (i + 1)) / 2) (ys a (i + 1)))
      simp only [Nat.add_zero, rlow_eq] at c0 c1
      --> c0 : (1 - t) * (yuk √(ys a i) * rexp (-ylam (ys a (i + 1)) * (ys a i - ys a i))) ≤ (1 - t) * (hd a / ys a (i + 1) + ∑ v ∈ range nV, glow (rc 2 a v) (rA v) ((ys a i + ys a (i + 1)) / 2) (ys a i))
      --> c1 : … ≤ t * (hd a / ys a (i + 1) + ∑ v ∈ range nV, glow (rc 2 a v) (rA v) ((ys a i + ys a (i + 1)) / 2) (ys a (i + 1)))
      clear c
      generalize ys a i = s0 at *; generalize ys a (i + 1) = s1 at *
      --> s0 : ℝ;  p0 : 0 < s0;  s1 : ℝ;  e : r ^ 2 = (1 - t) * s0 + t * s1;  p1 : s0 ≤ s1
      --> c0 : (1 - t) * (yuk √s0 * rexp (-ylam s1 * (s0 - s0))) ≤ (1 - t) * (hd a / s1 + ∑ v ∈ range nV, glow (rc 2 a v) (rA v) ((s0 + s1) / 2) s0)
      --> c1 : t * (yuk √s0 * rexp (-ylam s1 * (s1 - s0))) ≤ t * (hd a / s1 + ∑ v ∈ range nV, glow (rc 2 a v) (rA v) ((s0 + s1) / 2) s1)
      have g := gsum_le t0 t1 nV (rc 2 a) rA ((s0 + s1) / 2) s0 s1
      --> g : (1 - t) * ∑ k ∈ range nV, glow (rc 2 a k) (rA k) ((s0 + s1) / 2) s0 + t * ∑ k ∈ range nV, glow (rc 2 a k) (rA k) ((s0 + s1) / 2) s1 ≤ gsum nV (rc 2 a) rA ((1 - t) * s0 + t * s1)
      rw [← e] at g
      --> g : … ≤ gsum nV (rc 2 a) rA (r ^ 2)
      have l0 : s0 ≤ r ^ 2 := by rw [e]; /-> ⊢ s0 ≤ (1 - t) * s0 + t * s1 -/ nlinarith only [t0, p1]
      have l1 : r ^ 2 ≤ s1 := by rw [e]; /-> ⊢ (1 - t) * s0 + t * s1 ≤ s1 -/ nlinarith only [t1, p1]
      have r2 : 0 < r ^ 2 := by positivity
      have d : hd a / s1 ≤ hd a / r ^ 2 := div_le_div_of_nonneg_left d0 r2 l1
      have lm : ylam s1 ≤ ylam (r ^ 2) := by unfold ylam; /-> ⊢ 8e-2 / √s1 + 1 / (2 * s1) ≤ 8e-2 / √(r ^ 2) + 1 / (2 * r ^ 2) -/ gcongr
      have y := yuk_tan r2 p0
      --> y : yuk √(r ^ 2) * rexp (-(ylam (r ^ 2) * (s0 - r ^ 2))) ≤ yuk √s0
      rw [sqrt_sq hr.le, exp_neg, mul_inv_le_iff₀ (exp_pos _)] at y
      --> y : yuk r ≤ yuk √s0 * rexp (ylam (r ^ 2) * (s0 - r ^ 2))
      have y2 := mul_le_mul_of_nonneg_left ((exp_le_exp.2 (show ylam (r ^ 2) * (s0 - r ^ 2) ≤ _ from
        (mul_le_mul_of_nonpos_right lm (sub_nonpos.2 l0)).trans_eq (by rw [e]; ring))).trans
        (exp_chord t0 t1 (-ylam s1 * (s0 - s0)) (-ylam s1 * (s1 - s0)))) (yuk_nonneg (sqrt_nonneg s0))
      --> y2 : yuk √s0 * rexp (ylam (r ^ 2) * (s0 - r ^ 2)) ≤ yuk √s0 * ((1 - t) * rexp (-ylam s1 * (s0 - s0)) + t * rexp (-ylam s1 * (s1 - s0)))
      linarith only [y, y2, c0, c1, g, d]
    --> u : ys a (yn a) ≤ r ^ 2
    · refine le_add_of_le_of_nonneg (le_trans ?_ (S1.trans (rle fun v h => ?_))) (by positivity)
      --> ⊢ yuk r ≤ yuk √(ys a (yn a))
      · have : √(ys a (yn a)) ≤ r := (sqrt_le_left hr.le).2 u
        exact div_le_div₀ (exp_pos _).le (exp_le_exp.2 (by linarith)) (sqrt_pos.2 S0) this
      --> v : ℕ;  h : v < nV  ⊢ (if rA v = 0 then rc 2 a v else 0) ≤ rc 2 a v * rexp (-rA v * r ^ 2)
      · split_ifs with e
        --> e : rA v = 0  ⊢ rc 2 a v ≤ rc 2 a v * rexp (-rA v * r ^ 2)
        · simp [e]
        --> e : ¬rA v = 0  ⊢ 0 ≤ rc 2 a v * rexp (-rA v * r ^ 2)
        · exact mul_nonneg (p v h) (exp_pos _).le
  have z a : 0 ≤ nZ a := by unfold nZ; /-> ⊢ 0 ≤ if a = 0 then 8 else if a = 1 then 5 else if a = 2 then 13 else 1 -/ split_ifs <;> norm_num
  refine (rle fun a ha => mul_le_mul_of_nonneg_left (k a ha _ (norm_nonneg _)) (z a)).trans_eq ?_
  --> ⊢ ∑ i ∈ range 5, nZ i * (gsum nV (rc 2 i) rA (‖x - cen i‖ ^ 2) + hd i / ‖x - cen i‖ ^ 2) = …
  simp only [mul_add, sum_add_distrib, rc_sum]
  --> ⊢ (∑ v ∈ range nV, if rC v < 5 then nZ (rC v) * pick 2 (vE v + vDel v) (vE v - vDel v) (vF v) * rg v x else 0) + ∑ x_1 ∈ range 5, nZ x_1 * (hd x_1 / ‖x - cen x_1‖ ^ 2) = …
  refine congrArg₂ _ (rsum fun v h => ?_) (by sums; /-> x✝¹ : ℕ;  x✝ : x✝¹ ∈ range 5  ⊢ nZ x✝¹ * (hd x✝¹ / ‖x - cen x✝¹‖ ^ 2) = nZ x✝¹ * hd x✝¹ * (1 / ‖x - cen x✝¹‖ ^ 2) -/ ring)
  --> v : ℕ;  h : v < nV  ⊢ (if rC v < 5 then … else 0) = (fun v => nZ (rC v) * vF v) v * rg v x
  split_ifs with l
  --> l : rC v < 5
  --> ⊢ nZ (rC v) * pick 2 (vE v + vDel v) (vE v - vDel v) (vF v) * rg v x = (fun v => nZ (rC v) * vF v) v * rg v x
  · simp [pick]
  --> l : ¬rC v < 5  ⊢ 0 = (fun v => nZ (rC v) * vF v) v * rg v x
  · simp [((hv v h).2.2.2.resolve_left l).1]

end Z
end
end

-- Module Sys
section
noncomputable section
namespace Z
open Finset QM Real Numerics

def SS : Particles 28 := screened (fun r => Real.exp (-0.16 * r) / r) 28 14 nuclei
def vnuc (x : Space) : ℝ := -∑ a ∈ range 5, nZ a * yuk ‖x - cen a‖
def Enuc : ℝ := ∑ b ∈ range 5, ∑ a ∈ range b, nZ a * nZ b * yuk √(∑ k ∈ range 3, (CX a k - CX b k) ^ 2)

theorem nuclei_eq : nuclei = [(nZ 0, cen 0), (nZ 1, cen 1), (nZ 2, cen 2), (nZ 3, cen 3), (nZ 4, cen 4)] := by
  have (f : ℕ → ℝ) : pt f = !₂[f 0, f 1, f 2] := by ext k; /-> k : Fin 3  ⊢ (pt f).ofLp k = !₂[f 0, f 1, f 2].ofLp k -/ fin_cases k <;> rfl
  simp [nuclei, nZ, cen, this, CX, cX, pick]

theorem pot_eq (x : Config 28) : SS.potential x = Enuc + ∑ i, vnuc (x i) + pairs (fun x y => yuk ‖x - y‖) x := by
  have a : screenedRepulsion yuk nuclei = Enuc := by
    simp only [Enuc, ← pt_dist, sqrt_sq (norm_nonneg _)]
    --> ⊢ screenedRepulsion yuk nuclei = ∑ x ∈ range 5, ∑ x_1 ∈ range x, nZ x_1 * nZ x * yuk ‖pt (CX x_1) - pt (CX x)‖
    simp [nuclei_eq, screenedRepulsion, sum_range_succ, cen]; ring
  have b y : (nuclei.map fun n => n.1 * yuk ‖y - n.2‖).sum = -vnuc y := by simp [nuclei_eq, vnuc, sum_range_succ]; /-> ⊢ nZ 0 * yuk ‖y - cen 0‖ + (nZ 1 * yuk ‖y - cen 1‖ + (nZ 2 * yuk ‖y - cen 2‖ + (nZ 3 * yuk ‖y - cen 3‖ + nZ 4 * yuk ‖y - cen 4‖))) = nZ 0 * yuk ‖y - cen 0‖ + nZ 1 * yuk ‖y - cen 1‖ + nZ 2 * yuk ‖y - cen 2‖ + nZ 3 * yuk ‖y - cen 3‖ + nZ 4 * yuk ‖y - cen 4‖ -/ ring
  change screenedRepulsion yuk nuclei + ∑ i, (∑ j ∈ Iio i, yuk ‖x i - x j‖ - (nuclei.map fun n => n.1 * yuk ‖x i - n.2‖).sum) = _
  --> ⊢ screenedRepulsion yuk nuclei + ∑ i, (∑ j < i, yuk ‖x i - x j‖ - (List.map (fun n => n.1 * yuk ‖x i - n.2‖) nuclei).sum) = …
  simp only [a, b, sub_neg_eq_add, sum_add_distrib, pairs]; /-> ⊢ Enuc + (∑ x_1, ∑ j < x_1, yuk ‖x x_1 - x j‖ + ∑ x_1, vnuc (x x_1)) = Enuc + ∑ x_1, vnuc (x x_1) + ∑ x_1, ∑ j < x_1, yuk ‖x x_1 - x j‖ -/ ring

theorem yuk_le {r : ℝ} (h : 0 ≤ r) : |yuk r| ≤ 1 / r := by
  rw [abs_of_nonneg (yuk_nonneg h)]; /-> ⊢ yuk r ≤ 1 / r -/ exact div_le_div_of_nonneg_right (exp_le_one_iff.2 (by nlinarith)) h
@[fun_prop] theorem yuk_meas : Measurable yuk := by unfold yuk; fun_prop
theorem vnuc_weight : Weight vnuc := (Weight.sum _ fun a _ => Weight.const_mul
  ((Hardy.weight (cen a)).1.mono (Measurable.aestronglyMeasurable (by fun_prop)) fun _ => yuk_le (norm_nonneg _)) _).neg

theorem regular : Regular SS := …  -- left out, as it's proved elsewhere

end Z
end
end

-- Module Her
section
noncomputable section
namespace Z
open Finset QM Real Numerics

theorem boysn_eq (n : ℕ) (x : ℝ) : boysn n x (boys0 x) = boys n x := by
  unfold boysn boys0
  --> ⊢ (if x < 1.00001 then boys n x else if n = 0 then if x < 1.00001 then 0 else erf √x * √(π / x) / 2 else bup n 0 x (rexp (-x)) (if x < 1.00001 then 0 else erf √x * √(π / x) / 2)) = boys n x
  by_cases h : x < 1.00001
  --> h : x < 1.00001
  · rw [if_pos h]
  --> h : ¬x < 1.00001
  have hx : 0 < x := by linarith
  have s := sqrt_pos.2 hx; have p := sqrt_pos.2 pi_pos
  --> s : 0 < √x;  p : 0 < √π
  have e : Numerics.erf √x * √(π / x) / 2 = boys 0 x := by
    have := (softCoulomb_eq_erf (μ := 1) s.ne').symm.trans (softCoulomb_eq_boys 1 √x)
    --> this : erf (1 * √x) / √x = 2 * 1 / √π * boys 0 (1 ^ 2 * √x ^ 2)
    simp only [one_mul, one_pow, sq_sqrt hx.le] at this
    --> this : erf √x / √x = 2 * 1 / √π * boys 0 x
    rw [sqrt_div pi_pos.le]; field_simp at this ⊢; /-> this : erf √x * √π = √x * 2 * boys 0 x  ⊢ erf √x * √π = √x * 2 * boys 0 x -/ linarith
  have k (k : ℕ) : ∀ n, bup k n x (exp (-x)) (boys n x) = boys (n + k) x := by
    induction k with
    --> ⊢ ∀ (n : ℕ), bup 0 n x (rexp (-x)) (boys n x) = boys (n + 0) x
    | zero => intro n; rw [bup]; /-> ⊢ (if 0 = 0 then boys n x else bup (0 - 1) (n + 1) x (rexp (-x)) (((2 * ↑n + 1) * boys n x - rexp (-x)) / (2 * x))) = boys (n + 0) x -/ simp
    | succ k ih =>
      --> ih : ∀ (n : ℕ), bup k n x (rexp (-x)) (boys n x) = boys (n + k) x
      --> ⊢ ∀ (n : ℕ), bup (k + 1) n x (rexp (-x)) (boys n x) = boys (n + (k + 1)) x
      intro n
      rw [bup, if_neg (by simp), boys_succ, add_sub_cancel_right, mul_div_cancel_left₀ _ (by positivity), Nat.add_sub_cancel, ih]
      --> ⊢ boys (n + 1 + k) x = boys (n + (k + 1)) x
      congr 1; /-> ⊢ n + 1 + k = n + (k + 1) -/ omega
  simp only [h, if_false, e, k, Nat.zero_add]
  --> ⊢ (if n = 0 then boys 0 x else boys n x) = boys n x
  split_ifs with z <;> simp [z]

/-- McMurchie and Davidson's recurrences. -/
structure MD (X : Space) (R : ℕ → ℕ → ℕ → ℕ → ℝ) : Prop where
  x : ∀ t u v n, R (t + 1) u v n = X 0 * R t u v (n + 1) + t * R (t - 1) u v (n + 1)
  y : ∀ t u v n, R t (u + 1) v n = X 1 * R t u v (n + 1) + u * R t (u - 1) v (n + 1)
  z : ∀ t u v n, R t u (v + 1) n = X 2 * R t u v (n + 1) + v * R t u (v - 1) (n + 1)

theorem MD.add {X R S} (h : MD X R) (k : MD X S) : MD X fun t u v n => R t u v n + S t u v n :=
  ⟨fun _ _ _ _ => by rw [h.x, k.x]; ring, fun _ _ _ _ => by rw [h.y, k.y]; ring, fun _ _ _ _ => by rw [h.z, k.z]; /-> ⊢ X.ofLp 2 * R x✝³ x✝² x✝¹ (x✝ + 1) + ↑x✝¹ * R x✝³ x✝² (x✝¹ - 1) (x✝ + 1) + (X.ofLp 2 * S x✝³ x✝² x✝¹ (x✝ + 1) + ↑x✝¹ * S x✝³ x✝² (x✝¹ - 1) (x✝ + 1)) = X.ofLp 2 * (R x✝³ x✝² x✝¹ (x✝ + 1) + S x✝³ x✝² x✝¹ (x✝ + 1)) + ↑x✝¹ * (R x✝³ x✝² (x✝¹ - 1) (x✝ + 1) + S x✝³ x✝² (x✝¹ - 1) (x✝ + 1)) -/ ring⟩
theorem MD.mul {X R} (h : MD X R) (c : ℝ) : MD X fun t u v n => c * R t u v n :=
  ⟨fun _ _ _ _ => by rw [h.x]; ring, fun _ _ _ _ => by rw [h.y]; ring, fun _ _ _ _ => by rw [h.z]; /-> ⊢ c * (X.ofLp 2 * R x✝³ x✝² x✝¹ (x✝ + 1) + ↑x✝¹ * R x✝³ x✝² (x✝¹ - 1) (x✝ + 1)) = X.ofLp 2 * (c * R x✝³ x✝² x✝¹ (x✝ + 1)) + ↑x✝¹ * (c * R x✝³ x✝² (x✝¹ - 1) (x✝ + 1)) -/ ring⟩
theorem MD.sum {X} {R : ℕ → T4} (h : ∀ k, MD X (R k)) (m : ℕ) : MD X fun t u v n => ∑ k ∈ range m, R k t u v n := by
  induction m with
  --> ⊢ MD X fun t u v n => ∑ k ∈ range 0, R k t u v n
  | zero => constructor <;> simp
  --> ih : MD X fun t u v n => ∑ k ∈ range m, R k t u v n
  --> ⊢ MD X fun t u v n => ∑ k ∈ range (m + 1), R k t u v n
  | succ m ih => simpa only [sum_range_succ] using ih.add (h m)
theorem md_coulomb (p X) : MD X fun t u v n => hermiteCoulomb n p ![t, u, v] X :=
  ⟨fun _ _ _ _ => hermiteCoulomb_succ_x, fun _ _ _ _ => hermiteCoulomb_succ_y, fun _ _ _ _ => hermiteCoulomb_succ_z⟩
theorem md_gauss (p X) : MD X fun t u v n => (-2 * p) ^ n * hermiteGauss p ![t, u, v] X := by
  constructor <;> intros <;> simp only [hermiteGauss_eq_prod, Fin.prod_univ_three, Matrix.cons_val, HermiteGaussian.D_succ] <;> ring

def kern (n : ℕ) (c a : ℕ → ℝ) (x : Space) : ℝ := 1 / ‖x‖ + ∑ k ∈ range n, c k * exp (-a k * ‖x‖ ^ 2)
def inter (K f g : Space → ℝ) : ℝ := ∫ x, ∫ y, f x * g y * K (x - y)
theorem kern_weight {n c a} (h : ∀ k < n, 0 ≤ a k) : Weight (kern n c a) :=
  HermiteGaussian.weight_coulomb.add (Slow.sum _ fun k hk => by simpa [gs] using (gs_slow (h k (mem_range.1 hk)) 0).const_mul (c k)).weight
theorem inter_comm {n c a} (h : ∀ k < n, 0 ≤ a k) {f g} (hf : Rapid f) (hg : Rapid g) : inter (kern n c a) f g = inter (kern n c a) g f := by
  rw [inter, integral_integral_swap ((HermiteGaussian.integrable_pair (kern_weight (c := c) h) hf hg).congr (.of_forall fun _ => mul_comm _ _)), inter]
  --> ⊢ ∫ (y : Space) (x : Space), f x * g y * kern n c a (x - y) = ∫ (x : Space) (y : Space), g x * f y * kern n c a (x - y)
  congr 1; funext x; congr 1; funext y
  --> x y : Space  ⊢ f y * g x * kern n c a (y - x) = g x * f y * kern n c a (x - y)
  simp only [kern, norm_sub_rev x y]; /-> ⊢ f y * g x * (1 / ‖y - x‖ + ∑ k ∈ range n, c k * rexp (-a k * ‖y - x‖ ^ 2)) = g x * f y * (1 / ‖y - x‖ + ∑ x_1 ∈ range n, c x_1 * rexp (-a x_1 * ‖y - x‖ ^ 2)) -/ ring
theorem inter_lc {K} (hK : Weight K) {n m c d f g} (hf : ∀ a < n, Rapid (f a)) (hg : ∀ a < m, Rapid (g a)) :
    inter K (lc n c f) (lc m d g) = ∑ a ∈ range n, c a * ∑ b ∈ range m, d b * inter K (f a) (g b) :=
  interaction_sum_sum hK _ _ _ _ (by simpa using hf) (by simpa using hg)

theorem kern_md {m : ℕ} (c : ℕ → ℝ) {a : ℕ → ℝ} (h : ∀ k < m, 0 ≤ a k) {p q : ℝ} (hp : 0 < p) (hq : 0 < q) (P Q : Space) :
    ∃ R, MD (P - Q) R ∧ (∀ n, R 0 0 0 n = 2 * π ^ 2 * √(π / (p + q)) / (p * q) * ((-2 * (p * q / (p + q))) ^ n * boys n (p * q / (p + q) * ‖P - Q‖ ^ 2)) +
      ∑ k ∈ range m, c k * √(π / (p + q)) ^ 3 * √(π / (p * q / (p + q) + a k)) ^ 3 *
        ((-2 * (p * q / (p + q) * a k / (p * q / (p + q) + a k))) ^ n * exp (-(p * q / (p + q) * a k / (p * q / (p + q) + a k)) * ‖P - Q‖ ^ 2))) ∧
    ∀ l l' : ℕ → ℕ, inter (kern m c a) (fun x => hermiteGauss p (lv l) (P - x)) (fun x => hermiteGauss q (lv l') (Q - x)) =
      (-1) ^ (l' 0 + l' 1 + l' 2) * R (l 0 + l' 0) (l 1 + l' 1) (l 2 + l' 2) 0 := by
  have hr : 0 < p * q / (p + q) := by positivity
  refine ⟨_, ((md_coulomb (p * q / (p + q)) (P - Q)).mul (2 * π ^ 2 * √(π / (p + q)) / (p * q))).add
    (MD.sum (fun k => (md_gauss (p * q / (p + q) * a k / (p * q / (p + q) + a k)) (P - Q)).mul (c k * √(π / (p + q)) ^ 3 * √(π / (p * q / (p + q) + a k)) ^ 3)) m), fun n => ?_, fun l l' => ?_⟩
  --> n : ℕ  ⊢ (long)
  · have : ![0, 0, 0] = (0 : Fin 3 → ℕ) := by simp
    rw [hermiteCoulomb_zero, ← nsq, this]; /-> ⊢ … + ∑ k ∈ range m, … * (… * hermiteGauss … 0 (P - Q)) = 2 * π ^ 2 * √(π / (p + q)) / (p * q) * ((-2 * (p * q / (p + q))) ^ n * boys n (p * q / (p + q) * ‖P - Q‖ ^ 2)) + ∑ k ∈ range m, c k * √(π / (p + q)) ^ 3 * √(π / (p * q / (p + q) + a k)) ^ 3 * ((-2 * (p * q / (p + q) * a k / (p * q / (p + q) + a k))) ^ n * rexp (-(p * q / (p + q) * a k / (p * q / (p + q) + a k)) * ‖P - Q‖ ^ 2)) -/ simp only [hermiteGauss_zero]
  --> l l' : ℕ → ℕ
  --> ⊢ … = (-1) ^ (l' 0 + l' 1 + l' 2) * (2 * π ^ 2 * √(π / (p + q)) / (p * q) * hermiteCoulomb 0 (p * q / (p + q)) ![l 0 + l' 0, l 1 + l' 1, l 2 + l' 2] (P - Q) + ∑ k ∈ range m, c k * √(π / (p + q)) ^ 3 * √(π / (p * q / (p + q) + a k)) ^ 3 * ((-2 * (p * q / (p + q) * a k / (p * q / (p + q) + a k))) ^ 0 * hermiteGauss (p * q / (p + q) * a k / (p * q / (p + q) + a k)) ![l 0 + l' 0, l 1 + l' 1, l 2 + l' 2] (P - Q)))
  · have e : lv l + lv l' = ![l 0 + l' 0, l 1 + l' 1, l 2 + l' 2] := by funext k; /-> k : Fin 3  ⊢ (lv l + lv l') k = ![l 0 + l' 0, l 1 + l' 1, l 2 + l' 2] k -/ fin_cases k <;> rfl
    rw [inter, hermiteGauss_interaction hp hq (kern_weight h), e]
    generalize ![l 0 + l' 0, l 1 + l' 1, l 2 + l' 2] = L
    --> L : Fin (Nat.succ 0).succ.succ → ℕ
    --> ⊢ (-1) ^ (lv l' 0 + lv l' 1 + lv l' 2) * √(π / (p + q)) ^ 3 * ∫ (x : Space), kern m c a (x - Q) * hermiteGauss (p * q / (p + q)) L (P - x) = (-1) ^ (l' 0 + l' 1 + l' 2) * (… * hermiteCoulomb 0 (p * q / (p + q)) L (P - Q) + ∑ k ∈ range m, … * (… * hermiteGauss … L (P - Q)))
    have r := HermiteGaussian.rapid (l := L) (P := P) hr
    --> r : Rapid fun x => hermiteGauss (p * q / (p + q)) L (P - x)
    have i := HasI.add ⟨((Hardy.weight Q).1.mul_rapid r).integrable, hermiteGauss_coulomb hr⟩ (HasI.sum fun k hk =>
      HasI.mul ⟨((gs_slow (h k hk) Q).weight.mul_rapid r).integrable, hermiteGauss_gaussian hr (h k hk)⟩ (c k))
    --> i : HasI (fun x => 1 / ‖x - Q‖ * hermiteGauss (p * q / (p + q)) L (P - x) + ∑ i ∈ range m, c i * (gs (a i) Q x * hermiteGauss (p * q / (p + q)) L (P - x))) (2 * π / (p * q / (p + q)) * hermiteCoulomb 0 (p * q / (p + q)) L (P - Q) + ∑ i ∈ range m, c i * (√(π / (p * q / (p + q) + a i)) ^ 3 * hermiteGauss (p * q / (p + q) * a i / (p * q / (p + q) + a i)) L (P - Q)))
    rw [(i.congr (g := fun x => kern m c a (x - Q) * hermiteGauss (p * q / (p + q)) L (P - x)) (fun x => by simp only [kern, add_mul, sum_mul, gs, mul_assoc]) rfl).2, mul_assoc]
    --> ⊢ … * (√(π / (p + q)) ^ 3 * (2 * π / (p * q / (p + q)) * … + ∑ i ∈ range m, c i * (√(π / (p * q / (p + q) + a i)) ^ 3 * hermiteGauss (p * q / (p + q) * a i / (p * q / (p + q) + a i)) L (P - Q)))) = (-1) ^ (l' 0 + l' 1 + l' 2) * (2 * π ^ 2 * √(π / (p + q)) / (p * q) * hermiteCoulomb 0 (p * q / (p + q)) L (P - Q) + …)
    refine congrArg₂ _ rfl ?_
    --> ⊢ √(π / (p + q)) ^ 3 * … = … + …
    rw [mul_add, mul_sum]
    --> ⊢ √(π / (p + q)) ^ 3 * (2 * π / (p * q / (p + q)) * …) + ∑ i ∈ range m, √(π / (p + q)) ^ 3 * (c i * …) = …
    refine congrArg₂ _ ?_ (by sums; /-> x✝ : x✝¹ ∈ range m  ⊢ √(π / (p + q)) ^ 3 * (c x✝¹ * (√(π / (p * q / (p + q) + a x✝¹)) ^ 3 * hermiteGauss (p * q / (p + q) * a x✝¹ / (p * q / (p + q) + a x✝¹)) L (P - Q))) = c x✝¹ * √(π / (p + q)) ^ 3 * √(π / (p * q / (p + q) + a x✝¹)) ^ 3 * ((-2 * (p * q / (p + q) * a x✝¹ / (p * q / (p + q) + a x✝¹))) ^ 0 * hermiteGauss (p * q / (p + q) * a x✝¹ / (p * q / (p + q) + a x✝¹)) L (P - Q)) -/ ring)
    --> ⊢ √(π / (p + q)) ^ 3 * (2 * π / (p * q / (p + q)) * hermiteCoulomb 0 (p * q / (p + q)) L (P - Q)) = 2 * π ^ 2 * √(π / (p + q)) / (p * q) * hermiteCoulomb 0 (p * q / (p + q)) L (P - Q)
    rw [pow_succ (√_) 2, sq_sqrt (by positivity)]; /-> ⊢ π / (p + q) * √(π / (p + q)) * … = … -/ field_simp

theorem collect {n m : ℕ} {c a b : ℕ → ℝ} {A B : ℕ → ℕ → ℝ} {l k : ℕ → ℕ → ℕ} {pos : ℕ → ℕ → ℕ → ℕ → ℕ} {H : ℕ → Space → ℝ}
    (h : ∀ i < n, ∀ t < l i 0 + k i 0 + 1, ∀ u < l i 1 + k i 1 + 1, ∀ v < l i 2 + k i 2 + 1, 0 < a i + b i ∧ pos i t u v < m ∧
      ∀ x, H (pos i t u v) x = hermiteGauss (a i + b i) ![t, u, v] (productCentre (a i) (pt (A i)) (b i) (pt (B i)) - x)) :
    lc n c (fun i x => gto (a i) (pt (A i)) (lv (l i)) x * gto (b i) (pt (B i)) (lv (k i)) x) =
    lc m (fun j => ∑ i ∈ range n, ∑ t ∈ range (l i 0 + k i 0 + 1), ∑ u ∈ range (l i 1 + k i 1 + 1), ∑ v ∈ range (l i 2 + k i 2 + 1),
      if pos i t u v = j then c i * qm_product (a i) (A i 0) (l i 0) (b i) (B i 0) (k i 0) t * qm_product (a i) (A i 1) (l i 1) (b i) (B i 1) (k i 1) u *
        qm_product (a i) (A i 2) (l i 2) (b i) (B i 2) (k i 2) v else 0) H := by
  funext x; symm
  --> x : Space
  --> ⊢ lc m … H x = lc n c (fun i x => gto (a i) (pt (A i)) (lv (l i)) x * gto (b i) (pt (B i)) (lv (k i)) x) x
  simp only [lc, sum_mul]; perm [1, 2, 3, 4, 0]
  refine rsum fun i hi => ?_
  --> i : ℕ;  hi : i < n  ⊢ (long)
  rw [gto_mul (h i hi 0 (by omega) 0 (by omega) 0 (by omega)).1]
  simp only [hermiteSum, mul_sum]
  refine rsum fun t ht => rsum fun u hu => rsum fun v hv => ?_
  --> t : ℕ;  ht : t < l i 0 + k i 0 + 1;  u : ℕ;  hu : u < l i 1 + k i 1 + 1;  v : ℕ
  --> hv : v < l i 2 + k i 2 + 1  ⊢ (long)
  obtain ⟨-, p, e⟩ := h i hi t ht u hu v hv
  --> p : pos i t u v < m
  --> e : ∀ (x : Space), H (pos i t u v) x = hermiteGauss (a i + b i) ![t, u, v] (productCentre (a i) (pt (A i)) (b i) (pt (B i)) - x)
  --> ⊢ (long)
  simp only [ite_mul, zero_mul, sum_ite_eq, mem_range, p, if_true, e, mul_assoc]; rfl

end Z
end
end

-- Module HU
def HU.Facts : Prop :=
  (∀ «k» : ℕ, «k» < (Numerics.«u_kn») → ((0 : ℝ) ≤ (Numerics.«u_ka» «k»))) ∧
  (∀ «h» : ℕ, «h» < (Numerics.«u_nh») → (((0 : ℝ) < (Numerics.«u_p» (Numerics.«u_hs» «h»))) ∧ (((((Numerics.«u_hl» «h» (0 : ℕ)) + (Numerics.«u_hl» «h» (1 : ℕ))) + (Numerics.«u_hl» «h» (2 : ℕ))) ≤ (Numerics.«u_sL» (Numerics.«u_hs» «h»))) ∧ ((∀ «n» : ℕ, «n» < (((2 : ℕ) * (Numerics.«u_sL» (Numerics.«u_hs» «h»))) + (1 : ℕ)) → ((Numerics.«u_rs» ((Numerics.«u_row» (Numerics.«u_hs» «h»)) + «n»)) = (Numerics.«u_hs» «h»))) ∧ (∀ «g» : ℕ, «g» < («h» + (1 : ℕ)) → (((Numerics.«u_hs» «g») ≤ (Numerics.«u_hs» «h»)) ∧ ((Numerics.«u_sL» (Numerics.«u_hs» «g»)) ≤ (Numerics.«u_sL» (Numerics.«u_hs» «h»))))))))) ∧
  True
section
noncomputable section
namespace Z
open Finset QM Real Numerics

def u_H (h : ℕ) (x : Space) : ℝ := hermiteGauss (u_p (u_hs h)) (lv (u_hl h)) (pt (u_P (u_hs h)) - x)
abbrev u_ker := kern u_kn u_kc u_ka
theorem u_H_r (f : HU.Facts) {h} (hh : h < u_nh) : Rapid (u_H h) := HermiteGaussian.rapid (f.2.1 h hh).1

theorem u_H_eq (f : HU.Facts) {h r1 r2 t u v : ℕ} (e : h < u_nh ∧ u_s1 (u_hs h) = r1 ∧ u_s2 (u_hs h) = r2 ∧ u_hl h 0 = t ∧ u_hl h 1 = u ∧ u_hl h 2 = v) :
    0 < rA r1 + rA r2 ∧ ∀ x, u_H h x = hermiteGauss (rA r1 + rA r2) ![t, u, v] (productCentre (rA r1) (cen (rC r1)) (rA r2) (cen (rC r2)) - x) := by
  obtain ⟨hh, rfl, rfl, rfl, rfl, rfl⟩ := e
  --> hh : h < u_nh
  --> ⊢ 0 < rA (u_s1 (u_hs h)) + rA (u_s2 (u_hs h)) ∧ ∀ (x : Space), u_H h x = hermiteGauss (rA (u_s1 (u_hs h)) + rA (u_s2 (u_hs h))) ![u_hl h 0, u_hl h 1, u_hl h 2] (productCentre (rA (u_s1 (u_hs h))) (cen (rC (u_s1 (u_hs h)))) (rA (u_s2 (u_hs h))) (cen (rC (u_s2 (u_hs h)))) - x)
  refine ⟨(f.2.1 h hh).1, fun x => ?_⟩
  --> x : Space
  rw [show ![u_hl h 0, u_hl h 1, u_hl h 2] = lv (u_hl h) by funext k; fin_cases k <;> rfl]; /-> ⊢ u_H h x = hermiteGauss … (lv (u_hl h)) … -/ rfl

theorem u_K0_eq (f : HU.Facts) {h g : ℕ} (hh : h < u_nh) (hg : g ≤ h) : u_K0 h g = inter u_ker (u_H h) (u_H g) := by
  obtain ⟨p1, L1, ro, o⟩ := f.2.1 h hh
  --> p1 : 0 < u_p (u_hs h);  L1 : u_hl h 0 + u_hl h 1 + u_hl h 2 ≤ u_sL (u_hs h)
  --> ro : ∀ n < 2 * u_sL (u_hs h) + 1, u_rs (u_row (u_hs h) + n) = u_hs h
  --> o : ∀ g < h + 1, u_hs g ≤ u_hs h ∧ u_sL (u_hs g) ≤ u_sL (u_hs h)
  obtain ⟨p2, L2, -⟩ := f.2.1 g (by omega)
  --> p2 : 0 < u_p (u_hs g);  L2 : u_hl g 0 + u_hl g 1 + u_hl g 2 ≤ u_sL (u_hs g)
  obtain ⟨o1, o2⟩ := o g (by omega)
  --> o1 : u_hs g ≤ u_hs h;  o2 : u_sL (u_hs g) ≤ u_sL (u_hs h)
  obtain ⟨R, md, b, e⟩ := kern_md u_kc f.1 p1 p2 (pt (u_P (u_hs h))) (pt (u_P (u_hs g)))
  --> R : ℕ → ℕ → ℕ → ℕ → ℝ;  md : MD (pt (u_P (u_hs h)) - pt (u_P (u_hs g))) R
  --> e : ∀ (l l' : ℕ → ℕ), (inter (kern u_kn u_kc u_ka) (fun x => hermiteGauss (u_p (u_hs h)) (lv l) (pt (u_P (u_hs h)) - x)) fun x => hermiteGauss (u_p (u_hs g)) (lv l') (pt (u_P (u_hs g)) - x)) = (-1) ^ (l' 0 + l' 1 + l' 2) * R (l 0 + l' 0) (l 1 + l' 1) (l 2 + l' 2) 0
  refine Eq.trans ?_ (e (u_hl h) (u_hl g)).symm
  --> ⊢ u_K0 h g = (-1) ^ (u_hl g 0 + u_hl g 1 + u_hl g 2) * R (u_hl h 0 + u_hl g 0) (u_hl h 1 + u_hl g 1) (u_hl h 2 + u_hl g 2) 0
  simp only [u_K0]
  clear o e
  generalize u_hs h = s at *; generalize u_hs g = s' at *
  --> s : ℕ;  p1 : 0 < u_p s;  L1 : u_hl h 0 + u_hl h 1 + u_hl h 2 ≤ u_sL s
  --> ro : ∀ n < 2 * u_sL s + 1, u_rs (u_row s + n) = s;  s' : ℕ;  p2 : 0 < u_p s'
  --> L2 : u_hl g 0 + u_hl g 1 + u_hl g 2 ≤ u_sL s';  o1 : s' ≤ s;  o2 : u_sL s' ≤ u_sL s
  --> md : MD (pt (u_P s) - pt (u_P s')) R
  --> ⊢ (if (u_hl g 0 + u_hl g 1 + u_hl g 2) % 2 = 0 then u_R (u_hl h 0 + u_hl g 0) (u_hl h 1 + u_hl g 1) (u_hl h 2 + u_hl g 2) (u_row s) s' (u_P s 0 - u_P s' 0) (u_P s 1 - u_P s' 1) (u_P s 2 - u_P s' 2) else -u_R (u_hl h 0 + u_hl g 0) (u_hl h 1 + u_hl g 1) (u_hl h 2 + u_hl g 2) (u_row s) s' (u_P s 0 - u_P s' 0) (u_P s 1 - u_P s' 1) (u_P s 2 - u_P s' 2)) = …
  have key (N : ℕ) : ∀ t u v n, t + u + v < N → t + u + v + n ≤ u_sL s + u_sL s' →
      u_R t u v (u_row s + n) s' (u_P s 0 - u_P s' 0) (u_P s 1 - u_P s' 1) (u_P s 2 - u_P s' 2) = R t u v n := by
    induction N with
    --> ⊢ ∀ (t u v n : ℕ), t + u + v < 0 → …
    | zero => intros; /-> a✝¹ : t✝ + u✝ + v✝ < 0;  a✝ : t✝ + u✝ + v✝ + n✝ ≤ u_sL s + u_sL s'  ⊢ u_R t✝ u✝ v✝ (u_row s + n✝) s' (u_P s 0 - u_P s' 0) (u_P s 1 - u_P s' 1) (u_P s 2 - u_P s' 2) = R t✝ u✝ v✝ n✝ -/ omega
    | succ N ih =>
      --> ih : ∀ (t u v n : ℕ), t + u + v < N → t + u + v + n ≤ u_sL s + u_sL s' → u_R t u v (u_row s + n) s' (u_P s 0 - u_P s' 0) (u_P s 1 - u_P s' 1) (u_P s 2 - u_P s' 2) = R t u v n
      --> ⊢ ∀ (t u v n : ℕ), t + u + v < N + 1 → …
      intro t u v n h1 h2
      --> t u v n : ℕ;  h1 : t + u + v < N + 1;  h2 : t + u + v + n ≤ u_sL s + u_sL s'
      rw [u_R]; simp only [Nat.add_assoc]
      rcases t with _ | t; rcases u with _ | u; rcases v with _ | v
      --> h1 : 0 + 0 + 0 < N + 1;  h2 : 0 + 0 + 0 + n ≤ u_sL s + u_sL s'  ⊢ (long)
      · simp only [if_true, u_F, ro n (by omega), Nat.add_sub_cancel_left]
        --> ⊢ (if s' ≤ s ∧ n ≤ u_sL s + u_sL s' then u_Fn s s' n else 0) = R 0 0 0 n
        rw [if_pos ⟨o1, by omega⟩, b, pt_dist]; simp only [u_Fn, u_B, o1, if_true, boysn_eq]; rfl
      --> h1 : 0 + 0 + (v + 1) < N + 1;  h2 : 0 + 0 + (v + 1) + n ≤ u_sL s + u_sL s'  ⊢ (long)
      · rw [md.z, ← ih _ _ _ _ (by omega) (by omega), ← ih _ _ _ _ (by omega) (by omega)]; rcases v with _ | v <;> simp
      --> h1 : 0 + (u + 1) + v < N + 1;  h2 : 0 + (u + 1) + v + n ≤ u_sL s + u_sL s'  ⊢ (long)
      · rw [md.y, ← ih _ _ _ _ (by omega) (by omega), ← ih _ _ _ _ (by omega) (by omega)]; rcases u with _ | u <;> simp
      --> h1 : t + 1 + u + v < N + 1;  h2 : t + 1 + u + v + n ≤ u_sL s + u_sL s'  ⊢ (long)
      · rw [md.x, ← ih _ _ _ _ (by omega) (by omega), ← ih _ _ _ _ (by omega) (by omega)]; rcases t with _ | t <;> simp
  have := key _ (u_hl h 0 + u_hl g 0) (u_hl h 1 + u_hl g 1) (u_hl h 2 + u_hl g 2) 0 (Nat.lt_succ_self _) (by omega)
  --> this : u_R (u_hl h 0 + u_hl g 0) (u_hl h 1 + u_hl g 1) (u_hl h 2 + u_hl g 2) (u_row s + 0) s' (u_P s 0 - u_P s' 0) (u_P s 1 - u_P s' 1) (u_P s 2 - u_P s' 2) = R (u_hl h 0 + u_hl g 0) (u_hl h 1 + u_hl g 1) (u_hl h 2 + u_hl g 2) 0
  simp only [Nat.add_zero] at this
  --> this : u_R (u_hl h 0 + u_hl g 0) (u_hl h 1 + u_hl g 1) (u_hl h 2 + u_hl g 2) (u_row s) s' (u_P s 0 - u_P s' 0) (u_P s 1 - u_P s' 1) (u_P s 2 - u_P s' 2) = …
  rw [this]; split_ifs with z
  --> z : (u_hl g 0 + u_hl g 1 + u_hl g 2) % 2 = 0
  --> ⊢ … = (-1) ^ (u_hl g 0 + u_hl g 1 + u_hl g 2) * R (u_hl h 0 + u_hl g 0) (u_hl h 1 + u_hl g 1) (u_hl h 2 + u_hl g 2) 0
  · rw [(Nat.even_iff.2 z).neg_one_pow, one_mul]
  --> z : ¬(u_hl g 0 + u_hl g 1 + u_hl g 2) % 2 = 0
  --> ⊢ -… = (-1) ^ (u_hl g 0 + u_hl g 1 + u_hl g 2) * R (u_hl h 0 + u_hl g 0) (u_hl h 1 + u_hl g 1) (u_hl h 2 + u_hl g 2) 0
  · rw [(Nat.odd_iff.2 (by omega)).neg_one_pow, neg_one_mul]

theorem u_K_eq (f : HU.Facts) {h g : ℕ} (hh : h < u_nh) (hg : g < u_nh) : inter u_ker (u_H h) (u_H g) = u_K1 (u_fi h g) (u_fj h g) := by
  wlog l : g ≤ h
  --> this : HU.Facts → ∀ {h g : ℕ}, h < u_nh → g < u_nh → g ≤ h → inter u_ker (u_H h) (u_H g) = u_K1 (u_fi h g) (u_fj h g)
  --> l : ¬g ≤ h
  · rw [inter_comm f.1 (u_H_r f hh) (u_H_r f hg), this f hg hh (by omega)]; /-> ⊢ u_K1 (u_fi g h) (u_fj g h) = u_K1 (u_fi h g) (u_fj h g) -/ simp only [u_fi, u_fj, max_comm, min_comm]
  --> l : g ≤ h
  rw [← u_K0_eq f hh l, u_fi, u_fj, max_eq_left l, min_eq_right l]
  --> ⊢ u_K0 h g = u_K1 (if 2 * h < u_nh then h else u_nh - 1 - h) (if 2 * h < u_nh then g else u_nh - g)
  split_ifs
  --> h✝ : 2 * h < u_nh  ⊢ u_K0 h g = u_K1 h g
  · rw [u_K1, if_pos l]
  --> h✝ : ¬2 * h < u_nh  ⊢ u_K0 h g = u_K1 (u_nh - 1 - h) (u_nh - g)
  · rw [u_K1, if_neg (by omega)]; /-> ⊢ u_K0 h g = u_K0 (u_nh - 1 - (u_nh - 1 - h)) (u_nh - (u_nh - g)) -/ congr 1 <;> omega

end Z
end
end

-- Module Lad
section
noncomputable section
namespace Z
open Finset QM Real Numerics

theorem hasI_inter {K f g : Space → ℝ} (hK : Weight K) (hf : Rapid f) (hg : Rapid g) :
    HasI (fun z : Space × Space => K (z.1 - z.2) * (f z.1 * g z.2)) (inter K f g) := by
  have i := HermiteGaussian.integrable_pair hK hf hg
  --> i : Integrable (fun z => K (z.1 - z.2) * (f z.1 * g z.2)) (volume.prod volume)
  refine ⟨i, (integral_prod _ i).trans ?_⟩
  --> ⊢ ∫ (x : Space) (y : Space), K ((x, y).1 - (x, y).2) * (f (x, y).1 * g (x, y).2) = inter K f g
  simp only [inter, mul_comm (K _)]

def two (n : ℕ) (T : ℕ → ℕ → ℝ) (f g : ℕ → Space → ℝ) (z : Space × Space) : ℝ := S2 n T fun a b => f a z.1 * g b z.2
theorem hasI_two {K} (hK : Weight K) {n} {f g : ℕ → Space → ℝ} (hf : ∀ a < n, Rapid (f a)) (hg : ∀ a < n, Rapid (g a)) (T) :
    HasI (fun z => K (z.1 - z.2) * (two n T f g z * two n T f g z)) (S2 n T fun a b => S2 n T fun c d => inter K (f a * f c) (g b * g d)) :=
  hasI_S2 (F := fun a b (z : Space × Space) => f a z.1 * g b z.2) T T fun a ha b hb c hc d hd =>
    (hasI_inter hK ((hf a ha).mul_slow (hf c hc).slow) ((hg b hb).mul_slow (hg d hd).slow)).congr (fun z => by ring) rfl

theorem coul_trial {u : Space → ℝ} (hu : Trial u) (x : Space) {Z : ℝ} (hZ : 0 < Z) :
    ∫ y, 1 / ‖y - x‖ * u y ^ 2 ≤ form₁ (fun _ => 0) u u / Z + Z / 2 * ip u u := by
  have w := (Hardy.weight x).1.const_mul (-Z)
  --> w : Weight fun x_1 => -Z * (1 / ‖x_1 - x‖)
  have := hu.le_form₁ (s := (∅ : Finset ℕ)) (u := 0) (c := 0) (e := -Z ^ 2 / 2) w (by simp) fun g hg => by
    --> g : Space → ℝ;  hg : Test g
    --> ⊢ (-Z ^ 2 / 2 * ∫ (x : Space), g x ^ 2) - ∑ a ∈ ∅, 0 a * (∫ (x : Space), 0 a x * g x) ^ 2 ≤ form₁ (fun x_1 => -Z * (1 / ‖x_1 - x‖)) g g
    simp only [form₁_self w hg.trial, mul_assoc, integral_const_mul, sum_empty]
    --> ⊢ … - 0 ≤ (∫ (x : Space), gradSq g x) / 2 + -Z * ∫ (a : Space), 1 / ‖a - x‖ * g a ^ 2
    linarith [coulomb_le hg x Z]
  --> this : (-Z ^ 2 / 2 * ∫ (x : Space), u x ^ 2) - ∑ a ∈ ∅, 0 a * (∫ (x : Space), 0 a x * u x) ^ 2 ≤ form₁ (fun x_1 => -Z * (1 / ‖x_1 - x‖)) u u
  simp only [form₁_self w hu, mul_assoc, integral_const_mul, sum_empty] at this
  --> this : … - 0 ≤ (∫ (x : Space), gradSq u x) / 2 + -Z * ∫ (a : Space), 1 / ‖a - x‖ * u a ^ 2
  simp only [form₁_self (.const 0) hu, zero_mul, integral_zero, ip, ← sq]
  --> ⊢ … ≤ ((∫ (x : Space), gradSq u x) / 2 + 0) / Z + Z / 2 * ∫ (y : Space), u y ^ 2
  rw [← sub_le_iff_le_add, le_div_iff₀ hZ]; /-> ⊢ ((∫ (y : Space), 1 / ‖y - x‖ * u y ^ 2) - Z / 2 * ∫ (y : Space), u y ^ 2) * Z ≤ (∫ (x : Space), gradSq u x) / 2 + 0 -/ linarith

theorem two_le {K} (hK : Weight K) {C Z : ℝ} (up : ∀ x, K x ≤ 1 / ‖x‖ + C) (hZ : 0 < Z) {n} {f g : ℕ → Space → ℝ}
    (hf : ∀ a < n, Rapid (f a)) (hg : ∀ a < n, Trial (g a)) (T) :
    (S2 n T fun a b => S2 n T fun c d => inter K (f a * f c) (g b * g d)) ≤ ∑ a ∈ range n, ∑ d ∈ range n, (∑ c ∈ range n, ip (f a) (f c) * T c d) *
      ∑ b ∈ range n, T a b * (form₁ (fun _ => 0) (g b) (g d) / Z + (Z / 2 + C) * ip (g b) (g d)) := by
  have gr a ha := (hg a ha).rapid
  --> gr : ∀ a < n, Rapid (g a)
  obtain ⟨i, e⟩ := hasI_two hK hf gr T
  --> i : Integrable (fun z => K (z.1 - z.2) * (two n T f g z * two n T f g z)) volume
  --> e : ∫ (x : Space × Space), (fun z => K (z.1 - z.2) * (two n T f g z * two n T f g z)) x = S2 n T fun a b => S2 n T fun c d => inter K (f a * f c) (g b * g d)
  let A b d := form₁ (fun _ => 0) (g b) (g d) / Z + (Z / 2 + C) * ip (g b) (g d)
  refine (HasI.le' ⟨i.integral_prod_left, (integral_prod _ i).symm.trans e⟩ (HasI.sum fun a ha => .sum (n := n) fun d _ => .sum fun c hc => .sum (n := n) fun b _ =>
    (HasI.of ((hf a ha).mul_slow (hf c hc).slow).integrable).mul (T c d * (T a b * A b d))) ?_).trans_eq (by simp only [sum_mul_sum]; sums; simp only [A, ip]; /-> x✝⁶ : x✝⁷ ∈ range n;  x✝⁴ : x✝⁵ ∈ range n;  x✝² : x✝³ ∈ range n;  x✝ : x✝¹ ∈ range n  ⊢ T x✝³ x✝⁵ * (T x✝⁷ x✝¹ * (form₁ (fun x => 0) (g x✝¹) (g x✝⁵) / Z + (Z / 2 + C) * ∫ (y : Space), g x✝¹ y * g x✝⁵ y)) * ∫ (x : Space), f x✝⁷ x * f x✝³ x = (∫ (x : Space), f x✝⁷ x * f x✝³ x) * T x✝³ x✝⁵ * (T x✝⁷ x✝¹ * (form₁ (fun x => 0) (g x✝¹) (g x✝⁵) / Z + (Z / 2 + C) * ∫ (y : Space), g x✝¹ y * g x✝⁵ y)) -/ ring)
  --> ⊢ ∀ᵐ (x : Space), ∫ (y : Space), K ((x, y).1 - (x, y).2) * (two n T f g (x, y) * two n T f g (x, y)) ≤ ∑ i ∈ range n, ∑ i_1 ∈ range n, ∑ i_2 ∈ range n, ∑ i_3 ∈ range n, T i_2 i_1 * (T i i_3 * A i_3 i_1) * (f i x * f i_2 x)
  filter_upwards [i.prod_right_ae] with x ix
  --> x : Space;  ix : Integrable (fun y => K (x - y) * (two n T f g (x, y) * two n T f g (x, y))) volume
  --> ⊢ ∫ (y : Space), K (x - y) * … ≤ …
  have hu := lc_trial (c := fun b => ∑ a ∈ range n, T a b * f a x) hg
  --> hu : Trial (lc n (fun b => ∑ a ∈ range n, T a b * f a x) g)
  have e y : two n T f g (x, y) = lc n (fun b => ∑ a ∈ range n, T a b * f a x) g y := by
    simp only [two, S2, lc, sum_mul, mul_assoc]; /-> ⊢ ∑ x_1 ∈ range n, ∑ x_2 ∈ range n, T x_1 x_2 * (f x_1 x * g x_2 y) = ∑ x_1 ∈ range n, ∑ x_2 ∈ range n, T x_2 x_1 * (f x_2 x * g x_1 y) -/ exact sum_comm
  have a := ip_lc_lc (c := fun b => ∑ a ∈ range n, T a b * f a x) (d := fun b => ∑ a ∈ range n, T a b * f a x) gr gr
  --> a : ip (lc n (fun b => ∑ a ∈ range n, T a b * f a x) g) (lc n (fun b => ∑ a ∈ range n, T a b * f a x) g) = ∑ a ∈ range n, (∑ a_1 ∈ range n, T a_1 a * f a_1 x) * ∑ b ∈ range n, (∑ a ∈ range n, T a b * f a x) * ip (g a) (g b)
  have b : form₁ (fun _ => 0) (lc n (fun b => ∑ a ∈ range n, T a b * f a x) g) (lc n (fun b => ∑ a ∈ range n, T a b * f a x) g) = _ :=
    form₁_sum_sum (.const 0) (range n) (range n) _ _ (by simpa using hg) (by simpa using hg)
  --> b : form₁ (fun x => 0) (lc n (fun b => ∑ a ∈ range n, T a b * f a x) g) (lc n (fun b => ∑ a ∈ range n, T a b * f a x) g) = ∑ i ∈ range n, ∑ j ∈ range n, (∑ a ∈ range n, T a i * f a x) * form₁ (fun x => 0) (g i) (g j) * ∑ a ∈ range n, T a j * f a x
  generalize lc n _ g = u at hu e a b
  --> u : Space → ℝ;  hu : Trial u;  e : ∀ (y : Space), two n T f g (x, y) = u y
  --> a : ip u u = ∑ a ∈ range n, (∑ a_1 ∈ range n, T a_1 a * f a_1 x) * ∑ b ∈ range n, (∑ a ∈ range n, T a b * f a x) * ip (g a) (g b)
  --> b : form₁ (fun x => 0) u u = …
  have u2 : Rapid fun y => u y ^ 2 := by fun_prop
  have l := (HasI.of ix).le ((HasI.of ((Hardy.weight x).1.mul_rapid u2).integrable).add (HasI.mul (v := ip u u) (.of (hu.rapid.mul_slow hu.rapid.slow).integrable) C)) fun y => by
    --> y : Space
    --> ⊢ K (x - y) * (two n T f g (x, y) * two n T f g (x, y)) ≤ 1 / ‖y - x‖ * u y ^ 2 + C * (u y * u y)
    simp only [e, sq, ← add_mul, norm_sub_rev y]; /-> ⊢ K (x - y) * (u y * u y) ≤ (1 / ‖x - y‖ + C) * (u y * u y) -/ exact mul_le_mul_of_nonneg_right (up _) (mul_self_nonneg _)
  --> l : ∫ (x_1 : Space), K (x - x_1) * (two n T f g (x, x_1) * two n T f g (x, x_1)) ≤ (∫ (x_1 : Space), 1 / ‖x_1 - x‖ * u x_1 ^ 2) + C * ip u u
  refine le_trans (b := form₁ (fun _ => 0) u u / Z + (Z / 2 + C) * ip u u) (by linarith only [l, coul_trial hu x hZ]) (le_of_eq ?_)
  --> ⊢ form₁ (fun x => 0) u u / Z + (Z / 2 + C) * ip u u = …
  rw [a, b]; simp only [sum_mul]; simp only [mul_sum, sum_div]
  --> ⊢ ∑ x_1 ∈ range n, ∑ x_2 ∈ range n, ∑ x_3 ∈ range n, ∑ i ∈ range n, T x_3 x_1 * f x_3 x * form₁ (fun x => 0) (g x_1) (g x_2) * (T i x_2 * f i x) / Z + ∑ x_1 ∈ range n, ∑ x_2 ∈ range n, ∑ x_3 ∈ range n, ∑ i ∈ range n, (Z / 2 + C) * (T x_2 x_1 * f x_2 x * (T i x_3 * f i x * ip (g x_1) (g x_3))) = …
  rw [rsum (n := n) (f := fun b => ∑ d ∈ range n, ∑ a ∈ range n, _) fun _ _ => sum_comm]
  --> ⊢ ∑ i ∈ range n, ∑ y ∈ range n, ∑ x_1 ∈ range n, ∑ i_1 ∈ range n, T y i * f y x * form₁ (fun x => 0) (g i) (g x_1) * (T i_1 x_1 * f i_1 x) / Z + … = …
  simp only [← sum_add_distrib]; perm [1, 2, 3, 0]; sums; simp only [A]; /-> x✝⁶ : x✝⁷ ∈ range n;  x✝⁴ : x✝⁵ ∈ range n;  x✝² : x✝³ ∈ range n;  x✝ : x✝¹ ∈ range n  ⊢ T x✝⁷ x✝¹ * f x✝⁷ x * form₁ (fun x => 0) (g x✝¹) (g x✝⁵) * (T x✝³ x✝⁵ * f x✝³ x) / Z + (Z / 2 + C) * (T x✝⁷ x✝¹ * f x✝⁷ x * (T x✝³ x✝⁵ * f x✝³ x * ip (g x✝¹) (g x✝⁵))) = T x✝³ x✝⁵ * (T x✝⁷ x✝¹ * (form₁ (fun x => 0) (g x✝¹) (g x✝⁵) / Z + (Z / 2 + C) * ip (g x✝¹) (g x✝⁵))) * (f x✝⁷ x * f x✝³ x) -/ ring

theorem ladder {K} (hK : Weight K) (pos : ∀ x, x ≠ 0 → 0 ≤ K x) (sy : ∀ x y, K (x - y) = K (y - x)) {n} {f f0 d m : ℕ → Space → ℝ}
    (hf : ∀ a < n, Rapid (f a)) (hd : ∀ a < n, Rapid (d a)) (hm : ∀ a < n, Rapid (m a)) (ed : ∀ a x, d a x = f a x - f0 a x) (em : ∀ a x, m a x = f a x + f0 a x)
    {T : ℕ → ℕ → ℝ} {σ ε v : ℝ} (hσ : σ * σ = 1) (hT : ∀ a b, σ * T b a = T a b) (hε : 0 < ε)
    (h0 : HasI (fun z => K (z.1 - z.2) * (two n T f0 f0 z * two n T f0 f0 z)) v) :
    (S2 n T fun a b => S2 n T fun c e => inter K (f a * f c) (f b * f e)) ≤ (1 + ε) * v + (1 + 1 / ε) * S2 n T fun a b => S2 n T fun c e => inter K (d a * d c) (m b * m e) := by
  have i := hasI_two hK hd hm T
  --> i : HasI (fun z => K (z.1 - z.2) * (two n T d m z * two n T d m z)) (S2 n T fun a b => S2 n T fun c d_1 => inter K (d a * d c) (m b * m d_1))
  refine ((hasI_two hK hf hf T).le' ((h0.mul (1 + ε)).add ((i.add (i.comp (e := Prod.swap) Measure.measurePreserving_swap)).mul ((1 + 1 / ε) / 2))) ?_).trans_eq (by ring)
  --> ⊢ ∀ᵐ (x : Space × Space), K (x.1 - x.2) * (two n T f f x * two n T f f x) ≤ (1 + ε) * (K (x.1 - x.2) * (two n T f0 f0 x * two n T f0 f0 x)) + (1 + 1 / ε) / 2 * (K (x.1 - x.2) * (two n T d m x * two n T d m x) + K (x.swap.1 - x.swap.2) * (two n T d m x.swap * two n T d m x.swap))
  have ae : ∀ᵐ z : Space × Space, z.1 ≠ z.2 := (Measure.ae_prod_iff_ae_ae (measurableSet_eq_fun measurable_fst measurable_snd).compl).2
    (.of_forall fun x => (volume.ae_ne x).mono fun _ h => h.symm)
  filter_upwards [ae] with z hz
  --> z : Space × Space;  hz : z.1 ≠ z.2
  --> ⊢ K (z.1 - z.2) * (two n T f f z * two n T f f z) ≤ (1 + ε) * (K (z.1 - z.2) * (two n T f0 f0 z * two n T f0 f0 z)) + (1 + 1 / ε) / 2 * (K (z.1 - z.2) * (two n T d m z * two n T d m z) + K (z.swap.1 - z.swap.2) * (two n T d m z.swap * two n T d m z.swap))
  have e : two n T f f z = two n T f0 f0 z + (two n T d m z + σ * two n T d m z.swap) / 2 := by
    have : σ * two n T d m z.swap = two n T m d z := by
      simp only [two, S2, mul_sum]; perm [1, 0]; refine rsum fun a _ => rsum fun b _ => ?_
      --> a : ℕ;  x✝¹ : a < n;  b : ℕ;  x✝ : b < n
      --> ⊢ σ * (T b a * (d b z.swap.1 * m a z.swap.2)) = T a b * (m a z.1 * d b z.2)
      rw [← hT a b]; simp only [Prod.fst_swap, Prod.snd_swap]; /-> ⊢ σ * (T b a * (d b z.2 * m a z.1)) = σ * T b a * (m a z.1 * d b z.2) -/ ring
    rw [this]; simp only [two, S2, ← sum_add_distrib, sum_div]; sums; simp only [ed, em]; /-> x✝² : x✝³ ∈ range n;  x✝ : x✝¹ ∈ range n  ⊢ T x✝³ x✝¹ * (f x✝³ z.1 * f x✝¹ z.2) = T x✝³ x✝¹ * (f0 x✝³ z.1 * f0 x✝¹ z.2) + (T x✝³ x✝¹ * ((f x✝³ z.1 - f0 x✝³ z.1) * (f x✝¹ z.2 + f0 x✝¹ z.2)) + T x✝³ x✝¹ * ((f x✝³ z.1 + f0 x✝³ z.1) * (f x✝¹ z.2 - f0 x✝¹ z.2))) / 2 -/ ring
  rw [e, Prod.fst_swap, Prod.snd_swap, sy z.2]
  --> ⊢ K (z.1 - z.2) * ((two n T f0 f0 z + (two n T d m z + σ * two n T d m z.swap) / 2) * (two n T f0 f0 z + (two n T d m z + σ * two n T d m z.swap) / 2)) ≤ … + (1 + 1 / ε) / 2 * (… + K (z.1 - z.2) * …)
  generalize two n T f0 f0 z = A; generalize two n T d m z = B; generalize two n T d m z.swap = C
  --> A B C : ℝ
  --> ⊢ K (z.1 - z.2) * ((A + (B + σ * C) / 2) * (A + (B + σ * C) / 2)) ≤ (1 + ε) * (K (z.1 - z.2) * (A * A)) + (1 + 1 / ε) / 2 * (K (z.1 - z.2) * (B * B) + K (z.1 - z.2) * (C * C))
  rw [show C * C = σ * C * (σ * C) by linear_combination -C * C * hσ]
  --> ⊢ … ≤ (1 + ε) * (K (z.1 - z.2) * (A * A)) + (1 + 1 / ε) / 2 * (K (z.1 - z.2) * (B * B) + K (z.1 - z.2) * (σ * C * (σ * C)))
  generalize σ * C = C
  --> ⊢ K (z.1 - z.2) * ((A + (B + C) / 2) * (A + (B + C) / 2)) ≤ (1 + ε) * (K (z.1 - z.2) * (A * A)) + (1 + 1 / ε) / 2 * (K (z.1 - z.2) * (B * B) + K (z.1 - z.2) * (C * C))
  have := pos _ (sub_ne_zero.2 hz)
  --> this : 0 ≤ K (z.1 - z.2)
  exact sub_nonneg.1 ((show 0 ≤ K (z.1 - z.2) * ((ε * A - (B + C) / 2) ^ 2 / ε + (1 + 1 / ε) * (B - C) ^ 2 / 4) by positivity).trans_eq (by field_simp; /-> ⊢ K (z.1 - z.2) * ((ε * A * 2 - (B + C)) ^ 2 * 4 + 2 ^ 2 * (ε + 1) * (B - C) ^ 2) = K (z.1 - z.2) * 4 * (2 * (ε * A ^ 2 * 2 * (1 + ε) + (ε + 1) * (B ^ 2 + C ^ 2)) - ε * (A * 2 + (B + C)) ^ 2) -/ ring))

end Z
end
end

-- Module Cid
section
noncomputable section
namespace Z
open Finset QM QM.CI

def Eo (p q : ℕ) : Module.End ℝ CI.Vec := cre (mo p 0) * ann (mo q 0) + cre (mo p 1) * ann (mo q 1)
def Phi : CI.Vec := basis (range 28)
theorem ac (p q) (v : CI.Vec) : ann p (cre q v) = SpinOrbitals.δ p q • v - cre q (ann p v) := by simp [ann_cre, SpinOrbitals.δ]
theorem Eo_Eo (p q r s v) : Eo p q (Eo r s v) = dl q r • Eo p s v +
    ∑ a ∈ range 2, ∑ b ∈ range 2, cre (mo p a) (cre (mo r b) (ann (mo s b) (ann (mo q a) v))) := by
  simp only [Eo, LinearMap.add_apply, Module.End.mul_apply, map_add, ac, map_sub, map_smul, d0, d1, d2, sum_range_succ, sum_range_zero,
    ann_ann (mo q _) (mo s _), map_neg]
  module
theorem Eo_comm (p q r s v) : Eo p q (Eo r s v) = Eo r s (Eo p q v) + dl q r • Eo p s v - dl p s • Eo r q v := by
  rw [Eo_Eo, Eo_Eo, show dl s p = dl p s by simp [dl, eq_comm]]
  --> ⊢ dl q r • (Eo p s) v + ∑ a ∈ range 2, ∑ b ∈ range 2, (cre (mo p a)) ((cre (mo r b)) ((ann (mo s b)) ((ann (mo q a)) v))) = dl p s • (Eo r q) v + ∑ a ∈ range 2, ∑ b ∈ range 2, (cre (mo r a)) ((cre (mo p b)) ((ann (mo q b)) ((ann (mo s a)) v))) + dl q r • (Eo p s) v - dl p s • (Eo r q) v
  simp only [sum_range_succ, sum_range_zero, ann_ann (mo q _) (mo s _), cre_cre (mo r _) (mo p _), map_neg]
  module
theorem Eo_adj {M p q : ℕ} (hp : p < M) (hq : q < M) (u v) : dot (2 * M) u (Eo p q v) = dot (2 * M) (Eo q p u) v := by
  have (s : ℕ) (hs : s < 2) : dot (2 * M) u (cre (mo p s) (ann (mo q s) v)) = dot (2 * M) (cre (mo q s) (ann (mo p s) u)) v := by
    rw [dot_comm, dot_cre (by unfold mo; omega), dot_cre (by unfold mo; omega), dot_comm]
  simp only [Eo, LinearMap.add_apply, Module.End.mul_apply, map_add, this 0 two_pos, this 1 one_lt_two]
theorem Eo_occ {i : ℕ} (hi : i < 14) (q) : Eo i q Phi = (2 * dl i q) • Phi := by
  have (s : ℕ) (hs : s < 2) : cre (mo i s) (ann (mo q s) Phi) = dl i q • Phi := by
    have := ac (mo q s) (mo i s) Phi
    --> this : (ann (mo q s)) ((cre (mo i s)) Phi) = SpinOrbitals.δ (mo q s) (mo i s) • Phi - (cre (mo i s)) ((ann (mo q s)) Phi)
    rw [Phi, cre_basis, if_pos (by simp [mo]; omega), map_zero, SpinOrbitals.δ_comm, d0] at this
    --> this : 0 = dl i q • basis (range 28) - (cre (mo i s)) ((ann (mo q s)) (basis (range 28)))
    exact (sub_eq_zero.1 this.symm).symm
  simp only [Eo, LinearMap.add_apply, Module.End.mul_apply, this 0 two_pos, this 1 one_lt_two]; /-> ⊢ dl i q • Phi + dl i q • Phi = (2 * dl i q) • Phi -/ module
theorem Eo_vir (p a) : Eo p (14 + a) Phi = 0 := by
  have (s : ℕ) : ann (mo (14 + a) s) Phi = 0 := by rw [Phi, ann_basis, if_neg (by simp [mo]; /-> ⊢ 28 ≤ 2 * (14 + a) + s -/ omega)]
  simp [Eo, this]

theorem dov {i : ℕ} (hi : i < 14) (a) : dl i (14 + a) = 0 := if_neg (by omega)
theorem dvo {i : ℕ} (hi : i < 14) (a) : dl (14 + a) i = 0 := if_neg (by omega)
theorem dvv (a b) : dl (14 + a) (14 + b) = dl a b := by simp [dl]
theorem vsum {n : ℕ} {f g : ℕ → CI.Vec} (h : ∀ i < n, f i = g i) : ∑ i ∈ range n, f i = ∑ i ∈ range n, g i :=
  sum_congr rfl fun i hi => h i (mem_range.1 hi)

variable (n : ℕ)
/-- Excites each of the vectors `z i a`. -/
def Ex (z : ℕ → ℕ → CI.Vec) : CI.Vec := ∑ i ∈ range 14, ∑ a ∈ range n, Eo (14 + a) i (z i a)
def Sg (t : ℕ → ℕ → ℝ) : CI.Vec := Ex n fun i a => t i a • Phi
variable {n} {i j a b : ℕ}

theorem ex1 (hi : i < 14) (ha : a < n) (z) : Eo i (14 + a) (Ex n z) = Ex n (fun j b => Eo i (14 + a) (z j b)) +
    ∑ j ∈ range 14, Eo i j (z j a) - ∑ b ∈ range n, Eo (14 + b) (14 + a) (z i b) := by
  simp only [Ex, map_sum]; rw [vsum fun j _ => vsum fun b _ => Eo_comm ..]
  --> ⊢ ∑ i_1 ∈ range 14, ∑ i_2 ∈ range n, ((Eo (14 + i_2) i_1) ((Eo i (14 + a)) (z i_1 i_2)) + dl (14 + a) (14 + i_2) • (Eo i i_1) (z i_1 i_2) - dl i i_1 • (Eo (14 + i_2) (14 + a)) (z i_1 i_2)) = ∑ x ∈ range 14, ∑ x_1 ∈ range n, (Eo (14 + x_1) x) ((Eo i (14 + a)) (z x x_1)) + ∑ j ∈ range 14, (Eo i j) (z j a) - …
  simp [sum_add_distrib, dl, hi, ha]
theorem ex2 (hi : i < 14) (hj : j < 14) (z) : Eo i j (Ex n z) = Ex n (fun k b => Eo i j (z k b)) - ∑ b ∈ range n, Eo (14 + b) j (z i b) := by
  simp only [Ex, map_sum]; rw [vsum fun j _ => vsum fun b _ => Eo_comm ..]
  --> ⊢ ∑ i_1 ∈ range 14, ∑ i_2 ∈ range n, ((Eo (14 + i_2) i_1) ((Eo i j) (z i_1 i_2)) + dl j (14 + i_2) • (Eo i i_1) (z i_1 i_2) - dl i i_1 • (Eo (14 + i_2) j) (z i_1 i_2)) = ∑ x ∈ range 14, ∑ x_1 ∈ range n, (Eo (14 + x_1) x) ((Eo i j) (z x x_1)) - …
  simp only [dov hj]; /-> ⊢ ∑ x ∈ range 14, ∑ x_1 ∈ range n, (… + 0 • (Eo i x) (z x x_1) - dl i x • (Eo (14 + x_1) j) (z x x_1)) = ∑ x ∈ range 14, ∑ x_1 ∈ range n, (Eo (14 + x_1) x) ((Eo i j) (z x x_1)) - … -/ simp [dl, hi]
theorem ex3 (hb : b < n) (z) : Eo (14 + a) (14 + b) (Ex n z) = Ex n (fun k c => Eo (14 + a) (14 + b) (z k c)) + ∑ k ∈ range 14, Eo (14 + a) k (z k b) := by
  simp only [Ex, map_sum, ← sum_add_distrib]; refine vsum fun k hk => ?_
  --> k : ℕ;  hk : k < 14
  --> ⊢ ∑ x ∈ range n, (Eo (14 + a) (14 + b)) ((Eo (14 + x) k) (z k x)) = ∑ x ∈ range n, (Eo (14 + x) k) ((Eo (14 + a) (14 + b)) (z k x)) + (Eo (14 + a) k) (z k b)
  rw [vsum fun b _ => Eo_comm ..]; simp only [dvo hk]; /-> ⊢ ∑ x ∈ range n, (… + dl (14 + b) (14 + x) • (Eo (14 + a) k) (z k x) - 0 • (Eo (14 + x) (14 + b)) (z k x)) = ∑ x ∈ range n, (Eo (14 + x) k) ((Eo (14 + a) (14 + b)) (z k x)) + (Eo (14 + a) k) (z k b) -/ simp [sum_add_distrib, dl, hb]
theorem sg1 (hi : i < 14) (ha : a < n) (t) : Eo i (14 + a) (Sg n t) = (2 * t i a) • Phi := by
  rw [Sg, ex1 hi ha]; simp only [map_smul, Eo_vir]; simp [Ex, Eo_occ hi, dl, hi]; /-> ⊢ t i a • 2 • Phi = (2 * t i a) • Phi -/ module
theorem sg2 (hi : i < 14) (hj : j < 14) (t) : Eo i j (Sg n t) = (2 * dl i j) • Sg n t - ∑ b ∈ range n, t i b • Eo (14 + b) j Phi := by
  rw [Sg, ex2 hi hj]; /-> ⊢ (Ex n fun k b => (Eo i j) (t k b • Phi)) - ∑ b ∈ range n, (Eo (14 + b) j) (t i b • Phi) = ((2 * dl i j) • Ex n fun i a => t i a • Phi) - … -/ simp only [Ex, map_smul, Eo_occ hi, smul_sum, smul_comm (2 * dl i j) (t _ _)]
theorem sg3 (hb : b < n) (t) : Eo (14 + a) (14 + b) (Sg n t) = ∑ k ∈ range 14, t k b • Eo (14 + a) k Phi := by
  rw [Sg, ex3 hb]; /-> ⊢ (Ex n fun k c => (Eo (14 + a) (14 + b)) (t k c • Phi)) + ∑ k ∈ range 14, (Eo (14 + a) k) (t k b • Phi) = … -/ simp [Ex, Eo_vir]

variable (n) (T : T4)
def Tt : T4 := fun i j a b => 2 * T i j a b - T i j b a
def Psi : CI.Vec := Phi + (1 / 2 : ℝ) • Ex n fun i a => Sg n (T i · a ·)
def cA : T4 := fun i a j b => 2 * ∑ k ∈ range 14, ∑ c ∈ range n, Tt T i k a c * T j k b c
def cB : T4 := fun i a j b => 2 * ∑ k ∈ range 14, ∑ c ∈ range n, Tt T k i a c * T k j b c
def cY : T4 := fun i a j b => 2 * ∑ k ∈ range 14, ∑ c ∈ range n, Tt T i k a c * Tt T j k b c

theorem Psi_mem : Psi n T ∈ sector (2 * (14 + n)) (· % 2) 14 14 := by
  have p : Phi ∈ sector (2 * (14 + n)) (· % 2) 14 14 := basis_mem ⟨range_mono (by omega), by decide, by decide, by decide⟩
  have e z (h : ∀ i a, z i a ∈ sector (2 * (14 + n)) (· % 2) 14 14) : Ex n z ∈ sector (2 * (14 + n)) (· % 2) 14 14 :=
    sum_mem fun i _ => sum_mem fun a ha => by
      --> z : ℕ → ℕ → Vec;  h : ∀ (i a : ℕ), z i a ∈ sector (2 * (14 + n)) (fun x => x % 2) 14 14;  i : ℕ
      --> x✝ : i ∈ range 14;  a : ℕ;  ha : a ∈ range n
      --> ⊢ (Eo (14 + a) i) (z i a) ∈ sector (2 * (14 + n)) (fun x => x % 2) 14 14
      have := mem_range.1 ha
      --> this : a < n
      exact add_mem (excite_mem (h i a) (by unfold mo; omega) (by simp [mo])) (excite_mem (h i a) (by unfold mo; omega) (by simp [mo]))
  exact add_mem p (Submodule.smul_mem _ _ (e _ fun _ _ => e _ fun _ _ => Submodule.smul_mem _ _ p))

theorem element_eq (M : ℕ) (c h g u) : element (2 * M) (· % 2) c (fun p q => h (p / 2) (q / 2)) (fun p q r s => g (p / 2) (q / 2) (r / 2) (s / 2)) u u =
    c * dot (2 * M) u u + S2 M h (fun p q => dot (2 * M) u (Eo p q u)) +
      S4 M g (fun p q r s => dot (2 * M) u (Eo p q (Eo r s u)) - dl q r * dot (2 * M) u (Eo p s u)) / 2 := by
  have two (F : ℕ → ℝ) : ∑ i ∈ range (2 * M), F i = ∑ i ∈ range M, (F (mo i 0) + F (mo i 1)) := by
    induction M with
    --> ⊢ ∑ i ∈ range (2 * 0), F i = ∑ i ∈ range 0, (F (mo i 0) + F (mo i 1))
    | zero => simp
    --> n : ℕ;  ih : ∑ i ∈ range (2 * n), F i = ∑ i ∈ range n, (F (mo i 0) + F (mo i 1))
    --> ⊢ ∑ i ∈ range (2 * (n + 1)), F i = ∑ i ∈ range (n + 1), (F (mo i 0) + F (mo i 1))
    | succ n ih => rw [Nat.mul_succ, sum_range_succ, sum_range_succ, ih, sum_range_succ, add_assoc]; /-> ⊢ ∑ i ∈ range n, (F (mo i 0) + F (mo i 1)) + (F (2 * n) + F (2 * n + 1)) = ∑ x ∈ range n, (F (mo x 0) + F (mo x 1)) + (F (mo n 0) + F (mo n 1)) -/ rfl
  have e (p : ℕ) : mo p 0 / 2 = p ∧ mo p 0 % 2 = 0 ∧ mo p 1 / 2 = p ∧ mo p 1 % 2 = 1 := by unfold mo; /-> ⊢ (2 * p + 0) / 2 = p ∧ (2 * p + 0) % 2 = 0 ∧ (2 * p + 1) / 2 = p ∧ (2 * p + 1) % 2 = 1 -/ omega
  have d {p} (hp : p < M) s (hs : s < 2) u v : dot (2 * M) u (cre (mo p s) v) = dot (2 * M) (ann (mo p s) u) v := by
    rw [dot_comm, dot_cre (by unfold mo; omega), dot_comm]
  refine congrArg₂ _ (congrArg _ ?_) (congrArg (· / 2) ?_)
  --> ⊢ ∑ p ∈ range (2 * M), ∑ q ∈ range (2 * M), (if (fun x => x % 2) p = (fun x => x % 2) q then (fun p q => h (p / 2) (q / 2)) p q else 0) * ((dot (2 * M)) ((ann p) u)) ((ann q) u) = …
  · simp only [two, ← sum_add_distrib]
    refine rsum fun p hp => rsum fun q _ => ?_
    --> p : ℕ;  hp : p < M;  q : ℕ;  x✝ : q < M  ⊢ (long)
    simp [e, Eo, d hp]; /-> ⊢ h p q * ((dot (2 * M)) ((ann (mo p 0)) u)) ((ann (mo q 0)) u) + h p q * ((dot (2 * M)) ((ann (mo p 1)) u)) ((ann (mo q 1)) u) = h p q * (((dot (2 * M)) ((ann (mo p 0)) u)) ((ann (mo q 0)) u) + ((dot (2 * M)) ((ann (mo p 1)) u)) ((ann (mo q 1)) u)) -/ ring
  --> ⊢ ∑ p ∈ range (2 * M), ∑ q ∈ range (2 * M), ∑ r ∈ range (2 * M), ∑ s ∈ range (2 * M), (if (fun x => x % 2) p = (fun x => x % 2) q ∧ (fun x => x % 2) r = (fun x => x % 2) s then … p q r s else 0) * ((dot (2 * M)) ((ann r) ((ann p) u))) ((ann s) ((ann q) u)) = S4 M g …
  · simp only [two, ← sum_add_distrib]
    refine rsum fun p hp => rsum fun q _ => rsum fun r hr => rsum fun s _ => ?_
    --> p : ℕ;  hp : p < M;  q : ℕ;  x✝¹ : q < M;  r : ℕ;  hr : r < M;  s : ℕ;  x✝ : s < M  ⊢ (long)
    simp [e, Eo_Eo, sum_range_succ, d hp, d hr]; ring

def cidE (n : ℕ) (T A B Y O : T4) (N : ℝ) (ho gv : ℕ → ℕ → ℝ) (c : ℝ) (h : ℕ → ℕ → ℝ) (g : T4) : ℝ :=
  c * N + S2 14 h (fun i j => 2 * dl i j * N - ho i j) + S2 n (fun a b => h (14 + a) (14 + b)) gv +
  S4 14 g (fun k l i j => 2 * dl i j * (2 * dl k l * N - ho k l) - dl l i * (2 * dl k j * N - ho k j) - 2 * dl k l * ho i j + dl k j * ho i l + O j l i k) / 2 +
  ∑ i ∈ range 14, ∑ j ∈ range 14, ∑ a ∈ range n, ∑ b ∈ range n, (g i j (14 + a) (14 + b) * (2 * dl i j * gv a b - B j a i b - A j a i b) +
    g i (14 + a) j (14 + b) * (Y i a j b - dl i j * gv a b + 2 * Tt T j i b a))

set_option maxHeartbeats 1000000 in
theorem cid (hT : ∀ i j a b, T j i b a = T i j a b) (c : ℝ) (h : ℕ → ℕ → ℝ) (g : T4) (g1 : ∀ p q r s, g p q r s = g q p r s) (g2 : ∀ p q r s, g p q r s = g r s p q) :
    dot (2 * (14 + n)) (Psi n T) (Psi n T) = 1 + (∑ i ∈ range 14, ∑ a ∈ range n, cA n T i a i a) / 2 ∧
    element (2 * (14 + n)) (· % 2) c (fun p q => h (p / 2) (q / 2)) (fun p q r s => g (p / 2) (q / 2) (r / 2) (s / 2)) (Psi n T) (Psi n T) =
    cidE n T (cA n T) (cB n T) (cY n T) (fun j l i k => 2 * ∑ a ∈ range n, ∑ b ∈ range n, Tt T j l a b * T i k a b) (dot (2 * (14 + n)) (Psi n T) (Psi n T))
      (fun i j => ∑ a ∈ range n, cA n T j a i a) (fun a b => ∑ i ∈ range 14, cA n T i a i b) c h g +
    ∑ i ∈ range 14, ∑ j ∈ range 14, S4 n (fun a b c d => Tt T i j a b * T i j c d) fun a b c d => g (14 + a) (14 + c) (14 + b) (14 + d) := by
  let Z i a := Sg n (T i · a ·)
  let Y i a := Sg n (Tt T i · a ·)
  have p1 {i a} (hi : i < 14) (ha : a < n) : Eo i (14 + a) (Psi n T) = Y i a := by
    rw [Psi, map_add, map_smul, Eo_vir, zero_add, ex1 hi ha, vsum fun j hj => sg2 hi hj _]
    --> ⊢ (1 / 2) • ((Ex n fun j b => (Eo i (14 + a)) (Sg n fun x1 x2 => T j x1 b x2)) + ∑ i_1 ∈ range 14, (((2 * dl i i_1) • Sg n fun x1 x2 => T i_1 x1 a x2) - ∑ b ∈ range n, T i_1 i a b • (Eo (14 + b) i_1) Phi) - ∑ b ∈ range n, (Eo (14 + b) (14 + a)) (Sg n fun x1 x2 => T i x1 b x2)) = Y i a
    simp only [sg1 hi ha, sg3 ha, sum_sub_distrib, dl, mul_ite, mul_zero, ite_smul, zero_smul, sum_ite_eq, mem_range, hi, if_true]
    --> ⊢ (1 / 2) • ((Ex n fun j b => (2 * T j i b a) • Phi) + (((2 * 1) • Sg n fun x1 x2 => T i x1 a x2) - ∑ x ∈ range 14, ∑ b ∈ range n, T x i a b • (Eo (14 + b) x) Phi) - ∑ x ∈ range n, ∑ k ∈ range 14, T i k x a • (Eo (14 + x) k) Phi) = Y i a
    rw [sum_comm (s := range n)]
    --> ⊢ (1 / 2) • (… - ∑ y ∈ range 14, ∑ x ∈ range n, T i y x a • (Eo (14 + x) y) Phi) = Y i a
    simp only [Y, Sg, Ex, smul_sum, ← sum_sub_distrib, ← sum_add_distrib, map_smul, Tt]
    --> ⊢ ∑ x ∈ range 14, ∑ x_1 ∈ range n, (1 / 2) • ((2 * T x i x_1 a) • (Eo (14 + x_1) x) Phi + ((2 * 1) • T i x a x_1 • (Eo (14 + x_1) x) Phi - T x i a x_1 • (Eo (14 + x_1) x) Phi) - T i x x_1 a • (Eo (14 + x_1) x) Phi) = ∑ x ∈ range 14, ∑ a_1 ∈ range n, (2 * T i x a a_1 - T i x a_1 a) • (Eo (14 + a_1) x) Phi
    refine vsum fun j _ => vsum fun b _ => ?_
    --> j : ℕ;  x✝¹ : j < 14;  b : ℕ;  x✝ : b < n
    --> ⊢ (1 / 2) • ((2 * T j i b a) • (Eo (14 + b) j) Phi + ((2 * 1) • T i j a b • (Eo (14 + b) j) Phi - T j i a b • (Eo (14 + b) j) Phi) - T i j b a • (Eo (14 + b) j) Phi) = (2 * T i j a b - T i j b a) • (Eo (14 + b) j) Phi
    rw [hT i j a b, hT i j b a]; /-> ⊢ (1 / 2) • ((2 * T i j a b) • (Eo (14 + b) j) Phi + (… - T i j b a • (Eo (14 + b) j) Phi) - T i j b a • (Eo (14 + b) j) Phi) = … -/ module
  have cm {i j} (hi : i < 14) (hj : j < 14) a b v : Eo (14 + a) i (Eo (14 + b) j v) = Eo (14 + b) j (Eo (14 + a) i v) := by
    rw [Eo_comm, dov hi, dvo hj]; /-> ⊢ (Eo (14 + b) j) ((Eo (14 + a) i) v) + 0 • (Eo (14 + a) j) v - 0 • (Eo (14 + b) i) v = (Eo (14 + b) j) ((Eo (14 + a) i) v) -/ simp
  have p2 {i j} (hi : i < 14) (hj : j < 14) : Eo i j (Psi n T) = (2 * dl i j) • Psi n T - ∑ a ∈ range n, Eo (14 + a) j (Z i a) := by
    have : Ex n (fun k b => Eo i j (Z k b)) = (2 * dl i j) • Ex n Z - ∑ a ∈ range n, Eo (14 + a) j (Z i a) := by
      simp only [Z, sg2 hi hj]; simp only [Ex, map_sub, map_smul, sum_sub_distrib, smul_sum]
      --> ⊢ ∑ x ∈ range 14, ∑ x_1 ∈ range n, (2 * dl i j) • (Eo (14 + x_1) x) (Sg n fun x1 x2 => T x x1 x_1 x2) - ∑ x ∈ range 14, ∑ x_1 ∈ range n, (Eo (14 + x_1) x) (∑ b ∈ range n, T x i x_1 b • (Eo (14 + b) j) Phi) = ∑ x ∈ range 14, ∑ x_1 ∈ range n, (2 * dl i j) • (Eo (14 + x_1) x) (Sg n fun x1 x2 => T x x1 x_1 x2) - ∑ x ∈ range n, (Eo (14 + x) j) (Sg n fun x1 x2 => T i x1 x x2)
      refine congrArg _ ?_
      --> ⊢ ∑ x ∈ range 14, ∑ x_1 ∈ range n, (Eo (14 + x_1) x) (∑ b ∈ range n, T x i x_1 b • (Eo (14 + b) j) Phi) = ∑ x ∈ range n, (Eo (14 + x) j) (Sg n fun x1 x2 => T i x1 x x2)
      simp only [Sg, Ex, map_sum, map_smul]; perm [2, 0, 1]
      --> ⊢ ∑ y ∈ range n, ∑ x ∈ range 14, ∑ x_1 ∈ range n, T x i x_1 y • (Eo (14 + x_1) x) ((Eo (14 + y) j) Phi) = ∑ x ∈ range n, ∑ x_1 ∈ range 14, ∑ x_2 ∈ range n, T i x_1 x x_2 • (Eo (14 + x) j) ((Eo (14 + x_2) x_1) Phi)
      exact vsum fun a _ => vsum fun k hk => vsum fun b _ => by rw [cm hk hj, hT]
    rw [Psi, map_add, map_smul, Eo_occ hi, ex2 hi hj, this]; /-> ⊢ (2 * dl i j) • Phi + (1 / 2) • ((2 * dl i j) • Ex n Z - … - ∑ b ∈ range n, (Eo (14 + b) j) (Sg n fun x1 x2 => T i x1 b x2)) = (2 * dl i j) • (Phi + (1 / 2) • Ex n fun i a => Sg n fun x1 x2 => T i x1 a x2) - ∑ a ∈ range n, (Eo (14 + a) j) (Z i a) -/ module
  have p3 {a b} (hb : b < n) : Eo (14 + a) (14 + b) (Psi n T) = ∑ i ∈ range 14, Eo (14 + a) i (Z i b) := by
    have : Ex n (fun k c => Eo (14 + a) (14 + b) (Z k c)) = ∑ i ∈ range 14, Eo (14 + a) i (Z i b) := by
      simp only [Z, sg3 hb]; simp only [Sg, Ex, map_sum, map_smul]; perm [2, 0, 1]
      --> ⊢ ∑ y ∈ range 14, ∑ x ∈ range 14, ∑ x_1 ∈ range n, T x y x_1 b • (Eo (14 + x_1) x) ((Eo (14 + a) y) Phi) = ∑ x ∈ range 14, ∑ x_1 ∈ range 14, ∑ x_2 ∈ range n, T x x_1 b x_2 • (Eo (14 + a) x) ((Eo (14 + x_2) x_1) Phi)
      exact vsum fun i hi => vsum fun k hk => vsum fun b _ => by rw [cm hk hi, hT]
    rw [Psi, map_add, map_smul, Eo_vir, ex3 hb, this]; /-> ⊢ 0 + (1 / 2) • (… + ∑ k ∈ range 14, (Eo (14 + a) k) (Sg n fun x1 x2 => T k x1 b x2)) = ∑ i ∈ range 14, (Eo (14 + a) i) (Z i b) -/ module
  rw [element_eq]
  --> ⊢ … ∧ (c * ((dot (2 * (14 + n))) (Psi n T)) (Psi n T) + S2 (14 + n) h fun p q => ((dot (2 * (14 + n))) (Psi n T)) ((Eo p q) (Psi n T))) + (S4 (14 + n) g fun p q r s => ((dot (2 * (14 + n))) (Psi n T)) ((Eo p q) ((Eo r s) (Psi n T))) - dl q r * ((dot (2 * (14 + n))) (Psi n T)) ((Eo p s) (Psi n T))) / 2 = …
  obtain ⟨D, hD⟩ : ∃ D, D = dot (2 * (14 + n)) := ⟨_, rfl⟩
  rw [← hD]
  --> ⊢ (D (Psi n T)) (Psi n T) = … ∧ (c * (D (Psi n T)) (Psi n T) + S2 (14 + n) h fun p q => (D (Psi n T)) ((Eo p q) (Psi n T))) + (S4 (14 + n) g fun p q r s => (D (Psi n T)) ((Eo p q) ((Eo r s) (Psi n T))) - dl q r * (D (Psi n T)) ((Eo p s) (Psi n T))) / 2 = cidE n T (cA n T) (cB n T) (cY n T) … ((D (Psi n T)) (Psi n T)) … … c h g + …
  have adj {p q} (hp : p < 14 + n) (hq : q < 14 + n) u v : D u (Eo p q v) = D (Eo q p u) v := hD ▸ Eo_adj hp hq u v
  have sy u v : D u v = D v u := hD ▸ dot_comm u v
  have one : D Phi Phi = 1 := by rw [hD, Phi, dot_basis (range_mono (by omega))]; /-> ⊢ basis (range 28) (range 28) = 1 -/ simp [basis]
  have dE u z : D u (Ex n z) = ∑ i ∈ range 14, ∑ a ∈ range n, D (Eo i (14 + a) u) (z i a) := by
    simp only [Ex, map_sum]; /-> ⊢ ∑ x ∈ range 14, ∑ x_1 ∈ range n, (D u) ((Eo (14 + x_1) x) (z x x_1)) = … -/ exact rsum fun i hi => rsum fun a ha => adj (by omega) (by omega) ..
  have z0 z : D Phi (Ex n z) = 0 := by simp [dE, Eo_vir]
  have z1 t : D (Sg n t) Phi = 0 := by rw [sy, Sg, z0]
  have pP : D (Psi n T) Phi = 1 := by rw [sy, Psi, map_add, map_smul, z0, one]; /-> ⊢ 1 + (1 / 2) • 0 = 1 -/ simp
  have s4 {i a} (hi : i < 14) (ha : a < n) t : D (Sg n t) (Eo (14 + a) i Phi) = 2 * t i a := by
    rw [adj (by omega) (by omega), sg1 hi ha]; /-> ⊢ (D ((2 * t i a) • Phi)) Phi = 2 * t i a -/ simp [one]
  have ss t t' : D (Sg n t) (Sg n t') = 2 * ∑ k ∈ range 14, ∑ c ∈ range n, t k c * t' k c := by
    simp only [mul_sum]
    --> ⊢ (D (Sg n t)) (Sg n t') = ∑ x ∈ range 14, ∑ i ∈ range n, 2 * (t x i * t' x i)
    exact (dE _ _).trans (rsum fun k hk => rsum fun c hc => by rw [sg1 hk hc]; simp [one]; /-> k : ℕ;  hk : k < 14;  c : ℕ;  hc : c < n  ⊢ t' k c * (2 * t k c) = 2 * (t k c * t' k c) -/ ring)
  have yz i a j b : D (Y i a) (Z j b) = cA n T i a j b := ss ..
  refine ⟨?_, ?_⟩
  --> ⊢ (D (Psi n T)) (Psi n T) = 1 + (∑ i ∈ range 14, ∑ a ∈ range n, cA n T i a i a) / 2
  · conv_lhs => arg 2; rw [Psi]
    --> ⊢ (D (Psi n T)) (Phi + (1 / 2) • Ex n fun i a => Sg n fun x1 x2 => T i x1 a x2) = …
    rw [map_add, pP, map_smul, dE, rsum fun i hi => rsum fun a ha => by rw [p1 hi ha, yz]]; simp only [smul_eq_mul]; /-> ⊢ 1 + 1 / 2 * ∑ i ∈ range 14, ∑ i_1 ∈ range n, cA n T i i_1 i i_1 = 1 + (∑ i ∈ range 14, ∑ i_1 ∈ range n, cA n T i i_1 i i_1) / 2 -/ ring
  generalize Psi n T = Ψ at *
  --> Ψ : Vec;  p1 : ∀ {i a : ℕ}, i < 14 → a < n → (Eo i (14 + a)) Ψ = Y i a
  --> p2 : ∀ {i j : ℕ}, i < 14 → j < 14 → (Eo i j) Ψ = (2 * dl i j) • Ψ - ∑ a ∈ range n, (Eo (14 + a) j) (Z i a)
  --> p3 : ∀ {a b : ℕ}, b < n → (Eo (14 + a) (14 + b)) Ψ = ∑ i ∈ range 14, (Eo (14 + a) i) (Z i b)
  --> pP : (D Ψ) Phi = 1
  --> ⊢ (c * (D Ψ) Ψ + S2 (14 + n) h fun p q => (D Ψ) ((Eo p q) Ψ)) + (S4 (14 + n) g fun p q r s => (D Ψ) ((Eo p q) ((Eo r s) Ψ)) - dl q r * (D Ψ) ((Eo p s) Ψ)) / 2 = cidE n T (cA n T) (cB n T) (cY n T) … ((D Ψ) Ψ) … … c h g + …
  have d1 {i a} (hi : i < 14) (ha : a < n) v : D Ψ (Eo (14 + a) i v) = D (Y i a) v := by rw [adj (by omega) (by omega), p1 hi ha]
  have d2 t : D Ψ (Sg n t) = 0 := (dE ..).trans (sum_eq_zero fun i hi => sum_eq_zero fun a ha => by
    --> t : ℕ → ℕ → ℝ;  i : ℕ;  hi : i ∈ range 14;  a : ℕ;  ha : a ∈ range n
    --> ⊢ (D ((Eo i (14 + a)) Ψ)) (t i a • Phi) = 0
    rw [p1 (mem_range.1 hi) (mem_range.1 ha), map_smul, z1]; /-> ⊢ t i a • 0 = 0 -/ simp)
  obtain ⟨γ, hγ⟩ : ∃ γ : ℕ → ℕ → ℝ, ∀ p q, D Ψ (Eo p q Ψ) = γ p q := ⟨_, fun _ _ => rfl⟩
  obtain ⟨G, hG⟩ : ∃ G : T4, ∀ p q r s, D Ψ (Eo p q (Eo r s Ψ)) - dl q r * γ p s = G p q r s := ⟨_, fun _ _ _ _ => rfl⟩
  simp only [hγ, hG]
  --> ⊢ (c * (D Ψ) Ψ + S2 (14 + n) h fun p q => γ p q) + (S4 (14 + n) g fun p q r s => G p q r s) / 2 = …
  have γs {p q} (hp : p < 14 + n) (hq : q < 14 + n) : γ p q = γ q p := by rw [← hγ, ← hγ, adj hp hq, sy]
  have dc p q : dl p q = dl q p := by simp [dl, eq_comm]
  have G1 p q r s : G p q r s = G r s p q := by rw [← hG, ← hG, Eo_comm, dc s p]; simp [hγ]; /-> ⊢ (D Ψ) ((Eo r s) ((Eo p q) Ψ)) + dl q r * γ p s - dl p s * γ r q - dl q r * γ p s = (D Ψ) ((Eo r s) ((Eo p q) Ψ)) - dl p s * γ r q -/ ring
  have G2 {p q r s} (hp : p < 14 + n) (hq : q < 14 + n) (hr : r < 14 + n) (hs : s < 14 + n) : G p q r s = G q p s r := by
    rw [G1 q, ← hG, ← hG, adj hp hq, adj hr hs, sy, dc, γs hp hs]
  have goo {i j} (hi : i < 14) (hj : j < 14) : γ i j = 2 * dl i j * D Ψ Ψ - ∑ a ∈ range n, cA n T j a i a := by
    rw [← hγ, p2 hi hj, map_sub, map_smul, map_sum]; /-> ⊢ (2 * dl i j) • (D Ψ) Ψ - ∑ x ∈ range n, (D Ψ) ((Eo (14 + x) j) (Z i x)) = … -/ exact congrArg _ (rsum fun a ha => by rw [d1 hj ha, yz])
  have gvv {a b} (ha : a < n) (hb : b < n) : γ (14 + a) (14 + b) = ∑ i ∈ range 14, cA n T i a i b := by
    rw [← hγ, p3 hb, map_sum]; /-> ⊢ ∑ x ∈ range 14, (D Ψ) ((Eo (14 + a) x) (Z x b)) = ∑ i ∈ range 14, cA n T i a i b -/ exact rsum fun i hi => by rw [d1 hi ha, yz]
  have gov {i a} (hi : i < 14) (ha : a < n) : γ i (14 + a) = 0 := by rw [← hγ, p1 hi ha, d2]
  have key {k l i a} (hk : k < 14) (hl : l < 14) (hi : i < 14) (ha : a < n) j b : D Ψ (Eo k l (Eo (14 + a) i (Z j b))) =
      2 * dl k l * cA n T i a j b - 2 * ∑ c ∈ range n, Tt T i l a c * T j k b c - dl k i * cA n T l a j b := by
    rw [Eo_comm, dov hl, zero_smul, add_zero, map_sub, map_smul, d1 hi ha, d1 hl ha, yz, sg2 hk hl, map_sub, map_smul, yz, map_sum, mul_sum]
    --> ⊢ (2 * dl k l) • cA n T i a j b - ∑ x ∈ range n, (D (Y i a)) (T j k b x • (Eo (14 + x) l) Phi) - dl k i • cA n T l a j b = 2 * dl k l * cA n T i a j b - ∑ i_1 ∈ range n, 2 * (Tt T i l a i_1 * T j k b i_1) - dl k i * cA n T l a j b
    exact congrArg (_ - · - _) (rsum fun c hc => by rw [map_smul, s4 hl hc, smul_eq_mul]; /-> c : ℕ;  hc : c < n  ⊢ T j k b c * (2 * Tt T i l a c) = 2 * (Tt T i l a c * T j k b c) -/ ring)
  have z2 {k l i a} (hk : k < 14) (hl : l < 14) (hi : i < 14) (ha : a < n) : G k l i (14 + a) = 0 := by
    rw [← hG, gov hk ha, p1 hi ha, sg2 hk hl, map_sub, map_smul, d2, map_sum, sum_eq_zero fun b hb => by rw [map_smul, d1 hl (mem_range.1 hb), z1]; simp]; /-> ⊢ (2 * dl k l) • 0 - 0 - dl l i * 0 = 0 -/ simp
  have z3 {b c i a} (hb : b < n) (hc : c < n) (hi : i < 14) (ha : a < n) : G (14 + b) (14 + c) i (14 + a) = 0 := by
    rw [← hG, dvo hi, p1 hi ha, sg3 hc, map_sum, sum_eq_zero fun k hk => by rw [map_smul, d1 (mem_range.1 hk) hb, z1]; simp]; /-> ⊢ 0 - 0 * γ (14 + b) (14 + a) = 0 -/ simp
  have e1 : S2 (14 + n) h γ = S2 14 h (fun i j => 2 * dl i j * D Ψ Ψ - ∑ a ∈ range n, cA n T j a i a) +
      S2 n (fun a b => h (14 + a) (14 + b)) fun a b => ∑ i ∈ range 14, cA n T i a i b := by
    simp only [S2, sum_range_add]
    refine congrArg₂ _ (rsum fun i hi => ?_) (rsum fun a ha => ?_)
    --> i : ℕ;  hi : i < 14
    --> ⊢ ∑ q ∈ range 14, h i q * γ i q + ∑ x ∈ range n, h i (14 + x) * γ i (14 + x) = ∑ x ∈ range 14, h i x * (2 * dl i x * (D Ψ) Ψ - ∑ a ∈ range n, cA n T x a i a)
    · rw [sum_eq_zero (s := range n) fun a ha => by rw [gov hi (mem_range.1 ha), mul_zero], add_zero]; /-> ⊢ ∑ q ∈ range 14, h i q * γ i q = ∑ x ∈ range 14, h i x * (2 * dl i x * (D Ψ) Ψ - ∑ a ∈ range n, cA n T x a i a) -/ exact rsum fun j hj => by rw [goo hi hj]
    --> a : ℕ;  ha : a < n
    --> ⊢ ∑ q ∈ range 14, h (14 + a) q * γ (14 + a) q + ∑ x ∈ range n, h (14 + a) (14 + x) * γ (14 + a) (14 + x) = ∑ x ∈ range n, h (14 + a) (14 + x) * ∑ i ∈ range 14, cA n T i a i x
    · rw [sum_eq_zero (s := range 14) fun i hi => by have := mem_range.1 hi; rw [γs (by omega) (by omega), gov this ha, mul_zero], zero_add]
      --> ⊢ ∑ x ∈ range n, h (14 + a) (14 + x) * γ (14 + a) (14 + x) = ∑ x ∈ range n, h (14 + a) (14 + x) * ∑ i ∈ range 14, cA n T i a i x
      exact rsum fun b hb => by rw [gvv ha hb]
  let P (F : ℕ → ℕ → ℝ) := ∑ i ∈ range 14, ∑ a ∈ range n, (F i (14 + a) + F (14 + a) i)
  have sp (F : ℕ → ℕ → ℝ) : ∑ p ∈ range (14 + n), ∑ q ∈ range (14 + n), F p q = ∑ i ∈ range 14, ∑ j ∈ range 14, F i j + ∑ a ∈ range n, ∑ b ∈ range n, F (14 + a) (14 + b) + P F := by
    simp only [P, sum_range_add, sum_add_distrib]; rw [sum_comm (s := range n) (t := range 14)]; /-> ⊢ ∑ x ∈ range 14, ∑ q ∈ range 14, F x q + ∑ y ∈ range 14, ∑ x ∈ range n, F (14 + x) y + (∑ x ∈ range 14, ∑ x_1 ∈ range n, F x (14 + x_1) + ∑ x ∈ range n, ∑ x_1 ∈ range n, F (14 + x) (14 + x_1)) = ∑ x ∈ range 14, ∑ q ∈ range 14, F x q + ∑ x ∈ range n, ∑ x_1 ∈ range n, F (14 + x) (14 + x_1) + (∑ x ∈ range 14, ∑ x_1 ∈ range n, F x (14 + x_1) + ∑ x ∈ range 14, ∑ x_1 ∈ range n, F (14 + x_1) x) -/ ring
  have zz {m k : ℕ} {F : ℕ → ℕ → ℝ} (h : ∀ i < m, ∀ a < k, F i a = 0) : ∑ i ∈ range m, ∑ a ∈ range k, F i a = 0 :=
    sum_eq_zero fun i hi => sum_eq_zero fun a ha => h i (mem_range.1 hi) a (mem_range.1 ha)
  have e2 : S4 (14 + n) g G = ∑ i ∈ range 14, ∑ j ∈ range 14, (∑ k ∈ range 14, ∑ l ∈ range 14, g i j k l * G i j k l + ∑ a ∈ range n, ∑ b ∈ range n, g i j (14 + a) (14 + b) * G i j (14 + a) (14 + b)) +
      ∑ a ∈ range n, ∑ b ∈ range n, (∑ i ∈ range 14, ∑ j ∈ range 14, g i j (14 + a) (14 + b) * G i j (14 + a) (14 + b) +
        ∑ c ∈ range n, ∑ d ∈ range n, g (14 + a) (14 + b) (14 + c) (14 + d) * G (14 + a) (14 + b) (14 + c) (14 + d)) +
      ∑ i ∈ range 14, ∑ a ∈ range n, ∑ j ∈ range 14, ∑ b ∈ range n, 2 * (g i (14 + a) j (14 + b) * (G (14 + a) i j (14 + b) + G i (14 + a) j (14 + b))) := by
    rw [S4, sp]
    --> ⊢ (∑ i ∈ range 14, ∑ j ∈ range 14, ∑ r ∈ range (14 + n), ∑ s ∈ range (14 + n), g i j r s * G i j r s + ∑ a ∈ range n, ∑ b ∈ range n, ∑ r ∈ range (14 + n), ∑ s ∈ range (14 + n), g (14 + a) (14 + b) r s * G (14 + a) (14 + b) r s + P fun p q => ∑ r ∈ range (14 + n), ∑ s ∈ range (14 + n), g p q r s * G p q r s) = …
    refine congrArg₂ _ (congrArg₂ _ (rsum fun i hi => rsum fun j hj => ?_) (rsum fun a ha => rsum fun b hb => ?_)) (rsum fun i hi => rsum fun a ha => ?_)
    --> i : ℕ;  hi : i < 14;  j : ℕ;  hj : j < 14
    --> ⊢ ∑ r ∈ range (14 + n), ∑ s ∈ range (14 + n), g i j r s * G i j r s = ∑ k ∈ range 14, ∑ l ∈ range 14, g i j k l * G i j k l + ∑ a ∈ range n, ∑ b ∈ range n, g i j (14 + a) (14 + b) * G i j (14 + a) (14 + b)
    · rw [sp, add_eq_left]
      --> ⊢ (P fun r s => g i j r s * G i j r s) = 0
      exact zz fun k hk a ha => by dsimp only; rw [G2 (r := 14 + a) (by omega) (by omega) (by omega) (by omega), z2 hi hj hk ha, z2 hj hi hk ha]; /-> k : ℕ;  hk : k < 14;  a : ℕ;  ha : a < n  ⊢ g i j k (14 + a) * 0 + g i j (14 + a) k * 0 = 0 -/ simp
    --> a : ℕ;  ha : a < n;  b : ℕ;  hb : b < n
    --> ⊢ ∑ r ∈ range (14 + n), ∑ s ∈ range (14 + n), g (14 + a) (14 + b) r s * G (14 + a) (14 + b) r s = ∑ i ∈ range 14, ∑ j ∈ range 14, g i j (14 + a) (14 + b) * G i j (14 + a) (14 + b) + ∑ c ∈ range n, ∑ d ∈ range n, g (14 + a) (14 + b) (14 + c) (14 + d) * G (14 + a) (14 + b) (14 + c) (14 + d)
    · rw [sp, show (P fun r s => g (14 + a) (14 + b) r s * G (14 + a) (14 + b) r s) = 0 from zz fun k hk c hc => by dsimp only; rw [G2 (r := 14 + c) (by omega) (by omega) (by omega) (by omega), z3 ha hb hk hc, z3 hb ha hk hc]; simp, add_zero]
      --> ⊢ ∑ i ∈ range 14, ∑ j ∈ range 14, g (14 + a) (14 + b) i j * G (14 + a) (14 + b) i j + ∑ a_1 ∈ range n, ∑ b_1 ∈ range n, g (14 + a) (14 + b) (14 + a_1) (14 + b_1) * G (14 + a) (14 + b) (14 + a_1) (14 + b_1) = …
      exact congrArg (· + _) (rsum fun i _ => rsum fun j _ => by rw [g2, G1])
    --> i : ℕ;  hi : i < 14;  a : ℕ;  ha : a < n
    --> ⊢ (fun p q => …) i (14 + a) + (fun p q => ∑ r ∈ range (14 + n), ∑ s ∈ range (14 + n), g p q r s * G p q r s) (14 + a) i = …
    · dsimp only
      --> ⊢ ∑ r ∈ range (14 + n), ∑ s ∈ range (14 + n), g i (14 + a) r s * G i (14 + a) r s + ∑ r ∈ range (14 + n), ∑ s ∈ range (14 + n), g (14 + a) i r s * G (14 + a) i r s = …
      rw [sp, sp, zz (m := 14) fun k hk l hl => by rw [G1, z2 hk hl hi ha, mul_zero], zz (m := n) fun k hk l hl => by rw [G1, z3 hk hl hi ha, mul_zero],
        zz (m := 14) (k := 14) fun k hk l hl => by rw [G2 (by omega) (by omega) (by omega) (by omega), G1, z2 hl hk hi ha, mul_zero],
        zz (m := n) fun k hk l hl => by rw [G2 (by omega) (by omega) (by omega) (by omega), G1, z3 hl hk hi ha, mul_zero]]
      --> ⊢ (0 + 0 + P fun r s => g i (14 + a) r s * G i (14 + a) r s) + (0 + 0 + P fun r s => g (14 + a) i r s * G (14 + a) i r s) = …
      simp only [P, zero_add, ← sum_add_distrib]
      --> ⊢ ∑ x ∈ range 14, ∑ x_1 ∈ range n, (g i (14 + a) x (14 + x_1) * G i (14 + a) x (14 + x_1) + g i (14 + a) (14 + x_1) x * G i (14 + a) (14 + x_1) x + (g (14 + a) i x (14 + x_1) * G (14 + a) i x (14 + x_1) + g (14 + a) i (14 + x_1) x * G (14 + a) i (14 + x_1) x)) = …
      refine rsum fun j hj => rsum fun b hb => ?_
      --> j : ℕ;  hj : j < 14;  b : ℕ;  hb : b < n
      --> ⊢ g i (14 + a) j (14 + b) * G i (14 + a) j (14 + b) + g i (14 + a) (14 + b) j * G i (14 + a) (14 + b) j + (g (14 + a) i j (14 + b) * G (14 + a) i j (14 + b) + g (14 + a) i (14 + b) j * G (14 + a) i (14 + b) j) = …
      rw [G2 (p := i) (r := 14 + b) (by omega) (by omega) (by omega) (by omega), G2 (p := 14 + a) (r := 14 + b) (by omega) (by omega) (by omega) (by omega),
        g1 (14 + a) i, g1 (14 + a) i, g2 i (14 + a) (14 + b), g1 (14 + b), g2 j]; /-> ⊢ … + g i (14 + a) j (14 + b) * G (14 + a) i j (14 + b) + (g i (14 + a) j (14 + b) * G (14 + a) i j (14 + b) + g i (14 + a) j (14 + b) * G i (14 + a) j (14 + b)) = … -/ ring
  have f1 : ∑ i ∈ range 14, ∑ j ∈ range 14, ∑ k ∈ range 14, ∑ l ∈ range 14, g i j k l * G i j k l = _ :=
    S4_congr (V' := g) (D' := fun k l i j => 2 * dl i j * (2 * dl k l * D Ψ Ψ - ∑ a ∈ range n, cA n T l a k a) - dl l i * (2 * dl k j * D Ψ Ψ - ∑ a ∈ range n, cA n T j a k a) -
      2 * dl k l * ∑ a ∈ range n, cA n T j a i a + dl k j * ∑ a ∈ range n, cA n T l a i a + 2 * ∑ a ∈ range n, ∑ b ∈ range n, Tt T j l a b * T i k a b) fun k hk l hl i hi j hj => by
    --> k : ℕ;  hk : k < 14;  l : ℕ;  hl : l < 14;  i : ℕ;  hi : i < 14;  j : ℕ;  hj : j < 14
    --> ⊢ g k l i j * G k l i j = g k l i j * (2 * dl i j * (2 * dl k l * (D Ψ) Ψ - ∑ a ∈ range n, cA n T l a k a) - dl l i * (2 * dl k j * (D Ψ) Ψ - ∑ a ∈ range n, cA n T j a k a) - 2 * dl k l * ∑ a ∈ range n, cA n T j a i a + dl k j * ∑ a ∈ range n, cA n T l a i a + …)
    rw [← hG, p2 hi hj]; simp only [map_sub, map_smul, map_sum, hγ]
    --> ⊢ g k l i j * ((2 * dl i j) • γ k l - ∑ x ∈ range n, (D Ψ) ((Eo k l) ((Eo (14 + x) j) (Z i x))) - dl l i * γ k j) = …
    rw [rsum fun a ha => key hk hl hj ha i a, goo hk hl, goo hk hj]; simp only [sum_sub_distrib, ← mul_sum, smul_eq_mul]; ring
  --> f1 : ∑ i ∈ range 14, ∑ j ∈ range 14, ∑ k ∈ range 14, ∑ l ∈ range 14, g i j k l * G i j k l = S4 14 g fun k l i j => 2 * dl i j * (2 * dl k l * (D Ψ) Ψ - ∑ a ∈ range n, cA n T l a k a) - dl l i * (2 * dl k j * (D Ψ) Ψ - ∑ a ∈ range n, cA n T j a k a) - 2 * dl k l * ∑ a ∈ range n, cA n T j a i a + dl k j * ∑ a ∈ range n, cA n T l a i a + 2 * ∑ a ∈ range n, ∑ b ∈ range n, Tt T j l a b * T i k a b
  have f2 : ∑ i ∈ range 14, ∑ j ∈ range 14, ∑ a ∈ range n, ∑ b ∈ range n, g i j (14 + a) (14 + b) * G i j (14 + a) (14 + b) =
      ∑ i ∈ range 14, ∑ j ∈ range 14, ∑ a ∈ range n, ∑ b ∈ range n, g i j (14 + a) (14 + b) * (2 * dl i j * ∑ i ∈ range 14, cA n T i a i b - cB n T j a i b - cA n T j a i b) :=
    rsum fun i hi => rsum fun j hj => rsum fun a ha => rsum fun b hb => by
      --> i : ℕ;  hi : i < 14;  j : ℕ;  hj : j < 14;  a : ℕ;  ha : a < n;  b : ℕ;  hb : b < n
      --> ⊢ g i j (14 + a) (14 + b) * G i j (14 + a) (14 + b) = g i j (14 + a) (14 + b) * (2 * dl i j * ∑ i ∈ range 14, cA n T i a i b - cB n T j a i b - cA n T j a i b)
      rw [← hG, p3 hb, map_sum, map_sum, rsum fun k hk => key hi hj hk ha k b, dov hj]; simp only [sum_sub_distrib, ← mul_sum, dsum hi, cB]; /-> ⊢ g i j (14 + a) (14 + b) * (… - 2 * ∑ i_1 ∈ range 14, ∑ c ∈ range n, Tt T i_1 j a c * T i_1 i b c - cA n T j a i b - 0 * γ i (14 + b)) = g i j (14 + a) (14 + b) * (2 * dl i j * ∑ i ∈ range 14, cA n T i a i b - 2 * ∑ i_1 ∈ range 14, ∑ c ∈ range n, Tt T i_1 j a c * T i_1 i b c - cA n T j a i b) -/ ring
  have f3 : ∑ a ∈ range n, ∑ b ∈ range n, ∑ i ∈ range 14, ∑ j ∈ range 14, g i j (14 + a) (14 + b) * G i j (14 + a) (14 + b) = _ := Eq.trans (by perm [2, 3, 0, 1]; rfl) f2
  --> f3 : ∑ a ∈ range n, ∑ b ∈ range n, ∑ i ∈ range 14, ∑ j ∈ range 14, g i j (14 + a) (14 + b) * G i j (14 + a) (14 + b) = ∑ i ∈ range 14, ∑ j ∈ range 14, ∑ a ∈ range n, ∑ b ∈ range n, g i j (14 + a) (14 + b) * (2 * dl i j * ∑ i ∈ range 14, cA n T i a i b - cB n T j a i b - cA n T j a i b)
  have f4 : ∑ a ∈ range n, ∑ b ∈ range n, ∑ c ∈ range n, ∑ d ∈ range n, g (14 + a) (14 + b) (14 + c) (14 + d) * G (14 + a) (14 + b) (14 + c) (14 + d) =
      2 * ∑ i ∈ range 14, ∑ j ∈ range 14, S4 n (fun a b c d => Tt T i j a b * T i j c d) fun a b c d => g (14 + a) (14 + c) (14 + b) (14 + d) := by
    symm; simp only [S4, mul_sum]; perm [2, 4, 3, 5, 0, 1]
    --> ⊢ ∑ x ∈ range n, ∑ x_1 ∈ range n, ∑ x_2 ∈ range n, ∑ y ∈ range n, ∑ x_3 ∈ range 14, ∑ x_4 ∈ range 14, 2 * (Tt T x_3 x_4 x x_2 * T x_3 x_4 x_1 y * g (14 + x) (14 + x_1) (14 + x_2) (14 + y)) = …
    refine rsum fun a ha => rsum fun b hb => rsum fun c hc => rsum fun d hd => ?_
    --> a : ℕ;  ha : a < n;  b : ℕ;  hb : b < n;  c : ℕ;  hc : c < n;  d : ℕ;  hd : d < n
    --> ⊢ ∑ x ∈ range 14, ∑ x_1 ∈ range 14, 2 * (Tt T x x_1 a c * T x x_1 b d * …) = g (14 + a) (14 + b) (14 + c) (14 + d) * …
    rw [G1, ← hG, p3 hb, gvv hc hb, map_sum, map_sum, mul_sum, ← sum_sub_distrib, mul_sum]
    --> ⊢ … = ∑ i ∈ range 14, … * ((D Ψ) ((Eo (14 + c) (14 + d)) ((Eo (14 + a) i) (Z i b))) - dl (14 + d) (14 + a) * cA n T i c i b)
    refine rsum fun i hi => ?_
    --> i : ℕ;  hi : i < 14  ⊢ ∑ x ∈ range 14, 2 * (Tt T i x a c * T i x b d * …) = …
    rw [Eo_comm, dvo hi, zero_smul, sub_zero, map_add, map_smul, d1 hi ha, d1 hi hc, yz, smul_eq_mul, add_sub_cancel_right, sg3 hd, map_sum, mul_sum]
    --> ⊢ … = ∑ i_1 ∈ range 14, … * (D (Y i a)) (T i i_1 b d • (Eo (14 + c) i_1) Phi)
    exact rsum fun j hj => by rw [map_smul, s4 hj hc, smul_eq_mul]; /-> j : ℕ;  hj : j < 14  ⊢ 2 * (Tt T i j a c * T i j b d * …) = … * (T i j b d * (2 * Tt T i j a c)) -/ ring
  have f5 : ∑ i ∈ range 14, ∑ a ∈ range n, ∑ j ∈ range 14, ∑ b ∈ range n, 2 * (g i (14 + a) j (14 + b) * (G (14 + a) i j (14 + b) + G i (14 + a) j (14 + b))) =
      2 * ∑ i ∈ range 14, ∑ j ∈ range 14, ∑ a ∈ range n, ∑ b ∈ range n, g i (14 + a) j (14 + b) * (cY n T i a j b - dl i j * ∑ i ∈ range 14, cA n T i a i b + 2 * Tt T j i b a) := by
    simp only [mul_sum _ _ (2 : ℝ)]; perm [0, 2, 1, 3]
    --> ⊢ ∑ x ∈ range 14, ∑ y ∈ range 14, ∑ x_1 ∈ range n, ∑ b ∈ range n, 2 * (g x (14 + x_1) y (14 + b) * (G (14 + x_1) x y (14 + b) + G x (14 + x_1) y (14 + b))) = ∑ x ∈ range 14, ∑ x_1 ∈ range 14, ∑ x_2 ∈ range n, ∑ i ∈ range n, 2 * (g x (14 + x_2) x_1 (14 + i) * (cY n T x x_2 x_1 i - dl x x_1 * ∑ i_1 ∈ range 14, cA n T i_1 x_2 i_1 i + 2 * Tt T x_1 x i x_2))
    refine rsum fun i hi => rsum fun j hj => rsum fun a ha => rsum fun b hb => ?_
    --> i : ℕ;  hi : i < 14;  j : ℕ;  hj : j < 14;  a : ℕ;  ha : a < n;  b : ℕ;  hb : b < n
    --> ⊢ 2 * (g i (14 + a) j (14 + b) * (G (14 + a) i j (14 + b) + G i (14 + a) j (14 + b))) = 2 * (g i (14 + a) j (14 + b) * (cY n T i a j b - dl i j * ∑ i ∈ range 14, cA n T i a i b + 2 * Tt T j i b a))
    rw [← hG, ← hG, p1 hj hb, d1 hi ha, gvv ha hb, dvo hj, sg1 hi ha, map_smul, pP, ss, cY, smul_eq_mul]; /-> ⊢ 2 * (g i (14 + a) j (14 + b) * (2 * ∑ k ∈ range 14, ∑ c ∈ range n, Tt T i k a c * Tt T j k b c - … + (2 * Tt T j i b a * 1 - 0 * γ i (14 + b)))) = 2 * (g i (14 + a) j (14 + b) * (2 * ∑ k ∈ range 14, ∑ c ∈ range n, Tt T i k a c * Tt T j k b c - dl i j * ∑ i ∈ range 14, cA n T i a i b + 2 * Tt T j i b a)) -/ ring
  rw [e1, e2]; simp only [cidE, sum_add_distrib]
  rw [f1, f2, f3, f4, f5]; ring

end Z
end
end

-- Module Up
def Up.Facts : Prop :=
  (∀ «a» : ℕ, «a» < (Numerics.«un») → ((0 : ℝ) < (Numerics.«rA» (Numerics.«ur» «a»)))) ∧
  (((0 : ℕ) < (Numerics.«wm1»)) ∧ (((Numerics.«ws1» (0 : ℕ)) = (0 : ℝ)) ∧ ((∀ «k» : ℕ, «k» < (Numerics.«wn») → ((0 : ℝ) ≤ (Numerics.«wa» «k»))) ∧ ((∑ «k» ∈ Finset.range (Numerics.«wn»), … (the rest restates the numerics in Lean)
section
noncomputable section
namespace Z
open Finset QM Real Numerics

def ug (a : ℕ) : Space → ℝ := gto (rA (ur a)) (cen (rC (ur a))) (lv (ul a))
def uf (i : ℕ) : Space → ℝ := lc un (uU i) ug
def vup (x : Space) : ℝ := ∑ n ∈ range 5, ∑ k ∈ range wn, -nZ n * wc k * gs (wa k) (cen n) x
def II (a b c d : Space → ℝ) : ℝ := inter u_ker (a * b) (c * d)

section
variable (h : Up.Facts) (g : HU.Facts)
include h
theorem ug_t : ∀ a < un, Trial (ug a) := fun a ha => trial_gto (h.1 a ha)
theorem ug_r : ∀ a < un, Rapid (ug a) := fun a ha => (ug_t h a ha).rapid

theorem vup_ge {x : Space} (hx : ∀ n < 5, x ≠ cen n) : vnuc x ≤ vup x := by
  obtain ⟨-, ⟨hn, h0, ha, ht⟩, hc, -⟩ := h
  --> hn : 0 < wm1;  h0 : ws1 0 = 0;  ha : ∀ k < wn, 0 ≤ wa k
  --> ht : (∑ k ∈ range wn, if wa k = 0 then wc k else max (wc k) 0 * rexp (-wa k * ws1 wm1)) ≤ 0
  --> hc : ∀ i < wm1, 0 < ws1 i + ws1 (i + 1) ∧ ∀ j < 2, 0 ≤ wl1 ((ws1 i + ws1 (i + 1)) / 2) (ws1 (i + j))
  have k s (hs : 0 < s) : gsum wn wc wa s ≤ yuk √s := by
    rcases le_total s (ws1 wm1) with l | l
    --> l : s ≤ ws1 wm1
    · obtain ⟨i, hi, t, t0, t1, e⟩ := mesh ws1 hn (h0.trans_le hs.le) l
      --> i : ℕ;  hi : i < wm1;  t : ℝ;  t0 : 0 ≤ t;  t1 : t ≤ 1;  e : s = (1 - t) * ws1 i + t * ws1 (i + 1)
      obtain ⟨p, c⟩ := hc i hi
      --> p : 0 < ws1 i + ws1 (i + 1);  c : ∀ j < 2, 0 ≤ wl1 ((ws1 i + ws1 (i + 1)) / 2) (ws1 (i + j))
      have a := mul_nonneg (sub_nonneg.2 t1) (c 0 two_pos); have b := mul_nonneg t0 (c 1 one_lt_two)
      --> a : 0 ≤ (1 - t) * wl1 ((ws1 i + ws1 (i + 1)) / 2) (ws1 (i + 0))
      --> b : 0 ≤ t * wl1 ((ws1 i + ws1 (i + 1)) / 2) (ws1 (i + 1))
      simp only [Nat.add_zero, wl1] at a b
      --> b : 0 ≤ t * (yuk √((ws1 i + ws1 (i + 1)) / 2) * (1 - ylam ((ws1 i + ws1 (i + 1)) / 2) * (ws1 (i + 1) - (ws1 i + ws1 (i + 1)) / 2)) + ∑ k ∈ range wn, glow (-wc k) (wa k) ((ws1 i + ws1 (i + 1)) / 2) (ws1 (i + 1)))
      --> a : 0 ≤ (1 - t) * (yuk √((ws1 i + ws1 (i + 1)) / 2) * (1 - ylam ((ws1 i + ws1 (i + 1)) / 2) * (ws1 i - (ws1 i + ws1 (i + 1)) / 2)) + ∑ x ∈ range wn, glow (-wc x) (wa x) ((ws1 i + ws1 (i + 1)) / 2) (ws1 i))
      have p := half_pos p
      --> p : 0 < (ws1 i + ws1 (i + 1)) / 2
      generalize (ws1 i + ws1 (i + 1)) / 2 = m at a b p
      --> m : ℝ
      --> a : 0 ≤ (1 - t) * (yuk √m * (1 - ylam m * (ws1 i - m)) + ∑ x ∈ range wn, glow (-wc x) (wa x) m (ws1 i))
      --> b : 0 ≤ t * (yuk √m * (1 - ylam m * (ws1 (i + 1) - m)) + ∑ k ∈ range wn, glow (-wc k) (wa k) m (ws1 (i + 1)))
      --> p : 0 < m
      have g := gsum_le t0 t1 wn (-wc ·) wa m (ws1 i) (ws1 (i + 1))
      --> g : (1 - t) * ∑ k ∈ range wn, glow (-wc k) (wa k) m (ws1 i) + t * ∑ k ∈ range wn, glow (-wc k) (wa k) m (ws1 (i + 1)) ≤ gsum wn (fun x => -wc x) wa ((1 - t) * ws1 i + t * ws1 (i + 1))
      rw [← e, show gsum wn (-wc ·) wa s = -gsum wn wc wa s by simp only [gsum, ← sum_neg_distrib, neg_mul]] at g
      --> g : … ≤ -gsum wn wc wa s
      have y := (mul_le_mul_of_nonneg_left (add_one_le_exp _) (yuk_nonneg (sqrt_nonneg m))).trans (yuk_tan p hs)
      --> y : yuk √m * (-(ylam m * (s - m)) + 1) ≤ yuk √s
      generalize yuk √s = Y at y; generalize gsum wn wc wa s = W at g
      --> Y : ℝ;  y : yuk √m * (-(ylam m * (s - m)) + 1) ≤ Y;  W : ℝ
      --> g : (1 - t) * ∑ k ∈ range wn, glow (-wc k) (wa k) m (ws1 i) + t * ∑ k ∈ range wn, glow (-wc k) (wa k) m (ws1 (i + 1)) ≤ -W
      --> ⊢ W ≤ Y
      rw [e] at y; /-> y : yuk √m * (-(ylam m * ((1 - t) * ws1 i + t * ws1 (i + 1) - m)) + 1) ≤ Y -/ linarith only [a, b, g, y]
    --> l : ws1 wm1 ≤ s
    · refine le_trans (rle fun k hk => ?_) (ht.trans (yuk_nonneg (sqrt_nonneg _)))
      --> k : ℕ;  hk : k < wn
      --> ⊢ wc k * rexp (-wa k * s) ≤ if wa k = 0 then wc k else max (wc k) 0 * rexp (-wa k * ws1 wm1)
      split_ifs with e
      --> e : wa k = 0  ⊢ wc k * rexp (-wa k * s) ≤ wc k
      · simp [e]
      --> e : ¬wa k = 0  ⊢ wc k * rexp (-wa k * s) ≤ max (wc k) 0 * rexp (-wa k * ws1 wm1)
      · exact mul_le_mul (le_max_left ..) (exp_le_exp.2 (by nlinarith [ha k hk])) (exp_pos _).le (le_max_right ..)
  rw [vnuc, ← sum_neg_distrib]
  --> ⊢ ∑ x_1 ∈ range 5, -(nZ x_1 * yuk ‖x - cen x_1‖) ≤ vup x
  refine rle fun n hn => ?_
  --> n : ℕ;  hn : n < 5  ⊢ -(nZ n * yuk ‖x - cen n‖) ≤ ∑ k ∈ range wn, -nZ n * wc k * gs (wa k) (cen n) x
  have := mul_le_mul_of_nonneg_left (k _ (pow_pos (norm_sub_pos_iff.2 (hx n hn)) 2)) (show 0 ≤ nZ n by unfold nZ; /-> ⊢ 0 ≤ if n = 0 then 8 else if n = 1 then 5 else if n = 2 then 13 else 1 -/ split_ifs <;> norm_num)
  --> this : nZ n * gsum wn wc wa (‖x - cen n‖ ^ 2) ≤ nZ n * yuk √(‖x - cen n‖ ^ 2)
  rw [sqrt_sq (norm_nonneg _)] at this
  --> this : nZ n * gsum wn wc wa (‖x - cen n‖ ^ 2) ≤ nZ n * yuk ‖x - cen n‖
  simp only [mul_assoc, ← mul_sum]; rw [neg_mul]; /-> ⊢ -(nZ n * yuk ‖x - cen n‖) ≤ -(nZ n * ∑ i ∈ range wn, wc i * gs (wa i) (cen n) x) -/ exact neg_le_neg this

include g
theorem ker_ge {x : Space} (hx : x ≠ 0) : yuk ‖x‖ ≤ u_ker x := by
  obtain ⟨-, -, -, ⟨hn, h0, hs, ht, p⟩, hc, -⟩ := h
  --> hn : 0 < wm2;  h0 : ws2 0 = 0;  hs : ∀ k < u_kn, u_ka k = 0 ∨ u_kc k ≤ 0
  --> ht : 0 ≤ ∑ k ∈ range u_kn, u_kc k * rexp (-u_ka k * ws2 wm2 ^ 2);  p : 0 ≤ ws2 wm2
  --> hc : ∀ i < wm2, 0 ≤ ws2 i ∧ ws2 i ≤ ws2 (i + 1) ∧ (rexp (-0.16 * ws2 (i + 1)) - 1) / ws2 (i + 1) ≤ ∑ k ∈ range u_kn, u_kc k * rexp (-u_ka k * ws2 i ^ 2)
  have hr := norm_pos_iff.2 hx
  --> hr : 0 < ‖x‖
  unfold u_ker kern; generalize ‖x‖ = r at hr
  --> r : ℝ;  hr : 0 < r  ⊢ yuk r ≤ 1 / r + ∑ k ∈ range u_kn, u_kc k * rexp (-u_ka k * r ^ 2)
  have mono q (p : 0 ≤ q) (l : q ≤ r) : ∑ k ∈ range u_kn, u_kc k * exp (-u_ka k * q ^ 2) ≤ ∑ k ∈ range u_kn, u_kc k * exp (-u_ka k * r ^ 2) := rle fun k hk => by
    --> q : ℝ;  p : 0 ≤ q;  l : q ≤ r;  k : ℕ;  hk : k < u_kn
    --> ⊢ u_kc k * rexp (-u_ka k * q ^ 2) ≤ u_kc k * rexp (-u_ka k * r ^ 2)
    rcases hs k hk with e | e
    --> e : u_ka k = 0
    · simp [e]
    --> e : u_kc k ≤ 0
    · exact mul_le_mul_of_nonpos_left (exp_le_exp.2 (mul_le_mul_of_nonpos_left (by gcongr) (neg_nonpos.2 (g.1 k hk)))) e
  rw [← sub_le_iff_le_add', yuk, ← sub_div]
  --> ⊢ (rexp (-0.16 * r) - 1) / r ≤ ∑ k ∈ range u_kn, u_kc k * rexp (-u_ka k * r ^ 2)
  rcases le_total r (ws2 wm2) with l | l
  --> l : r ≤ ws2 wm2
  · obtain ⟨i, hi, t, t0, t1, e⟩ := mesh ws2 hn (h0.trans_le hr.le) l
    --> i : ℕ;  hi : i < wm2;  t : ℝ;  t0 : 0 ≤ t;  t1 : t ≤ 1;  e : r = (1 - t) * ws2 i + t * ws2 (i + 1)
    obtain ⟨p0, p1, c⟩ := hc i hi
    --> p0 : 0 ≤ ws2 i;  p1 : ws2 i ≤ ws2 (i + 1)
    --> c : (rexp (-0.16 * ws2 (i + 1)) - 1) / ws2 (i + 1) ≤ ∑ k ∈ range u_kn, u_kc k * rexp (-u_ka k * ws2 i ^ 2)
    have l1 : r ≤ ws2 (i + 1) := by rw [e]; /-> ⊢ (1 - t) * ws2 i + t * ws2 (i + 1) ≤ ws2 (i + 1) -/ nlinarith only [t1, p1]
    refine le_trans ?_ (c.trans (mono _ p0 (by rw [e]; /-> ⊢ ws2 i ≤ (1 - t) * ws2 i + t * ws2 (i + 1) -/ nlinarith only [t0, p1])))
    --> ⊢ (rexp (-0.16 * r) - 1) / r ≤ (rexp (-0.16 * ws2 (i + 1)) - 1) / ws2 (i + 1)
    generalize ws2 (i + 1) = R at l1
    --> R : ℝ;  l1 : r ≤ R  ⊢ (rexp (-0.16 * r) - 1) / r ≤ (rexp (-0.16 * R) - 1) / R
    have hR := hr.trans_le l1
    --> hR : 0 < R
    have := exp_chord (div_pos hr hR).le ((div_le_one hR).2 l1) 0 (-0.16 * R)
    --> this : rexp ((1 - r / R) * 0 + r / R * (-0.16 * R)) ≤ (1 - r / R) * rexp 0 + r / R * rexp (-0.16 * R)
    rw [show (1 - r / R) * 0 + r / R * (-0.16 * R) = -0.16 * r by field_simp; ring, exp_zero] at this
    --> this : rexp (-0.16 * r) ≤ (1 - r / R) * 1 + r / R * rexp (-0.16 * R)
    rw [div_le_iff₀ hr]; /-> ⊢ rexp (-0.16 * r) - 1 ≤ (rexp (-0.16 * R) - 1) / R * r -/ exact (sub_le_sub_right this 1).trans_eq (by ring)
  --> l : ws2 wm2 ≤ r
  · exact (div_nonpos_of_nonpos_of_nonneg (sub_nonpos.2 (exp_le_one_iff.2 (by nlinarith only [hr]))) hr.le).trans (ht.trans (mono _ p l))

theorem II_ao {a b c d} (ha : a < un) (hb : b < un) (hc : c < un) (hd : d < un) :
    II (ug a) (ug b) (ug c) (ug d) = ∑ j ∈ range (um (upr a b)), uc (upr a b) j * xHalf (unz (upr a b) j) (upr c d) := by
  obtain ⟨-, -, -, -, -, -, hp, hz, hk, -⟩ := h
  --> hp : ∀ a < un, ∀ b < un, upr a b < unp ∧ (ua (upr a b) = a ∧ ub (upr a b) = b ∨ ua (upr a b) = b ∧ ub (upr a b) = a)
  --> hz : ∀ l < unp, ∀ j < um l, unz l j < u_nh
  --> hk : ∀ l < unp, ∀ t < uL l 0, ∀ u < uL l 1, ∀ v < uL l 2, upos l t u v < um l ∧ u_s1 (u_hs (unz l (upos l t u v))) = ur (ua l) ∧ u_s2 (u_hs (unz l (upos l t u v))) = ur (ub l) ∧ u_hl (unz l (upos l t u v)) 0 = t ∧ u_hl (unz l (upos l t u v)) 1 = u ∧ u_hl (unz l (upos l t u v)) 2 = v
  have e a (ha : a < un) b (hb : b < un) : ug a * ug b = lc (um (upr a b)) (uc (upr a b)) fun j => u_H (unz (upr a b) j) := by
    obtain ⟨hl, o⟩ := hp a ha b hb
    --> hl : upr a b < unp;  o : ua (upr a b) = a ∧ ub (upr a b) = b ∨ ua (upr a b) = b ∧ ub (upr a b) = a
    generalize upr a b = l at *
    --> l : ℕ;  hl : l < unp;  o : ua l = a ∧ ub l = b ∨ ua l = b ∧ ub l = a
    --> ⊢ ug a * ug b = lc (um l) (uc l) fun j => u_H (unz l j)
    refine Eq.trans ?_ (collect (n := 1) (c := fun _ => 1) (a := fun _ => rA (ur (ua l))) (b := fun _ => rA (ur (ub l))) (A := fun _ => CX (rC (ur (ua l))))
      (B := fun _ => CX (rC (ur (ub l)))) (l := fun _ => ul (ua l)) (k := fun _ => ul (ub l)) (pos := fun _ => upos l) fun _ _ t ht u hu v hv => ?_)
    --> ⊢ ug a * ug b = lc 1 (fun x => 1) fun i x => gto (rA (ur (ua l))) (pt (CX (rC (ur (ua l))))) (lv (ul (ua l))) x * gto (rA (ur (ub l))) (pt (CX (rC (ur (ub l))))) (lv (ul (ub l))) x
    · funext x; /-> x : Space  ⊢ (ug a * ug b) x = lc 1 (fun x => 1) (fun i x => …) x -/ rcases o with ⟨rfl, rfl⟩ | ⟨rfl, rfl⟩ <;> simp [lc, ug, cen, mul_comm]
    --> x✝ : x✝¹ < 1;  t : ℕ;  ht : t < ul (ua l) 0 + ul (ub l) 0 + 1;  u : ℕ
    --> hu : u < ul (ua l) 1 + ul (ub l) 1 + 1;  v : ℕ;  hv : v < ul (ua l) 2 + ul (ub l) 2 + 1
    --> ⊢ 0 < rA (ur (ua l)) + rA (ur (ub l)) ∧ upos l t u v < um l ∧ ∀ (x : Space), u_H (unz l (upos l t u v)) x = hermiteGauss (rA (ur (ua l)) + rA (ur (ub l))) ![t, u, v] (productCentre (rA (ur (ua l))) (pt (CX (rC (ur (ua l))))) (rA (ur (ub l))) (pt (CX (rC (ur (ub l))))) - x)
    · obtain ⟨p, e⟩ := hk l hl t ht u hu v hv
      --> p : upos l t u v < um l
      --> e : u_s1 (u_hs (unz l (upos l t u v))) = ur (ua l) ∧ u_s2 (u_hs (unz l (upos l t u v))) = ur (ub l) ∧ u_hl (unz l (upos l t u v)) 0 = t ∧ u_hl (unz l (upos l t u v)) 1 = u ∧ u_hl (unz l (upos l t u v)) 2 = v
      obtain ⟨a, b⟩ := u_H_eq g ⟨hz l hl _ p, e⟩
      --> ha✝ : a✝¹ < un;  hb✝ : b✝¹ < un;  ha : a✝ < un;  hb : b✝ < un
      --> o : ua l = a✝ ∧ ub l = b✝ ∨ ua l = b✝ ∧ ub l = a✝;  a : 0 < rA (ur (ua l)) + rA (ur (ub l))
      --> b : ∀ (x : Space), u_H (unz l (upos l t u v)) x = hermiteGauss (rA (ur (ua l)) + rA (ur (ub l))) ![t, u, v] (productCentre (rA (ur (ua l))) (cen (rC (ur (ua l)))) (rA (ur (ub l))) (cen (rC (ur (ub l)))) - x)
      exact ⟨a, p, b⟩
  have z1 := hz _ (hp a ha b hb).1; have z2 := hz _ (hp c hc d hd).1
  --> z1 : ∀ j < um (upr a b), unz (upr a b) j < u_nh;  z2 : ∀ j < um (upr c d), unz (upr c d) j < u_nh
  rw [II, e a ha b hb, e c hc d hd, inter_lc (kern_weight g.1) (fun j hj => u_H_r g (z1 j hj)) fun j hj => u_H_r g (z2 j hj)]
  --> ⊢ ∑ a_1 ∈ range (um (upr a b)), uc (upr a b) a_1 * ∑ b_1 ∈ range (um (upr c d)), uc (upr c d) b_1 * inter (kern u_kn u_kc u_ka) (u_H (unz (upr a b) a_1)) (u_H (unz (upr c d) b_1)) = …
  exact rsum fun i hi => congrArg _ (rsum fun j hj => congrArg _ (u_K_eq g (z1 i hi) (z2 j hj)))

omit h in
theorem II_comm {a b c d} (ha : Rapid a) (hb : Rapid b) (hc : Rapid c) (hd : Rapid d) : II a b c d = II c d a b :=
  inter_comm g.1 (ha.mul_slow hb.slow) (hc.mul_slow hd.slow)
theorem II_lc (U) {b c d} (hb : Rapid b) (hc : Rapid c) (hd : Rapid d) : II c d (lc un U ug) b = ∑ p ∈ range un, U p * II c d (ug p) b := by
  have := inter_lc (kern_weight (c := u_kc) g.1) (n := 1) (c := fun _ => 1) (f := fun _ => c * d) (d := U) (g := fun p => ug p * b)
    (fun _ _ => hc.mul_slow hd.slow) fun p hp => (ug_r h p hp).mul_slow hb.slow
  --> this : inter (kern u_kn u_kc u_ka) (lc 1 (fun x => 1) fun x => c * d) (lc un U fun p => ug p * b) = ∑ a ∈ range 1, 1 * ∑ b_1 ∈ range un, U b_1 * inter (kern u_kn u_kc u_ka) (c * d) (ug b_1 * b)
  rw [sum_range_one, one_mul] at this
  --> this : inter (kern u_kn u_kc u_ka) (lc 1 (fun x => 1) fun x => c * d) (lc un U fun p => ug p * b) = ∑ b_1 ∈ range un, U b_1 * inter (kern u_kn u_kc u_ka) (c * d) (ug b_1 * b)
  refine Eq.trans (congrArg₂ (inter u_ker) ?_ ?_) this <;> funext x <;> simp [lc, sum_mul, mul_assoc]
theorem II_lc' (U) {b c d} (hb : Rapid b) (hc : Rapid c) (hd : Rapid d) : II c d b (lc un U ug) = ∑ p ∈ range un, U p * II c d b (ug p) := by
  simpa only [II, mul_comm b] using II_lc h g U hb hc hd

theorem pair_le {G s i j : ℕ} (hG : G < ng) (hs : s < 2) (hi : i < 14) (hj : j < 14) :
    (S2 (vn G) (xT G s i j) fun a b => S2 (vn G) (xT G s i j) fun c d => II (uf (14 + vm G a)) (uf (14 + vm G c)) (uf (14 + vm G b)) (uf (14 + vm G d))) ≤ xpair G s i j := by
  have r := ug_r h; have t := ug_t h; have ao := @II_ao h g
  --> r : ∀ a < un, Rapid (ug a);  t : ∀ a < un, Trial (ug a)
  --> ao : ∀ {a b c d : ℕ}, a < un → b < un → c < un → d < un → II (ug a) (ug b) (ug c) (ug d) = ∑ j ∈ range (um (upr a b)), uc (upr a b) j * xHalf (unz (upr a b) j) (upr c d)
  obtain ⟨p0, -, -, -, -, -, -, -, -, -, -, -, hd, hp, -⟩ := id h
  --> p0 : ∀ a < un, 0 < rA (ur a)
  --> hd : ∀ g < ng, (∀ c < vn g, ∀ p < un, dom g p = 1 ∨ uU0 (vm g c) p = 0) ∧ (∀ i < lnp g, lpa g i < un ∧ lpb g i < un) ∧ ∀ a < un, ∀ b < un, ¬(dom g a = 1 ∧ dom g b = 1) ∨ ∑ i ∈ range (lnp g), ((if lpa g i = a ∧ lpb g i = b then lpw g i else 0) + if lpb g i = a ∧ lpa g i = b then lpw g i else 0) = 2
  --> hp : ∀ s < 2, ∀ i < 14, ∀ j < 14, 0 < lep s i j ∧ 0 < lZ s i j
  obtain ⟨hd, hl, hc⟩ := hd G hG; obtain ⟨hε, hZ⟩ := hp s hs i hi j hj
  --> hd : ∀ c < vn G, ∀ p < un, dom G p = 1 ∨ uU0 (vm G c) p = 0
  --> hl : ∀ i < lnp G, lpa G i < un ∧ lpb G i < un
  --> hc : ∀ a < un, ∀ b < un, ¬(dom G a = 1 ∧ dom G b = 1) ∨ ∑ i ∈ range (lnp G), ((if lpa G i = a ∧ lpb G i = b then lpw G i else 0) + if lpb G i = a ∧ lpa G i = b then lpw G i else 0) = 2
  --> hε : 0 < lep s i j;  hZ : 0 < lZ s i j
  have w := kern_weight (c := u_kc) g.1
  --> w : Weight (kern u_kn u_kc u_ka)
  obtain ⟨σ, eσ⟩ : ∃ σ : ℝ, (if s = 0 then 1 else -1) = σ := ⟨_, rfl⟩
  have hσ : σ * σ = 1 := by rw [← eσ]; /-> ⊢ ((if s = 0 then 1 else -1) * if s = 0 then 1 else -1) = 1 -/ split_ifs <;> norm_num
  have hT a b : σ * xT G s i j b a = xT G s i j a b := by simp only [xT, eσ]; /-> ⊢ σ * (uT i j (vm G b) (vm G a) + σ * uT i j (vm G a) (vm G b)) = uT i j (vm G a) (vm G b) + σ * uT i j (vm G b) (vm G a) -/ linear_combination uT i j (vm G a) (vm G b) * hσ
  let W p q := ∑ b ∈ range (vn G), uU0 (vm G b) q * xTU G s i j p b
  let F w a := lc un (lU w (vm G a)) ug
  refine (ladder w (fun x hx => (yuk_nonneg (norm_nonneg _)).trans (ker_ge h g hx)) (fun x y => by simp only [kern, norm_sub_rev x])
    (f := fun a => uf (14 + vm G a)) (f0 := fun a => lc un (uU0 (vm G a)) ug) (d := F 0) (m := F 1) (fun _ _ => lc_rapid r) (fun _ _ => lc_rapid r) (fun _ _ => lc_rapid r)
    (fun a x => by simp [F, uf, lc, lU, sub_mul]) (fun a x => by simp [F, uf, lc, lU, add_mul, sum_add_distrib]) hσ hT hε
    ((hasI_two w r r W).congr (fun z => ?_) rfl)).trans (add_le_add (congrArg _ ?_).le (mul_le_mul_of_nonneg_left ?_ (by positivity)))
  --> z : Space × Space
  --> ⊢ kern u_kn u_kc u_ka (z.1 - z.2) * (two un W ug ug z * two un W ug ug z) = kern u_kn u_kc u_ka (z.1 - z.2) * (two (vn G) (xT G s i j) (fun a => lc un (uU0 (vm G a)) ug) (fun a => lc un (uU0 (vm G a)) ug) z * two (vn G) (xT G s i j) (fun a => lc un (uU0 (vm G a)) ug) (fun a => lc un (uU0 (vm G a)) ug) z)
  · suffices two un W ug ug z = two (vn G) (xT G s i j) _ _ z by rw [this]
    --> ⊢ two un W ug ug z = …
    symm; simp only [two, lc, S2, sum_mul_sum]; simp only [W, xTU, mul_sum, sum_mul]; perm [2, 3, 1, 0]; sums; /-> x✝⁶ : x✝⁷ ∈ range un;  x✝⁴ : x✝⁵ ∈ range un;  x✝² : x✝³ ∈ range (vn G);  x✝ : x✝¹ ∈ range (vn G)  ⊢ xT G s i j x✝¹ x✝³ * (uU0 (vm G x✝¹) x✝⁷ * ug x✝⁷ z.1 * (uU0 (vm G x✝³) x✝⁵ * ug x✝⁵ z.2)) = uU0 (vm G x✝³) x✝⁵ * (uU0 (vm G x✝¹) x✝⁷ * xT G s i j x✝¹ x✝³) * (ug x✝⁷ z.1 * ug x✝⁵ z.2) -/ ring
  --> ⊢ (S2 un W fun a b => S2 un W fun c d => inter (kern u_kn u_kc u_ka) (ug a * ug c) (ug b * ug d)) = ∑ m ∈ range (lnp G), xz G s i j m * (∑ n ∈ range m, xR G s m n * xz G s i j n + xrr G s m m * xz G s i j m / 2)
  · have sp p (hp : p < un) q (hq : q < un) (n : ¬(dom G p = 1 ∧ dom G q = 1)) : W p q = 0 := by
      simp only [W, xTU, mul_sum]
      --> ⊢ ∑ b ∈ range (vn G), ∑ i_1 ∈ range (vn G), uU0 (vm G b) q * (uU0 (vm G i_1) p * xT G s i j i_1 b) = 0
      refine sum_eq_zero fun b hb => sum_eq_zero fun a ha => ?_
      --> b : ℕ;  hb : b ∈ range (vn G);  a : ℕ;  ha : a ∈ range (vn G)
      --> ⊢ uU0 (vm G b) q * (uU0 (vm G a) p * xT G s i j a b) = 0
      rcases hd a (mem_range.1 ha) p hp with x | x; swap; /-> x : uU0 (vm G a) p = 0 -/ simp [x]
      --> x : dom G p = 1
      simp [(hd b (mem_range.1 hb) q hq).resolve_left fun y => n ⟨x, y⟩]
    have sw p q : W q p = σ * W p q := by
      simp only [W, xTU, mul_sum]; perm [1, 0]; /-> ⊢ ∑ y ∈ range (vn G), ∑ x ∈ range (vn G), uU0 (vm G x) p * (uU0 (vm G y) q * xT G s i j y x) = ∑ x ∈ range (vn G), ∑ i_1 ∈ range (vn G), σ * (uU0 (vm G x) q * (uU0 (vm G i_1) p * xT G s i j i_1 x)) -/ exact rsum fun a _ => rsum fun b _ => by rw [← hT a b]; /-> a : ℕ;  x✝¹ : a < vn G;  b : ℕ;  x✝ : b < vn G  ⊢ uU0 (vm G b) p * (uU0 (vm G a) q * (σ * xT G s i j b a)) = σ * (uU0 (vm G a) q * (uU0 (vm G b) p * xT G s i j b a)) -/ ring
    have rr m (hm : m < lnp G) n (hn : n < lnp G) : xrr G s m n = II (ug (lpa G m)) (ug (lpa G n)) (ug (lpb G m)) (ug (lpb G n)) + σ * II (ug (lpa G m)) (ug (lpb G n)) (ug (lpb G m)) (ug (lpa G n)) := by
      rw [ao (hl m hm).1 (hl n hn).1 (hl m hm).2 (hl n hn).2, ao (hl m hm).1 (hl n hn).2 (hl m hm).2 (hl n hn).1, ← eσ]; /-> ⊢ xrr G s m n = ∑ j ∈ range (um (upr (lpa G m) (lpa G n))), uc (upr (lpa G m) (lpa G n)) j * xHalf (unz (upr (lpa G m) (lpa G n)) j) (upr (lpb G m) (lpb G n)) + (if s = 0 then 1 else -1) * ∑ j ∈ range (um (upr (lpa G m) (lpb G n))), uc (upr (lpa G m) (lpb G n)) j * xHalf (unz (upr (lpa G m) (lpb G n)) j) (upr (lpb G m) (lpa G n)) -/ rfl
    have ts := tri_sum (lnp G) (xrr G s) (fun m hm n hn => by
      --> m : ℕ;  hm : m < lnp G;  n : ℕ;  hn : n < lnp G  ⊢ xrr G s m n = xrr G s n m
      rw [rr m hm n hn, rr n hn m hm, II_comm g (r _ (hl m hm).1) (r _ (hl n hn).2) (r _ (hl m hm).2) (r _ (hl n hn).1)]
      --> ⊢ II (ug (lpa G m)) (ug (lpa G n)) (ug (lpb G m)) (ug (lpb G n)) + σ * II (ug (lpb G m)) (ug (lpa G n)) (ug (lpa G m)) (ug (lpb G n)) = II (ug (lpa G n)) (ug (lpa G m)) (ug (lpb G n)) (ug (lpb G m)) + σ * II (ug (lpa G n)) (ug (lpb G m)) (ug (lpb G n)) (ug (lpa G m))
      simp only [II, mul_comm (ug (lpa G m)), mul_comm (ug (lpb G m))]) (xz G s i j) (xz G s i j)
    --> ts : ∑ i_1 ∈ range (lnp G), ∑ j_1 ∈ range (lnp G), xz G s i j i_1 * xrr G s i_1 j_1 * xz G s i j j_1 = ∑ i_1 ∈ range (lnp G), xz G s i j i_1 * (∑ j_1 ∈ range i_1, (if j_1 ≤ i_1 then xrr G s i_1 j_1 else 0) * xz G s i j j_1 + xrr G s i_1 i_1 * xz G s i j i_1 / 2) + ∑ i_1 ∈ range (lnp G), xz G s i j i_1 * (∑ j_1 ∈ range i_1, (if j_1 ≤ i_1 then xrr G s i_1 j_1 else 0) * xz G s i j j_1 + xrr G s i_1 i_1 * xz G s i j i_1 / 2)
    refine mul_left_cancel₀ two_ne_zero (Eq.trans ?_ (ts.trans (two_mul _).symm))
    --> ⊢ (2 * S2 un W …) = ∑ i_1 ∈ range (lnp G), ∑ j_1 ∈ range (lnp G), xz G s i j i_1 * xrr G s i_1 j_1 * xz G s i j j_1
    simp only [psum (P := fun p q => dom G p = 1 ∧ dom G q = 1) hl hc sp, mul_sum _ _ (W _ _), ← sum_add_distrib]
    rw [mul_sum]; refine rsum fun m hm => ?_
    --> m : ℕ;  hm : m < lnp G  ⊢ (long)
    rw [mul_sum, mul_sum]; refine rsum fun n hn => ?_
    --> n : ℕ;  hn : n < lnp G  ⊢ (long)
    have a := II_comm g (r _ (hl m hm).2) (r _ (hl n hn).1) (r _ (hl m hm).1) (r _ (hl n hn).2)
    --> a : II (ug (lpb G m)) (ug (lpa G n)) (ug (lpa G m)) (ug (lpb G n)) = II (ug (lpa G m)) (ug (lpb G n)) (ug (lpb G m)) (ug (lpa G n))
    --> ⊢ (long)
    have b := II_comm g (r _ (hl m hm).2) (r _ (hl n hn).2) (r _ (hl m hm).1) (r _ (hl n hn).1)
    --> b : II (ug (lpb G m)) (ug (lpb G n)) (ug (lpa G m)) (ug (lpa G n)) = II (ug (lpa G m)) (ug (lpa G n)) (ug (lpb G m)) (ug (lpb G n))
    --> ⊢ (long)
    rw [rr m hm n hn, sw (lpa G m), sw (lpa G n), show ∀ m, xz G s i j m = lpw G m * W (lpa G m) (lpb G m) from fun _ => rfl,
      show ∀ m, xz G s i j m = lpw G m * W (lpa G m) (lpb G m) from fun _ => rfl]
    simp only [II, u_ker] at a b ⊢
    --> a : inter (kern u_kn u_kc u_ka) (ug (lpb G m) * ug (lpa G n)) (ug (lpa G m) * ug (lpb G n)) = inter (kern u_kn u_kc u_ka) (ug (lpa G m) * ug (lpb G n)) (ug (lpb G m) * ug (lpa G n))
    --> b : inter (kern u_kn u_kc u_ka) (ug (lpb G m) * ug (lpb G n)) (ug (lpa G m) * ug (lpa G n)) = inter (kern u_kn u_kc u_ka) (ug (lpa G m) * ug (lpa G n)) (ug (lpb G m) * ug (lpb G n))
    --> ⊢ (long)
    rw [a, b, ← eσ]; split_ifs <;> ring
  --> ⊢ (S2 (vn G) (xT G s i j) fun a b => S2 (vn G) (xT G s i j) fun c e => inter (kern u_kn u_kc u_ka) (F 0 a * F 0 c) (F 1 b * F 1 e)) ≤ ∑ a ∈ range (vn G), ∑ d ∈ range (vn G), (∑ c ∈ range (vn G), lS 0 (vm G a) (vm G c) * xT G s i j c d) * ∑ b ∈ range (vn G), xT G s i j a b * xA G s i j b d
  · refine (two_le w (C := lcon) (fun x => add_le_add le_rfl (rle fun k hk => ?_)) hZ (fun _ _ => lc_rapid r) (fun _ _ => lc_trial t) _).trans_eq ?_
    --> x : Space;  k : ℕ;  hk : k < u_kn  ⊢ u_kc k * rexp (-u_ka k * ‖x‖ ^ 2) ≤ max (u_kc k) 0
    · exact (mul_le_mul (le_max_left ..) (exp_le_one_iff.2 (mul_nonpos_of_nonpos_of_nonneg (neg_nonpos.2 (g.1 k hk)) (sq_nonneg _))) (exp_pos _).le (le_max_right ..)).trans_eq (mul_one _)
    --> ⊢ ∑ a ∈ range (vn G), ∑ d ∈ range (vn G), (∑ c ∈ range (vn G), ip (lc un (lU 0 (vm G a)) ug) (lc un (lU 0 (vm G c)) ug) * xT G s i j c d) * ∑ b ∈ range (vn G), xT G s i j a b * (form₁ (fun x => 0) (lc un (lU 1 (vm G b)) ug) (lc un (lU 1 (vm G d)) ug) / lZ s i j + (lZ s i j / 2 + lcon) * ip (lc un (lU 1 (vm G b)) ug) (lc un (lU 1 (vm G d)) ug)) = …
    have s1 w (hw : w ≠ 2) a b : ip (lc un (lU w a) ug) (lc un (lU w b) ug) = lS w a b := by
      rw [ip_lc_lc r r]
      --> ⊢ ∑ a_1 ∈ range un, lU w a a_1 * ∑ b_1 ∈ range un, lU w b b_1 * ip (ug a_1) (ug b_1) = lS w a b
      exact rsum fun p hp => congrArg _ (rsum fun q hq => congrArg _ (by rw [if_neg hw]; /-> p : ℕ;  hp : p < un;  q : ℕ;  hq : q < un  ⊢ ip (ug p) (ug q) = uS p q -/ exact ip_gto (add_pos (p0 p hp) (p0 q hq)) ..))
    have s2 a b : form₁ (fun _ => 0) (lc un (lU 1 a) ug) (lc un (lU 1 b) ug) = lS 2 a b := by
      refine (form₁_sum_sum (.const 0) (range un) (range un) _ _ (by simpa using t) (by simpa using t)).trans (rsum fun p hp => ?_)
      --> p : ℕ;  hp : p < un
      --> ⊢ ∑ j ∈ range un, lU 1 a p * form₁ (fun x => 0) (ug p) (ug j) * lU 1 b j = lU 2 a p * lSU 2 b p
      rw [lSU, mul_sum]; refine rsum fun q hq => ?_
      --> q : ℕ;  hq : q < un
      --> ⊢ lU 1 a p * form₁ (fun x => 0) (ug p) (ug q) * lU 1 b q = lU 2 a p * (lU 2 b q * if 2 = 2 then uKin p q else uS p q)
      have : form₁ (fun _ => 0) (ug p) (ug q) = uKin p q := by
        simp only [form₁_eq (.const 0) (t p hp) (t q hq), zero_mul, integral_zero, add_zero]
        --> ⊢ ∑ k, (∫ (x : Space), pd (unit k) (ug p) x * pd (unit k) (ug q) x) / 2 = uKin p q
        simp only [ug, uKin, gto_slopes (add_pos (p0 p hp) (p0 q hq)), sum_range, prod_range, Fin.val_inj]; rfl
      --> this : form₁ (fun x => 0) (ug p) (ug q) = uKin p q
      simp [this, lU]; /-> ⊢ (uU (14 + a) p + uU0 a p) * uKin p q * (uU (14 + b) q + uU0 b q) = (uU (14 + a) p + uU0 a p) * ((uU (14 + b) q + uU0 b q) * uKin p q) -/ ring
    --> s2 : ∀ (a b : ℕ), form₁ (fun x => 0) (lc un (lU 1 a) ug) (lc un (lU 1 b) ug) = lS 2 a b
    simp only [s1 0 (by omega), s1 1 (by omega), s2]; /-> ⊢ ∑ x ∈ range (vn G), ∑ x_1 ∈ range (vn G), (∑ x_2 ∈ range (vn G), lS 0 (vm G x) (vm G x_2) * xT G s i j x_2 x_1) * ∑ x_2 ∈ range (vn G), xT G s i j x x_2 * (lS 2 (vm G x_2) (vm G x_1) / lZ s i j + (lZ s i j / 2 + lcon) * lS 1 (vm G x_2) (vm G x_1)) = … -/ rfl

theorem ladder_le : ∑ i ∈ range 14, ∑ j ∈ range 14, S4 uv (fun a b c d => Tt uT i j a b * uT i j c d) (fun a b c d => II (uf (14 + a)) (uf (14 + c)) (uf (14 + b)) (uf (14 + d))) ≤
    ∑ G ∈ range ng, (xlad G 0 + 3 * xlad G 1) / 4 := by
  have fr i : Rapid (uf i) := lc_rapid (ug_r h)
  have pl := @pair_le h g
  --> pl : ∀ {G s i j : ℕ}, G < ng → s < 2 → i < 14 → j < 14 → (S2 (vn G) (xT G s i j) fun a b => S2 (vn G) (xT G s i j) fun c d => II (uf (14 + vm G a)) (uf (14 + vm G c)) (uf (14 + vm G b)) (uf (14 + vm G d))) ≤ xpair G s i j
  obtain ⟨-, -, -, -, -, -, -, -, -, ⟨hg, hv⟩, hT, -⟩ := h
  --> hg : ∀ i < 14, go i < ng
  --> hv : ∀ g < ng, (∀ c < vn g, vm g c < uv) ∧ ∀ a < uv, gv a ≠ g ∨ (∑ c ∈ range (vn g), if vm g c = a then 1 else 0) = 1
  --> hT : ∀ i < 14, ∀ j < 14, ∀ a < uv, ∀ b < uv, go j = go i ∧ gv a = go i ∧ gv b = go i ∨ uT i j a b = 0
  obtain ⟨R, hR⟩ : ∃ R : T4, ∀ a b c d, II (uf (14 + a)) (uf (14 + c)) (uf (14 + b)) (uf (14 + d)) = R a b c d := ⟨_, fun _ _ _ _ => rfl⟩
  have sy a b c d : R b a d c = R a b c d := by rw [← hR, ← hR]; /-> ⊢ II (uf (14 + b)) (uf (14 + d)) (uf (14 + a)) (uf (14 + c)) = II (uf (14 + a)) (uf (14 + c)) (uf (14 + b)) (uf (14 + d)) -/ exact II_comm g (fr _) (fr _) (fr _) (fr _)
  simp only [hR] at pl ⊢
  --> pl : ∀ {G s i j : ℕ}, G < ng → s < 2 → i < 14 → j < 14 → (S2 (vn G) (xT G s i j) fun a b => S2 (vn G) (xT G s i j) fun c d => R (vm G a) (vm G b) (vm G c) (vm G d)) ≤ xpair G s i j
  --> ⊢ (∑ x ∈ range 14, ∑ x_1 ∈ range 14, S4 uv (fun a b c d => Tt uT x x_1 a b * uT x x_1 c d) fun a b c d => R a b c d) ≤ …
  let U (s i j a b : ℕ) : ℝ := uT i j a b + (if s = 0 then 1 else -1) * uT i j b a
  let L s i j := S2 uv (U s i j) fun a b => S2 uv (U s i j) (R a b)
  have e i j : S4 uv (fun a b c d => Tt uT i j a b * uT i j c d) R = (L 0 i j + 3 * L 1 i j) / 4 := by
    have f : S4 uv (fun a b c d => Tt uT i j a b * uT i j c d) R = S4 uv (fun a b c d => Tt uT i j b a * uT i j d c) R := by
      unfold S4; perm [1, 0, 3, 2]; sums; /-> x✝⁶ : x✝⁷ ∈ range uv;  x✝⁴ : x✝⁵ ∈ range uv;  x✝² : x✝³ ∈ range uv;  x✝ : x✝¹ ∈ range uv  ⊢ … x✝⁵ x✝⁷ x✝¹ x✝³ * R x✝⁵ x✝⁷ x✝¹ x✝³ = … x✝⁷ x✝⁵ x✝³ x✝¹ * R x✝⁷ x✝⁵ x✝³ x✝¹ -/ rw [sy]
    rw [← add_self_div_two (S4 ..)]; nth_rw 2 [f]
    --> ⊢ (… + S4 uv (fun a b c d => Tt uT i j b a * uT i j d c) R) / 2 = (L 0 i j + 3 * L 1 i j) / 4
    simp only [L, S2, S4, mul_sum, ← sum_add_distrib, sum_div]; sums; simp only [U, Tt, if_true, one_ne_zero, if_false]; ring
  have k s (hs : s < 2) : ∑ i ∈ range 14, ∑ j ∈ range 14, L s i j ≤ ∑ G ∈ range ng, xlad G s := by
    have ls i j : L s i j = L s j i := by simp only [L, S2, mul_sum]; sums; simp only [U, uT]; /-> x✝⁶ : x✝⁷ ∈ range uv;  x✝⁴ : x✝⁵ ∈ range uv;  x✝² : x✝³ ∈ range uv;  x✝ : x✝¹ ∈ range uv  ⊢ (long) -/ split_ifs <;> ring
    have tr n : ∑ i ∈ range n, ∑ j ∈ range n, L s i j = ∑ i ∈ range n, ∑ j ∈ range (i + 1), (if j = i then 1 else 2) * L s i j := by
      induction n with
      --> ⊢ ∑ i ∈ range 0, ∑ j ∈ range 0, L s i j = ∑ i ∈ range 0, ∑ j ∈ range (i + 1), (if j = i then 1 else 2) * L s i j
      | zero => simp
      | succ n ih =>
        --> ih : ∑ i ∈ range n, ∑ j ∈ range n, L s i j = ∑ i ∈ range n, ∑ j ∈ range (i + 1), (if j = i then 1 else 2) * L s i j
        --> ⊢ ∑ i ∈ range (n + 1), ∑ j ∈ range (n + 1), L s i j = ∑ i ∈ range (n + 1), …
        rw [sum_range_succ, sum_range_succ (fun i => ∑ j ∈ range (i + 1), _), ← ih]; simp only [sum_range_succ, sum_add_distrib, ls _ n]
        --> ⊢ ∑ x ∈ range n, ∑ j ∈ range n, L s x j + ∑ x ∈ range n, L s n x + (∑ x ∈ range n, L s n x + L s n n) = ∑ x ∈ range n, ∑ j ∈ range n, L s x j + (∑ j ∈ range n, (if j = n then 1 else 2) * L s n j + (if True then 1 else 2) * L s n n)
        rw [rsum (f := fun j => (if j = n then 1 else 2) * L s n j) (g := fun j => 2 * L s n j) fun j hj => by rw [if_neg hj.ne], ← mul_sum]; simp; /-> ⊢ … = … + (2 * ∑ x ∈ range n, L s n x + L s n n) -/ ring
    rw [tr]; unfold xlad; rw [sum_comm (s := range ng)]; refine rle fun i hi => ?_
    --> i : ℕ;  hi : i < 14
    --> ⊢ ∑ j ∈ range (i + 1), (if j = i then 1 else 2) * L s i j ≤ ∑ x ∈ range ng, ∑ j ∈ range (i + 1), if go i = x ∧ go j = x ∧ (s = 0 ∨ j ≠ i) then (if j = i then 1 else 2) * xpair x s i j else 0
    rw [sum_comm]; refine rle fun j hj => ?_
    --> j : ℕ;  hj : j < i + 1  ⊢ (if j = i then 1 else 2) * L s i j ≤ ∑ x ∈ range ng, …
    have hj : j < 14 := by omega
    rw [sum_eq_single_of_mem (go i) (mem_range.2 (hg i hi)) fun G _ n => if_neg fun e => n e.1.symm]
    --> ⊢ (if j = i then 1 else 2) * L s i j ≤ if go i = go i ∧ go j = go i ∧ (s = 0 ∨ j ≠ i) then (if j = i then 1 else 2) * xpair (go i) s i j else 0
    have z a (ha : a < uv) b (hb : b < uv) (n : ¬(go j = go i ∧ gv a = go i ∧ gv b = go i)) : U s i j a b = 0 := by
      simp [U, (hT i hi j hj a ha b hb).resolve_left n, (hT i hi j hj b hb a ha).resolve_left (by tauto)]
    by_cases c : go i = go i ∧ go j = go i ∧ (s = 0 ∨ j ≠ i)
    --> c : go i = go i ∧ go j = go i ∧ (s = 0 ∨ j ≠ i)
    · rw [if_pos c]
      --> ⊢ (if j = i then 1 else 2) * L s i j ≤ (if j = i then 1 else 2) * xpair (go i) s i j
      refine mul_le_mul_of_nonneg_left (le_of_eq_of_le ?_ (pl (hg i hi) hs hi hj)) (by split_ifs <;> norm_num)
      --> ⊢ L s i j = S2 (vn (go i)) (xT (go i) s i j) fun a b => S2 (vn (go i)) (xT (go i) s i j) fun c d => R (vm (go i) a) (vm (go i) b) (vm (go i) c) (vm (go i) d)
      obtain ⟨v1, v2⟩ := hv _ (hg i hi)
      --> v1 : ∀ c < vn (go i), vm (go i) c < uv
      --> v2 : ∀ a < uv, gv a ≠ go i ∨ (∑ c ∈ range (vn (go i)), if vm (go i) c = a then 1 else 0) = 1
      have (F : ℕ → ℕ → ℝ) : S2 uv (U s i j) F = S2 (vn (go i)) (xT (go i) s i j) fun a b => F (vm (go i) a) (vm (go i) b) := by
        rw [S2, csum v1 v2 _ fun a ha n => sum_eq_zero fun b hb => by rw [z a ha b (mem_range.1 hb) (by tauto), zero_mul]]
        --> ⊢ ∑ j_1 ∈ range (vn (go i)), ∑ x ∈ range uv, U s i j (vm (go i) j_1) x * F (vm (go i) j_1) x = …
        exact rsum fun a ha => csum v1 v2 _ fun b hb n => by rw [z _ (v1 a ha) b hb (by tauto), zero_mul]
      simp only [L, this]
    --> c : ¬(go i = go i ∧ go j = go i ∧ (s = 0 ∨ j ≠ i))
    · rw [if_neg c, show L s i j = 0 from S2_zero fun a ha b hb => .inl ?_, mul_zero]
      --> a : ℕ;  ha : a < uv;  b : ℕ;  hb : b < uv  ⊢ U s i j a b = 0
      by_cases e : go j = go i
      --> e : go j = go i
      · obtain ⟨s0, rfl⟩ : s ≠ 0 ∧ j = i := by tauto
        --> ⊢ U s j j a b = 0
        simp only [U, s0, if_false, uT]; /-> ⊢ (uTd j j a b + uTd j j b a) / 16384 + -1 * ((uTd j j b a + uTd j j a b) / 16384) = 0 -/ ring
      --> e : ¬go j = go i
      · exact z a ha b hb (by tauto)
  simp only [e, ← sum_div, sum_add_distrib, ← mul_sum]
  --> ⊢ (∑ x ∈ range 14, ∑ x_1 ∈ range 14, L 0 x x_1 + 3 * ∑ i ∈ range 14, ∑ i_1 ∈ range 14, L 1 i i_1) / 4 ≤ (∑ x ∈ range ng, xlad x 0 + 3 * ∑ i ∈ range ng, xlad i 1) / 4
  linarith only [k 0 two_pos, k 1 one_lt_two]

omit h g in
theorem yE_eq : yE = xE := rfl

set_option maxHeartbeats 1000000 in
theorem upper_ok {E : ℝ} (hE : upper < E) : SS.groundEnergy < E := by
  have r := ug_r h; have t := ug_t h
  --> r : ∀ a < un, Rapid (ug a);  t : ∀ a < un, Trial (ug a)
  have fr i : Rapid (uf i) := lc_rapid r
  obtain ⟨p0, ⟨-, -, wa0, -⟩, -, -, -, hW, -, -, -, ⟨hg, hv⟩, hT, hz, -⟩ := id h
  --> p0 : ∀ a < un, 0 < rA (ur a);  wa0 : ∀ k < wn, 0 ≤ wa k;  hW : ∀ i < uo, 0 < uW i i
  --> hg : ∀ i < 14, go i < ng
  --> hv : ∀ g < ng, (∀ c < vn g, vm g c < uv) ∧ ∀ a < uv, gv a ≠ g ∨ (∑ c ∈ range (vn g), if vm g c = a then 1 else 0) = 1
  --> hT : ∀ i < 14, ∀ j < 14, ∀ a < uv, ∀ b < uv, go j = go i ∧ gv a = go i ∧ gv b = go i ∨ uT i j a b = 0
  --> hz : ∀ i < 14, ∀ j < 14, ∀ a < uv, ∀ b < uv, go i = go j ∧ (i = j ∨ gv b = go i) ∧ gv a = gv b ∨ uGJ i j a b = 0 ∧ uGK i j a b = 0
  have sv : Slow vup := Slow.sum _ fun n _ => Slow.sum _ fun k hk => (gs_slow (wa0 k (mem_range.1 hk)) _).const_mul _
  have w2 n (i j : Fin n) : Weight fun x : Config n => u_ker (x i - x j) :=
    Weight.add (f := fun x : Config n => 1 / ‖x i - x j‖) (by fun_prop) (Slow.sum _ fun k hk => Slow.const_mul (.of_bounded (by fun_prop) 1 fun x => by
      --> n : ℕ;  i j : Fin n;  k : ℕ;  hk : k ∈ range u_kn;  x : Config n
      --> ⊢ |rexp (-u_ka k * ‖x i - x j‖ ^ 2)| ≤ 1
      rw [abs_exp]; exact exp_le_one_iff.2 (mul_nonpos_of_nonpos_of_nonneg (neg_nonpos.2 (g.1 k (mem_range.1 hk))) (sq_nonneg _))) _).weight
  let S : Particles 28 := ⟨fun _ => 1, fun x => Enuc + ∑ i, vup (x i) + ∑ i, ∑ j ∈ Iio i, u_ker (x i - x j), Pauli 14⟩
  have wS : Weight S.potential := ((Weight.const _).add (Weight.sum _ fun i _ => sv.weight.comp (A := fun x : Config 28 => x i) (by fun_prop))).add
    (Weight.sum _ fun i _ => Weight.sum _ fun j _ => w2 28 i j)
  have el := elements_form (S := S) (c := Enuc) (v := vup) (w := fun x y => u_ker (x - y)) (fun _ => rfl)
    ⟨fun _ => rfl, fun x y => by simp only [u_ker, kern, norm_sub_rev x], sv.weight, w2⟩
  --> el : Elements (form S) Enuc (form₁ vup) fun ρ σ => ∫ (y : Space) (z : Space), ρ y * σ z * u_ker (y - z)
  have orb : Orbitals (14 + uv) uf := orbitals_of_gramSchmidt (U := uU) t uS uC uW (fun p hp q hq => ip_gto (add_pos (p0 p hp) (p0 q hq)) ..)
    (fun j _ i _ => by rw [uW]; rfl) (fun i p => by rw [uU]) hW
  have so := CI.SpinOrbitals.interleave (φ := fun _ => uf) fun _ _ => orb
  --> so : CI.SpinOrbitals (2 * (14 + uv)) (fun x => x % 2) fun p => uf (p / 2)
  have mem := Psi_mem uv uT
  --> mem : Psi uv uT ∈ CI.sector (2 * (14 + uv)) (fun x => x % 2) 14 14
  have e1 := CI.element_wave el so (rfl : 14 + 14 = 28) mem mem
  --> e1 : form S (CI.wave 28 14 (2 * (14 + uv)) (fun x => x % 2) (fun p => uf (p / 2)) (Psi uv uT)) (CI.wave 28 14 (2 * (14 + uv)) (fun x => x % 2) (fun p => uf (p / 2)) (Psi uv uT)) = CI.element (2 * (14 + uv)) (fun x => x % 2) Enuc (fun p q => form₁ vup (uf (p / 2)) (uf (q / 2))) (fun p q r s => ∫ (y : Space) (z : Space), (uf (p / 2) * uf (q / 2)) y * (uf (r / 2) * uf (s / 2)) z * u_ker (y - z)) (Psi uv uT) (Psi uv uT)
  have e2 := CI.overlap_wave so (rfl : 14 + 14 = 28) mem mem
  --> e2 : ∫ (x : Config (14 + 14)), CI.wave (14 + 14) 14 (2 * (14 + uv)) (fun x => x % 2) (fun p => uf (p / 2)) (Psi uv uT) x * CI.wave (14 + 14) 14 (2 * (14 + uv)) (fun x => x % 2) (fun p => uf (p / 2)) (Psi uv uT) x = ((CI.dot (2 * (14 + uv))) (Psi uv uT)) (Psi uv uT)
  have tr := CI.trial_wave (N := 28) (up := 14) (v := Psi uv uT) so
  --> tr : Trial (CI.wave 28 14 (2 * (14 + uv)) (fun x => x % 2) (fun p => uf (p / 2)) (Psi uv uT))
  have pa := CI.pauli_wave (N := 28) (up := 14) (M := 2 * (14 + uv)) (spin := (· % 2)) (b := fun p => uf (p / 2)) (v := Psi uv uT)
  --> pa : Pauli 14 (CI.wave 28 14 (2 * (14 + uv)) (fun x => x % 2) (fun p => uf (p / 2)) (Psi uv uT))
  generalize CI.wave 28 14 _ _ _ _ = ψ at e1 e2 tr pa
  --> ψ : Config 28 → ℝ;  e1 : form S ψ ψ = …
  --> e2 : ∫ (x : Config (14 + 14)), ψ x * ψ x = ((CI.dot (2 * (14 + uv))) (Psi uv uT)) (Psi uv uT)
  --> tr : Trial ψ;  pa : Pauli 14 ψ
  obtain ⟨c1, c2⟩ := cid uv uT (fun i j a b => by simp only [uT]; ring) Enuc (fun p q => form₁ vup (uf p) (uf q)) (fun p q r s => II (uf p) (uf q) (uf r) (uf s))
    (fun p q r s => by simp only [II, mul_comm (uf p)]) fun _ _ _ _ => II_comm g (fr _) (fr _) (fr _) (fr _)
  --> c1 : ((CI.dot (2 * (14 + uv))) (Psi uv uT)) (Psi uv uT) = 1 + (∑ i ∈ range 14, ∑ a ∈ range uv, cA uv uT i a i a) / 2
  replace e1 := e1.trans c2; clear c2
  have sT i (hi : i < 14) j (hj : j < 14) a (ha : a < uv) b (hb : b < uv) (n : uT i j a b ≠ 0) := (hT i hi j hj a ha b hb).resolve_right n
  --> sT : ∀ i < 14, ∀ j < 14, ∀ a < uv, ∀ b < uv, uT i j a b ≠ 0 → go j = go i ∧ gv a = go i ∧ gv b = go i
  have sU i (hi : i < 14) j (hj : j < 14) a (ha : a < uv) b (hb : b < uv) (n : Tt uT i j a b ≠ 0) : go j = go i ∧ gv a = go i ∧ gv b = go i := by
    by_contra c
    --> c : ¬(go j = go i ∧ gv a = go i ∧ gv b = go i)  ⊢ False
    exact n (by simp [Tt, (hT i hi j hj a ha b hb).resolve_left c, (hT i hi j hj b hb a ha).resolve_left fun e => c ⟨e.1, e.2.2, e.2.1⟩])
  have ring i (hi : i < 14) j a b (F : ℕ → ℕ → ℝ) (hF : ∀ k < 14, ∀ c < uv, F k c ≠ 0 → (go j = go i ∧ gv a = go i ∧ gv b = go i) ∧ go k = go i ∧ gv c = go i) :
      2 * ∑ k ∈ range 14, ∑ c ∈ range uv, F k c = 2 * if go j = go i ∧ gv a = go i ∧ gv b = go i then
        ∑ k ∈ range 14, (if go k = go i then ∑ c ∈ range (vn (go i)), F k (vm (go i) c) else 0) else 0 := by
    refine congrArg _ ?_
    --> ⊢ ∑ k ∈ range 14, ∑ c ∈ range uv, F k c = if go j = go i ∧ gv a = go i ∧ gv b = go i then ∑ k ∈ range 14, if go k = go i then ∑ c ∈ range (vn (go i)), F k (vm (go i) c) else 0 else 0
    split_ifs with e
    --> e : go j = go i ∧ gv a = go i ∧ gv b = go i
    --> ⊢ ∑ k ∈ range 14, ∑ c ∈ range uv, F k c = ∑ k ∈ range 14, if go k = go i then ∑ c ∈ range (vn (go i)), F k (vm (go i) c) else 0
    · refine rsum fun k hk => ?_
      --> k : ℕ;  hk : k < 14
      --> ⊢ ∑ c ∈ range uv, F k c = if go k = go i then ∑ c ∈ range (vn (go i)), F k (vm (go i) c) else 0
      split_ifs with e
      --> e : go k = go i  ⊢ ∑ c ∈ range uv, F k c = ∑ c ∈ range (vn (go i)), F k (vm (go i) c)
      · exact csum (hv _ (hg i hi)).1 (hv _ (hg i hi)).2 _ fun c hc n => not_not.1 fun z => n (hF k hk c hc z).2.2
      --> e : ¬go k = go i  ⊢ ∑ c ∈ range uv, F k c = 0
      · exact sum_eq_zero fun c hc => not_not.1 fun z => e (hF k hk c (mem_range.1 hc) z).2.1
    --> e : ¬(go j = go i ∧ gv a = go i ∧ gv b = go i)  ⊢ ∑ k ∈ range 14, ∑ c ∈ range uv, F k c = 0
    · exact sum_eq_zero fun k hk => sum_eq_zero fun c hc => not_not.1 fun z => e (hF k (mem_range.1 hk) c (mem_range.1 hc) z).1
  have eA {i a j b} (hi : i < 14) (ha : a < uv) (hj : j < 14) (hb : b < uv) : cA uv uT i a j b = uA i a j b := ring i hi j a b _ fun k hk c hc n => by
    --> i a j b : ℕ;  hi : i < 14;  ha : a < uv;  hj : j < 14;  hb : b < uv;  k : ℕ;  hk : k < 14;  c : ℕ
    --> hc : c < uv;  n : Tt uT i k a c * uT j k b c ≠ 0
    --> ⊢ (go j = go i ∧ gv a = go i ∧ gv b = go i) ∧ go k = go i ∧ gv c = go i
    have := sU i hi k hk a ha c hc (left_ne_zero_of_mul n); have := sT j hj k hk b hb c hc (right_ne_zero_of_mul n); /-> this✝ : go k = go i ∧ gv a = go i ∧ gv c = go i;  this : go k = go j ∧ gv b = go j ∧ gv c = go j -/ omega
  have eB {i a j b} (hi : i < 14) (ha : a < uv) (hj : j < 14) (hb : b < uv) : cB uv uT i a j b = uB i a j b := ring i hi j a b _ fun k hk c hc n => by
    --> i a j b : ℕ;  hi : i < 14;  ha : a < uv;  hj : j < 14;  hb : b < uv;  k : ℕ;  hk : k < 14;  c : ℕ
    --> hc : c < uv;  n : Tt uT k i a c * uT k j b c ≠ 0
    --> ⊢ (go j = go i ∧ gv a = go i ∧ gv b = go i) ∧ go k = go i ∧ gv c = go i
    have := sU k hk i hi a ha c hc (left_ne_zero_of_mul n); have := sT k hk j hj b hb c hc (right_ne_zero_of_mul n); /-> this✝ : go i = go k ∧ gv a = go k ∧ gv c = go k;  this : go j = go k ∧ gv b = go k ∧ gv c = go k -/ omega
  have eY {i a j b} (hi : i < 14) (ha : a < uv) (hj : j < 14) (hb : b < uv) : cY uv uT i a j b = uY i a j b := ring i hi j a b _ fun k hk c hc n => by
    --> i a j b : ℕ;  hi : i < 14;  ha : a < uv;  hj : j < 14;  hb : b < uv;  k : ℕ;  hk : k < 14;  c : ℕ
    --> hc : c < uv;  n : Tt uT i k a c * Tt uT j k b c ≠ 0
    --> ⊢ (go j = go i ∧ gv a = go i ∧ gv b = go i) ∧ go k = go i ∧ gv c = go i
    have := sU i hi k hk a ha c hc (left_ne_zero_of_mul n); have := sU j hj k hk b hb c hc (right_ne_zero_of_mul n); omega
  have eO {j l i k} (hj : j < 14) (hl : l < 14) (hi : i < 14) (hk : k < 14) : 2 * ∑ a ∈ range uv, ∑ b ∈ range uv, Tt uT j l a b * uT i k a b = uO j l i k :=
    congrArg _ (rsum fun a ha => (ite_eq_left_iff.2 fun e => (sum_eq_zero fun b hb => not_not.1 fun n => by
      --> j l i k : ℕ;  hj : j < 14;  hl : l < 14;  hi : i < 14;  hk : k < 14;  a : ℕ;  ha : a < uv
      --> e : ¬(go l = go j ∧ go k = go i ∧ gv a = go i ∧ gv a = go j);  b : ℕ;  hb : b ∈ range uv
      --> n : ¬Tt uT j l a b * uT i k a b = 0  ⊢ False
      have hb := mem_range.1 hb
      --> hb : b < uv
      have := sU j hj l hl a ha b hb (left_ne_zero_of_mul n); have := sT i hi k hk a ha b hb (right_ne_zero_of_mul n); omega).symm).symm)
  have eho {i j} (hi : i < 14) (hj : j < 14) : ∑ a ∈ range uv, cA uv uT j a i a = uho i j := rsum fun a ha => eA hj ha hi ha
  have egv {a b} (ha : a < uv) (hb : b < uv) : ∑ i ∈ range 14, cA uv uT i a i b = ugv a b := rsum fun i hi => eA hi ha hi hb
  replace c1 : _ = uN := c1.trans (congrArg (1 + · / 2) (rsum fun i hi => rsum fun a ha => eA hi ha hi ha))
  --> c1 : ((CI.dot (2 * (14 + uv))) (Psi uv uT)) (Psi uv uT) = uN
  rw [c1] at e1 e2
  --> e2 : ∫ (x : Config (14 + 14)), ψ x * ψ x = uN
  have eh i j : form₁ vup (uf i) (uf j) = uh i j := by
    have k a (ha : a < un) b (hb : b < un) : form₁ vup (ug a) (ug b) = uh0 (max a b) (min a b) := by
      clear * - ha hb t sv p0 wa0
      wlog l : b ≤ a generalizing a b
      --> this : ∀ a < un, ∀ b < un, b ≤ a → form₁ vup (ug a) (ug b) = uh0 (max a b) (min a b);  l : ¬b ≤ a
      · rw [form₁_comm, max_comm, min_comm]; /-> ⊢ form₁ vup (ug b) (ug a) = uh0 (max b a) (min b a) -/ exact this b hb a ha (by omega)
      --> l : b ≤ a
      have p := add_pos (p0 a ha) (p0 b hb)
      --> p : 0 < rA (ur a) + rA (ur b)
      rw [max_eq_left l, min_eq_right l, uh0, if_pos l, form₁_eq sv.weight (t a ha) (t b hb)]
      --> ⊢ ∑ k, (∫ (x : Space), pd (unit k) (ug a) x * pd (unit k) (ug b) x) / 2 + ∫ (x : Space), vup x * (ug a x * ug b x) = uKin a b + ∑ n ∈ range 5, ∑ k ∈ range wn, -nZ n * wc k * ∏ x ∈ range 3, qm_triple (rA (ur a)) (CX (rC (ur a)) x) (ul a x) (rA (ur b)) (CX (rC (ur b)) x) (ul b x) (wa k) (CX n x) 0
      refine congrArg₂ _ (by simp only [ug, uKin, gto_slopes p, sum_range, prod_range, Fin.val_inj]; rfl)
        ((HasI.sum (n := 5) fun n _ => HasI.sum fun k hk => HasI.mul (f := fun x => gs (wa k) (cen n) x * (ug a x * ug b x))
          ⟨(((t a ha).rapid.mul_slow (t b hb).rapid.slow).slow_mul (gs_slow (wa0 k hk) _)).integrable, ?_⟩ (-nZ n * wc k)).congr (fun x => by simp only [vup, sum_mul, mul_assoc]) rfl).2
      --> n : ℕ;  x✝ : n < 5;  k : ℕ;  hk : k < wn
      --> ⊢ ∫ (x : Space), (fun x => gs (wa k) (cen n) x * (ug a x * ug b x)) x = …
      rw [gs_eq, ug, ug, gto_triple (add_pos_of_pos_of_nonneg p (wa0 k hk)), prod_range]; /-> ⊢ ∏ k_1, qm_triple (rA (ur a)) ((cen (rC (ur a))).ofLp k_1) (lv (ul a) k_1) (rA (ur b)) ((cen (rC (ur b))).ofLp k_1) (lv (ul b) k_1) (wa k) ((cen n).ofLp k_1) (0 k_1) = ∏ i, qm_triple (rA (ur a)) (CX (rC (ur a)) ↑i) (ul a ↑i) (rA (ur b)) (CX (rC (ur b)) ↑i) (ul b ↑i) (wa k) (CX n ↑i) 0 -/ rfl
    refine (form₁_sum_sum sv.weight (range un) (range un) _ _ (by simpa using t) (by simpa using t)).trans (rsum fun a ha => ?_)
    --> a : ℕ;  ha : a < un
    --> ⊢ ∑ j_1 ∈ range un, uU i a * form₁ vup (ug a) (ug j_1) * uU j j_1 = uU i a * uhU j a
    rw [uhU, mul_sum]; /-> ⊢ … = ∑ i_1 ∈ range un, uU i a * (uU j i_1 * uh0 (max a i_1) (min a i_1)) -/ exact rsum fun b hb => by rw [k a ha b hb]; /-> b : ℕ;  hb : b < un  ⊢ uU i a * uh0 (max a b) (min a b) * uU j b = uU i a * (uU j b * uh0 (max a b) (min a b)) -/ ring
  have eQ i {p q s} (hp : p < un) (hq : q < un) (hs : s < un) : II (ug q) (ug s) (uf i) (ug p) = xQ2 i p (upr q s) := by
    rw [uf, II_lc h g _ (r p hp) (r q hq) (r s hs), rsum fun x hx => by rw [II_ao h g hq hs hx hp]]
    --> ⊢ ∑ i_1 ∈ range un, uU i i_1 * ∑ j ∈ range (um (upr q s)), uc (upr q s) j * xHalf (unz (upr q s) j) (upr i_1 p) = xQ2 i p (upr q s)
    simp only [xQ2, xQ1, mul_sum]; perm [1, 0]; sums; /-> x✝² : x✝³ ∈ range (um (upr q s));  x✝ : x✝¹ ∈ range un  ⊢ uU i x✝¹ * (uc (upr q s) x✝³ * xHalf (unz (upr q s) x✝³) (upr x✝¹ p)) = uc (upr q s) x✝³ * (uU i x✝¹ * xHalf (unz (upr q s) x✝³) (upr x✝¹ p)) -/ ring
  have eJ i j a b (c : b < 14 ∨ go i = go j ∧ (i = j ∨ gv (b - 14) = go i)) : II (uf i) (uf j) (uf a) (uf b) = ∑ p ∈ range un, uU a p * xJH i j b p := by
    refine (II_lc h g _ (fr _) (fr _) (fr _)).trans (rsum fun p hp => congrArg _ ?_)
    --> p : ℕ;  hp : p < un  ⊢ II (uf i) (uf j) (ug p) (uf b) = xJH i j b p
    rw [xJH, if_pos c]
    --> ⊢ II (uf i) (uf j) (ug p) (uf b) = ∑ q ∈ range un, uU b q * xJ i j (upr p q)
    refine (II_lc' h g _ (r p hp) (fr _) (fr _)).trans (rsum fun q hq => congrArg _ ?_)
    --> q : ℕ;  hq : q < un  ⊢ II (uf i) (uf j) (ug p) (ug q) = xJ i j (upr p q)
    rw [II_comm g (fr _) (fr _) (r p hp) (r q hq)]
    --> ⊢ II (ug p) (ug q) (uf i) (uf j) = xJ i j (upr p q)
    exact (II_lc' h g _ (fr _) (r p hp) (r q hq)).trans (rsum fun s hs => congrArg _ (eQ i hs hp hq))
  have eK i j a b (c : go i = go j ∧ (i = j ∨ gv b = go i)) : II (uf i) (uf (14 + a)) (uf j) (uf (14 + b)) = ∑ p ∈ range un, uU (14 + a) p * xXH i j b p := by
    rw [II_comm g (fr _) (fr _) (fr _) (fr _)]
    --> ⊢ II (uf j) (uf (14 + b)) (uf i) (uf (14 + a)) = ∑ p ∈ range un, uU (14 + a) p * xXH i j b p
    refine (II_lc' h g _ (fr _) (fr _) (fr _)).trans (rsum fun p hp => congrArg _ ?_)
    --> p : ℕ;  hp : p < un  ⊢ II (uf j) (uf (14 + b)) (uf i) (ug p) = xXH i j b p
    rw [xXH, if_pos c, II_comm g (fr _) (fr _) (fr _) (r p hp)]
    --> ⊢ II (uf i) (ug p) (uf j) (uf (14 + b)) = ∑ q ∈ range un, uU (14 + b) q * xX i j p q
    refine (II_lc' h g _ (fr _) (fr _) (r p hp)).trans (rsum fun q hq => congrArg _ ?_)
    --> q : ℕ;  hq : q < un  ⊢ II (uf i) (ug p) (uf j) (ug q) = xX i j p q
    rw [xX, if_pos c.1]
    --> ⊢ II (uf i) (ug p) (uf j) (ug q) = ∑ r ∈ range un, uU j r * xQ2 i p (upr r q)
    refine (II_lc h g _ (r q hq) (fr _) (r p hp)).trans (rsum fun s hs => congrArg _ ?_)
    --> s : ℕ;  hs : s < un  ⊢ II (uf i) (ug p) (ug s) (ug q) = xQ2 i p (upr s q)
    rw [II_comm g (fr _) (r p hp) (r s hs) (r q hq), eQ i hp hs hq]
  have bound : S.energy ψ ≤ Enuc * uN + xE := by
    rw [← form_self, e1, cidE, xE]; simp only [add_assoc (Enuc * uN)]
    refine add_le_add le_rfl (add_le_add (congrArg₂ _ (congrArg₂ _ (congrArg₂ _ ?_ ?_) (congrArg (· / 2) ?_)) ?_).le (ladder_le h g))
    --> ⊢ (S2 14 (fun p q => form₁ vup (uf p) (uf q)) fun i j => 2 * dl i j * uN - ∑ a ∈ range uv, cA uv uT j a i a) = ∑ i ∈ range 14, ∑ j ∈ range 14, uh i j * (2 * kd i j * uN - uho i j)
    · exact rsum fun i hi => rsum fun j hj => by simp only [eh, eho hi hj, kd_eq]
    --> ⊢ (S2 uv (fun a b => form₁ vup (uf (14 + a)) (uf (14 + b))) fun a b => ∑ i ∈ range 14, cA uv uT i a i b) = ∑ a ∈ range uv, ∑ b ∈ range uv, uh (14 + a) (14 + b) * ugv a b
    · exact rsum fun a ha => rsum fun b hb => by simp only [eh, egv ha hb]
    · exact rsum fun k hk => rsum fun l hl => rsum fun i hi => rsum fun j hj => by
        --> k : ℕ;  hk : k < 14;  l : ℕ;  hl : l < 14;  i : ℕ;  hi : i < 14;  j : ℕ;  hj : j < 14  ⊢ (long)
        simp only [eJ k l i j (.inl hj), eho hk hl, eho hk hj, eho hi hj, eho hi hl, eO hj hl hi hk, kd_eq]
    · refine rsum fun i hi => rsum fun j hj => rsum fun a ha => rsum fun b hb => ?_
      --> i : ℕ;  hi : i < 14;  j : ℕ;  hj : j < 14;  a : ℕ;  ha : a < uv;  b : ℕ;  hb : b < uv  ⊢ (long)
      rw [egv ha hb, eA hj ha hi hb, eB hj ha hi hb, eY hi ha hj hb]
      --> ⊢ II (uf i) (uf j) (uf (14 + a)) (uf (14 + b)) * (2 * dl i j * ugv a b - uB j a i b - uA j a i b) + II (uf i) (uf (14 + a)) (uf j) (uf (14 + b)) * (uY i a j b - dl i j * ugv a b + 2 * Tt uT j i b a) = if go i = go j ∧ (i = j ∨ gv b = go i) ∧ gv a = gv b then (∑ p ∈ range un, uU (14 + a) p * xJH i j (14 + b) p) * uGJ i j a b + (∑ p ∈ range un, uU (14 + a) p * xXH i j b p) * uGK i j a b else 0
      change _ * uGJ i j a b + _ * uGK i j a b = _
      --> ⊢ … * uGJ i j a b + … * uGK i j a b = …
      split_ifs with c
      --> c : go i = go j ∧ (i = j ∨ gv b = go i) ∧ gv a = gv b
      --> ⊢ II (uf i) (uf j) (uf (14 + a)) (uf (14 + b)) * uGJ i j a b + II (uf i) (uf (14 + a)) (uf j) (uf (14 + b)) * uGK i j a b = (∑ p ∈ range un, uU (14 + a) p * xJH i j (14 + b) p) * uGJ i j a b + (∑ p ∈ range un, uU (14 + a) p * xXH i j b p) * uGK i j a b
      · rw [eJ i j _ (14 + b) (.inr ⟨c.1, by simpa using c.2.1⟩), eK i j a b ⟨c.1, c.2.1⟩]
      --> c : ¬(go i = go j ∧ (i = j ∨ gv b = go i) ∧ gv a = gv b)
      --> ⊢ II (uf i) (uf j) (uf (14 + a)) (uf (14 + b)) * uGJ i j a b + II (uf i) (uf (14 + a)) (uf j) (uf (14 + b)) * uGK i j a b = 0
      · simp [(hz i hi j hj a ha b hb).resolve_left c]
  have le : SS.energy ψ ≤ S.energy ψ := by
    have u2 : Rapid fun x => ψ x ^ 2 := by fun_prop
    rw [energy_eq regular.weight tr, energy_eq wS tr]
    --> ⊢ ∑ i, (∫ (x : Config 28), gradSqOf i ψ x) / (2 * SS.mass i) + ∫ (x : Fin 28 → Space), SS.potential x * ψ x ^ 2 ≤ ∑ i, (∫ (x : Config 28), gradSqOf i ψ x) / (2 * S.mass i) + ∫ (x : Fin 28 → Space), S.potential x * ψ x ^ 2
    refine add_le_add le_rfl (integral_mono_ae (regular.weight.mul_rapid u2).integrable (wS.mul_rapid u2).integrable ?_)
    --> ⊢ (fun x => SS.potential x * ψ x ^ 2) ≤ᵐ[volume] fun x => S.potential x * ψ x ^ 2
    filter_upwards [ae_distinct, ae_all_iff.2 fun i : Fin 28 => ae_all_iff.2 fun n : ℕ => ae_particle (volume.ae_ne (cen n)) i] with x d n
    --> x : Fin 28 → Space;  d : ∀ (i j : Fin 28), i ≠ j → x i ≠ x j
    --> n : ∀ (i : Fin 28) (i_1 : ℕ), x i ≠ cen i_1  ⊢ SS.potential x * ψ x ^ 2 ≤ S.potential x * ψ x ^ 2
    rw [pot_eq]
    --> ⊢ (Enuc + ∑ i, vnuc (x i) + pairs (fun x y => yuk ‖x - y‖) x) * ψ x ^ 2 ≤ S.potential x * ψ x ^ 2
    exact mul_le_mul_of_nonneg_right (add_le_add (add_le_add le_rfl (sum_le_sum fun i _ => vup_ge h fun k _ => n i k))
      (sum_le_sum fun i _ => sum_le_sum fun j hj => ker_ge h g (sub_ne_zero.2 (d i j (mem_Iio.1 hj).ne')))) (sq_nonneg _)
  refine regular.groundEnergy_lt ((smoothable_pauli 14).admits tr pa) ((le.trans bound).trans_lt ?_)
  --> ⊢ Enuc * uN + xE < E * ∫ (x : Config 28), ψ x ^ 2
  have pos : 0 < uN := h.2.2.2.2.2.2.2.2.2.2.2.2.2.2.1
  rw [show upper = Enuc + yE / uN from rfl, yE_eq, add_div' _ _ _ pos.ne', div_lt_iff₀ pos] at hE
  --> hE : Enuc * uN + xE < E * uN
  simpa only [sq, e2] using hE
end

end Z
end
end

-- Module Fx
section
noncomputable section
namespace Z
open Finset QM Real Numerics

theorem floor2_ok (x : ℝ) (k : ℕ) : ∀ n, (floor2 k n x = n ∨ (floor2 k n x : ℝ) ≤ x) ∧ (floor2 k n x + 1 = n + 2 ^ k ∨ x < (floor2 k n x + 1 : ℕ)) := by
  induction k with
  --> ⊢ ∀ (n : ℕ), (floor2 0 n x = n ∨ ↑(floor2 0 n x) ≤ x) ∧ (floor2 0 n x + 1 = n + 2 ^ 0 ∨ x < ↑(floor2 0 n x + 1))
  | zero => intro n; rw [floor2]; /-> n : ℕ  ⊢ (long) -/ simp
  | succ k ih =>
    --> ih : ∀ (n : ℕ), (floor2 k n x = n ∨ ↑(floor2 k n x) ≤ x) ∧ (floor2 k n x + 1 = n + 2 ^ k ∨ x < ↑(floor2 k n x + 1))
    --> ⊢ ∀ (n : ℕ), (floor2 (k + 1) n x = n ∨ ↑(floor2 (k + 1) n x) ≤ x) ∧ (floor2 (k + 1) n x + 1 = n + 2 ^ (k + 1) ∨ x < ↑(floor2 (k + 1) n x + 1))
    intro n
    --> n : ℕ
    rw [floor2, if_neg (by simp), Nat.add_sub_cancel, p2]
    --> ⊢ (floor2 k (if x < ↑(n + 2 ^ k) then n else n + 2 ^ k) x = n ∨ ↑(floor2 k (if x < ↑(n + 2 ^ k) then n else n + 2 ^ k) x) ≤ x) ∧ (floor2 k (if x < ↑(n + 2 ^ k) then n else n + 2 ^ k) x + 1 = n + 2 ^ (k + 1) ∨ x < ↑(floor2 k (if x < ↑(n + 2 ^ k) then n else n + 2 ^ k) x + 1))
    split_ifs with h
    --> h : x < ↑(n + 2 ^ k)
    --> ⊢ (floor2 k n x = n ∨ ↑(floor2 k n x) ≤ x) ∧ (floor2 k n x + 1 = n + 2 ^ (k + 1) ∨ x < ↑(floor2 k n x + 1))
    · refine ⟨(ih n).1, .inr ?_⟩
      --> ⊢ x < ↑(floor2 k n x + 1)
      rcases (ih n).2 with e | e
      --> e : floor2 k n x + 1 = n + 2 ^ k
      · rwa [e]
      --> e : x < ↑(floor2 k n x + 1)
      · exact e
    --> h : ¬x < ↑(n + 2 ^ k)
    --> ⊢ (floor2 k (n + 2 ^ k) x = n ∨ ↑(floor2 k (n + 2 ^ k) x) ≤ x) ∧ (floor2 k (n + 2 ^ k) x + 1 = n + 2 ^ (k + 1) ∨ x < ↑(floor2 k (n + 2 ^ k) x + 1))
    · refine ⟨.inr ?_, (ih _).2.imp_left fun e => by omega⟩
      --> ⊢ ↑(floor2 k (n + 2 ^ k) x) ≤ x
      rcases (ih (n + 2 ^ k)).1 with e | e
      --> e : floor2 k (n + 2 ^ k) x = n + 2 ^ k
      · rw [e]; /-> ⊢ ↑(n + 2 ^ k) ≤ x -/ exact not_lt.1 h
      --> e : ↑(floor2 k (n + 2 ^ k) x) ≤ x
      · exact e

def Fix (x : ℝ) (n : ℕ) (e : ℝ) : Prop := n ≤ 4611686018427387904 ∧ |x - (n - 2305843009213693952)| ≤ e
theorem fix_ok {x : ℝ} (h : fbad (fix x) = 0) : Fix x (fix x) 1 := by
  obtain ⟨a, b⟩ := floor2_ok (x + 2305843009213693952.3) 62 0
  --> a : floor2 62 0 (x + 2305843009213693952.3) = 0 ∨ ↑(floor2 62 0 (x + 2305843009213693952.3)) ≤ x + 2305843009213693952.3
  --> b : floor2 62 0 (x + 2305843009213693952.3) + 1 = 0 + 2 ^ 62 ∨ x + 2305843009213693952.3 < ↑(floor2 62 0 (x + 2305843009213693952.3) + 1)
  rw [← fix] at a b; unfold fbad at h
  --> h : 1 - fix x + (fix x - 4611686018427387902) = 0
  --> a : fix x = 0 ∨ ↑(fix x) ≤ x + 2305843009213693952.3
  --> b : fix x + 1 = 0 + 2 ^ 62 ∨ x + 2305843009213693952.3 < ↑(fix x + 1)
  generalize fix x = n at *
  --> n : ℕ;  h : 1 - n + (n - 4611686018427387902) = 0;  a : n = 0 ∨ ↑n ≤ x + 2305843009213693952.3
  --> b : n + 1 = 0 + 2 ^ 62 ∨ x + 2305843009213693952.3 < ↑(n + 1)  ⊢ Fix x n 1
  have a := a.resolve_left (by omega); have b := b.resolve_left (by omega)
  --> a : ↑n ≤ x + 2305843009213693952.3;  b : x + 2305843009213693952.3 < ↑(n + 1)
  push_cast at b
  --> b : x + 2305843009213693952.3 < ↑n + 1
  exact ⟨by omega, abs_le.2 ⟨by linarith, by linarith⟩⟩

theorem div_near (n : ℕ) {d : ℕ} (h : 0 < d) : ∃ f : ℝ, 0 ≤ f ∧ f ≤ 1 ∧ ((n / d : ℕ) : ℝ) = n / d - f := by
  have h' : (0 : ℝ) < d := by exact_mod_cast h
  refine ⟨(n % d : ℕ) / d, by positivity, (div_le_one h').2 (by exact_mod_cast (Nat.mod_lt _ h).le), ?_⟩
  have : (d : ℝ) * (n / d : ℕ) + (n % d : ℕ) = n := by exact_mod_cast Nat.div_add_mod n d
  field_simp; linarith

theorem Fix.shift {x : ℝ} {n e k : ℕ} (h : Fix (x * 2 ^ e) n 1) (l : k ≤ e) : Fix (x * 2 ^ k) (fshift n (e - k)) 2 := by
  obtain ⟨s, rfl⟩ := Nat.exists_eq_add_of_le l
  --> s : ℕ;  h : Fix (x * 2 ^ (k + s)) n 1;  l : k ≤ k + s  ⊢ Fix (x * 2 ^ k) (fshift n (k + s - k)) 2
  rw [Nat.add_sub_cancel_left, fshift, p2]
  --> ⊢ Fix (x * 2 ^ k) (if n < 2305843009213693952 then 2305843009213693952 - (2305843009213693952 - n) / 2 ^ s else 2305843009213693952 + (n - 2305843009213693952) / 2 ^ s) 2
  have p : (1 : ℝ) ≤ 2 ^ s := one_le_pow₀ one_le_two
  have b : |x * 2 ^ k - (n - 2305843009213693952) / 2 ^ s| ≤ 1 := by
    rw [sub_div' (by positivity), abs_div, abs_of_pos (a := (2 : ℝ) ^ s) (by positivity), div_le_one (by positivity), mul_assoc, ← pow_add]; /-> ⊢ |x * 2 ^ (k + s) - (↑n - 2305843009213693952)| ≤ 2 ^ s -/ exact h.2.trans p
  obtain ⟨b1, b2⟩ := abs_le.1 b
  --> b1 : -1 ≤ x * 2 ^ k - (↑n - 2305843009213693952) / 2 ^ s
  --> b2 : x * 2 ^ k - (↑n - 2305843009213693952) / 2 ^ s ≤ 1
  have := h.1
  --> this : n ≤ 4611686018427387904
  split_ifs with c
  --> c : n < 2305843009213693952
  --> ⊢ Fix (x * 2 ^ k) (2305843009213693952 - (2305843009213693952 - n) / 2 ^ s) 2
  · refine ⟨(Nat.sub_le ..).trans (by norm_num), ?_⟩
    --> ⊢ |x * 2 ^ k - (↑(2305843009213693952 - (2305843009213693952 - n) / 2 ^ s) - 2305843009213693952)| ≤ 2
    obtain ⟨f, f0, f1, e⟩ := div_near (2305843009213693952 - n) (Nat.two_pow_pos s)
    --> f : ℝ;  f0 : 0 ≤ f;  f1 : f ≤ 1
    --> e : ↑((2305843009213693952 - n) / 2 ^ s) = ↑(2305843009213693952 - n) / ↑(2 ^ s) - f
    rw [Nat.cast_sub ((Nat.div_le_self ..).trans (Nat.sub_le ..)), e, Nat.cast_sub c.le, abs_le]; push_cast
    --> ⊢ -2 ≤ x * 2 ^ k - (2305843009213693952 - ((2305843009213693952 - ↑n) / 2 ^ s - f) - 2305843009213693952) ∧ x * 2 ^ k - (2305843009213693952 - ((2305843009213693952 - ↑n) / 2 ^ s - f) - 2305843009213693952) ≤ 2
    simp only [sub_div] at *; constructor <;> linarith
  --> c : ¬n < 2305843009213693952
  --> ⊢ Fix (x * 2 ^ k) (2305843009213693952 + (n - 2305843009213693952) / 2 ^ s) 2
  · refine ⟨by have := Nat.div_le_self (n - 2305843009213693952) (2 ^ s); omega, ?_⟩
    --> ⊢ |x * 2 ^ k - (↑(2305843009213693952 + (n - 2305843009213693952) / 2 ^ s) - 2305843009213693952)| ≤ 2
    obtain ⟨f, f0, f1, e⟩ := div_near (n - 2305843009213693952) (Nat.two_pow_pos s)
    --> f : ℝ;  f0 : 0 ≤ f;  f1 : f ≤ 1
    --> e : ↑((n - 2305843009213693952) / 2 ^ s) = ↑(n - 2305843009213693952) / ↑(2 ^ s) - f
    rw [Nat.cast_add, e, Nat.cast_sub (not_lt.1 c), abs_le]; push_cast
    --> ⊢ -2 ≤ x * 2 ^ k - (2305843009213693952 + ((↑n - 2305843009213693952) / 2 ^ s - f) - 2305843009213693952) ∧ x * 2 ^ k - (2305843009213693952 + ((↑n - 2305843009213693952) / 2 ^ s - f) - 2305843009213693952) ≤ 2
    constructor <;> linarith

theorem fmul_ok (a b : ℕ) : |(a : ℝ) * b / 4611686018427387904 - fmul a b| ≤ 2 := by
  obtain ⟨f, f0, f1, e⟩ := div_near (a / 2147483648 * (b % 2147483648) + a % 2147483648 * (b / 2147483648)) (d := 2147483648) (by norm_num)
  --> f : ℝ;  f0 : 0 ≤ f;  f1 : f ≤ 1
  --> e : ↑((a / 2147483648 * (b % 2147483648) + a % 2147483648 * (b / 2147483648)) / 2147483648) = ↑(a / 2147483648 * (b % 2147483648) + a % 2147483648 * (b / 2147483648)) / ↑2147483648 - f
  have k (a : ℕ) : (a : ℝ) = 2147483648 * (a / 2147483648 : ℕ) + (a % 2147483648 : ℕ) := by exact_mod_cast (Nat.div_add_mod a _).symm
  have l (a : ℕ) : ((a % 2147483648 : ℕ) : ℝ) ≤ 2147483648 := by exact_mod_cast (Nat.mod_lt a (by norm_num)).le
  have p := mul_le_mul (l a) (l b) (Nat.cast_nonneg _) (by norm_num)
  --> p : ↑(a % 2147483648) * ↑(b % 2147483648) ≤ 2147483648 * 2147483648
  have q := mul_nonneg (Nat.cast_nonneg (α := ℝ) (a % 2147483648)) (Nat.cast_nonneg (b % 2147483648))
  --> q : 0 ≤ ↑(a % 2147483648) * ↑(b % 2147483648)
  rw [fmul, Nat.cast_add, e, k a, k b, abs_le]; simp only [Nat.cast_add, Nat.cast_mul, Nat.cast_ofNat]
  constructor <;> linarith

def fterm (r b : ℕ) : ℝ := fmul r b - (r : ℝ) / 2 - b + 2305843009213693952
theorem fterm_ok {x x' y : ℝ} {a a' b r : ℕ} (s : ℕ) (h : Fix x a 2 ∧ Fix x' a' 2 ∧ Fix y b 1)
    (hr : r = if s = 0 then a + a' else a + (4611686018427387904 - a')) :
    |(if s = 0 then x + x' else x - x') * y / 4611686018427387904 - fterm r b| ≤ 6 := by
  obtain ⟨⟨a1, a2⟩, ⟨c1, c2⟩, b1, b2⟩ := h
  --> a1 : a ≤ 4611686018427387904;  a2 : |x - (↑a - 2305843009213693952)| ≤ 2
  --> c1 : a' ≤ 4611686018427387904;  c2 : |x' - (↑a' - 2305843009213693952)| ≤ 2
  --> b1 : b ≤ 4611686018427387904;  b2 : |y - (↑b - 2305843009213693952)| ≤ 1
  have r1 : (r : ℝ) ≤ 9223372036854775808 := by norm_cast; rw [hr]; /-> ⊢ (if s = 0 then a + a' else a + (4611686018427387904 - a')) ≤ 9223372036854775808 -/ split_ifs <;> omega
  have b1 : (b : ℝ) ≤ 4611686018427387904 := by exact_mod_cast b1
  have r2 : |(if s = 0 then x + x' else x - x') - (r - 4611686018427387904)| ≤ 4 := by
    rw [abs_le] at a2 c2 ⊢; rw [hr]; /-> a2 : -2 ≤ x - (↑a - 2305843009213693952) ∧ x - (↑a - 2305843009213693952) ≤ 2;  c2 : -2 ≤ x' - (↑a' - 2305843009213693952) ∧ x' - (↑a' - 2305843009213693952) ≤ 2  ⊢ -4 ≤ (if s = 0 then x + x' else x - x') - (↑(if s = 0 then a + a' else a + (4611686018427387904 - a')) - 4611686018427387904) ∧ (if s = 0 then x + x' else x - x') - (↑(if s = 0 then a + a' else a + (4611686018427387904 - a')) - 4611686018427387904) ≤ 4 -/ split_ifs <;> push_cast [Nat.cast_sub c1] <;> constructor <;> linarith [a2.1, a2.2, c2.1, c2.2]
  generalize (if s = 0 then x + x' else x - x') = X at r2
  --> X : ℝ;  r2 : |X - (↑r - 4611686018427387904)| ≤ 4  ⊢ |X * y / 4611686018427387904 - fterm r b| ≤ 6
  have m {u v c d : ℝ} (p : |u| ≤ c) (q : |v| ≤ d) := abs_le.1 ((abs_mul u v).trans_le (mul_le_mul p q (abs_nonneg _) ((abs_nonneg _).trans p)))
  --> m : ∀ {u v c d : ℝ}, |u| ≤ c → |v| ≤ d → -(c * d) ≤ u * v ∧ u * v ≤ c * d
  obtain ⟨m1, m2⟩ := m r2 b2
  --> m1 : -(4 * 1) ≤ (X - (↑r - 4611686018427387904)) * (y - (↑b - 2305843009213693952))
  --> m2 : (X - (↑r - 4611686018427387904)) * (y - (↑b - 2305843009213693952)) ≤ 4 * 1
  obtain ⟨m3, m4⟩ := m r2 (show |(b : ℝ) - 2305843009213693952| ≤ 2305843009213693952 from abs_le.2 ⟨by linarith [Nat.cast_nonneg (α := ℝ) b], by linarith⟩)
  --> m3 : -(4 * 2305843009213693952) ≤ (X - (↑r - 4611686018427387904)) * (↑b - 2305843009213693952)
  --> m4 : (X - (↑r - 4611686018427387904)) * (↑b - 2305843009213693952) ≤ 4 * 2305843009213693952
  obtain ⟨m5, m6⟩ := m (show |(r : ℝ) - 4611686018427387904| ≤ 4611686018427387904 from abs_le.2 ⟨by linarith [Nat.cast_nonneg (α := ℝ) r], by linarith⟩) b2
  --> m5 : -(4611686018427387904 * 1) ≤ (↑r - 4611686018427387904) * (y - (↑b - 2305843009213693952))
  --> m6 : (↑r - 4611686018427387904) * (y - (↑b - 2305843009213693952)) ≤ 4611686018427387904 * 1
  obtain ⟨m7, m8⟩ := abs_le.1 (fmul_ok r b)
  --> m7 : -2 ≤ ↑r * ↑b / 4611686018427387904 - ↑(fmul r b)
  --> m8 : ↑r * ↑b / 4611686018427387904 - ↑(fmul r b) ≤ 2
  rw [fterm, abs_le]; /-> ⊢ -6 ≤ X * y / 4611686018427387904 - (↑(fmul r b) - ↑r / 2 - ↑b + 2305843009213693952) ∧ X * y / 4611686018427387904 - (↑(fmul r b) - ↑r / 2 - ↑b + 2305843009213693952) ≤ 6 -/ constructor <;> linarith

def frow (R q : ℕ → ℕ) (i : ℕ) : ℝ := 4294967296 * ((∑ j ∈ range i, fmul (R j) (q j) / 4294967296 : ℕ) : ℝ) + ((∑ j ∈ range i, fmul (R j) (q j) % 4294967296 : ℕ) : ℝ) -
  (∑ j ∈ range i, (R j : ℝ)) / 2 - (∑ j ∈ range (64 * (i / 64)), (q j : ℝ) + ∑ j ∈ range (i % 64), (q (64 * (i / 64) + j) : ℝ)) + i * 2305843009213693952 + fterm (R i) (q i) / 2
theorem frow_eq (R q i) : frow R q i = ∑ j ∈ range i, fterm (R j) (q j) + fterm (R i) (q i) / 2 := by
  have e (n : ℕ) : 4294967296 * ((n / 4294967296 : ℕ) : ℝ) + (n % 4294967296 : ℕ) = n := by exact_mod_cast Nat.div_add_mod ..
  rw [frow, ← sum_range_add fun j => (q j : ℝ), Nat.div_add_mod, Nat.cast_sum, Nat.cast_sum, mul_sum, ← sum_add_distrib]
  --> ⊢ ∑ x ∈ range i, (4294967296 * ↑(fmul (R x) (q x) / 4294967296) + ↑(fmul (R x) (q x) % 4294967296)) - (∑ j ∈ range i, ↑(R j)) / 2 - ∑ x ∈ range i, ↑(q x) + ↑i * 2305843009213693952 + fterm (R i) (q i) / 2 = …
  refine congrArg (· + _) ?_
  --> ⊢ … = ∑ j ∈ range i, fterm (R j) (q j)
  simp only [e, fterm, sum_add_distrib, sum_sub_distrib, sum_div, sum_const, card_range, nsmul_eq_mul]

end Z
end
end

-- Module FO
def FO.Facts : Prop :=
  (∀ «a» : ℕ, «a» < Numerics.«o_M» → (((0 : ℝ) < (Numerics.«o_ex» «a»)) ∧ (((Numerics.«o_cm» «a») < (Numerics.«o_nc»)) ∧ ((∀ «x» : ℕ, «x» < (Numerics.«o_nax») → (((Numerics.«o_l» «a» «x») % (2 : ℕ)) = (Numerics.«o_par» (Numerics.«o_cm» «a») «x»))) ∧ (∀ «i» : ℕ, «i» < … (the rest restates the numerics in Lean)
section
noncomputable section
namespace Z
open Finset QM Real Numerics

def o_chi (a : ℕ) : Space → ℝ := gto (o_ex a) (cen 0) (lv (o_l a))
def o_f (i : ℕ) : Space → ℝ := lc o_M (o_U i) o_chi
theorem o_chi_r (h : FO.Facts) : ∀ a < o_M, Rapid (o_chi a) := fun a ha => rapid_gto (h.1 a ha).1
theorem o_f_r (h : FO.Facts) : ∀ a < o_M, Rapid (o_f a) := fun _ _ => lc_rapid (o_chi_r h)

theorem o_t2 (h : FO.Facts) (m : SO) : 0 ≤ o_c1 + S2 o_M o_H1 (mg m) +
    2 * ∑ a ∈ range o_M, ∑ r ∈ range o_M, ∑ p ∈ range o_n, ∑ q ∈ range o_n, o_Y a r p q * mD m a r p q +
    S4 o_n (fun p q r s => o_TV p q r s + o_TA p q r s - 2 * o_PP p q r s) (mD m) := by
  obtain ⟨-, hc, -, hw, -, -, -, -, -, ⟨nc, -⟩, -⟩ := h
  --> hc : ∀ c < o_nc, (∀ j < o_cnt c, o_mem c j < o_k ∧ o_cm (o_n + o_mem c j) = c ∧ o_pos (o_mem c j) = j) ∧ ∀ a < o_k, o_cm (o_n + a) ≠ c ∨ (∑ j ∈ range (o_cnt c), if o_mem c j = a then 1 else 0) = 1
  --> hw : ∀ a < o_k, ∀ p < o_n, (∀ q < o_n, 0 < o_w a p q) ∧ ∑ q ∈ range o_n, 1 / o_w a p q ≤ 1
  --> nc : 0 < o_nc
  have sy r p q : o_cs r q p = o_cs r p q := by rw [o_cs, o_cs, max_comm, min_comm]
  have s1 r p q (F : ℕ → ℕ → ℝ) : ∑ a ∈ range o_k, (if o_cm (o_n + a) = o_cs r p q then F a (o_pos a) else 0) =
      ∑ j ∈ range (o_cnt (o_cs r p q)), F (o_mem (o_cs r p q) j) j := by
    obtain ⟨a, b⟩ := hc (o_cs r p q) (Nat.mod_lt _ nc)
    --> a : ∀ j < o_cnt (o_cs r p q), o_mem (o_cs r p q) j < o_k ∧ o_cm (o_n + o_mem (o_cs r p q) j) = o_cs r p q ∧ o_pos (o_mem (o_cs r p q) j) = j
    --> b : ∀ a < o_k, o_cm (o_n + a) ≠ o_cs r p q ∨ (∑ j ∈ range (o_cnt (o_cs r p q)), if o_mem (o_cs r p q) j = a then 1 else 0) = 1
    rw [csum (fun j hj => (a j hj).1) b _ fun _ _ e => if_neg e]
    --> ⊢ (∑ j ∈ range (o_cnt (o_cs r p q)), if o_cm (o_n + o_mem (o_cs r p q) j) = o_cs r p q then F (o_mem (o_cs r p q) j) (o_pos (o_mem (o_cs r p q) j)) else 0) = …
    exact rsum fun j hj => by rw [if_pos (a j hj).2.1, (a j hj).2.2]
  have s2 r p q d (F : ℕ → ℕ → ℝ) : ∑ a ∈ range o_k, (if o_cm (o_n + a) = o_cs r p q then if o_cm (o_n + a) = d then F a (o_pos a) else 0 else 0) =
      if o_cs r p q = d then ∑ j ∈ range (o_cnt (o_cs r p q)), F (o_mem (o_cs r p q) j) j else 0 := by
    split_ifs with e
    --> e : o_cs r p q = d
    --> ⊢ (∑ a ∈ range o_k, if o_cm (o_n + a) = o_cs r p q then if o_cm (o_n + a) = d then F a (o_pos a) else 0 else 0) = ∑ j ∈ range (o_cnt (o_cs r p q)), F (o_mem (o_cs r p q) j) j
    · rw [← s1, ← e]; sums; /-> x✝ : x✝¹ ∈ range o_k  ⊢ (if o_cm (o_n + x✝¹) = o_cs r p q then if o_cm (o_n + x✝¹) = o_cs r p q then F x✝¹ (o_pos x✝¹) else 0 else 0) = if o_cm (o_n + x✝¹) = o_cs r p q then F x✝¹ (o_pos x✝¹) else 0 -/ split_ifs <;> rfl
    --> e : ¬o_cs r p q = d
    --> ⊢ (∑ a ∈ range o_k, if o_cm (o_n + a) = o_cs r p q then if o_cm (o_n + a) = d then F a (o_pos a) else 0 else 0) = 0
    · exact sum_eq_zero fun a _ => by split_ifs <;> first | rfl | omega
  have s3 r p q d (F G : ℕ → ℝ) : ∑ a ∈ range o_k, (if o_cm (o_n + a) = o_cs r p q then F (o_pos a) else 0) * (if o_cm (o_n + a) = d then G (o_pos a) else 0) =
      if o_cs r p q = d then ∑ j ∈ range (o_cnt (o_cs r p q)), F j * G j else 0 := by
    rw [← s2 r p q d fun _ j => F j * G j]; sums; /-> x✝ : x✝¹ ∈ range o_k  ⊢ ((if o_cm (o_n + x✝¹) = o_cs r p q then F (o_pos x✝¹) else 0) * if o_cm (o_n + x✝¹) = d then G (o_pos x✝¹) else 0) = if o_cm (o_n + x✝¹) = o_cs r p q then if o_cm (o_n + x✝¹) = d then F (o_pos x✝¹) * G (o_pos x✝¹) else 0 else 0 -/ split_ifs <;> simp
  have s4 r p q (F G : ℕ → ℝ) : ∑ a ∈ range o_k, F a * (if o_cm (o_n + a) = o_cs r p q then G (o_pos a) else 0) =
      ∑ j ∈ range (o_cnt (o_cs r p q)), F (o_mem (o_cs r p q) j) * G j := by
    rw [← s1 r p q fun a j => F a * G j]; /-> ⊢ … = ∑ a ∈ range o_k, if o_cm (o_n + a) = o_cs r p q then F a * G (o_pos a) else 0 -/ simp only [mul_ite, mul_zero]
  let u : T4 := fun a r p q => if o_cm (o_n + a) = o_cs r p q then o_TU r p q (o_pos a) else 0
  have tt r p q a s t : o_tt r p q a s t = ∑ i ∈ range o_k, o_t i r p q * o_t i a s t := (s3 r p q _ (o_T r p q) (o_T a s t)).symm
  have uu r p q a s t : o_uu r p q a s t = ∑ i ∈ range o_k, u i r p q * u i a s t := (s3 r p q _ (o_TU r p q) (o_TU a s t)).symm
  have tu r p q a s t : o_tu r p q a s t = ∑ i ∈ range o_k, o_t i r p q * u i a s t := (s3 r p q _ (o_T r p q) (o_TU a s t)).symm
  refine t2 m o_n o_k o_se o_t u o_b o_c o_w (fun a r p q => ?_) hw o_TV o_TA o_PP o_TH o_TC (fun a r p q => ?_) (fun a r p q => ?_) (fun a r => ?_) fun a r => ?_
  --> a r p q : ℕ  ⊢ u a r p q = 2 * o_t a r p q - o_t a r q p
  · simp only [u, o_t, o_TU, sy r p q]; /-> ⊢ (if o_cm (o_n + a) = o_cs r p q then 2 * o_T r p q (o_pos a) - o_T r q p (o_pos a) else 0) = (2 * if o_cm (o_n + a) = o_cs r p q then o_T r p q (o_pos a) else 0) - if o_cm (o_n + a) = o_cs r p q then o_T r q p (o_pos a) else 0 -/ split_ifs <;> simp
  --> a r p q : ℕ  ⊢ o_TV a r p q = ∑ α ∈ range o_k, tV o_n o_t u o_b o_c α a r p q
  · rw [o_TV, ← s4 a q p (fun i => o_b i r - o_c i r)]
    --> ⊢ (o_wt a * ((∑ s ∈ range o_n, o_uu q s r a s p - o_A2 a r q p) / 2 - o_A2 a r p q) + 2 * ∑ a_1 ∈ range o_k, (o_b a_1 r - o_c a_1 r) * if o_cm (o_n + a_1) = o_cs a q p then o_T a q p (o_pos a_1) else 0) = …
    simp only [tV, o_A2, tt, uu, sum_add_distrib, sum_sub_distrib, ← mul_sum, ← sum_div, sum_comm (s := range o_n)]
    rfl
  --> a r p q : ℕ  ⊢ o_TA a r p q = ∑ α ∈ range o_k, tA o_n o_k o_t α a r p q
  · have e a r p q (l : p ≤ a) : o_A1 a r p q = ∑ i ∈ range o_k, tA o_n o_k o_t i a r p q := by
      rw [o_A1, if_pos l]; simp only [tt]; /-> ⊢ ∑ x ∈ range o_M, ∑ i ∈ range o_k, o_t i x a r * o_t i x p q = ∑ i ∈ range o_k, tA o_n o_k o_t i a r p q -/ exact sum_comm
    rw [o_TA]; split_ifs with l
    --> l : p ≤ a  ⊢ o_A1 a r p q = ∑ α ∈ range o_k, tA o_n o_k o_t α a r p q
    · exact e _ _ _ _ l
    --> l : ¬p ≤ a  ⊢ o_A1 p q a r = ∑ α ∈ range o_k, tA o_n o_k o_t α a r p q
    · rw [e _ _ _ _ (by omega)]; /-> ⊢ ∑ i ∈ range o_k, tA o_n o_k o_t i p q a r = ∑ α ∈ range o_k, tA o_n o_k o_t α a r p q -/ simp only [tA, mul_comm]
  --> a r : ℕ  ⊢ o_TH a r = ∑ α ∈ range o_k, tH o_n o_t u o_c α a r
  · simp only [o_TH, tH, tu, sum_add_distrib, ← mul_sum, sum_comm (s := range o_k)]
    --> ⊢ o_wt a * ∑ x ∈ range o_n, ∑ x_1 ∈ range o_n, ∑ i ∈ range o_k, o_t i r x x_1 * u i a x x_1 + 2 * ∑ s ∈ range o_n, ∑ j ∈ range (o_cnt (o_cs a s r)), o_c (o_mem (o_cs a s r) j) s * o_TU a s r j = wt o_n a * ∑ x ∈ range o_n, ∑ y ∈ range o_n, ∑ x_1 ∈ range o_k, o_t x_1 r x y * u x_1 a x y + 2 * ∑ y ∈ range o_n, ∑ x ∈ range o_k, o_c x y * u x a y r
    exact congrArg _ (congrArg _ (rsum fun s _ => (s4 a s r (fun i => o_c i s) _).symm))
  --> a r : ℕ  ⊢ o_TC a r = ∑ α ∈ range o_k, tC o_n o_t u o_w α (o_n + a) (o_n + r)
  · have e a r (l : r ≤ a) : o_C1 a r = ∑ i ∈ range o_k, tC o_n o_t u o_w i (o_n + a) (o_n + r) := by
      rw [o_C1, if_pos l]; simp only [tC, sum_comm (s := range o_k)]
      refine rsum fun p _ => rsum fun q _ => (s2 (o_n + a) p q _ fun i j => (o_w i p q + 1 / 24) *
        (o_TU (o_n + a) p q j * o_TU (o_n + r) p q j + 2 * (o_T (o_n + a) q p j * o_T (o_n + r) q p j))).symm.trans (rsum fun i _ => ?_)
      --> p : ℕ;  x✝² : p < o_n;  q : ℕ;  x✝¹ : q < o_n;  i : ℕ;  x✝ : i < o_k
      --> ⊢ (if o_cm (o_n + i) = o_cs (o_n + a) p q then if o_cm (o_n + i) = o_cs (o_n + r) p q then (o_w i p q + 1 / 24) * (o_TU (o_n + a) p q (o_pos i) * o_TU (o_n + r) p q (o_pos i) + 2 * (o_T (o_n + a) q p (o_pos i) * o_T (o_n + r) q p (o_pos i))) else 0 else 0) = (o_w i p q + 1 / 24) * (u i (o_n + a) p q * u i (o_n + r) p q + 2 * (o_t i (o_n + a) q p * o_t i (o_n + r) q p))
      simp only [u, o_t, sy _ p q]; /-> ⊢ … = (o_w i p q + 1 / 24) * (((if o_cm (o_n + i) = o_cs (o_n + a) p q then o_TU (o_n + a) p q (o_pos i) else 0) * if o_cm (o_n + i) = o_cs (o_n + r) p q then o_TU (o_n + r) p q (o_pos i) else 0) + 2 * ((if o_cm (o_n + i) = o_cs (o_n + a) p q then o_T (o_n + a) q p (o_pos i) else 0) * if o_cm (o_n + i) = o_cs (o_n + r) p q then o_T (o_n + r) q p (o_pos i) else 0)) -/ split_ifs <;> simp
    rw [o_TC]; split_ifs with l
    --> l : r ≤ a  ⊢ o_C1 a r = ∑ α ∈ range o_k, tC o_n o_t u o_w α (o_n + a) (o_n + r)
    · exact e _ _ l
    --> l : ¬r ≤ a  ⊢ o_C1 r a = ∑ α ∈ range o_k, tC o_n o_t u o_w α (o_n + a) (o_n + r)
    · rw [e _ _ (by omega)]; unfold tC; sums; /-> x✝⁴ : x✝⁵ ∈ range o_k;  x✝² : x✝³ ∈ range o_n;  x✝ : x✝¹ ∈ range o_n  ⊢ (o_w x✝⁵ x✝³ x✝¹ + 1 / 24) * (u x✝⁵ (o_n + r) x✝³ x✝¹ * u x✝⁵ (o_n + a) x✝³ x✝¹ + 2 * (o_t x✝⁵ (o_n + r) x✝¹ x✝³ * o_t x✝⁵ (o_n + a) x✝¹ x✝³)) = (o_w x✝⁵ x✝³ x✝¹ + 1 / 24) * (u x✝⁵ (o_n + a) x✝³ x✝¹ * u x✝⁵ (o_n + r) x✝³ x✝¹ + 2 * (o_t x✝⁵ (o_n + a) x✝¹ x✝³ * o_t x✝⁵ (o_n + r) x✝¹ x✝³)) -/ ring

def o_m2 (l : ℝ) (d e x t : ℕ) : ℝ := mom2 (o_ps (o_ds d)) (o_ps (o_ds e)) (bR t) l (o_dl d x) (o_dl e x)
def o_Mo (d e : ℕ) : ℝ := if ∑ x ∈ range o_nax, (o_dl d x + o_dl e x) % 2 = 0 then
  ∑ t ∈ range nR, o_m2 0 d e 0 t * o_m2 0 d e 1 t * (cR t * (o_m2 0 d e 2 t + wp 0 * o_m2 wk d e 2 t + wm 0 * o_m2 (-wk) d e 2 t)) else 0
def o_R4 : T4 := fun a b c d => o_Mo (o_id a c) (o_id b d)

theorem o_R4_ok (h : FO.Facts) : ∀ a < o_M, ∀ b < o_M, ∀ c < o_M, ∀ d < o_M,
    HasI (fun y => rho 0 (y 0) (y 1) * (pp o_chi a b y * pp o_chi c d y)) (o_R4 a b c d) := by
  obtain ⟨-, -, -, -, -, -, -, hi, hp, ⟨-, ax⟩, -⟩ := h
  --> hi : ∀ a < o_M, ∀ b < o_M, o_ds (o_id a b) < o_ns ∧ o_ps (o_ds (o_id a b)) = o_ex a + o_ex b ∧ ∀ x < 3, o_dl (o_id a b) x = o_l a x + o_l b x
  --> hp : ∀ s < o_ns, ∀ u < o_ns, ∀ t < nR, 0 < o_ps u + bR t ∧ 0 < momP (o_ps s) (o_ps u) (bR t)
  --> ax : o_nax = 2 ∨ o_nax = 3 ∧ wp 0 = wm 0
  intro a ha b hb c hc d hd
  --> a : ℕ;  ha : a < o_M;  b : ℕ;  hb : b < o_M;  c : ℕ;  hc : c < o_M;  d : ℕ;  hd : d < o_M
  obtain ⟨s1, e1, l1⟩ := hi a ha c hc; obtain ⟨s2, e2, l2⟩ := hi b hb d hd
  --> s1 : o_ds (o_id a c) < o_ns;  e1 : o_ps (o_ds (o_id a c)) = o_ex a + o_ex c
  --> l1 : ∀ x < 3, o_dl (o_id a c) x = o_l a x + o_l c x;  s2 : o_ds (o_id b d) < o_ns
  --> e2 : o_ps (o_ds (o_id b d)) = o_ex b + o_ex d;  l2 : ∀ x < 3, o_dl (o_id b d) x = o_l b x + o_l d x
  have hp := hp _ s1 _ s2
  --> hp : ∀ t < nR, 0 < o_ps (o_ds (o_id b d)) + bR t ∧ 0 < momP (o_ps (o_ds (o_id a c))) (o_ps (o_ds (o_id b d))) (bR t)
  have q t (ht : t < nR) l := hasI_quartet (e1 ▸ e2 ▸ hp t ht) l (cen 0) (o_l a) (o_l b) (o_l c) (o_l d)
  simp only [← e1, ← e2, ← l1 0 (by norm_num), ← l1 1 (by norm_num), ← l1 2 (by norm_num), ← l2 0 (by norm_num), ← l2 1 (by norm_num), ← l2 2 (by norm_num)] at q
  unfold o_R4
  --> ⊢ HasI (fun y => rho 0 (y 0) (y 1) * (pp o_chi a b y * pp o_chi c d y)) (o_Mo (o_id a c) (o_id b d))
  generalize o_id a c = D at *; generalize o_id b d = E at *
  --> D : ℕ;  s1 : o_ds D < o_ns;  e1 : o_ps (o_ds D) = o_ex a + o_ex c
  --> l1 : ∀ x < 3, o_dl D x = o_l a x + o_l c x;  E : ℕ;  s2 : o_ds E < o_ns
  --> e2 : o_ps (o_ds E) = o_ex b + o_ex d;  l2 : ∀ x < 3, o_dl E x = o_l b x + o_l d x
  --> hp : ∀ t < nR, 0 < o_ps (o_ds E) + bR t ∧ 0 < momP (o_ps (o_ds D)) (o_ps (o_ds E)) (bR t)
  --> ⊢ HasI (fun y => rho 0 (y 0) (y 1) * (pp o_chi a b y * pp o_chi c d y)) (o_Mo D E)
  refine (HasI.sum fun t ht => (((q t ht 0).add ((q t ht wk).mul (wp 0))).add ((q t ht (-wk)).mul (wm 0))).mul (cR t)).congr (fun y => ?_) ?_
  --> y : Config 2  ⊢ (long)
  · simp only [rho, RR, gsum, sum_mul]; sums
    --> x✝ : x✝¹ ∈ range nR  ⊢ (long)
    simp only [win, pp, o_chi, zero_mul, exp_zero]; ring
  · trans ∑ t ∈ range nR, o_m2 0 D E 0 t * o_m2 0 D E 1 t * (cR t * (o_m2 0 D E 2 t + wp 0 * o_m2 wk D E 2 t + wm 0 * o_m2 (-wk) D E 2 t))
    · sums; simp only [o_m2]; /-> x✝ : x✝¹ ∈ range nR  ⊢ (long) -/ ring
    --> ⊢ ∑ t ∈ range nR, o_m2 0 D E 0 t * o_m2 0 D E 1 t * (cR t * (o_m2 0 D E 2 t + wp 0 * o_m2 wk D E 2 t + wm 0 * o_m2 (-wk) D E 2 t)) = o_Mo D E
    rw [o_Mo]; split_ifs with z
    --> z : ∑ x ∈ range o_nax, (o_dl D x + o_dl E x) % 2 = 0
    --> ⊢ … = ∑ t ∈ range nR, o_m2 0 D E 0 t * o_m2 0 D E 1 t * (cR t * (o_m2 0 D E 2 t + wp 0 * o_m2 wk D E 2 t + wm 0 * o_m2 (-wk) D E 2 t))
    · rfl
    --> z : ¬∑ x ∈ range o_nax, (o_dl D x + o_dl E x) % 2 = 0
    --> ⊢ ∑ t ∈ range nR, o_m2 0 D E 0 t * o_m2 0 D E 1 t * (cR t * (o_m2 0 D E 2 t + wp 0 * o_m2 wk D E 2 t + wm 0 * o_m2 (-wk) D E 2 t)) = 0
    obtain ⟨x, hx, o⟩ := exists_ne_zero_of_sum_ne_zero z
    --> x : ℕ;  hx : x ∈ range o_nax;  o : (o_dl D x + o_dl E x) % 2 ≠ 0
    refine sum_eq_zero fun t ht => ?_
    --> t : ℕ;  ht : t ∈ range nR
    have n l : o_m2 (-l) D E x t = -o_m2 l D E x t := mom2_neg (hp t (mem_range.1 ht)) l (by omega)
    have n0 : o_m2 0 D E x t = 0 := by have := n 0; rw [neg_zero] at this; /-> this : o_m2 0 D E x t = -o_m2 0 D E x t -/ linarith
    have hx := mem_range.1 hx
    --> hx : x < o_nax
    obtain rfl | rfl | ⟨rfl, e⟩ : x = 0 ∨ x = 1 ∨ x = 2 ∧ wp 0 = wm 0 := by
      rcases ax with ax | ⟨ax, e⟩
      --> ax : o_nax = 2
      · omega
      --> ax : o_nax = 3;  e : wp 0 = wm 0
      · simp only [e, and_true]; /-> ⊢ x = 0 ∨ x = 1 ∨ x = 2 -/ omega
    · rw [n0]; /-> ⊢ 0 * o_m2 0 D E 1 t * (cR t * (o_m2 0 D E 2 t + wp 0 * o_m2 wk D E 2 t + wm 0 * o_m2 (-wk) D E 2 t)) = 0 -/ ring
    · rw [n0]; /-> ⊢ o_m2 0 D E 0 t * 0 * (cR t * (o_m2 0 D E 2 t + wp 0 * o_m2 wk D E 2 t + wm 0 * o_m2 (-wk) D E 2 t)) = 0 -/ ring
    · rw [n0, n, e]; /-> ⊢ o_m2 0 D E 0 t * o_m2 0 D E 1 t * (cR t * (0 + wm 0 * o_m2 wk D E 2 t + wm 0 * -o_m2 wk D E 2 t)) = 0 -/ ring

def o_WW (p q a b : ℕ) : ℝ := ∑ j ∈ range o_M, o_U j b * ∑ i ∈ range o_M, o_U i a * o_Z i j p q
def o_rr (c s i j : ℕ) : ℝ := if s = 0 then o_R4 (o_pa c i) (o_pb c i) (o_pa c j) (o_pb c j) + o_R4 (o_pa c i) (o_pb c i) (o_pb c j) (o_pa c j)
  else o_R4 (o_pa c i) (o_pb c i) (o_pa c j) (o_pb c j) - o_R4 (o_pa c i) (o_pb c i) (o_pb c j) (o_pa c j)
def o_zz (c s m i : ℕ) : ℝ := o_pw c i * (o_W c m (o_pa c i) (o_pb c i) + (if s = 0 then 1 else -1) * o_W c m (o_pb c i) (o_pa c i))
def o_LL (c s m o : ℕ) : ℝ := ∑ i ∈ range (o_np c), o_zz c s m i * (∑ j ∈ range i, (if j ≤ i then o_rr c s i j else 0) * o_zz c s o j + o_rr c s i i * o_zz c s o i / 2)
def o_Mq (d e : ℕ) : ℕ := if ∑ x ∈ range o_nax, (o_dl d x + o_dl e x) % 2 = 0 then
  fix ((∑ t ∈ range nR, o_m2 0 d e 0 t * o_m2 0 d e 1 t * (cR t * (o_m2 0 d e 2 t + wp 0 * o_m2 wk d e 2 t + wm 0 * o_m2 (-wk) d e 2 t))) * 2 ^ o_me (tri d e)) else 2305843009213693952
def o_rq (d e k : ℕ) : ℕ := fshift (o_Mq d e) (o_me (tri d e) - k)
def o_rbad (d e k : ℕ) : ℕ := fbad (o_Mq d e) + (k - o_me (tri d e))
def o_dr (F : ℕ → ℕ → ℕ → ℕ) (c i j : ℕ) : ℕ := F (o_id (o_pa c i) (o_pa c j)) (o_id (o_pb c i) (o_pb c j)) (o_pk c i + o_pk c j)
def o_xr (F : ℕ → ℕ → ℕ → ℕ) (c i j : ℕ) : ℕ := F (o_id (o_pa c i) (o_pb c j)) (o_id (o_pb c i) (o_pa c j)) (o_pk c i + o_pk c j)
def o_Rq (c s i j : ℕ) : ℕ := if j ≤ i then if s = 0 then o_dr o_rq c i j + o_xr o_rq c i j else o_dr o_rq c i j + (4611686018427387904 - o_xr o_rq c i j) else 0
def o_zy (c s m i : ℕ) : ℝ := o_zz c s m i / (2 ^ o_pk c i * o_zs c s m)
def o_Lq (c s m o : ℕ) : ℝ := ∑ i ∈ range (o_np c), o_zy c s m i * frow (o_Rq c s i) (fun j => fix (o_zy c s o j)) i
def o_Eq (c s m : ℕ) : ℝ := ∑ i ∈ range (o_np c), |o_zy c s m i| * (6 * (i : ℝ) + 3)
def o_one (c s m o : ℕ) : ℝ := |576460752303423488 * o_zs c s m * o_zs c s o * (o_Lq c s m o + o_Lq c s o m) - o_Gd c s m o| +
  |576460752303423488 * o_zs c s m * o_zs c s o| * (o_Eq c s m + o_Eq c s o)
def o_vio (c s : ℕ) : ℕ := ∑ i ∈ range (o_np c), (∑ m ∈ range (o_cn c), fbad (fix (o_zy c s m i)) + ∑ j ∈ range (i + 1), (o_dr o_rbad c i j + o_xr o_rbad c i j))
def o_err (c s : ℕ) : ℝ := ∑ m ∈ range (o_cn c), ∑ o ∈ range (o_cn c), o_one c s m o ^ 8 + o_vio c s
attribute [local irreducible] fix fbad fshift fmul in
theorem o_errs_eq : o_errs = ∑ i ∈ range (o_nc * 2), o_err (i / 2) (i % 2) := rfl

theorem o_close (he : 0 ≤ o_eps) (h : o_errs ≤ o_eps ^ 8 ∧ o_eps ^ 8 < 1 ∧ ∀ c < o_nc, ∀ s < 2, ∀ m < o_cn c, 0 < o_zs c s m) {c s m o : ℕ}
    (hc : c < o_nc) (hs : s < 2) (hm : m < o_cn c) (ho : o < o_cn c) : |(o_LL c s m o + o_LL c s o m) / 8 - o_Gd c s m o| ≤ o_eps := by
  obtain ⟨her, e1, zp⟩ := h
  --> her : o_errs ≤ o_eps ^ 8;  e1 : o_eps ^ 8 < 1;  zp : ∀ c < o_nc, ∀ s < 2, ∀ m < o_cn c, 0 < o_zs c s m
  have zp := zp c hc s hs
  --> zp : ∀ m < o_cn c, 0 < o_zs c s m
  rw [o_errs_eq, sum_range_div_mod] at her
  --> her : ∑ i ∈ range o_nc, ∑ j ∈ range 2, o_err i j ≤ o_eps ^ 8
  have ev (x : ℝ) : 0 ≤ x ^ 8 := by positivity
  have n0 c s : 0 ≤ ∑ m ∈ range (o_cn c), ∑ o ∈ range (o_cn c), o_one c s m o ^ 8 := sum_nonneg fun _ _ => sum_nonneg fun _ _ => ev _
  have n c s : 0 ≤ o_err c s := add_nonneg (n0 c s) (Nat.cast_nonneg _)
  have b : o_err c s ≤ o_eps ^ 8 := ((le_rsum _ (n c) hs).trans (le_rsum (fun c => ∑ s ∈ range 2, o_err c s) (fun _ => sum_nonneg fun _ _ => n _ _) hc)).trans her
  unfold o_err at b
  --> b : ∑ m ∈ range (o_cn c), ∑ o ∈ range (o_cn c), o_one c s m o ^ 8 + ↑(o_vio c s) ≤ o_eps ^ 8
  have v : o_vio c s = 0 := Nat.lt_one_iff.1 (by exact_mod_cast (show (o_vio c s : ℝ) < 1 by linarith only [b, e1, n0 c s]))
  simp only [o_vio, sum_eq_zero_iff, Nat.add_eq_zero_iff, mem_range] at v
  --> v : ∀ i < o_np c, (∀ i_1 < o_cn c, fbad (fix (o_zy c s i_1 i)) = 0) ∧ ∀ i_1 < i + 1, o_dr o_rbad c i i_1 = 0 ∧ o_xr o_rbad c i i_1 = 0
  have fx d e k (z : o_rbad d e k = 0) : Fix (o_Mo d e * 2 ^ k) (o_rq d e k) 2 := by
    obtain ⟨z1, z2⟩ := Nat.add_eq_zero_iff.1 z
    --> z1 : fbad (o_Mq d e) = 0;  z2 : k - o_me (tri d e) = 0
    refine Fix.shift ?_ (Nat.le_of_sub_eq_zero z2)
    --> ⊢ Fix (o_Mo d e * 2 ^ o_me (tri d e)) (o_Mq d e) 1
    unfold o_Mq at z1 ⊢; unfold o_Mo; split_ifs at z1 ⊢
    --> h✝ : ∑ x ∈ range o_nax, (o_dl d x + o_dl e x) % 2 = 0
    --> z1 : fbad (fix ((∑ t ∈ range nR, o_m2 0 d e 0 t * o_m2 0 d e 1 t * (cR t * (o_m2 0 d e 2 t + wp 0 * o_m2 wk d e 2 t + wm 0 * o_m2 (-wk) d e 2 t))) * 2 ^ o_me (tri d e))) = 0
    --> ⊢ Fix ((∑ t ∈ range nR, o_m2 0 d e 0 t * o_m2 0 d e 1 t * (cR t * (o_m2 0 d e 2 t + wp 0 * o_m2 wk d e 2 t + wm 0 * o_m2 (-wk) d e 2 t))) * 2 ^ o_me (tri d e)) (fix ((∑ t ∈ range nR, o_m2 0 d e 0 t * o_m2 0 d e 1 t * (cR t * (o_m2 0 d e 2 t + wp 0 * o_m2 wk d e 2 t + wm 0 * o_m2 (-wk) d e 2 t))) * 2 ^ o_me (tri d e))) 1
    · exact fix_ok z1
    --> h✝ : ¬∑ x ∈ range o_nax, (o_dl d x + o_dl e x) % 2 = 0;  z1 : fbad 2305843009213693952 = 0
    --> ⊢ Fix (0 * 2 ^ o_me (tri d e)) 2305843009213693952 1
    · simp [Fix]
  have k m (hm : m < o_cn c) o (ho : o < o_cn c) : |o_LL c s m o / 8 - 576460752303423488 * o_zs c s m * o_zs c s o * o_Lq c s m o| ≤
      |576460752303423488 * o_zs c s m * o_zs c s o| * o_Eq c s m := by
    rw [o_LL, o_Lq, o_Eq, sum_div, mul_sum, mul_sum, ← sum_sub_distrib]
    --> ⊢ |∑ x ∈ range (o_np c), (o_zz c s m x * (∑ j ∈ range x, (if j ≤ x then o_rr c s x j else 0) * o_zz c s o j + o_rr c s x x * o_zz c s o x / 2) / 8 - … * (o_zy c s m x * frow (o_Rq c s x) (fun j => fix (o_zy c s o j)) x))| ≤ ∑ i ∈ range (o_np c), … * (|o_zy c s m i| * (6 * ↑i + 3))
    refine (abs_sum_le_sum_abs ..).trans (rle fun i hi => ?_)
    --> i : ℕ;  hi : i < o_np c
    --> ⊢ |o_zz c s m i * (∑ j ∈ range i, (if j ≤ i then o_rr c s i j else 0) * o_zz c s o j + o_rr c s i i * o_zz c s o i / 2) / 8 - … * (o_zy c s m i * frow (o_Rq c s i) (fun j => fix (o_zy c s o j)) i)| ≤ …
    obtain ⟨d, hd⟩ : ∃ d : ℕ → ℝ, ∀ j, fterm (o_Rq c s i j) (fix (o_zy c s o j)) = o_rr c s i j * o_zz c s o j * (2 ^ o_pk c i / o_zs c s o / 4611686018427387904) - d j :=
      ⟨_, fun j => (sub_sub_cancel ..).symm⟩
    have z1 := (zp m hm).ne'; have z2 := (zp o ho).ne'
    --> z1 : o_zs c s m ≠ 0;  z2 : o_zs c s o ≠ 0
    have t j (hj : j ≤ i) : |d j| ≤ 6 := by
      obtain ⟨x, y⟩ := (v i hi).2 j (by omega)
      --> x : o_dr o_rbad c i j = 0;  y : o_xr o_rbad c i j = 0
      refine le_of_eq_of_le (congrArg _ ?_) (fterm_ok (r := o_Rq c s i j) s ⟨fx _ _ _ x, fx _ _ _ y, fix_ok ((v j (by omega)).1 o ho)⟩ (if_pos hj))
      rw [hd]; simp only [o_rr, o_R4, o_zy, pow_add]; split_ifs <;> field_simp <;> ring
    have e : |∑ j ∈ range i, d j + d i / 2| ≤ 6 * (i : ℝ) + 3 := (abs_add_le ..).trans (add_le_add
      ((abs_sum_le_sum_abs ..).trans ((rle fun j hj => t j hj.le).trans_eq (by simp [mul_comm]))) (by rw [abs_div, abs_two]; /-> ⊢ |d i| / 2 ≤ 3 -/ linarith only [t i le_rfl]))
    refine le_of_eq_of_le ?_ (mul_le_mul_of_nonneg_left (mul_le_mul_of_nonneg_left e (abs_nonneg _)) (abs_nonneg _))
    --> ⊢ … = … * (|o_zy c s m i| * |∑ j ∈ range i, d j + d i / 2|)
    rw [← abs_mul, ← abs_mul, frow_eq, rsum (g := fun j => o_rr c s i j * o_zz c s o j) fun j (hj : j < i) => by rw [if_pos hj.le]]
    --> ⊢ |o_zz c s m i * (∑ i_1 ∈ range i, o_rr c s i i_1 * o_zz c s o i_1 + o_rr c s i i * o_zz c s o i / 2) / 8 - … * (o_zy c s m i * (∑ j ∈ range i, fterm (o_Rq c s i j) (fix (o_zy c s o j)) + fterm (o_Rq c s i i) (fix (o_zy c s o i)) / 2))| = |… * (o_zy c s m i * (∑ j ∈ range i, d j + d i / 2))|
    simp only [hd, sum_sub_distrib, ← sum_mul]; congr 1; rw [o_zy]; field_simp; ring
  refine le_trans ?_ (le_of_pow_le_pow_left₀ (a := o_one c s m o) (n := 8) (by norm_num) he (le_trans ?_ b))
  --> ⊢ |(o_LL c s m o + o_LL c s o m) / 8 - o_Gd c s m o| ≤ o_one c s m o
  · have a := abs_le.1 (k m hm o ho); have b := abs_le.1 (k o ho m hm)
    --> a : -(|576460752303423488 * o_zs c s m * o_zs c s o| * o_Eq c s m) ≤ o_LL c s m o / 8 - 576460752303423488 * o_zs c s m * o_zs c s o * o_Lq c s m o ∧ o_LL c s m o / 8 - 576460752303423488 * o_zs c s m * o_zs c s o * o_Lq c s m o ≤ |576460752303423488 * o_zs c s m * o_zs c s o| * o_Eq c s m
    --> b : -(|576460752303423488 * o_zs c s o * o_zs c s m| * o_Eq c s o) ≤ o_LL c s o m / 8 - 576460752303423488 * o_zs c s o * o_zs c s m * o_Lq c s o m ∧ o_LL c s o m / 8 - 576460752303423488 * o_zs c s o * o_zs c s m * o_Lq c s o m ≤ |576460752303423488 * o_zs c s o * o_zs c s m| * o_Eq c s o
    rw [mul_right_comm _ (o_zs c s o)] at b
    --> b : -(|576460752303423488 * o_zs c s m * o_zs c s o| * o_Eq c s o) ≤ o_LL c s o m / 8 - 576460752303423488 * o_zs c s m * o_zs c s o * o_Lq c s o m ∧ o_LL c s o m / 8 - 576460752303423488 * o_zs c s m * o_zs c s o * o_Lq c s o m ≤ |576460752303423488 * o_zs c s m * o_zs c s o| * o_Eq c s o
    unfold o_one; generalize 576460752303423488 * o_zs c s m * o_zs c s o = f at a b
    --> f : ℝ
    --> a : -(|f| * o_Eq c s m) ≤ o_LL c s m o / 8 - f * o_Lq c s m o ∧ o_LL c s m o / 8 - f * o_Lq c s m o ≤ |f| * o_Eq c s m
    --> b : -(|f| * o_Eq c s o) ≤ o_LL c s o m / 8 - f * o_Lq c s o m ∧ o_LL c s o m / 8 - f * o_Lq c s o m ≤ |f| * o_Eq c s o
    --> ⊢ … ≤ |f * (o_Lq c s m o + o_Lq c s o m) - o_Gd c s m o| + |f| * (o_Eq c s m + o_Eq c s o)
    have := abs_le.1 (le_refl |f * (o_Lq c s m o + o_Lq c s o m) - o_Gd c s m o|)
    --> this : -|f * (o_Lq c s m o + o_Lq c s o m) - o_Gd c s m o| ≤ f * (o_Lq c s m o + o_Lq c s o m) - o_Gd c s m o ∧ f * (o_Lq c s m o + o_Lq c s o m) - o_Gd c s m o ≤ |f * (o_Lq c s m o + o_Lq c s o m) - o_Gd c s m o|
    rw [abs_le]; /-> ⊢ -(… + |f| * (o_Eq c s m + o_Eq c s o)) ≤ (o_LL c s m o + o_LL c s o m) / 8 - o_Gd c s m o ∧ (o_LL c s m o + o_LL c s o m) / 8 - o_Gd c s m o ≤ |f * (o_Lq c s m o + o_Lq c s o m) - o_Gd c s m o| + |f| * (o_Eq c s m + o_Eq c s o) -/ constructor <;> linarith only [a.1, a.2, b.1, b.2, this.1, this.2]
  --> ⊢ o_one c s m o ^ 8 ≤ ∑ m ∈ range (o_cn c), ∑ o ∈ range (o_cn c), o_one c s m o ^ 8 + ↑(o_vio c s)
  · exact le_add_of_le_of_nonneg ((le_rsum (fun o => o_one c s m o ^ 8) (fun _ => ev _) ho).trans
      (le_rsum (fun m => ∑ o ∈ range (o_cn c), o_one c s m o ^ 8) (fun _ => sum_nonneg fun _ _ => ev _) hm)) (Nat.cast_nonneg _)

theorem o_gram (h : FO.Facts) : ∀ p < o_n, ∀ q < o_n, ∀ r < o_n, ∀ s < o_n, ∃ v,
    HasI (fun y => rho 0 (y 0) (y 1) * (pc o_M (o_Z · · p q) o_f y * pc o_M (o_Z · · r s) o_f y)) v ∧ |v - o_G p q r s| ≤ 2 * o_eps := by
  have ok := o_R4_ok h
  --> ok : ∀ a < o_M, ∀ b < o_M, ∀ c < o_M, ∀ d < o_M, HasI (fun y => rho 0 (y 0) (y 1) * (pp o_chi a b y * pp o_chi c d y)) (o_R4 a b c d)
  obtain ⟨hA, -, hC, -, -, hcol, hZ, hid, -, ⟨-, ax⟩, hpar, hpl, hcov, ⟨he, her⟩, -⟩ := h
  --> hA : ∀ a < o_M, 0 < o_ex a ∧ o_cm a < o_nc ∧ (∀ x < o_nax, o_l a x % 2 = o_par (o_cm a) x) ∧ ∀ i < o_M, o_cm i = o_cm a ∨ o_U i a = 0
  --> hC : ∀ c < o_nc, (∀ j < o_Cnt c, o_Mem c j < o_M) ∧ ∀ a < o_M, o_cm a ≠ c ∨ (∑ j ∈ range (o_Cnt c), if o_Mem c j = a then 1 else 0) = 1
  --> hcol : ∀ p < o_n, ∀ q < o_n, o_cc p q < o_nc ∧ o_col p q < o_cn (o_cc p q) ∧ o_cp (o_cc p q) (o_col p q) = max p q ∧ o_cq (o_cc p q) (o_col p q) = min p q
  --> hZ : ∀ c < o_nc, ∀ m < o_cn c, ∀ a < o_M, ∀ b < o_M, o_cm b = o_xo (o_cm a) c ∨ o_Z a b (o_cp c m) (o_cq c m) = 0
  --> hid : ∀ a < o_M, ∀ b < o_M, o_ds (o_id a b) < o_ns ∧ o_ps (o_ds (o_id a b)) = o_ex a + o_ex b ∧ ∀ x < 3, o_dl (o_id a b) x = o_l a x + o_l b x
  --> ax : o_nax = 2 ∨ o_nax = 3 ∧ wp 0 = wm 0
  --> hpar : ∀ c < o_nc, ∀ d < o_nc, ∀ a < o_nc, ∀ b < o_nc, c = d ∨ 0 < ∑ x ∈ range o_nax, (o_par a x + o_par (o_xo a c) x + o_par b x + o_par (o_xo b d) x) % 2
  --> hpl : ∀ c < o_nc, ∀ i < o_np c, o_pa c i < o_M ∧ o_pb c i < o_M ∧ o_cm (o_pb c i) = o_xo (o_cm (o_pa c i)) c ∧ o_cm (o_pa c i) = o_xo (o_cm (o_pb c i)) c
  --> hcov : ∀ c < o_nc, ∀ a < o_M, ∀ b < o_M, o_cm b ≠ o_xo (o_cm a) c ∨ ∑ i ∈ range (o_np c), ((if o_pa c i = a ∧ o_pb c i = b then o_pw c i else 0) + if o_pb c i = a ∧ o_pa c i = b then o_pw c i else 0) = 2
  --> he : 0 ≤ o_eps
  --> her : o_errs ≤ o_eps ^ 8 ∧ o_eps ^ 8 < 1 ∧ ∀ c < o_nc, ∀ s < 2, ∀ m < o_cn c, 0 < o_zs c s m
  have hU a (ha : a < o_M) i (hi : i < o_M) (e : o_cm i ≠ o_cm a) := ((hA a ha).2.2.2 i hi).resolve_left e
  --> hU : ∀ a < o_M, ∀ i < o_M, o_cm i ≠ o_cm a → o_U i a = 0
  have flip p q a b : o_WW q p a b = o_WW p q b a := by
    simp only [o_WW, mul_sum]; perm [1, 0]; sums; simp only [o_Z]; /-> x✝² : x✝³ ∈ range o_M;  x✝ : x✝¹ ∈ range o_M  ⊢ o_U x✝¹ b * (o_U x✝³ a * (o_Y x✝³ x✝¹ q p + o_Y x✝¹ x✝³ p q)) = o_U x✝³ a * (o_U x✝¹ b * (o_Y x✝¹ x✝³ p q + o_Y x✝³ x✝¹ q p)) -/ ring
  have supp c (hc : c < o_nc) m (hm : m < o_cn c) : ∀ a < o_M, ∀ b < o_M, o_cm b ≠ o_xo (o_cm a) c → o_WW (o_cp c m) (o_cq c m) a b = 0 := fun a ha b hb e => by
    --> c : ℕ;  hc : c < o_nc;  m : ℕ;  hm : m < o_cn c;  a : ℕ;  ha : a < o_M;  b : ℕ;  hb : b < o_M
    --> e : o_cm b ≠ o_xo (o_cm a) c  ⊢ o_WW (o_cp c m) (o_cq c m) a b = 0
    simp only [o_WW, mul_sum]
    --> ⊢ ∑ x ∈ range o_M, ∑ i ∈ range o_M, o_U x b * (o_U i a * o_Z i x (o_cp c m) (o_cq c m)) = 0
    refine sum_eq_zero fun j hj => sum_eq_zero fun i hi => ?_
    --> j : ℕ;  hj : j ∈ range o_M;  i : ℕ;  hi : i ∈ range o_M
    --> ⊢ o_U j b * (o_U i a * o_Z i j (o_cp c m) (o_cq c m)) = 0
    rw [mem_range] at hi hj
    --> hj : j < o_M;  hi : i < o_M
    rcases (hA a ha).2.2.2 i hi with x | x; swap; /-> x : o_U i a = 0 -/ simp [x]
    --> x : o_cm i = o_cm a
    rcases (hA b hb).2.2.2 j hj with y | y; swap; /-> y : o_U j b = 0 -/ simp [y]
    --> y : o_cm j = o_cm b
    simp [(hZ c hc m hm i hi j hj).resolve_left (by rwa [x, y])]
  have ps c (hc : c < o_nc) := @psum o_M (o_np c) (o_pa c) (o_pb c) (o_pw c) (fun a b => o_cm b = o_xo (o_cm a) c) (fun i hi => ⟨(hpl c hc i hi).1, (hpl c hc i hi).2.1⟩) (hcov c hc)
  --> ps : ∀ c < o_nc, ∀ {W : ℕ → ℕ → ℝ}, (∀ a < o_M, ∀ b < o_M, ¬o_cm b = o_xo (o_cm a) c → W a b = 0) → ∀ (F : ℕ → ℕ → ℝ), S2 o_M W F = ∑ i ∈ range (o_np c), ↑(o_pw c i) / 2 * (W (o_pa c i) (o_pb c i) * F (o_pa c i) (o_pb c i) + W (o_pb c i) (o_pa c i) * F (o_pb c i) (o_pa c i))
  have sym c (hc : c < o_nc) a (ha : a < o_M) b (hb : b < o_M) (e : o_cm b = o_xo (o_cm a) c) : o_cm a = o_xo (o_cm b) c := by
    obtain ⟨i, hi, z⟩ := exists_ne_zero_of_sum_ne_zero (((hcov c hc a ha b hb).resolve_left (not_not.2 e)).trans_ne two_ne_zero)
    --> i : ℕ;  hi : i ∈ range (o_np c)
    --> z : ((if o_pa c i = a ∧ o_pb c i = b then o_pw c i else 0) + if o_pb c i = a ∧ o_pa c i = b then o_pw c i else 0) ≠ 0
    obtain ⟨-, -, x, y⟩ := hpl c hc i (mem_range.1 hi)
    --> x : o_cm (o_pb c i) = o_xo (o_cm (o_pa c i)) c;  y : o_cm (o_pa c i) = o_xo (o_cm (o_pb c i)) c
    split_ifs at z with u v v
    --> u : o_pa c i = a ∧ o_pb c i = b;  v : o_pb c i = a ∧ o_pa c i = b;  z : o_pw c i + o_pw c i ≠ 0
    · rwa [u.1, u.2] at y
    --> u : o_pa c i = a ∧ o_pb c i = b;  v : ¬(o_pb c i = a ∧ o_pa c i = b);  z : o_pw c i + 0 ≠ 0
    · rwa [u.1, u.2] at y
    --> u : ¬(o_pa c i = a ∧ o_pb c i = b);  v : o_pb c i = a ∧ o_pa c i = b;  z : 0 + o_pw c i ≠ 0
    · rwa [v.1, v.2] at x
    --> u : ¬(o_pa c i = a ∧ o_pb c i = b);  v : ¬(o_pb c i = a ∧ o_pa c i = b);  z : 0 + 0 ≠ 0
    · exact (z rfl).elim
  have val c m (hm : m < o_cn c) a (ha : a < o_M) b (hb : b < o_M) (e : o_cm b = o_xo (o_cm a) c) : o_WW (o_cp c m) (o_cq c m) a b = o_W c m a b := by
    obtain ⟨a1, a2⟩ := hC _ (hA a ha).2.1; obtain ⟨b1, b2⟩ := hC _ (hA b hb).2.1
    --> a1 : ∀ j < o_Cnt (o_cm a), o_Mem (o_cm a) j < o_M
    --> a2 : ∀ a_1 < o_M, o_cm a_1 ≠ o_cm a ∨ (∑ j ∈ range (o_Cnt (o_cm a)), if o_Mem (o_cm a) j = a_1 then 1 else 0) = 1
    --> b1 : ∀ j < o_Cnt (o_cm b), o_Mem (o_cm b) j < o_M
    --> b2 : ∀ a < o_M, o_cm a ≠ o_cm b ∨ (∑ j ∈ range (o_Cnt (o_cm b)), if o_Mem (o_cm b) j = a then 1 else 0) = 1
    rw [o_WW, csum b1 b2 _ fun j hj e => by simp [hU b hb j hj e]]
    --> ⊢ ∑ j ∈ range (o_Cnt (o_cm b)), o_U (o_Mem (o_cm b) j) b * ∑ i ∈ range o_M, o_U i a * o_Z i (o_Mem (o_cm b) j) (o_cp c m) (o_cq c m) = o_W c m a b
    refine rsum fun j hj => congrArg _ ?_
    --> j : ℕ;  hj : j < o_Cnt (o_cm b)
    --> ⊢ ∑ i ∈ range o_M, o_U i a * o_Z i (o_Mem (o_cm b) j) (o_cp c m) (o_cq c m) = o_ZH c m a j
    rw [o_ZH, if_pos ⟨hm, e ▸ hj⟩, ← csum a1 a2 (fun i => o_U i a * o_ZT c m i j) fun j hj e => by simp [hU a ha j hj e]]
    --> ⊢ … = ∑ a_1 ∈ range o_M, o_U a_1 a * o_ZT c m a_1 j
    refine rsum fun i hi => ?_
    --> i : ℕ;  hi : i < o_M
    --> ⊢ o_U i a * o_Z i (o_Mem (o_cm b) j) (o_cp c m) (o_cq c m) = o_U i a * o_ZT c m i j
    rcases (hA a ha).2.2.2 i hi with x | x
    --> x : o_cm i = o_cm a
    · rw [o_ZT, if_pos hm, x, e]
    --> x : o_U i a = 0
    · simp [x]
  have col p (hp : p < o_n) q (hq : q < o_n) : ∃ c < o_nc, ∃ m < o_cn c, o_cc p q = c ∧ o_col p q = m ∧
      (∀ a < o_M, ∀ b < o_M, o_cm b ≠ o_xo (o_cm a) c → o_WW p q a b = 0) ∧ ∀ i < o_np c,
      o_zz c 0 m i = o_pw c i * (o_WW p q (o_pa c i) (o_pb c i) + o_WW p q (o_pb c i) (o_pa c i)) ∧
      o_sg p q * o_zz c 1 m i = o_pw c i * (o_WW p q (o_pa c i) (o_pb c i) - o_WW p q (o_pb c i) (o_pa c i)) := by
    obtain ⟨hc, hm, e1, e2⟩ := hcol p hp q hq
    --> hc : o_cc p q < o_nc;  hm : o_col p q < o_cn (o_cc p q);  e1 : o_cp (o_cc p q) (o_col p q) = max p q
    --> e2 : o_cq (o_cc p q) (o_col p q) = min p q
    refine ⟨_, hc, _, hm, rfl, rfl, ?_⟩
    have s := supp _ hc _ hm; have v := val _ _ hm
    --> s : ∀ a < o_M, ∀ b < o_M, o_cm b ≠ o_xo (o_cm a) (o_cc p q) → o_WW (o_cp (o_cc p q) (o_col p q)) (o_cq (o_cc p q) (o_col p q)) a b = 0
    --> v : ∀ a < o_M, ∀ b < o_M, o_cm b = o_xo (o_cm a) (o_cc p q) → o_WW (o_cp (o_cc p q) (o_col p q)) (o_cq (o_cc p q) (o_col p q)) a b = o_W (o_cc p q) (o_col p q) a b
    --> ⊢ (long)
    rw [e1, e2] at s v
    --> s : ∀ a < o_M, ∀ b < o_M, o_cm b ≠ o_xo (o_cm a) (o_cc p q) → o_WW (max p q) (min p q) a b = 0
    --> v : ∀ a < o_M, ∀ b < o_M, o_cm b = o_xo (o_cm a) (o_cc p q) → o_WW (max p q) (min p q) a b = o_W (o_cc p q) (o_col p q) a b
    --> ⊢ (long)
    by_cases l : q ≤ p
    --> l : q ≤ p  ⊢ (long)
    · rw [max_eq_left l, min_eq_right l] at s v
      --> s : ∀ a < o_M, ∀ b < o_M, o_cm b ≠ o_xo (o_cm a) (o_cc p q) → o_WW p q a b = 0
      --> v : ∀ a < o_M, ∀ b < o_M, o_cm b = o_xo (o_cm a) (o_cc p q) → o_WW p q a b = o_W (o_cc p q) (o_col p q) a b
      --> ⊢ (long)
      refine ⟨s, fun i hi => ?_⟩
      --> i : ℕ;  hi : i < o_np (o_cc p q)
      --> ⊢ o_zz (o_cc p q) 0 (o_col p q) i = ↑(o_pw (o_cc p q) i) * (o_WW p q (o_pa (o_cc p q) i) (o_pb (o_cc p q) i) + o_WW p q (o_pb (o_cc p q) i) (o_pa (o_cc p q) i)) ∧ o_sg p q * o_zz (o_cc p q) 1 (o_col p q) i = ↑(o_pw (o_cc p q) i) * (o_WW p q (o_pa (o_cc p q) i) (o_pb (o_cc p q) i) - o_WW p q (o_pb (o_cc p q) i) (o_pa (o_cc p q) i))
      obtain ⟨a, b, x, y⟩ := hpl _ hc i hi
      --> a : o_pa (o_cc p q) i < o_M;  b : o_pb (o_cc p q) i < o_M
      --> x : o_cm (o_pb (o_cc p q) i) = o_xo (o_cm (o_pa (o_cc p q) i)) (o_cc p q)
      --> y : o_cm (o_pa (o_cc p q) i) = o_xo (o_cm (o_pb (o_cc p q) i)) (o_cc p q)
      rw [v _ a _ b x, v _ b _ a y]; /-> ⊢ o_zz (o_cc p q) 0 (o_col p q) i = ↑(o_pw (o_cc p q) i) * (o_W (o_cc p q) (o_col p q) (o_pa (o_cc p q) i) (o_pb (o_cc p q) i) + o_W (o_cc p q) (o_col p q) (o_pb (o_cc p q) i) (o_pa (o_cc p q) i)) ∧ … = ↑(o_pw (o_cc p q) i) * (o_W (o_cc p q) (o_col p q) (o_pa (o_cc p q) i) (o_pb (o_cc p q) i) - o_W (o_cc p q) (o_col p q) (o_pb (o_cc p q) i) (o_pa (o_cc p q) i)) -/ simp [o_zz, o_sg, l, sub_eq_add_neg]
    --> l : ¬q ≤ p  ⊢ (long)
    · rw [max_eq_right (by omega), min_eq_left (by omega)] at s v
      --> s : ∀ a < o_M, ∀ b < o_M, o_cm b ≠ o_xo (o_cm a) (o_cc p q) → o_WW q p a b = 0
      --> v : ∀ a < o_M, ∀ b < o_M, o_cm b = o_xo (o_cm a) (o_cc p q) → o_WW q p a b = o_W (o_cc p q) (o_col p q) a b
      --> ⊢ (long)
      simp only [flip q p]
      refine ⟨fun a ha b hb e => s b hb a ha fun x => e (sym _ hc b hb a ha x), fun i hi => ?_⟩
      --> i : ℕ;  hi : i < o_np (o_cc p q)
      --> ⊢ o_zz (o_cc p q) 0 (o_col p q) i = ↑(o_pw (o_cc p q) i) * (o_WW q p (o_pb (o_cc p q) i) (o_pa (o_cc p q) i) + o_WW q p (o_pa (o_cc p q) i) (o_pb (o_cc p q) i)) ∧ o_sg p q * o_zz (o_cc p q) 1 (o_col p q) i = ↑(o_pw (o_cc p q) i) * (o_WW q p (o_pb (o_cc p q) i) (o_pa (o_cc p q) i) - o_WW q p (o_pa (o_cc p q) i) (o_pb (o_cc p q) i))
      obtain ⟨a, b, x, y⟩ := hpl _ hc i hi
      --> a : o_pa (o_cc p q) i < o_M;  b : o_pb (o_cc p q) i < o_M
      --> x : o_cm (o_pb (o_cc p q) i) = o_xo (o_cm (o_pa (o_cc p q) i)) (o_cc p q)
      --> y : o_cm (o_pa (o_cc p q) i) = o_xo (o_cm (o_pb (o_cc p q) i)) (o_cc p q)
      rw [v _ a _ b x, v _ b _ a y]; simp only [o_zz, o_sg, l, if_true, if_false, one_ne_zero]; constructor <;> ring
  have r1 a ha b hb c hc d hd : o_R4 a b c d = o_R4 c d a b := (ok a ha b hb c hc d hd).2.symm.trans ((ok c hc d hd a ha b hb).congr (fun y => by ring) rfl).2
  have r2 a ha b hb c hc d hd : o_R4 b a d c = o_R4 a b c d := (ok b hb a ha d hd c hc).2.symm.trans
    (((((ok a ha b hb c hc d hd).comp (volume_preserving_finTwoArrow Space).symm).comp (e := Prod.swap) Measure.measurePreserving_swap).comp
      (volume_preserving_finTwoArrow Space)).congr (fun y => by simp [pp, rho_symm _ (y 1)]; left; ring) rfl).2
  intro p hp q hq r hr s hs
  --> p : ℕ;  hp : p < o_n;  q : ℕ;  hq : q < o_n;  r : ℕ;  hr : r < o_n;  s : ℕ;  hs : s < o_n
  refine ⟨_, by unfold o_f; rw [pc_lc, pc_lc]; exact hasI_S2 (F := pp o_chi) (o_WW p q) (o_WW r s) ok, ?_⟩
  --> ⊢ |(S2 o_M (o_WW p q) fun a b => S2 o_M (o_WW r s) (o_R4 a b)) - o_G p q r s| ≤ 2 * o_eps
  obtain ⟨c, hc, m, hm, e1, e2, s1, v1⟩ := col p hp q hq
  --> c : ℕ;  hc : c < o_nc;  m : ℕ;  hm : m < o_cn c;  e1 : o_cc p q = c;  e2 : o_col p q = m
  --> s1 : ∀ a < o_M, ∀ b < o_M, o_cm b ≠ o_xo (o_cm a) c → o_WW p q a b = 0
  --> v1 : ∀ i < o_np c, o_zz c 0 m i = ↑(o_pw c i) * (o_WW p q (o_pa c i) (o_pb c i) + o_WW p q (o_pb c i) (o_pa c i)) ∧ o_sg p q * o_zz c 1 m i = ↑(o_pw c i) * (o_WW p q (o_pa c i) (o_pb c i) - o_WW p q (o_pb c i) (o_pa c i))
  obtain ⟨d, hd, o, ho, e3, e4, s2, v2⟩ := col r hr s hs
  --> d : ℕ;  hd : d < o_nc;  o : ℕ;  ho : o < o_cn d;  e3 : o_cc r s = d;  e4 : o_col r s = o
  --> s2 : ∀ a < o_M, ∀ b < o_M, o_cm b ≠ o_xo (o_cm a) d → o_WW r s a b = 0
  --> v2 : ∀ i < o_np d, o_zz d 0 o i = ↑(o_pw d i) * (o_WW r s (o_pa d i) (o_pb d i) + o_WW r s (o_pb d i) (o_pa d i)) ∧ o_sg r s * o_zz d 1 o i = ↑(o_pw d i) * (o_WW r s (o_pa d i) (o_pb d i) - o_WW r s (o_pb d i) (o_pa d i))
  rw [o_G, e1, e2, e3, e4]
  --> ⊢ |… - if d = c then o_Gd c 0 m o + o_sg p q * o_sg r s * o_Gd c 1 m o else 0| ≤ 2 * o_eps
  split_ifs with e
  --> e : d = c  ⊢ |… - (o_Gd c 0 m o + o_sg p q * o_sg r s * o_Gd c 1 m o)| ≤ 2 * o_eps
  · subst e
    --> hc : d < o_nc;  hm : m < o_cn d;  e1 : o_cc p q = d
    --> s1 : ∀ a < o_M, ∀ b < o_M, o_cm b ≠ o_xo (o_cm a) d → o_WW p q a b = 0
    --> v1 : ∀ i < o_np d, o_zz d 0 m i = ↑(o_pw d i) * (o_WW p q (o_pa d i) (o_pb d i) + o_WW p q (o_pb d i) (o_pa d i)) ∧ o_sg p q * o_zz d 1 m i = ↑(o_pw d i) * (o_WW p q (o_pa d i) (o_pb d i) - o_WW p q (o_pb d i) (o_pa d i))
    --> ⊢ |… - (o_Gd d 0 m o + o_sg p q * o_sg r s * o_Gd d 1 m o)| ≤ 2 * o_eps
    have bd t (ht : t < 2) : |(∑ i ∈ range (o_np d), ∑ j ∈ range (o_np d), o_zz d t m i * o_rr d t i j * o_zz d t o j) / 8 - o_Gd d t m o| ≤ o_eps := by
      rw [tri_sum _ _ fun i hi j hj => by
        --> i : ℕ;  hi : i < o_np d;  j : ℕ;  hj : j < o_np d  ⊢ o_rr d t i j = o_rr d t j i
        obtain ⟨a, b, -⟩ := hpl d hd i hi; obtain ⟨x, y, -⟩ := hpl d hd j hj
        --> a : o_pa d i < o_M;  b : o_pb d i < o_M;  x : o_pa d j < o_M;  y : o_pb d j < o_M
        rw [o_rr, o_rr, r1 _ a _ b _ x _ y, r1 _ a _ b _ y _ x, r2 _ x _ y _ b _ a]]
      --> ⊢ |(∑ i ∈ range (o_np d), o_zz d t m i * (∑ j ∈ range i, (if j ≤ i then o_rr d t i j else 0) * o_zz d t o j + o_rr d t i i * o_zz d t o i / 2) + ∑ i ∈ range (o_np d), o_zz d t o i * (∑ j ∈ range i, (if j ≤ i then o_rr d t i j else 0) * o_zz d t m j + o_rr d t i i * o_zz d t m i / 2)) / 8 - o_Gd d t m o| ≤ o_eps
      exact o_close he her hd ht hm ho
    have : S2 o_M (o_WW p q) (fun a b => S2 o_M (o_WW r s) (o_R4 a b)) =
        (∑ i ∈ range (o_np d), ∑ j ∈ range (o_np d), o_zz d 0 m i * o_rr d 0 i j * o_zz d 0 o j) / 8 +
        o_sg p q * o_sg r s * ((∑ i ∈ range (o_np d), ∑ j ∈ range (o_np d), o_zz d 1 m i * o_rr d 1 i j * o_zz d 1 o j) / 8) := by
      simp only [ps d hd s1, ps d hd s2, mul_sum, sum_div, ← sum_add_distrib]
      refine rsum fun i hi => rsum fun j hj => ?_
      --> i : ℕ;  hi : i < o_np d;  j : ℕ;  hj : j < o_np d  ⊢ (long)
      obtain ⟨a, b, -⟩ := hpl d hd i hi; obtain ⟨x, y, -⟩ := hpl d hd j hj
      --> a : o_pa d i < o_M;  b : o_pb d i < o_M;  x : o_pa d j < o_M;  y : o_pb d j < o_M  ⊢ (long)
      rw [show ∀ a b c d e : ℝ, a * b * (c * d * e / 8) = (a * c) * (b * e) * d / 8 by intros; /-> a✝ b✝ c✝ d✝ e✝ : ℝ  ⊢ a✝ * b✝ * (c✝ * d✝ * e✝ / 8) = a✝ * c✝ * (b✝ * e✝) * d✝ / 8 -/ ring,
        (v1 i hi).1, (v1 i hi).2, (v2 j hj).1, (v2 j hj).2, r2 _ a _ b _ x _ y, r2 _ a _ b _ y _ x]
      simp only [o_rr, if_true, one_ne_zero, if_false]; ring
    rw [this]
    --> ⊢ |(∑ i ∈ range (o_np d), ∑ j ∈ range (o_np d), o_zz d 0 m i * o_rr d 0 i j * o_zz d 0 o j) / 8 + o_sg p q * o_sg r s * ((∑ i ∈ range (o_np d), ∑ j ∈ range (o_np d), o_zz d 1 m i * o_rr d 1 i j * o_zz d 1 o j) / 8) - …| ≤ 2 * o_eps
    have a := abs_le.1 (bd 0 two_pos); have b := abs_le.1 (bd 1 one_lt_two)
    --> a : -o_eps ≤ (∑ i ∈ range (o_np d), ∑ j ∈ range (o_np d), o_zz d 0 m i * o_rr d 0 i j * o_zz d 0 o j) / 8 - o_Gd d 0 m o ∧ (∑ i ∈ range (o_np d), ∑ j ∈ range (o_np d), o_zz d 0 m i * o_rr d 0 i j * o_zz d 0 o j) / 8 - o_Gd d 0 m o ≤ o_eps
    --> b : -o_eps ≤ (∑ i ∈ range (o_np d), ∑ j ∈ range (o_np d), o_zz d 1 m i * o_rr d 1 i j * o_zz d 1 o j) / 8 - o_Gd d 1 m o ∧ (∑ i ∈ range (o_np d), ∑ j ∈ range (o_np d), o_zz d 1 m i * o_rr d 1 i j * o_zz d 1 o j) / 8 - o_Gd d 1 m o ≤ o_eps
    unfold o_sg; /-> ⊢ |… + ((if q ≤ p then 1 else -1) * if s ≤ r then 1 else -1) * … - (o_Gd d 0 m o + ((if q ≤ p then 1 else -1) * if s ≤ r then 1 else -1) * o_Gd d 1 m o)| ≤ 2 * o_eps -/ split_ifs <;> rw [abs_le] <;> constructor <;> linarith [a.1, a.2, b.1, b.2]
  --> e : ¬d = c  ⊢ |(S2 o_M (o_WW p q) fun a b => S2 o_M (o_WW r s) (o_R4 a b)) - 0| ≤ 2 * o_eps
  · rw [S2_zero]; /-> ⊢ |0 - 0| ≤ 2 * o_eps -/ simpa using he
    --> ⊢ ∀ a < o_M, ∀ b < o_M, o_WW p q a b = 0 ∨ S2 o_M (o_WW r s) (o_R4 a b) = 0
    refine fun a ha b hb => or_iff_not_imp_left.2 fun x => S2_zero fun a' ha' b' hb' => or_iff_not_imp_left.2 fun y => if_neg ?_
    --> a : ℕ;  ha : a < o_M;  b : ℕ;  hb : b < o_M;  x : ¬o_WW p q a b = 0;  a' : ℕ;  ha' : a' < o_M;  b' : ℕ
    --> hb' : b' < o_M;  y : ¬o_WW r s a' b' = 0
    --> ⊢ ¬∑ x ∈ range o_nax, (o_dl (o_id a a') x + o_dl (o_id b b') x) % 2 = 0
    have x := not_not.1 (mt (s1 a ha b hb) x); have y := not_not.1 (mt (s2 a' ha' b' hb') y)
    --> x : o_cm b = o_xo (o_cm a) c;  y : o_cm b' = o_xo (o_cm a') d
    have := (hpar c hc d hd _ (hA a ha).2.1 _ (hA a' ha').2.1).resolve_left (Ne.symm e)
    --> this : 0 < ∑ x ∈ range o_nax, (o_par (o_cm a) x + o_par (o_xo (o_cm a) c) x + o_par (o_cm a') x + o_par (o_xo (o_cm a') d) x) % 2
    rw [← x, ← y] at this
    --> this : 0 < ∑ x ∈ range o_nax, (o_par (o_cm a) x + o_par (o_cm b) x + o_par (o_cm a') x + o_par (o_cm b') x) % 2
    refine (this.trans_eq (sum_congr rfl fun k hk => ?_)).ne'
    --> k : ℕ;  hk : k ∈ range o_nax
    --> ⊢ (o_par (o_cm a) k + o_par (o_cm b) k + o_par (o_cm a') k + o_par (o_cm b') k) % 2 = (o_dl (o_id a a') k + o_dl (o_id b b') k) % 2
    have hk := mem_range.1 hk
    --> hk : k < o_nax
    have k3 : k < 3 := by omega
    rw [(hid a ha a' ha').2.2 k k3, (hid b hb b' hb').2.2 k k3, ← (hA a ha).2.2.1 k hk, ← (hA b hb).2.2.1 k hk, ← (hA a' ha').2.2.1 k hk, ← (hA b' hb').2.2.1 k hk]
    --> ⊢ (o_l a k % 2 + o_l b k % 2 + o_l a' k % 2 + o_l b' k % 2) % 2 = (o_l a k + o_l a' k + (o_l b k + o_l b' k)) % 2
    clear * -; omega

theorem o_frag (h : FO.Facts) (hk : Ker.Facts) {ψ : WF} (hψ : St ψ) {dh : ℕ → ℕ → ℝ} {dc : ℝ}
    (hd : ∀ m : SO, 0 ≤ S4 o_n o_V (mD m) + S2 o_n dh (mg m) + dc) :
    0 ≤ (∫ x, pairs (fun x y => 1 / rho 0 x y) x * ψ x ^ 2) +
      S2 o_M (fun a b => o_H1 a b + if a < o_n ∧ b < o_n then dh a b else 0) (gam ψ o_f) + (o_c1 + dc) := by
  have le : o_n ≤ o_M := Nat.le_add_right ..
  obtain ⟨m, e1, e2⟩ := exists_so hψ (o_f_r h) (psd_congr h.2.2.2.2.1 fun i _ j _ => by
    --> i : ℕ;  x✝¹ : i < o_M;  j : ℕ;  x✝ : j < o_M
    --> ⊢ kd i j - ∑ a ∈ range o_M, o_U i a * o_SU j a = dl i j - ip (o_f i) (o_f j)
    rw [o_f, o_f, ip_lc_lc (o_chi_r h) (o_chi_r h)]
    --> ⊢ … = dl i j - ∑ a ∈ range o_M, o_U i a * ∑ b ∈ range o_M, o_U j b * ip (o_chi a) (o_chi b)
    exact congrArg _ (rsum fun a ha => congrArg _ (rsum fun b hb => congrArg _ (ip_gto (add_pos (h.1 a ha).1 (h.1 b hb).1) ..).symm)))
  --> m : SO;  e1 : ∀ p < o_M, ∀ q < o_M, mg m p q = gam ψ o_f p q
  --> e2 : ∀ p < o_M, ∀ q < o_M, ∀ r < o_M, ∀ s < o_M, mD m p q r s = DD ψ o_f p q r s
  have b := bazley hψ le (o_f_r h) (rho_pos hk (a := 0) (by norm_num)) (rho_symm _) (rho_slow hk (by norm_num)) o_Z o_G
    (mul_nonneg two_pos.le h.2.2.2.2.2.2.2.2.2.2.2.2.2.1.1) (o_gram h)
  --> b : ∑ a ∈ range o_M, ∑ b ∈ range o_M, ∑ p ∈ range o_n, ∑ q ∈ range o_n, o_Z a b p q * DD ψ o_f a b p q - S4 o_n (fun p q r s => (o_G p q r s + 2 * o_eps * ↑o_n * ↑o_n * (dl p r * dl q s)) / 2) (DD ψ o_f) ≤ ∫ (x : Config 28), pairs (fun x y => 1 / rho 0 x y) x * ψ x ^ 2
  have x1 : ∑ a ∈ range o_M, ∑ b ∈ range o_M, ∑ p ∈ range o_n, ∑ q ∈ range o_n, o_Z a b p q * DD ψ o_f a b p q =
      2 * ∑ a ∈ range o_M, ∑ r ∈ range o_M, ∑ p ∈ range o_n, ∑ q ∈ range o_n, o_Y a r p q * mD m a r p q := by
    rw [rsum fun a ha => rsum fun b hb => rsum fun p hp => rsum fun q hq => congrArg _ (e2 a ha b hb p (hp.trans_le le) q (hq.trans_le le)).symm]
    --> ⊢ ∑ i ∈ range o_M, ∑ i_1 ∈ range o_M, ∑ i_2 ∈ range o_n, ∑ i_3 ∈ range o_n, o_Z i i_1 i_2 i_3 * mD m i i_1 i_2 i_3 = …
    simp only [o_Z, add_mul, sum_add_distrib, two_mul]
    refine congrArg _ ?_
    --> ⊢ ∑ x ∈ range o_M, ∑ x_1 ∈ range o_M, ∑ x_2 ∈ range o_n, ∑ x_3 ∈ range o_n, o_Y x_1 x x_3 x_2 * mD m x x_1 x_2 x_3 = ∑ x ∈ range o_M, ∑ x_1 ∈ range o_M, ∑ x_2 ∈ range o_n, ∑ x_3 ∈ range o_n, o_Y x x_1 x_2 x_3 * mD m x x_1 x_2 x_3
    perm [1, 0, 3, 2]; sums; /-> x✝⁷ : ℕ;  x✝⁶ : x✝⁷ ∈ range o_M;  x✝⁵ : ℕ;  x✝⁴ : x✝⁵ ∈ range o_M;  x✝³ : ℕ;  x✝² : x✝³ ∈ range o_n;  x✝¹ : ℕ;  x✝ : x✝¹ ∈ range o_n  ⊢ o_Y x✝⁷ x✝⁵ x✝³ x✝¹ * mD m x✝⁵ x✝⁷ x✝¹ x✝³ = o_Y x✝⁷ x✝⁵ x✝³ x✝¹ * mD m x✝⁷ x✝⁵ x✝³ x✝¹ -/ rw [mD_swap]
  have x2 V : S4 o_n V (DD ψ o_f) = S4 o_n V (mD m) := S4_congr fun p hp q hq r hr s hs => by
    --> V : ℕ → ℕ → ℕ → ℕ → ℝ;  p : ℕ;  hp : p < o_n;  q : ℕ;  hq : q < o_n;  r : ℕ;  hr : r < o_n;  s : ℕ
    --> hs : s < o_n  ⊢ V p q r s * DD ψ o_f p q r s = V p q r s * mD m p q r s
    rw [e2 p (by omega) q (by omega) r (by omega) s (by omega)]
  have x3 H : S2 o_M H (gam ψ o_f) = S2 o_M H (mg m) := S2_congr fun p hp q hq => by rw [e1 p hp q hq]
  have d := hd m
  --> d : 0 ≤ S4 o_n o_V (mD m) + S2 o_n dh (mg m) + dc
  unfold o_V at d
  --> d : 0 ≤ S4 o_n (fun p q r s => -1 * (o_TV p q r s + o_TA p q r s - 2 * o_PP p q r s + (o_G p q r s + 2 * o_eps * ↑o_n * ↑o_n * (kd p r * kd q s)) / 2)) (mD m) + S2 o_n dh (mg m) + dc
  rw [S4_mul, S4_add, kd_eq] at d
  --> d : 0 ≤ -1 * (S4 o_n (fun p q r s => …) (mD m) + S4 o_n (fun p q r s => (o_G p q r s + 2 * o_eps * ↑o_n * ↑o_n * (dl p r * dl q s)) / 2) (mD m)) + S2 o_n dh (mg m) + dc
  rw [x1, x2] at b
  --> b : 2 * ∑ a ∈ range o_M, ∑ r ∈ range o_M, ∑ p ∈ range o_n, ∑ q ∈ range o_n, o_Y a r p q * mD m a r p q - S4 o_n … (mD m) ≤ …
  rw [x3, S2_add, S2_cut le]
  --> ⊢ 0 ≤ … + (S2 o_M o_H1 (mg m) + S2 o_n dh (mg m)) + (o_c1 + dc)
  linarith [o_t2 h m]

end Z
end
end

-- Module FOD
def FOD.Facts : Prop :=
  (((0 : ℝ) ≤ (Numerics.«o_eta»)) ∧ (∀ «w» : ℕ, «w» < (4 : ℕ) → (∀ «p» : ℕ, «p» < (Numerics.«o_n») → (∀ «q» : ℕ, «q» < (Numerics.«o_n») → ((Numerics.«o_ix» «w» «p» «q») < (Numerics.«o_ym» «w»)))))) ∧
  (∀ «w» : ℕ, «w» < (4 : ℕ) → (Numerics.psd (Numerics.«o_ym» «w») fun «i» «j» : ℕ => (Numerics.«o_y» «w» «i» «j»))) ∧
  (Numerics.psd ((Numerics.«o_n») * (Numerics.«o_n»)) fun «i» «j» : ℕ => ((Numerics.«o_res» («i» / (Numerics.«o_n»)) («i» % (Numerics.«o_n»)) («j» / (Numerics.«o_n»)) («j» % (Numerics.«o_n»))) + (Numerics.«o_res» («i» % (Numerics.«o_n»)) («i» / (Numerics.«o_n»)) («j» % (Numerics.«o_n»)) («j» / (Numerics.«o_n»))))) ∧
  True
section
noncomputable section
namespace Z
open Finset QM Real Numerics

theorem o_dqg (h : FOD.Facts) (m : SO) : 0 ≤ S4 o_n o_V (mD m) + S2 o_n o_dh (mg m) + o_dc := by
  obtain ⟨⟨e, i⟩, y, p, -⟩ := h
  --> e : 0 ≤ o_eta;  i : ∀ w < 4, ∀ p < o_n, ∀ q < o_n, o_ix w p q < o_ym w
  --> y : ∀ w < 4, psd (o_ym w) fun i j => o_y w i j
  --> p : psd (o_n * o_n) fun i j => o_res (i / o_n) (i % o_n) (j / o_n) (j % o_n) + o_res (i % o_n) (i / o_n) (j % o_n) (j / o_n)
  have k w (hw : w < 4) : P4 o_n (o_yt w) := P4.of (y w hw) (o_ix w) (o_sc w) (i w hw)
  have q : P4 o_n o_yq := psd_add (k 2 (by norm_num)) (k 3 (by norm_num))
  exact dqg m (V := o_V) o_sh e (k 0 (by norm_num)) (k 1 (by norm_num)) q p

end Z
end
end

-- Module FB
def FB.Facts : Prop :=
  (∀ «a» : ℕ, «a» < Numerics.«b_M» → (((0 : ℝ) < (Numerics.«b_ex» «a»)) ∧ (((Numerics.«b_cm» «a») < (Numerics.«b_nc»)) ∧ ((∀ «x» : ℕ, «x» < (Numerics.«b_nax») → (((Numerics.«b_l» «a» «x») % (2 : ℕ)) = (Numerics.«b_par» (Numerics.«b_cm» «a») «x»))) ∧ (∀ «i» : ℕ, «i» < … (the rest restates the numerics in Lean)
section
noncomputable section
namespace Z
open Finset QM Real Numerics

def b_chi (a : ℕ) : Space → ℝ := gto (b_ex a) (cen 1) (lv (b_l a))
def b_f (i : ℕ) : Space → ℝ := lc b_M (b_U i) b_chi
theorem b_chi_r (h : FB.Facts) : ∀ a < b_M, Rapid (b_chi a) := fun a ha => rapid_gto (h.1 a ha).1
theorem b_f_r (h : FB.Facts) : ∀ a < b_M, Rapid (b_f a) := fun _ _ => lc_rapid (b_chi_r h)

theorem b_t2 (h : FB.Facts) (m : SO) : 0 ≤ b_c1 + S2 b_M b_H1 (mg m) +
    2 * ∑ a ∈ range b_M, ∑ r ∈ range b_M, ∑ p ∈ range b_n, ∑ q ∈ range b_n, b_Y a r p q * mD m a r p q +
    S4 b_n (fun p q r s => b_TV p q r s + b_TA p q r s - 2 * b_PP p q r s) (mD m) := by
  obtain ⟨-, hc, -, hw, -, -, -, -, -, ⟨nc, -⟩, -⟩ := h
  --> hc : ∀ c < b_nc, (∀ j < b_cnt c, b_mem c j < b_k ∧ b_cm (b_n + b_mem c j) = c ∧ b_pos (b_mem c j) = j) ∧ ∀ a < b_k, b_cm (b_n + a) ≠ c ∨ (∑ j ∈ range (b_cnt c), if b_mem c j = a then 1 else 0) = 1
  --> hw : ∀ a < b_k, ∀ p < b_n, (∀ q < b_n, 0 < b_w a p q) ∧ ∑ q ∈ range b_n, 1 / b_w a p q ≤ 1
  --> nc : 0 < b_nc
  have sy r p q : b_cs r q p = b_cs r p q := by rw [b_cs, b_cs, max_comm, min_comm]
  have s1 r p q (F : ℕ → ℕ → ℝ) : ∑ a ∈ range b_k, (if b_cm (b_n + a) = b_cs r p q then F a (b_pos a) else 0) =
      ∑ j ∈ range (b_cnt (b_cs r p q)), F (b_mem (b_cs r p q) j) j := by
    obtain ⟨a, b⟩ := hc (b_cs r p q) (Nat.mod_lt _ nc)
    --> a : ∀ j < b_cnt (b_cs r p q), b_mem (b_cs r p q) j < b_k ∧ b_cm (b_n + b_mem (b_cs r p q) j) = b_cs r p q ∧ b_pos (b_mem (b_cs r p q) j) = j
    --> b : ∀ a < b_k, b_cm (b_n + a) ≠ b_cs r p q ∨ (∑ j ∈ range (b_cnt (b_cs r p q)), if b_mem (b_cs r p q) j = a then 1 else 0) = 1
    rw [csum (fun j hj => (a j hj).1) b _ fun _ _ e => if_neg e]
    --> ⊢ (∑ j ∈ range (b_cnt (b_cs r p q)), if b_cm (b_n + b_mem (b_cs r p q) j) = b_cs r p q then F (b_mem (b_cs r p q) j) (b_pos (b_mem (b_cs r p q) j)) else 0) = …
    exact rsum fun j hj => by rw [if_pos (a j hj).2.1, (a j hj).2.2]
  have s2 r p q d (F : ℕ → ℕ → ℝ) : ∑ a ∈ range b_k, (if b_cm (b_n + a) = b_cs r p q then if b_cm (b_n + a) = d then F a (b_pos a) else 0 else 0) =
      if b_cs r p q = d then ∑ j ∈ range (b_cnt (b_cs r p q)), F (b_mem (b_cs r p q) j) j else 0 := by
    split_ifs with e
    --> e : b_cs r p q = d
    --> ⊢ (∑ a ∈ range b_k, if b_cm (b_n + a) = b_cs r p q then if b_cm (b_n + a) = d then F a (b_pos a) else 0 else 0) = ∑ j ∈ range (b_cnt (b_cs r p q)), F (b_mem (b_cs r p q) j) j
    · rw [← s1, ← e]; sums; /-> x✝ : x✝¹ ∈ range b_k  ⊢ (if b_cm (b_n + x✝¹) = b_cs r p q then if b_cm (b_n + x✝¹) = b_cs r p q then F x✝¹ (b_pos x✝¹) else 0 else 0) = if b_cm (b_n + x✝¹) = b_cs r p q then F x✝¹ (b_pos x✝¹) else 0 -/ split_ifs <;> rfl
    --> e : ¬b_cs r p q = d
    --> ⊢ (∑ a ∈ range b_k, if b_cm (b_n + a) = b_cs r p q then if b_cm (b_n + a) = d then F a (b_pos a) else 0 else 0) = 0
    · exact sum_eq_zero fun a _ => by split_ifs <;> first | rfl | omega
  have s3 r p q d (F G : ℕ → ℝ) : ∑ a ∈ range b_k, (if b_cm (b_n + a) = b_cs r p q then F (b_pos a) else 0) * (if b_cm (b_n + a) = d then G (b_pos a) else 0) =
      if b_cs r p q = d then ∑ j ∈ range (b_cnt (b_cs r p q)), F j * G j else 0 := by
    rw [← s2 r p q d fun _ j => F j * G j]; sums; /-> x✝ : x✝¹ ∈ range b_k  ⊢ ((if b_cm (b_n + x✝¹) = b_cs r p q then F (b_pos x✝¹) else 0) * if b_cm (b_n + x✝¹) = d then G (b_pos x✝¹) else 0) = if b_cm (b_n + x✝¹) = b_cs r p q then if b_cm (b_n + x✝¹) = d then F (b_pos x✝¹) * G (b_pos x✝¹) else 0 else 0 -/ split_ifs <;> simp
  have s4 r p q (F G : ℕ → ℝ) : ∑ a ∈ range b_k, F a * (if b_cm (b_n + a) = b_cs r p q then G (b_pos a) else 0) =
      ∑ j ∈ range (b_cnt (b_cs r p q)), F (b_mem (b_cs r p q) j) * G j := by
    rw [← s1 r p q fun a j => F a * G j]; /-> ⊢ … = ∑ a ∈ range b_k, if b_cm (b_n + a) = b_cs r p q then F a * G (b_pos a) else 0 -/ simp only [mul_ite, mul_zero]
  let u : T4 := fun a r p q => if b_cm (b_n + a) = b_cs r p q then b_TU r p q (b_pos a) else 0
  have tt r p q a s t : b_tt r p q a s t = ∑ i ∈ range b_k, b_t i r p q * b_t i a s t := (s3 r p q _ (b_T r p q) (b_T a s t)).symm
  have uu r p q a s t : b_uu r p q a s t = ∑ i ∈ range b_k, u i r p q * u i a s t := (s3 r p q _ (b_TU r p q) (b_TU a s t)).symm
  have tu r p q a s t : b_tu r p q a s t = ∑ i ∈ range b_k, b_t i r p q * u i a s t := (s3 r p q _ (b_T r p q) (b_TU a s t)).symm
  refine t2 m b_n b_k b_se b_t u b_b b_c b_w (fun a r p q => ?_) hw b_TV b_TA b_PP b_TH b_TC (fun a r p q => ?_) (fun a r p q => ?_) (fun a r => ?_) fun a r => ?_
  --> a r p q : ℕ  ⊢ u a r p q = 2 * b_t a r p q - b_t a r q p
  · simp only [u, b_t, b_TU, sy r p q]; /-> ⊢ (if b_cm (b_n + a) = b_cs r p q then 2 * b_T r p q (b_pos a) - b_T r q p (b_pos a) else 0) = (2 * if b_cm (b_n + a) = b_cs r p q then b_T r p q (b_pos a) else 0) - if b_cm (b_n + a) = b_cs r p q then b_T r q p (b_pos a) else 0 -/ split_ifs <;> simp
  --> a r p q : ℕ  ⊢ b_TV a r p q = ∑ α ∈ range b_k, tV b_n b_t u b_b b_c α a r p q
  · rw [b_TV, ← s4 a q p (fun i => b_b i r - b_c i r)]
    --> ⊢ (b_wt a * ((∑ s ∈ range b_n, b_uu q s r a s p - b_A2 a r q p) / 2 - b_A2 a r p q) + 2 * ∑ a_1 ∈ range b_k, (b_b a_1 r - b_c a_1 r) * if b_cm (b_n + a_1) = b_cs a q p then b_T a q p (b_pos a_1) else 0) = …
    simp only [tV, b_A2, tt, uu, sum_add_distrib, sum_sub_distrib, ← mul_sum, ← sum_div, sum_comm (s := range b_n)]
    rfl
  --> a r p q : ℕ  ⊢ b_TA a r p q = ∑ α ∈ range b_k, tA b_n b_k b_t α a r p q
  · have e a r p q (l : p ≤ a) : b_A1 a r p q = ∑ i ∈ range b_k, tA b_n b_k b_t i a r p q := by
      rw [b_A1, if_pos l]; simp only [tt]; /-> ⊢ ∑ x ∈ range b_M, ∑ i ∈ range b_k, b_t i x a r * b_t i x p q = ∑ i ∈ range b_k, tA b_n b_k b_t i a r p q -/ exact sum_comm
    rw [b_TA]; split_ifs with l
    --> l : p ≤ a  ⊢ b_A1 a r p q = ∑ α ∈ range b_k, tA b_n b_k b_t α a r p q
    · exact e _ _ _ _ l
    --> l : ¬p ≤ a  ⊢ b_A1 p q a r = ∑ α ∈ range b_k, tA b_n b_k b_t α a r p q
    · rw [e _ _ _ _ (by omega)]; /-> ⊢ ∑ i ∈ range b_k, tA b_n b_k b_t i p q a r = ∑ α ∈ range b_k, tA b_n b_k b_t α a r p q -/ simp only [tA, mul_comm]
  --> a r : ℕ  ⊢ b_TH a r = ∑ α ∈ range b_k, tH b_n b_t u b_c α a r
  · simp only [b_TH, tH, tu, sum_add_distrib, ← mul_sum, sum_comm (s := range b_k)]
    --> ⊢ b_wt a * ∑ x ∈ range b_n, ∑ x_1 ∈ range b_n, ∑ i ∈ range b_k, b_t i r x x_1 * u i a x x_1 + 2 * ∑ s ∈ range b_n, ∑ j ∈ range (b_cnt (b_cs a s r)), b_c (b_mem (b_cs a s r) j) s * b_TU a s r j = wt b_n a * ∑ x ∈ range b_n, ∑ y ∈ range b_n, ∑ x_1 ∈ range b_k, b_t x_1 r x y * u x_1 a x y + 2 * ∑ y ∈ range b_n, ∑ x ∈ range b_k, b_c x y * u x a y r
    exact congrArg _ (congrArg _ (rsum fun s _ => (s4 a s r (fun i => b_c i s) _).symm))
  --> a r : ℕ  ⊢ b_TC a r = ∑ α ∈ range b_k, tC b_n b_t u b_w α (b_n + a) (b_n + r)
  · have e a r (l : r ≤ a) : b_C1 a r = ∑ i ∈ range b_k, tC b_n b_t u b_w i (b_n + a) (b_n + r) := by
      rw [b_C1, if_pos l]; simp only [tC, sum_comm (s := range b_k)]
      refine rsum fun p _ => rsum fun q _ => (s2 (b_n + a) p q _ fun i j => (b_w i p q + 1 / 24) *
        (b_TU (b_n + a) p q j * b_TU (b_n + r) p q j + 2 * (b_T (b_n + a) q p j * b_T (b_n + r) q p j))).symm.trans (rsum fun i _ => ?_)
      --> p : ℕ;  x✝² : p < b_n;  q : ℕ;  x✝¹ : q < b_n;  i : ℕ;  x✝ : i < b_k
      --> ⊢ (if b_cm (b_n + i) = b_cs (b_n + a) p q then if b_cm (b_n + i) = b_cs (b_n + r) p q then (b_w i p q + 1 / 24) * (b_TU (b_n + a) p q (b_pos i) * b_TU (b_n + r) p q (b_pos i) + 2 * (b_T (b_n + a) q p (b_pos i) * b_T (b_n + r) q p (b_pos i))) else 0 else 0) = (b_w i p q + 1 / 24) * (u i (b_n + a) p q * u i (b_n + r) p q + 2 * (b_t i (b_n + a) q p * b_t i (b_n + r) q p))
      simp only [u, b_t, sy _ p q]; /-> ⊢ … = (b_w i p q + 1 / 24) * (((if b_cm (b_n + i) = b_cs (b_n + a) p q then b_TU (b_n + a) p q (b_pos i) else 0) * if b_cm (b_n + i) = b_cs (b_n + r) p q then b_TU (b_n + r) p q (b_pos i) else 0) + 2 * ((if b_cm (b_n + i) = b_cs (b_n + a) p q then b_T (b_n + a) q p (b_pos i) else 0) * if b_cm (b_n + i) = b_cs (b_n + r) p q then b_T (b_n + r) q p (b_pos i) else 0)) -/ split_ifs <;> simp
    rw [b_TC]; split_ifs with l
    --> l : r ≤ a  ⊢ b_C1 a r = ∑ α ∈ range b_k, tC b_n b_t u b_w α (b_n + a) (b_n + r)
    · exact e _ _ l
    --> l : ¬r ≤ a  ⊢ b_C1 r a = ∑ α ∈ range b_k, tC b_n b_t u b_w α (b_n + a) (b_n + r)
    · rw [e _ _ (by omega)]; unfold tC; sums; /-> x✝⁴ : x✝⁵ ∈ range b_k;  x✝² : x✝³ ∈ range b_n;  x✝ : x✝¹ ∈ range b_n  ⊢ (b_w x✝⁵ x✝³ x✝¹ + 1 / 24) * (u x✝⁵ (b_n + r) x✝³ x✝¹ * u x✝⁵ (b_n + a) x✝³ x✝¹ + 2 * (b_t x✝⁵ (b_n + r) x✝¹ x✝³ * b_t x✝⁵ (b_n + a) x✝¹ x✝³)) = (b_w x✝⁵ x✝³ x✝¹ + 1 / 24) * (u x✝⁵ (b_n + a) x✝³ x✝¹ * u x✝⁵ (b_n + r) x✝³ x✝¹ + 2 * (b_t x✝⁵ (b_n + a) x✝¹ x✝³ * b_t x✝⁵ (b_n + r) x✝¹ x✝³)) -/ ring

def b_m2 (l : ℝ) (d e x t : ℕ) : ℝ := mom2 (b_ps (b_ds d)) (b_ps (b_ds e)) (bR t) l (b_dl d x) (b_dl e x)
def b_Mo (d e : ℕ) : ℝ := if ∑ x ∈ range b_nax, (b_dl d x + b_dl e x) % 2 = 0 then
  ∑ t ∈ range nR, b_m2 0 d e 0 t * b_m2 0 d e 1 t * (cR t * (b_m2 0 d e 2 t + wp 1 * b_m2 wk d e 2 t + wm 1 * b_m2 (-wk) d e 2 t)) else 0
def b_R4 : T4 := fun a b c d => b_Mo (b_id a c) (b_id b d)

theorem b_R4_ok (h : FB.Facts) : ∀ a < b_M, ∀ b < b_M, ∀ c < b_M, ∀ d < b_M,
    HasI (fun y => rho 1 (y 0) (y 1) * (pp b_chi a b y * pp b_chi c d y)) (b_R4 a b c d) := by
  obtain ⟨-, -, -, -, -, -, -, hi, hp, ⟨-, ax⟩, -⟩ := h
  --> hi : ∀ a < b_M, ∀ b < b_M, b_ds (b_id a b) < b_ns ∧ b_ps (b_ds (b_id a b)) = b_ex a + b_ex b ∧ ∀ x < 3, b_dl (b_id a b) x = b_l a x + b_l b x
  --> hp : ∀ s < b_ns, ∀ u < b_ns, ∀ t < nR, 0 < b_ps u + bR t ∧ 0 < momP (b_ps s) (b_ps u) (bR t)
  --> ax : b_nax = 2 ∨ b_nax = 3 ∧ wp 1 = wm 1
  intro a ha b hb c hc d hd
  --> a : ℕ;  ha : a < b_M;  b : ℕ;  hb : b < b_M;  c : ℕ;  hc : c < b_M;  d : ℕ;  hd : d < b_M
  obtain ⟨s1, e1, l1⟩ := hi a ha c hc; obtain ⟨s2, e2, l2⟩ := hi b hb d hd
  --> s1 : b_ds (b_id a c) < b_ns;  e1 : b_ps (b_ds (b_id a c)) = b_ex a + b_ex c
  --> l1 : ∀ x < 3, b_dl (b_id a c) x = b_l a x + b_l c x;  s2 : b_ds (b_id b d) < b_ns
  --> e2 : b_ps (b_ds (b_id b d)) = b_ex b + b_ex d;  l2 : ∀ x < 3, b_dl (b_id b d) x = b_l b x + b_l d x
  have hp := hp _ s1 _ s2
  --> hp : ∀ t < nR, 0 < b_ps (b_ds (b_id b d)) + bR t ∧ 0 < momP (b_ps (b_ds (b_id a c))) (b_ps (b_ds (b_id b d))) (bR t)
  have q t (ht : t < nR) l := hasI_quartet (e1 ▸ e2 ▸ hp t ht) l (cen 1) (b_l a) (b_l b) (b_l c) (b_l d)
  simp only [← e1, ← e2, ← l1 0 (by norm_num), ← l1 1 (by norm_num), ← l1 2 (by norm_num), ← l2 0 (by norm_num), ← l2 1 (by norm_num), ← l2 2 (by norm_num)] at q
  unfold b_R4
  --> ⊢ HasI (fun y => rho 1 (y 0) (y 1) * (pp b_chi a b y * pp b_chi c d y)) (b_Mo (b_id a c) (b_id b d))
  generalize b_id a c = D at *; generalize b_id b d = E at *
  --> D : ℕ;  s1 : b_ds D < b_ns;  e1 : b_ps (b_ds D) = b_ex a + b_ex c
  --> l1 : ∀ x < 3, b_dl D x = b_l a x + b_l c x;  E : ℕ;  s2 : b_ds E < b_ns
  --> e2 : b_ps (b_ds E) = b_ex b + b_ex d;  l2 : ∀ x < 3, b_dl E x = b_l b x + b_l d x
  --> hp : ∀ t < nR, 0 < b_ps (b_ds E) + bR t ∧ 0 < momP (b_ps (b_ds D)) (b_ps (b_ds E)) (bR t)
  --> ⊢ HasI (fun y => rho 1 (y 0) (y 1) * (pp b_chi a b y * pp b_chi c d y)) (b_Mo D E)
  refine (HasI.sum fun t ht => (((q t ht 0).add ((q t ht wk).mul (wp 1))).add ((q t ht (-wk)).mul (wm 1))).mul (cR t)).congr (fun y => ?_) ?_
  --> y : Config 2  ⊢ (long)
  · simp only [rho, RR, gsum, sum_mul]; sums
    --> x✝ : x✝¹ ∈ range nR  ⊢ (long)
    simp only [win, pp, b_chi, zero_mul, exp_zero]; ring
  · trans ∑ t ∈ range nR, b_m2 0 D E 0 t * b_m2 0 D E 1 t * (cR t * (b_m2 0 D E 2 t + wp 1 * b_m2 wk D E 2 t + wm 1 * b_m2 (-wk) D E 2 t))
    · sums; simp only [b_m2]; ring
    --> ⊢ ∑ t ∈ range nR, b_m2 0 D E 0 t * b_m2 0 D E 1 t * (cR t * (b_m2 0 D E 2 t + wp 1 * b_m2 wk D E 2 t + wm 1 * b_m2 (-wk) D E 2 t)) = b_Mo D E
    rw [b_Mo]; split_ifs with z
    --> z : ∑ x ∈ range b_nax, (b_dl D x + b_dl E x) % 2 = 0
    --> ⊢ … = ∑ t ∈ range nR, b_m2 0 D E 0 t * b_m2 0 D E 1 t * (cR t * (b_m2 0 D E 2 t + wp 1 * b_m2 wk D E 2 t + wm 1 * b_m2 (-wk) D E 2 t))
    · rfl
    --> z : ¬∑ x ∈ range b_nax, (b_dl D x + b_dl E x) % 2 = 0
    --> ⊢ ∑ t ∈ range nR, b_m2 0 D E 0 t * b_m2 0 D E 1 t * (cR t * (b_m2 0 D E 2 t + wp 1 * b_m2 wk D E 2 t + wm 1 * b_m2 (-wk) D E 2 t)) = 0
    obtain ⟨x, hx, o⟩ := exists_ne_zero_of_sum_ne_zero z
    --> x : ℕ;  hx : x ∈ range b_nax;  o : (b_dl D x + b_dl E x) % 2 ≠ 0
    refine sum_eq_zero fun t ht => ?_
    --> t : ℕ;  ht : t ∈ range nR
    have n l : b_m2 (-l) D E x t = -b_m2 l D E x t := mom2_neg (hp t (mem_range.1 ht)) l (by omega)
    have n0 : b_m2 0 D E x t = 0 := by have := n 0; rw [neg_zero] at this; /-> this : b_m2 0 D E x t = -b_m2 0 D E x t -/ linarith
    have hx := mem_range.1 hx
    --> hx : x < b_nax
    obtain rfl | rfl | ⟨rfl, e⟩ : x = 0 ∨ x = 1 ∨ x = 2 ∧ wp 1 = wm 1 := by
      rcases ax with ax | ⟨ax, e⟩
      --> ax : b_nax = 2
      · omega
      --> ax : b_nax = 3;  e : wp 1 = wm 1
      · simp only [e, and_true]; omega
    · rw [n0]; /-> ⊢ 0 * b_m2 0 D E 1 t * (cR t * (b_m2 0 D E 2 t + wp 1 * b_m2 wk D E 2 t + wm 1 * b_m2 (-wk) D E 2 t)) = 0 -/ ring
    · rw [n0]; /-> ⊢ b_m2 0 D E 0 t * 0 * (cR t * (b_m2 0 D E 2 t + wp 1 * b_m2 wk D E 2 t + wm 1 * b_m2 (-wk) D E 2 t)) = 0 -/ ring
    · rw [n0, n, e]; /-> ⊢ b_m2 0 D E 0 t * b_m2 0 D E 1 t * (cR t * (0 + wm 1 * b_m2 wk D E 2 t + wm 1 * -b_m2 wk D E 2 t)) = 0 -/ ring

def b_WW (p q a b : ℕ) : ℝ := ∑ j ∈ range b_M, b_U j b * ∑ i ∈ range b_M, b_U i a * b_Z i j p q
def b_rr (c s i j : ℕ) : ℝ := if s = 0 then b_R4 (b_pa c i) (b_pb c i) (b_pa c j) (b_pb c j) + b_R4 (b_pa c i) (b_pb c i) (b_pb c j) (b_pa c j)
  else b_R4 (b_pa c i) (b_pb c i) (b_pa c j) (b_pb c j) - b_R4 (b_pa c i) (b_pb c i) (b_pb c j) (b_pa c j)
def b_zz (c s m i : ℕ) : ℝ := b_pw c i * (b_W c m (b_pa c i) (b_pb c i) + (if s = 0 then 1 else -1) * b_W c m (b_pb c i) (b_pa c i))
def b_LL (c s m o : ℕ) : ℝ := ∑ i ∈ range (b_np c), b_zz c s m i * (∑ j ∈ range i, (if j ≤ i then b_rr c s i j else 0) * b_zz c s o j + b_rr c s i i * b_zz c s o i / 2)
def b_Mq (d e : ℕ) : ℕ := if ∑ x ∈ range b_nax, (b_dl d x + b_dl e x) % 2 = 0 then
  fix ((∑ t ∈ range nR, b_m2 0 d e 0 t * b_m2 0 d e 1 t * (cR t * (b_m2 0 d e 2 t + wp 1 * b_m2 wk d e 2 t + wm 1 * b_m2 (-wk) d e 2 t))) * 2 ^ b_me (tri d e)) else 2305843009213693952
def b_rq (d e k : ℕ) : ℕ := fshift (b_Mq d e) (b_me (tri d e) - k)
def b_rbad (d e k : ℕ) : ℕ := fbad (b_Mq d e) + (k - b_me (tri d e))
def b_dr (F : ℕ → ℕ → ℕ → ℕ) (c i j : ℕ) : ℕ := F (b_id (b_pa c i) (b_pa c j)) (b_id (b_pb c i) (b_pb c j)) (b_pk c i + b_pk c j)
def b_xr (F : ℕ → ℕ → ℕ → ℕ) (c i j : ℕ) : ℕ := F (b_id (b_pa c i) (b_pb c j)) (b_id (b_pb c i) (b_pa c j)) (b_pk c i + b_pk c j)
def b_Rq (c s i j : ℕ) : ℕ := if j ≤ i then if s = 0 then b_dr b_rq c i j + b_xr b_rq c i j else b_dr b_rq c i j + (4611686018427387904 - b_xr b_rq c i j) else 0
def b_zy (c s m i : ℕ) : ℝ := b_zz c s m i / (2 ^ b_pk c i * b_zs c s m)
def b_Lq (c s m o : ℕ) : ℝ := ∑ i ∈ range (b_np c), b_zy c s m i * frow (b_Rq c s i) (fun j => fix (b_zy c s o j)) i
def b_Eq (c s m : ℕ) : ℝ := ∑ i ∈ range (b_np c), |b_zy c s m i| * (6 * (i : ℝ) + 3)
def b_one (c s m o : ℕ) : ℝ := |576460752303423488 * b_zs c s m * b_zs c s o * (b_Lq c s m o + b_Lq c s o m) - b_Gd c s m o| +
  |576460752303423488 * b_zs c s m * b_zs c s o| * (b_Eq c s m + b_Eq c s o)
def b_vio (c s : ℕ) : ℕ := ∑ i ∈ range (b_np c), (∑ m ∈ range (b_cn c), fbad (fix (b_zy c s m i)) + ∑ j ∈ range (i + 1), (b_dr b_rbad c i j + b_xr b_rbad c i j))
def b_err (c s : ℕ) : ℝ := ∑ m ∈ range (b_cn c), ∑ o ∈ range (b_cn c), b_one c s m o ^ 8 + b_vio c s
attribute [local irreducible] fix fbad fshift fmul in
theorem b_errs_eq : b_errs = ∑ i ∈ range (b_nc * 2), b_err (i / 2) (i % 2) := rfl

theorem b_close (he : 0 ≤ b_eps) (h : b_errs ≤ b_eps ^ 8 ∧ b_eps ^ 8 < 1 ∧ ∀ c < b_nc, ∀ s < 2, ∀ m < b_cn c, 0 < b_zs c s m) {c s m o : ℕ}
    (hc : c < b_nc) (hs : s < 2) (hm : m < b_cn c) (ho : o < b_cn c) : |(b_LL c s m o + b_LL c s o m) / 8 - b_Gd c s m o| ≤ b_eps := by
  obtain ⟨her, e1, zp⟩ := h
  --> her : b_errs ≤ b_eps ^ 8;  e1 : b_eps ^ 8 < 1;  zp : ∀ c < b_nc, ∀ s < 2, ∀ m < b_cn c, 0 < b_zs c s m
  have zp := zp c hc s hs
  --> zp : ∀ m < b_cn c, 0 < b_zs c s m
  rw [b_errs_eq, sum_range_div_mod] at her
  --> her : ∑ i ∈ range b_nc, ∑ j ∈ range 2, b_err i j ≤ b_eps ^ 8
  have ev (x : ℝ) : 0 ≤ x ^ 8 := by positivity
  have n0 c s : 0 ≤ ∑ m ∈ range (b_cn c), ∑ o ∈ range (b_cn c), b_one c s m o ^ 8 := sum_nonneg fun _ _ => sum_nonneg fun _ _ => ev _
  have n c s : 0 ≤ b_err c s := add_nonneg (n0 c s) (Nat.cast_nonneg _)
  have b : b_err c s ≤ b_eps ^ 8 := ((le_rsum _ (n c) hs).trans (le_rsum (fun c => ∑ s ∈ range 2, b_err c s) (fun _ => sum_nonneg fun _ _ => n _ _) hc)).trans her
  unfold b_err at b
  --> b : ∑ m ∈ range (b_cn c), ∑ o ∈ range (b_cn c), b_one c s m o ^ 8 + ↑(b_vio c s) ≤ b_eps ^ 8
  have v : b_vio c s = 0 := Nat.lt_one_iff.1 (by exact_mod_cast (show (b_vio c s : ℝ) < 1 by linarith only [b, e1, n0 c s]))
  simp only [b_vio, sum_eq_zero_iff, Nat.add_eq_zero_iff, mem_range] at v
  --> v : ∀ i < b_np c, (∀ i_1 < b_cn c, fbad (fix (b_zy c s i_1 i)) = 0) ∧ ∀ i_1 < i + 1, b_dr b_rbad c i i_1 = 0 ∧ b_xr b_rbad c i i_1 = 0
  have fx d e k (z : b_rbad d e k = 0) : Fix (b_Mo d e * 2 ^ k) (b_rq d e k) 2 := by
    obtain ⟨z1, z2⟩ := Nat.add_eq_zero_iff.1 z
    --> z1 : fbad (b_Mq d e) = 0;  z2 : k - b_me (tri d e) = 0
    refine Fix.shift ?_ (Nat.le_of_sub_eq_zero z2)
    --> ⊢ Fix (b_Mo d e * 2 ^ b_me (tri d e)) (b_Mq d e) 1
    unfold b_Mq at z1 ⊢; unfold b_Mo; split_ifs at z1 ⊢
    --> h✝ : ∑ x ∈ range b_nax, (b_dl d x + b_dl e x) % 2 = 0
    --> z1 : fbad (fix ((∑ t ∈ range nR, b_m2 0 d e 0 t * b_m2 0 d e 1 t * (cR t * (b_m2 0 d e 2 t + wp 1 * b_m2 wk d e 2 t + wm 1 * b_m2 (-wk) d e 2 t))) * 2 ^ b_me (tri d e))) = 0
    --> ⊢ Fix ((∑ t ∈ range nR, b_m2 0 d e 0 t * b_m2 0 d e 1 t * (cR t * (b_m2 0 d e 2 t + wp 1 * b_m2 wk d e 2 t + wm 1 * b_m2 (-wk) d e 2 t))) * 2 ^ b_me (tri d e)) (fix ((∑ t ∈ range nR, b_m2 0 d e 0 t * b_m2 0 d e 1 t * (cR t * (b_m2 0 d e 2 t + wp 1 * b_m2 wk d e 2 t + wm 1 * b_m2 (-wk) d e 2 t))) * 2 ^ b_me (tri d e))) 1
    · exact fix_ok z1
    --> h✝ : ¬∑ x ∈ range b_nax, (b_dl d x + b_dl e x) % 2 = 0;  z1 : fbad 2305843009213693952 = 0
    --> ⊢ Fix (0 * 2 ^ b_me (tri d e)) 2305843009213693952 1
    · simp [Fix]
  have k m (hm : m < b_cn c) o (ho : o < b_cn c) : |b_LL c s m o / 8 - 576460752303423488 * b_zs c s m * b_zs c s o * b_Lq c s m o| ≤
      |576460752303423488 * b_zs c s m * b_zs c s o| * b_Eq c s m := by
    rw [b_LL, b_Lq, b_Eq, sum_div, mul_sum, mul_sum, ← sum_sub_distrib]
    --> ⊢ |∑ x ∈ range (b_np c), (b_zz c s m x * (∑ j ∈ range x, (if j ≤ x then b_rr c s x j else 0) * b_zz c s o j + b_rr c s x x * b_zz c s o x / 2) / 8 - … * (b_zy c s m x * frow (b_Rq c s x) (fun j => fix (b_zy c s o j)) x))| ≤ ∑ i ∈ range (b_np c), … * (|b_zy c s m i| * (6 * ↑i + 3))
    refine (abs_sum_le_sum_abs ..).trans (rle fun i hi => ?_)
    --> i : ℕ;  hi : i < b_np c
    --> ⊢ |b_zz c s m i * (∑ j ∈ range i, (if j ≤ i then b_rr c s i j else 0) * b_zz c s o j + b_rr c s i i * b_zz c s o i / 2) / 8 - … * (b_zy c s m i * frow (b_Rq c s i) (fun j => fix (b_zy c s o j)) i)| ≤ …
    obtain ⟨d, hd⟩ : ∃ d : ℕ → ℝ, ∀ j, fterm (b_Rq c s i j) (fix (b_zy c s o j)) = b_rr c s i j * b_zz c s o j * (2 ^ b_pk c i / b_zs c s o / 4611686018427387904) - d j :=
      ⟨_, fun j => (sub_sub_cancel ..).symm⟩
    have z1 := (zp m hm).ne'; have z2 := (zp o ho).ne'
    --> z1 : b_zs c s m ≠ 0;  z2 : b_zs c s o ≠ 0
    have t j (hj : j ≤ i) : |d j| ≤ 6 := by
      obtain ⟨x, y⟩ := (v i hi).2 j (by omega)
      --> x : b_dr b_rbad c i j = 0;  y : b_xr b_rbad c i j = 0
      refine le_of_eq_of_le (congrArg _ ?_) (fterm_ok (r := b_Rq c s i j) s ⟨fx _ _ _ x, fx _ _ _ y, fix_ok ((v j (by omega)).1 o ho)⟩ (if_pos hj))
      rw [hd]; simp only [b_rr, b_R4, b_zy, pow_add]; split_ifs <;> field_simp <;> ring
    have e : |∑ j ∈ range i, d j + d i / 2| ≤ 6 * (i : ℝ) + 3 := (abs_add_le ..).trans (add_le_add
      ((abs_sum_le_sum_abs ..).trans ((rle fun j hj => t j hj.le).trans_eq (by simp [mul_comm]))) (by rw [abs_div, abs_two]; linarith only [t i le_rfl]))
    refine le_of_eq_of_le ?_ (mul_le_mul_of_nonneg_left (mul_le_mul_of_nonneg_left e (abs_nonneg _)) (abs_nonneg _))
    --> ⊢ … = … * (|b_zy c s m i| * |∑ j ∈ range i, d j + d i / 2|)
    rw [← abs_mul, ← abs_mul, frow_eq, rsum (g := fun j => b_rr c s i j * b_zz c s o j) fun j (hj : j < i) => by rw [if_pos hj.le]]
    --> ⊢ |b_zz c s m i * (∑ i_1 ∈ range i, b_rr c s i i_1 * b_zz c s o i_1 + b_rr c s i i * b_zz c s o i / 2) / 8 - … * (b_zy c s m i * (∑ j ∈ range i, fterm (b_Rq c s i j) (fix (b_zy c s o j)) + fterm (b_Rq c s i i) (fix (b_zy c s o i)) / 2))| = |… * (b_zy c s m i * (∑ j ∈ range i, d j + d i / 2))|
    simp only [hd, sum_sub_distrib, ← sum_mul]; congr 1; rw [b_zy]; field_simp; ring
  refine le_trans ?_ (le_of_pow_le_pow_left₀ (a := b_one c s m o) (n := 8) (by norm_num) he (le_trans ?_ b))
  --> ⊢ |(b_LL c s m o + b_LL c s o m) / 8 - b_Gd c s m o| ≤ b_one c s m o
  · have a := abs_le.1 (k m hm o ho); have b := abs_le.1 (k o ho m hm)
    --> a : -(|576460752303423488 * b_zs c s m * b_zs c s o| * b_Eq c s m) ≤ b_LL c s m o / 8 - 576460752303423488 * b_zs c s m * b_zs c s o * b_Lq c s m o ∧ b_LL c s m o / 8 - 576460752303423488 * b_zs c s m * b_zs c s o * b_Lq c s m o ≤ |576460752303423488 * b_zs c s m * b_zs c s o| * b_Eq c s m
    --> b : -(|576460752303423488 * b_zs c s o * b_zs c s m| * b_Eq c s o) ≤ b_LL c s o m / 8 - 576460752303423488 * b_zs c s o * b_zs c s m * b_Lq c s o m ∧ b_LL c s o m / 8 - 576460752303423488 * b_zs c s o * b_zs c s m * b_Lq c s o m ≤ |576460752303423488 * b_zs c s o * b_zs c s m| * b_Eq c s o
    rw [mul_right_comm _ (b_zs c s o)] at b
    --> b : -(|576460752303423488 * b_zs c s m * b_zs c s o| * b_Eq c s o) ≤ b_LL c s o m / 8 - 576460752303423488 * b_zs c s m * b_zs c s o * b_Lq c s o m ∧ b_LL c s o m / 8 - 576460752303423488 * b_zs c s m * b_zs c s o * b_Lq c s o m ≤ |576460752303423488 * b_zs c s m * b_zs c s o| * b_Eq c s o
    unfold b_one; generalize 576460752303423488 * b_zs c s m * b_zs c s o = f at a b
    --> f : ℝ
    --> a : -(|f| * b_Eq c s m) ≤ b_LL c s m o / 8 - f * b_Lq c s m o ∧ b_LL c s m o / 8 - f * b_Lq c s m o ≤ |f| * b_Eq c s m
    --> b : -(|f| * b_Eq c s o) ≤ b_LL c s o m / 8 - f * b_Lq c s o m ∧ b_LL c s o m / 8 - f * b_Lq c s o m ≤ |f| * b_Eq c s o
    --> ⊢ … ≤ |f * (b_Lq c s m o + b_Lq c s o m) - b_Gd c s m o| + |f| * (b_Eq c s m + b_Eq c s o)
    have := abs_le.1 (le_refl |f * (b_Lq c s m o + b_Lq c s o m) - b_Gd c s m o|)
    --> this : -|f * (b_Lq c s m o + b_Lq c s o m) - b_Gd c s m o| ≤ f * (b_Lq c s m o + b_Lq c s o m) - b_Gd c s m o ∧ f * (b_Lq c s m o + b_Lq c s o m) - b_Gd c s m o ≤ |f * (b_Lq c s m o + b_Lq c s o m) - b_Gd c s m o|
    rw [abs_le]; /-> ⊢ -(… + |f| * (b_Eq c s m + b_Eq c s o)) ≤ (b_LL c s m o + b_LL c s o m) / 8 - b_Gd c s m o ∧ (b_LL c s m o + b_LL c s o m) / 8 - b_Gd c s m o ≤ |f * (b_Lq c s m o + b_Lq c s o m) - b_Gd c s m o| + |f| * (b_Eq c s m + b_Eq c s o) -/ constructor <;> linarith only [a.1, a.2, b.1, b.2, this.1, this.2]
  --> ⊢ b_one c s m o ^ 8 ≤ ∑ m ∈ range (b_cn c), ∑ o ∈ range (b_cn c), b_one c s m o ^ 8 + ↑(b_vio c s)
  · exact le_add_of_le_of_nonneg ((le_rsum (fun o => b_one c s m o ^ 8) (fun _ => ev _) ho).trans
      (le_rsum (fun m => ∑ o ∈ range (b_cn c), b_one c s m o ^ 8) (fun _ => sum_nonneg fun _ _ => ev _) hm)) (Nat.cast_nonneg _)

theorem b_gram (h : FB.Facts) : ∀ p < b_n, ∀ q < b_n, ∀ r < b_n, ∀ s < b_n, ∃ v,
    HasI (fun y => rho 1 (y 0) (y 1) * (pc b_M (b_Z · · p q) b_f y * pc b_M (b_Z · · r s) b_f y)) v ∧ |v - b_G p q r s| ≤ 2 * b_eps := by
  have ok := b_R4_ok h
  --> ok : ∀ a < b_M, ∀ b < b_M, ∀ c < b_M, ∀ d < b_M, HasI (fun y => rho 1 (y 0) (y 1) * (pp b_chi a b y * pp b_chi c d y)) (b_R4 a b c d)
  obtain ⟨hA, -, hC, -, -, hcol, hZ, hid, -, ⟨-, ax⟩, hpar, hpl, hcov, ⟨he, her⟩, -⟩ := h
  --> hA : ∀ a < b_M, 0 < b_ex a ∧ b_cm a < b_nc ∧ (∀ x < b_nax, b_l a x % 2 = b_par (b_cm a) x) ∧ ∀ i < b_M, b_cm i = b_cm a ∨ b_U i a = 0
  --> hC : ∀ c < b_nc, (∀ j < b_Cnt c, b_Mem c j < b_M) ∧ ∀ a < b_M, b_cm a ≠ c ∨ (∑ j ∈ range (b_Cnt c), if b_Mem c j = a then 1 else 0) = 1
  --> hcol : ∀ p < b_n, ∀ q < b_n, b_cc p q < b_nc ∧ b_col p q < b_cn (b_cc p q) ∧ b_cp (b_cc p q) (b_col p q) = max p q ∧ b_cq (b_cc p q) (b_col p q) = min p q
  --> hZ : ∀ c < b_nc, ∀ m < b_cn c, ∀ a < b_M, ∀ b < b_M, b_cm b = b_xo (b_cm a) c ∨ b_Z a b (b_cp c m) (b_cq c m) = 0
  --> hid : ∀ a < b_M, ∀ b < b_M, b_ds (b_id a b) < b_ns ∧ b_ps (b_ds (b_id a b)) = b_ex a + b_ex b ∧ ∀ x < 3, b_dl (b_id a b) x = b_l a x + b_l b x
  --> ax : b_nax = 2 ∨ b_nax = 3 ∧ wp 1 = wm 1
  --> hpar : ∀ c < b_nc, ∀ d < b_nc, ∀ a < b_nc, ∀ b < b_nc, c = d ∨ 0 < ∑ x ∈ range b_nax, (b_par a x + b_par (b_xo a c) x + b_par b x + b_par (b_xo b d) x) % 2
  --> hpl : ∀ c < b_nc, ∀ i < b_np c, b_pa c i < b_M ∧ b_pb c i < b_M ∧ b_cm (b_pb c i) = b_xo (b_cm (b_pa c i)) c ∧ b_cm (b_pa c i) = b_xo (b_cm (b_pb c i)) c
  --> hcov : ∀ c < b_nc, ∀ a < b_M, ∀ b < b_M, b_cm b ≠ b_xo (b_cm a) c ∨ ∑ i ∈ range (b_np c), ((if b_pa c i = a ∧ b_pb c i = b then b_pw c i else 0) + if b_pb c i = a ∧ b_pa c i = b then b_pw c i else 0) = 2
  --> he : 0 ≤ b_eps
  --> her : b_errs ≤ b_eps ^ 8 ∧ b_eps ^ 8 < 1 ∧ ∀ c < b_nc, ∀ s < 2, ∀ m < b_cn c, 0 < b_zs c s m
  have hU a (ha : a < b_M) i (hi : i < b_M) (e : b_cm i ≠ b_cm a) := ((hA a ha).2.2.2 i hi).resolve_left e
  --> hU : ∀ a < b_M, ∀ i < b_M, b_cm i ≠ b_cm a → b_U i a = 0
  have flip p q a b : b_WW q p a b = b_WW p q b a := by
    simp only [b_WW, mul_sum]; perm [1, 0]; sums; simp only [b_Z]; /-> x✝² : x✝³ ∈ range b_M;  x✝ : x✝¹ ∈ range b_M  ⊢ b_U x✝¹ b * (b_U x✝³ a * (b_Y x✝³ x✝¹ q p + b_Y x✝¹ x✝³ p q)) = b_U x✝³ a * (b_U x✝¹ b * (b_Y x✝¹ x✝³ p q + b_Y x✝³ x✝¹ q p)) -/ ring
  have supp c (hc : c < b_nc) m (hm : m < b_cn c) : ∀ a < b_M, ∀ b < b_M, b_cm b ≠ b_xo (b_cm a) c → b_WW (b_cp c m) (b_cq c m) a b = 0 := fun a ha b hb e => by
    --> c : ℕ;  hc : c < b_nc;  m : ℕ;  hm : m < b_cn c;  a : ℕ;  ha : a < b_M;  b : ℕ;  hb : b < b_M
    --> e : b_cm b ≠ b_xo (b_cm a) c  ⊢ b_WW (b_cp c m) (b_cq c m) a b = 0
    simp only [b_WW, mul_sum]
    --> ⊢ ∑ x ∈ range b_M, ∑ i ∈ range b_M, b_U x b * (b_U i a * b_Z i x (b_cp c m) (b_cq c m)) = 0
    refine sum_eq_zero fun j hj => sum_eq_zero fun i hi => ?_
    --> j : ℕ;  hj : j ∈ range b_M;  i : ℕ;  hi : i ∈ range b_M
    --> ⊢ b_U j b * (b_U i a * b_Z i j (b_cp c m) (b_cq c m)) = 0
    rw [mem_range] at hi hj
    --> hj : j < b_M;  hi : i < b_M
    rcases (hA a ha).2.2.2 i hi with x | x; swap; /-> x : b_U i a = 0 -/ simp [x]
    --> x : b_cm i = b_cm a
    rcases (hA b hb).2.2.2 j hj with y | y; swap; /-> y : b_U j b = 0 -/ simp [y]
    --> y : b_cm j = b_cm b
    simp [(hZ c hc m hm i hi j hj).resolve_left (by rwa [x, y])]
  have ps c (hc : c < b_nc) := @psum b_M (b_np c) (b_pa c) (b_pb c) (b_pw c) (fun a b => b_cm b = b_xo (b_cm a) c) (fun i hi => ⟨(hpl c hc i hi).1, (hpl c hc i hi).2.1⟩) (hcov c hc)
  --> ps : ∀ c < b_nc, ∀ {W : ℕ → ℕ → ℝ}, (∀ a < b_M, ∀ b < b_M, ¬b_cm b = b_xo (b_cm a) c → W a b = 0) → ∀ (F : ℕ → ℕ → ℝ), S2 b_M W F = ∑ i ∈ range (b_np c), ↑(b_pw c i) / 2 * (W (b_pa c i) (b_pb c i) * F (b_pa c i) (b_pb c i) + W (b_pb c i) (b_pa c i) * F (b_pb c i) (b_pa c i))
  have sym c (hc : c < b_nc) a (ha : a < b_M) b (hb : b < b_M) (e : b_cm b = b_xo (b_cm a) c) : b_cm a = b_xo (b_cm b) c := by
    obtain ⟨i, hi, z⟩ := exists_ne_zero_of_sum_ne_zero (((hcov c hc a ha b hb).resolve_left (not_not.2 e)).trans_ne two_ne_zero)
    --> i : ℕ;  hi : i ∈ range (b_np c)
    --> z : ((if b_pa c i = a ∧ b_pb c i = b then b_pw c i else 0) + if b_pb c i = a ∧ b_pa c i = b then b_pw c i else 0) ≠ 0
    obtain ⟨-, -, x, y⟩ := hpl c hc i (mem_range.1 hi)
    --> x : b_cm (b_pb c i) = b_xo (b_cm (b_pa c i)) c;  y : b_cm (b_pa c i) = b_xo (b_cm (b_pb c i)) c
    split_ifs at z with u v v
    --> u : b_pa c i = a ∧ b_pb c i = b;  v : b_pb c i = a ∧ b_pa c i = b;  z : b_pw c i + b_pw c i ≠ 0
    · rwa [u.1, u.2] at y
    --> u : b_pa c i = a ∧ b_pb c i = b;  v : ¬(b_pb c i = a ∧ b_pa c i = b);  z : b_pw c i + 0 ≠ 0
    · rwa [u.1, u.2] at y
    --> u : ¬(b_pa c i = a ∧ b_pb c i = b);  v : b_pb c i = a ∧ b_pa c i = b;  z : 0 + b_pw c i ≠ 0
    · rwa [v.1, v.2] at x
    --> u : ¬(b_pa c i = a ∧ b_pb c i = b);  v : ¬(b_pb c i = a ∧ b_pa c i = b);  z : 0 + 0 ≠ 0
    · exact (z rfl).elim
  have val c m (hm : m < b_cn c) a (ha : a < b_M) b (hb : b < b_M) (e : b_cm b = b_xo (b_cm a) c) : b_WW (b_cp c m) (b_cq c m) a b = b_W c m a b := by
    obtain ⟨a1, a2⟩ := hC _ (hA a ha).2.1; obtain ⟨b1, b2⟩ := hC _ (hA b hb).2.1
    --> a1 : ∀ j < b_Cnt (b_cm a), b_Mem (b_cm a) j < b_M
    --> a2 : ∀ a_1 < b_M, b_cm a_1 ≠ b_cm a ∨ (∑ j ∈ range (b_Cnt (b_cm a)), if b_Mem (b_cm a) j = a_1 then 1 else 0) = 1
    --> b1 : ∀ j < b_Cnt (b_cm b), b_Mem (b_cm b) j < b_M
    --> b2 : ∀ a < b_M, b_cm a ≠ b_cm b ∨ (∑ j ∈ range (b_Cnt (b_cm b)), if b_Mem (b_cm b) j = a then 1 else 0) = 1
    rw [b_WW, csum b1 b2 _ fun j hj e => by simp [hU b hb j hj e]]
    --> ⊢ ∑ j ∈ range (b_Cnt (b_cm b)), b_U (b_Mem (b_cm b) j) b * ∑ i ∈ range b_M, b_U i a * b_Z i (b_Mem (b_cm b) j) (b_cp c m) (b_cq c m) = b_W c m a b
    refine rsum fun j hj => congrArg _ ?_
    --> j : ℕ;  hj : j < b_Cnt (b_cm b)
    --> ⊢ ∑ i ∈ range b_M, b_U i a * b_Z i (b_Mem (b_cm b) j) (b_cp c m) (b_cq c m) = b_ZH c m a j
    rw [b_ZH, if_pos ⟨hm, e ▸ hj⟩, ← csum a1 a2 (fun i => b_U i a * b_ZT c m i j) fun j hj e => by simp [hU a ha j hj e]]
    --> ⊢ … = ∑ a_1 ∈ range b_M, b_U a_1 a * b_ZT c m a_1 j
    refine rsum fun i hi => ?_
    --> i : ℕ;  hi : i < b_M
    --> ⊢ b_U i a * b_Z i (b_Mem (b_cm b) j) (b_cp c m) (b_cq c m) = b_U i a * b_ZT c m i j
    rcases (hA a ha).2.2.2 i hi with x | x
    --> x : b_cm i = b_cm a
    · rw [b_ZT, if_pos hm, x, e]
    --> x : b_U i a = 0
    · simp [x]
  have col p (hp : p < b_n) q (hq : q < b_n) : ∃ c < b_nc, ∃ m < b_cn c, b_cc p q = c ∧ b_col p q = m ∧
      (∀ a < b_M, ∀ b < b_M, b_cm b ≠ b_xo (b_cm a) c → b_WW p q a b = 0) ∧ ∀ i < b_np c,
      b_zz c 0 m i = b_pw c i * (b_WW p q (b_pa c i) (b_pb c i) + b_WW p q (b_pb c i) (b_pa c i)) ∧
      b_sg p q * b_zz c 1 m i = b_pw c i * (b_WW p q (b_pa c i) (b_pb c i) - b_WW p q (b_pb c i) (b_pa c i)) := by
    obtain ⟨hc, hm, e1, e2⟩ := hcol p hp q hq
    --> hc : b_cc p q < b_nc;  hm : b_col p q < b_cn (b_cc p q);  e1 : b_cp (b_cc p q) (b_col p q) = max p q
    --> e2 : b_cq (b_cc p q) (b_col p q) = min p q
    refine ⟨_, hc, _, hm, rfl, rfl, ?_⟩
    have s := supp _ hc _ hm; have v := val _ _ hm
    --> s : ∀ a < b_M, ∀ b < b_M, b_cm b ≠ b_xo (b_cm a) (b_cc p q) → b_WW (b_cp (b_cc p q) (b_col p q)) (b_cq (b_cc p q) (b_col p q)) a b = 0
    --> v : ∀ a < b_M, ∀ b < b_M, b_cm b = b_xo (b_cm a) (b_cc p q) → b_WW (b_cp (b_cc p q) (b_col p q)) (b_cq (b_cc p q) (b_col p q)) a b = b_W (b_cc p q) (b_col p q) a b
    --> ⊢ (long)
    rw [e1, e2] at s v
    --> s : ∀ a < b_M, ∀ b < b_M, b_cm b ≠ b_xo (b_cm a) (b_cc p q) → b_WW (max p q) (min p q) a b = 0
    --> v : ∀ a < b_M, ∀ b < b_M, b_cm b = b_xo (b_cm a) (b_cc p q) → b_WW (max p q) (min p q) a b = b_W (b_cc p q) (b_col p q) a b
    --> ⊢ (long)
    by_cases l : q ≤ p
    --> l : q ≤ p  ⊢ (long)
    · rw [max_eq_left l, min_eq_right l] at s v
      --> s : ∀ a < b_M, ∀ b < b_M, b_cm b ≠ b_xo (b_cm a) (b_cc p q) → b_WW p q a b = 0
      --> v : ∀ a < b_M, ∀ b < b_M, b_cm b = b_xo (b_cm a) (b_cc p q) → b_WW p q a b = b_W (b_cc p q) (b_col p q) a b
      --> ⊢ (long)
      refine ⟨s, fun i hi => ?_⟩
      --> i : ℕ;  hi : i < b_np (b_cc p q)
      --> ⊢ b_zz (b_cc p q) 0 (b_col p q) i = ↑(b_pw (b_cc p q) i) * (b_WW p q (b_pa (b_cc p q) i) (b_pb (b_cc p q) i) + b_WW p q (b_pb (b_cc p q) i) (b_pa (b_cc p q) i)) ∧ b_sg p q * b_zz (b_cc p q) 1 (b_col p q) i = ↑(b_pw (b_cc p q) i) * (b_WW p q (b_pa (b_cc p q) i) (b_pb (b_cc p q) i) - b_WW p q (b_pb (b_cc p q) i) (b_pa (b_cc p q) i))
      obtain ⟨a, b, x, y⟩ := hpl _ hc i hi
      --> a : b_pa (b_cc p q) i < b_M;  b : b_pb (b_cc p q) i < b_M
      --> x : b_cm (b_pb (b_cc p q) i) = b_xo (b_cm (b_pa (b_cc p q) i)) (b_cc p q)
      --> y : b_cm (b_pa (b_cc p q) i) = b_xo (b_cm (b_pb (b_cc p q) i)) (b_cc p q)
      rw [v _ a _ b x, v _ b _ a y]; /-> ⊢ b_zz (b_cc p q) 0 (b_col p q) i = ↑(b_pw (b_cc p q) i) * (b_W (b_cc p q) (b_col p q) (b_pa (b_cc p q) i) (b_pb (b_cc p q) i) + b_W (b_cc p q) (b_col p q) (b_pb (b_cc p q) i) (b_pa (b_cc p q) i)) ∧ … = ↑(b_pw (b_cc p q) i) * (b_W (b_cc p q) (b_col p q) (b_pa (b_cc p q) i) (b_pb (b_cc p q) i) - b_W (b_cc p q) (b_col p q) (b_pb (b_cc p q) i) (b_pa (b_cc p q) i)) -/ simp [b_zz, b_sg, l, sub_eq_add_neg]
    --> l : ¬q ≤ p  ⊢ (long)
    · rw [max_eq_right (by omega), min_eq_left (by omega)] at s v
      --> s : ∀ a < b_M, ∀ b < b_M, b_cm b ≠ b_xo (b_cm a) (b_cc p q) → b_WW q p a b = 0
      --> v : ∀ a < b_M, ∀ b < b_M, b_cm b = b_xo (b_cm a) (b_cc p q) → b_WW q p a b = b_W (b_cc p q) (b_col p q) a b
      --> ⊢ (long)
      simp only [flip q p]
      refine ⟨fun a ha b hb e => s b hb a ha fun x => e (sym _ hc b hb a ha x), fun i hi => ?_⟩
      --> i : ℕ;  hi : i < b_np (b_cc p q)
      --> ⊢ b_zz (b_cc p q) 0 (b_col p q) i = ↑(b_pw (b_cc p q) i) * (b_WW q p (b_pb (b_cc p q) i) (b_pa (b_cc p q) i) + b_WW q p (b_pa (b_cc p q) i) (b_pb (b_cc p q) i)) ∧ b_sg p q * b_zz (b_cc p q) 1 (b_col p q) i = ↑(b_pw (b_cc p q) i) * (b_WW q p (b_pb (b_cc p q) i) (b_pa (b_cc p q) i) - b_WW q p (b_pa (b_cc p q) i) (b_pb (b_cc p q) i))
      obtain ⟨a, b, x, y⟩ := hpl _ hc i hi
      --> a : b_pa (b_cc p q) i < b_M;  b : b_pb (b_cc p q) i < b_M
      --> x : b_cm (b_pb (b_cc p q) i) = b_xo (b_cm (b_pa (b_cc p q) i)) (b_cc p q)
      --> y : b_cm (b_pa (b_cc p q) i) = b_xo (b_cm (b_pb (b_cc p q) i)) (b_cc p q)
      rw [v _ a _ b x, v _ b _ a y]; simp only [b_zz, b_sg, l, if_true, if_false, one_ne_zero]; constructor <;> ring
  have r1 a ha b hb c hc d hd : b_R4 a b c d = b_R4 c d a b := (ok a ha b hb c hc d hd).2.symm.trans ((ok c hc d hd a ha b hb).congr (fun y => by ring) rfl).2
  have r2 a ha b hb c hc d hd : b_R4 b a d c = b_R4 a b c d := (ok b hb a ha d hd c hc).2.symm.trans
    (((((ok a ha b hb c hc d hd).comp (volume_preserving_finTwoArrow Space).symm).comp (e := Prod.swap) Measure.measurePreserving_swap).comp
      (volume_preserving_finTwoArrow Space)).congr (fun y => by simp [pp, rho_symm _ (y 1)]; left; ring) rfl).2
  intro p hp q hq r hr s hs
  --> p : ℕ;  hp : p < b_n;  q : ℕ;  hq : q < b_n;  r : ℕ;  hr : r < b_n;  s : ℕ;  hs : s < b_n
  refine ⟨_, by unfold b_f; rw [pc_lc, pc_lc]; exact hasI_S2 (F := pp b_chi) (b_WW p q) (b_WW r s) ok, ?_⟩
  --> ⊢ |(S2 b_M (b_WW p q) fun a b => S2 b_M (b_WW r s) (b_R4 a b)) - b_G p q r s| ≤ 2 * b_eps
  obtain ⟨c, hc, m, hm, e1, e2, s1, v1⟩ := col p hp q hq
  --> c : ℕ;  hc : c < b_nc;  m : ℕ;  hm : m < b_cn c;  e1 : b_cc p q = c;  e2 : b_col p q = m
  --> s1 : ∀ a < b_M, ∀ b < b_M, b_cm b ≠ b_xo (b_cm a) c → b_WW p q a b = 0
  --> v1 : ∀ i < b_np c, b_zz c 0 m i = ↑(b_pw c i) * (b_WW p q (b_pa c i) (b_pb c i) + b_WW p q (b_pb c i) (b_pa c i)) ∧ b_sg p q * b_zz c 1 m i = ↑(b_pw c i) * (b_WW p q (b_pa c i) (b_pb c i) - b_WW p q (b_pb c i) (b_pa c i))
  obtain ⟨d, hd, o, ho, e3, e4, s2, v2⟩ := col r hr s hs
  --> d : ℕ;  hd : d < b_nc;  o : ℕ;  ho : o < b_cn d;  e3 : b_cc r s = d;  e4 : b_col r s = o
  --> s2 : ∀ a < b_M, ∀ b < b_M, b_cm b ≠ b_xo (b_cm a) d → b_WW r s a b = 0
  --> v2 : ∀ i < b_np d, b_zz d 0 o i = ↑(b_pw d i) * (b_WW r s (b_pa d i) (b_pb d i) + b_WW r s (b_pb d i) (b_pa d i)) ∧ b_sg r s * b_zz d 1 o i = ↑(b_pw d i) * (b_WW r s (b_pa d i) (b_pb d i) - b_WW r s (b_pb d i) (b_pa d i))
  rw [b_G, e1, e2, e3, e4]
  --> ⊢ |… - if d = c then b_Gd c 0 m o + b_sg p q * b_sg r s * b_Gd c 1 m o else 0| ≤ 2 * b_eps
  split_ifs with e
  --> e : d = c  ⊢ |… - (b_Gd c 0 m o + b_sg p q * b_sg r s * b_Gd c 1 m o)| ≤ 2 * b_eps
  · subst e
    --> hc : d < b_nc;  hm : m < b_cn d;  e1 : b_cc p q = d
    --> s1 : ∀ a < b_M, ∀ b < b_M, b_cm b ≠ b_xo (b_cm a) d → b_WW p q a b = 0
    --> v1 : ∀ i < b_np d, b_zz d 0 m i = ↑(b_pw d i) * (b_WW p q (b_pa d i) (b_pb d i) + b_WW p q (b_pb d i) (b_pa d i)) ∧ b_sg p q * b_zz d 1 m i = ↑(b_pw d i) * (b_WW p q (b_pa d i) (b_pb d i) - b_WW p q (b_pb d i) (b_pa d i))
    --> ⊢ |… - (b_Gd d 0 m o + b_sg p q * b_sg r s * b_Gd d 1 m o)| ≤ 2 * b_eps
    have bd t (ht : t < 2) : |(∑ i ∈ range (b_np d), ∑ j ∈ range (b_np d), b_zz d t m i * b_rr d t i j * b_zz d t o j) / 8 - b_Gd d t m o| ≤ b_eps := by
      rw [tri_sum _ _ fun i hi j hj => by
        --> i : ℕ;  hi : i < b_np d;  j : ℕ;  hj : j < b_np d  ⊢ b_rr d t i j = b_rr d t j i
        obtain ⟨a, b, -⟩ := hpl d hd i hi; obtain ⟨x, y, -⟩ := hpl d hd j hj
        --> a : b_pa d i < b_M;  b : b_pb d i < b_M;  x : b_pa d j < b_M;  y : b_pb d j < b_M
        rw [b_rr, b_rr, r1 _ a _ b _ x _ y, r1 _ a _ b _ y _ x, r2 _ x _ y _ b _ a]]
      --> ⊢ |(∑ i ∈ range (b_np d), b_zz d t m i * (∑ j ∈ range i, (if j ≤ i then b_rr d t i j else 0) * b_zz d t o j + b_rr d t i i * b_zz d t o i / 2) + ∑ i ∈ range (b_np d), b_zz d t o i * (∑ j ∈ range i, (if j ≤ i then b_rr d t i j else 0) * b_zz d t m j + b_rr d t i i * b_zz d t m i / 2)) / 8 - b_Gd d t m o| ≤ b_eps
      exact b_close he her hd ht hm ho
    have : S2 b_M (b_WW p q) (fun a b => S2 b_M (b_WW r s) (b_R4 a b)) =
        (∑ i ∈ range (b_np d), ∑ j ∈ range (b_np d), b_zz d 0 m i * b_rr d 0 i j * b_zz d 0 o j) / 8 +
        b_sg p q * b_sg r s * ((∑ i ∈ range (b_np d), ∑ j ∈ range (b_np d), b_zz d 1 m i * b_rr d 1 i j * b_zz d 1 o j) / 8) := by
      simp only [ps d hd s1, ps d hd s2, mul_sum, sum_div, ← sum_add_distrib]
      refine rsum fun i hi => rsum fun j hj => ?_
      --> i : ℕ;  hi : i < b_np d;  j : ℕ;  hj : j < b_np d  ⊢ (long)
      obtain ⟨a, b, -⟩ := hpl d hd i hi; obtain ⟨x, y, -⟩ := hpl d hd j hj
      --> a : b_pa d i < b_M;  b : b_pb d i < b_M;  x : b_pa d j < b_M;  y : b_pb d j < b_M  ⊢ (long)
      rw [show ∀ a b c d e : ℝ, a * b * (c * d * e / 8) = (a * c) * (b * e) * d / 8 by intros; ring,
        (v1 i hi).1, (v1 i hi).2, (v2 j hj).1, (v2 j hj).2, r2 _ a _ b _ x _ y, r2 _ a _ b _ y _ x]
      simp only [b_rr, if_true, one_ne_zero, if_false]; ring
    rw [this]
    --> ⊢ |(∑ i ∈ range (b_np d), ∑ j ∈ range (b_np d), b_zz d 0 m i * b_rr d 0 i j * b_zz d 0 o j) / 8 + b_sg p q * b_sg r s * ((∑ i ∈ range (b_np d), ∑ j ∈ range (b_np d), b_zz d 1 m i * b_rr d 1 i j * b_zz d 1 o j) / 8) - …| ≤ 2 * b_eps
    have a := abs_le.1 (bd 0 two_pos); have b := abs_le.1 (bd 1 one_lt_two)
    --> a : -b_eps ≤ (∑ i ∈ range (b_np d), ∑ j ∈ range (b_np d), b_zz d 0 m i * b_rr d 0 i j * b_zz d 0 o j) / 8 - b_Gd d 0 m o ∧ (∑ i ∈ range (b_np d), ∑ j ∈ range (b_np d), b_zz d 0 m i * b_rr d 0 i j * b_zz d 0 o j) / 8 - b_Gd d 0 m o ≤ b_eps
    --> b : -b_eps ≤ (∑ i ∈ range (b_np d), ∑ j ∈ range (b_np d), b_zz d 1 m i * b_rr d 1 i j * b_zz d 1 o j) / 8 - b_Gd d 1 m o ∧ (∑ i ∈ range (b_np d), ∑ j ∈ range (b_np d), b_zz d 1 m i * b_rr d 1 i j * b_zz d 1 o j) / 8 - b_Gd d 1 m o ≤ b_eps
    unfold b_sg; /-> ⊢ |… + ((if q ≤ p then 1 else -1) * if s ≤ r then 1 else -1) * … - (b_Gd d 0 m o + ((if q ≤ p then 1 else -1) * if s ≤ r then 1 else -1) * b_Gd d 1 m o)| ≤ 2 * b_eps -/ split_ifs <;> rw [abs_le] <;> constructor <;> linarith [a.1, a.2, b.1, b.2]
  --> e : ¬d = c  ⊢ |(S2 b_M (b_WW p q) fun a b => S2 b_M (b_WW r s) (b_R4 a b)) - 0| ≤ 2 * b_eps
  · rw [S2_zero]; /-> ⊢ |0 - 0| ≤ 2 * b_eps -/ simpa using he
    --> ⊢ ∀ a < b_M, ∀ b < b_M, b_WW p q a b = 0 ∨ S2 b_M (b_WW r s) (b_R4 a b) = 0
    refine fun a ha b hb => or_iff_not_imp_left.2 fun x => S2_zero fun a' ha' b' hb' => or_iff_not_imp_left.2 fun y => if_neg ?_
    --> a : ℕ;  ha : a < b_M;  b : ℕ;  hb : b < b_M;  x : ¬b_WW p q a b = 0;  a' : ℕ;  ha' : a' < b_M;  b' : ℕ
    --> hb' : b' < b_M;  y : ¬b_WW r s a' b' = 0
    --> ⊢ ¬∑ x ∈ range b_nax, (b_dl (b_id a a') x + b_dl (b_id b b') x) % 2 = 0
    have x := not_not.1 (mt (s1 a ha b hb) x); have y := not_not.1 (mt (s2 a' ha' b' hb') y)
    --> x : b_cm b = b_xo (b_cm a) c;  y : b_cm b' = b_xo (b_cm a') d
    have := (hpar c hc d hd _ (hA a ha).2.1 _ (hA a' ha').2.1).resolve_left (Ne.symm e)
    --> this : 0 < ∑ x ∈ range b_nax, (b_par (b_cm a) x + b_par (b_xo (b_cm a) c) x + b_par (b_cm a') x + b_par (b_xo (b_cm a') d) x) % 2
    rw [← x, ← y] at this
    --> this : 0 < ∑ x ∈ range b_nax, (b_par (b_cm a) x + b_par (b_cm b) x + b_par (b_cm a') x + b_par (b_cm b') x) % 2
    refine (this.trans_eq (sum_congr rfl fun k hk => ?_)).ne'
    --> k : ℕ;  hk : k ∈ range b_nax
    --> ⊢ (b_par (b_cm a) k + b_par (b_cm b) k + b_par (b_cm a') k + b_par (b_cm b') k) % 2 = (b_dl (b_id a a') k + b_dl (b_id b b') k) % 2
    have hk := mem_range.1 hk
    --> hk : k < b_nax
    have k3 : k < 3 := by omega
    rw [(hid a ha a' ha').2.2 k k3, (hid b hb b' hb').2.2 k k3, ← (hA a ha).2.2.1 k hk, ← (hA b hb).2.2.1 k hk, ← (hA a' ha').2.2.1 k hk, ← (hA b' hb').2.2.1 k hk]
    --> ⊢ (b_l a k % 2 + b_l b k % 2 + b_l a' k % 2 + b_l b' k % 2) % 2 = (b_l a k + b_l a' k + (b_l b k + b_l b' k)) % 2
    clear * -; omega

theorem b_frag (h : FB.Facts) (hk : Ker.Facts) {ψ : WF} (hψ : St ψ) {dh : ℕ → ℕ → ℝ} {dc : ℝ}
    (hd : ∀ m : SO, 0 ≤ S4 b_n b_V (mD m) + S2 b_n dh (mg m) + dc) :
    0 ≤ (∫ x, pairs (fun x y => 1 / rho 1 x y) x * ψ x ^ 2) +
      S2 b_M (fun a b => b_H1 a b + if a < b_n ∧ b < b_n then dh a b else 0) (gam ψ b_f) + (b_c1 + dc) := by
  have le : b_n ≤ b_M := Nat.le_add_right ..
  obtain ⟨m, e1, e2⟩ := exists_so hψ (b_f_r h) (psd_congr h.2.2.2.2.1 fun i _ j _ => by
    --> i : ℕ;  x✝¹ : i < b_M;  j : ℕ;  x✝ : j < b_M
    --> ⊢ kd i j - ∑ a ∈ range b_M, b_U i a * b_SU j a = dl i j - ip (b_f i) (b_f j)
    rw [b_f, b_f, ip_lc_lc (b_chi_r h) (b_chi_r h)]
    --> ⊢ … = dl i j - ∑ a ∈ range b_M, b_U i a * ∑ b ∈ range b_M, b_U j b * ip (b_chi a) (b_chi b)
    exact congrArg _ (rsum fun a ha => congrArg _ (rsum fun b hb => congrArg _ (ip_gto (add_pos (h.1 a ha).1 (h.1 b hb).1) ..).symm)))
  --> m : SO;  e1 : ∀ p < b_M, ∀ q < b_M, mg m p q = gam ψ b_f p q
  --> e2 : ∀ p < b_M, ∀ q < b_M, ∀ r < b_M, ∀ s < b_M, mD m p q r s = DD ψ b_f p q r s
  have b := bazley hψ le (b_f_r h) (rho_pos hk (a := 1) (by norm_num)) (rho_symm _) (rho_slow hk (by norm_num)) b_Z b_G
    (mul_nonneg two_pos.le h.2.2.2.2.2.2.2.2.2.2.2.2.2.1.1) (b_gram h)
  --> b : ∑ a ∈ range b_M, ∑ b ∈ range b_M, ∑ p ∈ range b_n, ∑ q ∈ range b_n, b_Z a b p q * DD ψ b_f a b p q - S4 b_n (fun p q r s => (b_G p q r s + 2 * b_eps * ↑b_n * ↑b_n * (dl p r * dl q s)) / 2) (DD ψ b_f) ≤ ∫ (x : Config 28), pairs (fun x y => 1 / rho 1 x y) x * ψ x ^ 2
  have x1 : ∑ a ∈ range b_M, ∑ b ∈ range b_M, ∑ p ∈ range b_n, ∑ q ∈ range b_n, b_Z a b p q * DD ψ b_f a b p q =
      2 * ∑ a ∈ range b_M, ∑ r ∈ range b_M, ∑ p ∈ range b_n, ∑ q ∈ range b_n, b_Y a r p q * mD m a r p q := by
    rw [rsum fun a ha => rsum fun b hb => rsum fun p hp => rsum fun q hq => congrArg _ (e2 a ha b hb p (hp.trans_le le) q (hq.trans_le le)).symm]
    --> ⊢ ∑ i ∈ range b_M, ∑ i_1 ∈ range b_M, ∑ i_2 ∈ range b_n, ∑ i_3 ∈ range b_n, b_Z i i_1 i_2 i_3 * mD m i i_1 i_2 i_3 = …
    simp only [b_Z, add_mul, sum_add_distrib, two_mul]
    refine congrArg _ ?_
    --> ⊢ ∑ x ∈ range b_M, ∑ x_1 ∈ range b_M, ∑ x_2 ∈ range b_n, ∑ x_3 ∈ range b_n, b_Y x_1 x x_3 x_2 * mD m x x_1 x_2 x_3 = ∑ x ∈ range b_M, ∑ x_1 ∈ range b_M, ∑ x_2 ∈ range b_n, ∑ x_3 ∈ range b_n, b_Y x x_1 x_2 x_3 * mD m x x_1 x_2 x_3
    perm [1, 0, 3, 2]; sums; /-> x✝⁷ : ℕ;  x✝⁶ : x✝⁷ ∈ range b_M;  x✝⁵ : ℕ;  x✝⁴ : x✝⁵ ∈ range b_M;  x✝³ : ℕ;  x✝² : x✝³ ∈ range b_n;  x✝¹ : ℕ;  x✝ : x✝¹ ∈ range b_n  ⊢ b_Y x✝⁷ x✝⁵ x✝³ x✝¹ * mD m x✝⁵ x✝⁷ x✝¹ x✝³ = b_Y x✝⁷ x✝⁵ x✝³ x✝¹ * mD m x✝⁷ x✝⁵ x✝³ x✝¹ -/ rw [mD_swap]
  have x2 V : S4 b_n V (DD ψ b_f) = S4 b_n V (mD m) := S4_congr fun p hp q hq r hr s hs => by
    --> V : ℕ → ℕ → ℕ → ℕ → ℝ;  p : ℕ;  hp : p < b_n;  q : ℕ;  hq : q < b_n;  r : ℕ;  hr : r < b_n;  s : ℕ
    --> hs : s < b_n  ⊢ V p q r s * DD ψ b_f p q r s = V p q r s * mD m p q r s
    rw [e2 p (by omega) q (by omega) r (by omega) s (by omega)]
  have x3 H : S2 b_M H (gam ψ b_f) = S2 b_M H (mg m) := S2_congr fun p hp q hq => by rw [e1 p hp q hq]
  have d := hd m
  --> d : 0 ≤ S4 b_n b_V (mD m) + S2 b_n dh (mg m) + dc
  unfold b_V at d
  --> d : 0 ≤ S4 b_n (fun p q r s => -1 * (b_TV p q r s + b_TA p q r s - 2 * b_PP p q r s + (b_G p q r s + 2 * b_eps * ↑b_n * ↑b_n * (kd p r * kd q s)) / 2)) (mD m) + S2 b_n dh (mg m) + dc
  rw [S4_mul, S4_add, kd_eq] at d
  --> d : 0 ≤ -1 * (S4 b_n (fun p q r s => …) (mD m) + S4 b_n (fun p q r s => (b_G p q r s + 2 * b_eps * ↑b_n * ↑b_n * (dl p r * dl q s)) / 2) (mD m)) + S2 b_n dh (mg m) + dc
  rw [x1, x2] at b
  --> b : 2 * ∑ a ∈ range b_M, ∑ r ∈ range b_M, ∑ p ∈ range b_n, ∑ q ∈ range b_n, b_Y a r p q * mD m a r p q - S4 b_n … (mD m) ≤ …
  rw [x3, S2_add, S2_cut le]
  --> ⊢ 0 ≤ … + (S2 b_M b_H1 (mg m) + S2 b_n dh (mg m)) + (b_c1 + dc)
  linarith [b_t2 h m]

end Z
end
end

-- Module FBD
def FBD.Facts : Prop :=
  (((0 : ℝ) ≤ (Numerics.«b_eta»)) ∧ (∀ «w» : ℕ, «w» < (4 : ℕ) → (∀ «p» : ℕ, «p» < (Numerics.«b_n») → (∀ «q» : ℕ, «q» < (Numerics.«b_n») → ((Numerics.«b_ix» «w» «p» «q») < (Numerics.«b_ym» «w»)))))) ∧
  (∀ «w» : ℕ, «w» < (4 : ℕ) → (Numerics.psd (Numerics.«b_ym» «w») fun «i» «j» : ℕ => (Numerics.«b_y» «w» «i» «j»))) ∧
  (Numerics.psd ((Numerics.«b_n») * (Numerics.«b_n»)) fun «i» «j» : ℕ => ((Numerics.«b_res» («i» / (Numerics.«b_n»)) («i» % (Numerics.«b_n»)) («j» / (Numerics.«b_n»)) («j» % (Numerics.«b_n»))) + (Numerics.«b_res» («i» % (Numerics.«b_n»)) («i» / (Numerics.«b_n»)) («j» % (Numerics.«b_n»)) («j» / (Numerics.«b_n»))))) ∧
  True
section
noncomputable section
namespace Z
open Finset QM Real Numerics

theorem b_dqg (h : FBD.Facts) (m : SO) : 0 ≤ S4 b_n b_V (mD m) + S2 b_n b_dh (mg m) + b_dc := by
  obtain ⟨⟨e, i⟩, y, p, -⟩ := h
  --> e : 0 ≤ b_eta;  i : ∀ w < 4, ∀ p < b_n, ∀ q < b_n, b_ix w p q < b_ym w
  --> y : ∀ w < 4, psd (b_ym w) fun i j => b_y w i j
  --> p : psd (b_n * b_n) fun i j => b_res (i / b_n) (i % b_n) (j / b_n) (j % b_n) + b_res (i % b_n) (i / b_n) (j % b_n) (j / b_n)
  have k w (hw : w < 4) : P4 b_n (b_yt w) := P4.of (y w hw) (b_ix w) (b_sc w) (i w hw)
  have q : P4 b_n b_yq := psd_add (k 2 (by norm_num)) (k 3 (by norm_num))
  exact dqg m (V := b_V) b_sh e (k 0 (by norm_num)) (k 1 (by norm_num)) q p

end Z
end
end

-- Module FA
def FA.Facts : Prop :=
  (∀ «a» : ℕ, «a» < Numerics.«a_M» → (((0 : ℝ) < (Numerics.«a_ex» «a»)) ∧ (((Numerics.«a_cm» «a») < (Numerics.«a_nc»)) ∧ ((∀ «x» : ℕ, «x» < (Numerics.«a_nax») → (((Numerics.«a_l» «a» «x») % (2 : ℕ)) = (Numerics.«a_par» (Numerics.«a_cm» «a») «x»))) ∧ (∀ «i» : ℕ, «i» < … (the rest restates the numerics in Lean)
section
noncomputable section
namespace Z
open Finset QM Real Numerics

def a_chi (a : ℕ) : Space → ℝ := gto (a_ex a) (cen 2) (lv (a_l a))
def a_f (i : ℕ) : Space → ℝ := lc a_M (a_U i) a_chi
theorem a_chi_r (h : FA.Facts) : ∀ a < a_M, Rapid (a_chi a) := fun a ha => rapid_gto (h.1 a ha).1
theorem a_f_r (h : FA.Facts) : ∀ a < a_M, Rapid (a_f a) := fun _ _ => lc_rapid (a_chi_r h)

theorem a_t2 (h : FA.Facts) (m : SO) : 0 ≤ a_c1 + S2 a_M a_H1 (mg m) +
    2 * ∑ a ∈ range a_M, ∑ r ∈ range a_M, ∑ p ∈ range a_n, ∑ q ∈ range a_n, a_Y a r p q * mD m a r p q +
    S4 a_n (fun p q r s => a_TV p q r s + a_TA p q r s - 2 * a_PP p q r s) (mD m) := by
  obtain ⟨-, hc, -, hw, -, -, -, -, -, ⟨nc, -⟩, -⟩ := h
  --> hc : ∀ c < a_nc, (∀ j < a_cnt c, a_mem c j < a_k ∧ a_cm (a_n + a_mem c j) = c ∧ a_pos (a_mem c j) = j) ∧ ∀ a < a_k, a_cm (a_n + a) ≠ c ∨ (∑ j ∈ range (a_cnt c), if a_mem c j = a then 1 else 0) = 1
  --> hw : ∀ a < a_k, ∀ p < a_n, (∀ q < a_n, 0 < a_w a p q) ∧ ∑ q ∈ range a_n, 1 / a_w a p q ≤ 1
  --> nc : 0 < a_nc
  have sy r p q : a_cs r q p = a_cs r p q := by rw [a_cs, a_cs, max_comm, min_comm]
  have s1 r p q (F : ℕ → ℕ → ℝ) : ∑ a ∈ range a_k, (if a_cm (a_n + a) = a_cs r p q then F a (a_pos a) else 0) =
      ∑ j ∈ range (a_cnt (a_cs r p q)), F (a_mem (a_cs r p q) j) j := by
    obtain ⟨a, b⟩ := hc (a_cs r p q) (Nat.mod_lt _ nc)
    --> a : ∀ j < a_cnt (a_cs r p q), a_mem (a_cs r p q) j < a_k ∧ a_cm (a_n + a_mem (a_cs r p q) j) = a_cs r p q ∧ a_pos (a_mem (a_cs r p q) j) = j
    --> b : ∀ a < a_k, a_cm (a_n + a) ≠ a_cs r p q ∨ (∑ j ∈ range (a_cnt (a_cs r p q)), if a_mem (a_cs r p q) j = a then 1 else 0) = 1
    rw [csum (fun j hj => (a j hj).1) b _ fun _ _ e => if_neg e]
    --> ⊢ (∑ j ∈ range (a_cnt (a_cs r p q)), if a_cm (a_n + a_mem (a_cs r p q) j) = a_cs r p q then F (a_mem (a_cs r p q) j) (a_pos (a_mem (a_cs r p q) j)) else 0) = …
    exact rsum fun j hj => by rw [if_pos (a j hj).2.1, (a j hj).2.2]
  have s2 r p q d (F : ℕ → ℕ → ℝ) : ∑ a ∈ range a_k, (if a_cm (a_n + a) = a_cs r p q then if a_cm (a_n + a) = d then F a (a_pos a) else 0 else 0) =
      if a_cs r p q = d then ∑ j ∈ range (a_cnt (a_cs r p q)), F (a_mem (a_cs r p q) j) j else 0 := by
    split_ifs with e
    --> e : a_cs r p q = d
    --> ⊢ (∑ a ∈ range a_k, if a_cm (a_n + a) = a_cs r p q then if a_cm (a_n + a) = d then F a (a_pos a) else 0 else 0) = ∑ j ∈ range (a_cnt (a_cs r p q)), F (a_mem (a_cs r p q) j) j
    · rw [← s1, ← e]; sums; /-> x✝ : x✝¹ ∈ range a_k  ⊢ (if a_cm (a_n + x✝¹) = a_cs r p q then if a_cm (a_n + x✝¹) = a_cs r p q then F x✝¹ (a_pos x✝¹) else 0 else 0) = if a_cm (a_n + x✝¹) = a_cs r p q then F x✝¹ (a_pos x✝¹) else 0 -/ split_ifs <;> rfl
    --> e : ¬a_cs r p q = d
    --> ⊢ (∑ a ∈ range a_k, if a_cm (a_n + a) = a_cs r p q then if a_cm (a_n + a) = d then F a (a_pos a) else 0 else 0) = 0
    · exact sum_eq_zero fun a _ => by split_ifs <;> first | rfl | omega
  have s3 r p q d (F G : ℕ → ℝ) : ∑ a ∈ range a_k, (if a_cm (a_n + a) = a_cs r p q then F (a_pos a) else 0) * (if a_cm (a_n + a) = d then G (a_pos a) else 0) =
      if a_cs r p q = d then ∑ j ∈ range (a_cnt (a_cs r p q)), F j * G j else 0 := by
    rw [← s2 r p q d fun _ j => F j * G j]; sums; /-> x✝ : x✝¹ ∈ range a_k  ⊢ ((if a_cm (a_n + x✝¹) = a_cs r p q then F (a_pos x✝¹) else 0) * if a_cm (a_n + x✝¹) = d then G (a_pos x✝¹) else 0) = if a_cm (a_n + x✝¹) = a_cs r p q then if a_cm (a_n + x✝¹) = d then F (a_pos x✝¹) * G (a_pos x✝¹) else 0 else 0 -/ split_ifs <;> simp
  have s4 r p q (F G : ℕ → ℝ) : ∑ a ∈ range a_k, F a * (if a_cm (a_n + a) = a_cs r p q then G (a_pos a) else 0) =
      ∑ j ∈ range (a_cnt (a_cs r p q)), F (a_mem (a_cs r p q) j) * G j := by
    rw [← s1 r p q fun a j => F a * G j]; /-> ⊢ … = ∑ a ∈ range a_k, if a_cm (a_n + a) = a_cs r p q then F a * G (a_pos a) else 0 -/ simp only [mul_ite, mul_zero]
  let u : T4 := fun a r p q => if a_cm (a_n + a) = a_cs r p q then a_TU r p q (a_pos a) else 0
  have tt r p q a s t : a_tt r p q a s t = ∑ i ∈ range a_k, a_t i r p q * a_t i a s t := (s3 r p q _ (a_T r p q) (a_T a s t)).symm
  have uu r p q a s t : a_uu r p q a s t = ∑ i ∈ range a_k, u i r p q * u i a s t := (s3 r p q _ (a_TU r p q) (a_TU a s t)).symm
  have tu r p q a s t : a_tu r p q a s t = ∑ i ∈ range a_k, a_t i r p q * u i a s t := (s3 r p q _ (a_T r p q) (a_TU a s t)).symm
  refine t2 m a_n a_k a_se a_t u a_b a_c a_w (fun a r p q => ?_) hw a_TV a_TA a_PP a_TH a_TC (fun a r p q => ?_) (fun a r p q => ?_) (fun a r => ?_) fun a r => ?_
  --> a r p q : ℕ  ⊢ u a r p q = 2 * a_t a r p q - a_t a r q p
  · simp only [u, a_t, a_TU, sy r p q]; /-> ⊢ (if a_cm (a_n + a) = a_cs r p q then 2 * a_T r p q (a_pos a) - a_T r q p (a_pos a) else 0) = (2 * if a_cm (a_n + a) = a_cs r p q then a_T r p q (a_pos a) else 0) - if a_cm (a_n + a) = a_cs r p q then a_T r q p (a_pos a) else 0 -/ split_ifs <;> simp
  --> a r p q : ℕ  ⊢ a_TV a r p q = ∑ α ∈ range a_k, tV a_n a_t u a_b a_c α a r p q
  · rw [a_TV, ← s4 a q p (fun i => a_b i r - a_c i r)]
    --> ⊢ (a_wt a * ((∑ s ∈ range a_n, a_uu q s r a s p - a_A2 a r q p) / 2 - a_A2 a r p q) + 2 * ∑ a_1 ∈ range a_k, (a_b a_1 r - a_c a_1 r) * if a_cm (a_n + a_1) = a_cs a q p then a_T a q p (a_pos a_1) else 0) = …
    simp only [tV, a_A2, tt, uu, sum_add_distrib, sum_sub_distrib, ← mul_sum, ← sum_div, sum_comm (s := range a_n)]
    rfl
  --> a r p q : ℕ  ⊢ a_TA a r p q = ∑ α ∈ range a_k, tA a_n a_k a_t α a r p q
  · have e a r p q (l : p ≤ a) : a_A1 a r p q = ∑ i ∈ range a_k, tA a_n a_k a_t i a r p q := by
      rw [a_A1, if_pos l]; simp only [tt]; /-> ⊢ ∑ x ∈ range a_M, ∑ i ∈ range a_k, a_t i x a r * a_t i x p q = ∑ i ∈ range a_k, tA a_n a_k a_t i a r p q -/ exact sum_comm
    rw [a_TA]; split_ifs with l
    --> l : p ≤ a  ⊢ a_A1 a r p q = ∑ α ∈ range a_k, tA a_n a_k a_t α a r p q
    · exact e _ _ _ _ l
    --> l : ¬p ≤ a  ⊢ a_A1 p q a r = ∑ α ∈ range a_k, tA a_n a_k a_t α a r p q
    · rw [e _ _ _ _ (by omega)]; /-> ⊢ ∑ i ∈ range a_k, tA a_n a_k a_t i p q a r = ∑ α ∈ range a_k, tA a_n a_k a_t α a r p q -/ simp only [tA, mul_comm]
  --> a r : ℕ  ⊢ a_TH a r = ∑ α ∈ range a_k, tH a_n a_t u a_c α a r
  · simp only [a_TH, tH, tu, sum_add_distrib, ← mul_sum, sum_comm (s := range a_k)]
    --> ⊢ a_wt a * ∑ x ∈ range a_n, ∑ x_1 ∈ range a_n, ∑ i ∈ range a_k, a_t i r x x_1 * u i a x x_1 + 2 * ∑ s ∈ range a_n, ∑ j ∈ range (a_cnt (a_cs a s r)), a_c (a_mem (a_cs a s r) j) s * a_TU a s r j = wt a_n a * ∑ x ∈ range a_n, ∑ y ∈ range a_n, ∑ x_1 ∈ range a_k, a_t x_1 r x y * u x_1 a x y + 2 * ∑ y ∈ range a_n, ∑ x ∈ range a_k, a_c x y * u x a y r
    exact congrArg _ (congrArg _ (rsum fun s _ => (s4 a s r (fun i => a_c i s) _).symm))
  --> a r : ℕ  ⊢ a_TC a r = ∑ α ∈ range a_k, tC a_n a_t u a_w α (a_n + a) (a_n + r)
  · have e a r (l : r ≤ a) : a_C1 a r = ∑ i ∈ range a_k, tC a_n a_t u a_w i (a_n + a) (a_n + r) := by
      rw [a_C1, if_pos l]; simp only [tC, sum_comm (s := range a_k)]
      refine rsum fun p _ => rsum fun q _ => (s2 (a_n + a) p q _ fun i j => (a_w i p q + 1 / 24) *
        (a_TU (a_n + a) p q j * a_TU (a_n + r) p q j + 2 * (a_T (a_n + a) q p j * a_T (a_n + r) q p j))).symm.trans (rsum fun i _ => ?_)
      --> p : ℕ;  x✝² : p < a_n;  q : ℕ;  x✝¹ : q < a_n;  i : ℕ;  x✝ : i < a_k
      --> ⊢ (if a_cm (a_n + i) = a_cs (a_n + a) p q then if a_cm (a_n + i) = a_cs (a_n + r) p q then (a_w i p q + 1 / 24) * (a_TU (a_n + a) p q (a_pos i) * a_TU (a_n + r) p q (a_pos i) + 2 * (a_T (a_n + a) q p (a_pos i) * a_T (a_n + r) q p (a_pos i))) else 0 else 0) = (a_w i p q + 1 / 24) * (u i (a_n + a) p q * u i (a_n + r) p q + 2 * (a_t i (a_n + a) q p * a_t i (a_n + r) q p))
      simp only [u, a_t, sy _ p q]; /-> ⊢ … = (a_w i p q + 1 / 24) * (((if a_cm (a_n + i) = a_cs (a_n + a) p q then a_TU (a_n + a) p q (a_pos i) else 0) * if a_cm (a_n + i) = a_cs (a_n + r) p q then a_TU (a_n + r) p q (a_pos i) else 0) + 2 * ((if a_cm (a_n + i) = a_cs (a_n + a) p q then a_T (a_n + a) q p (a_pos i) else 0) * if a_cm (a_n + i) = a_cs (a_n + r) p q then a_T (a_n + r) q p (a_pos i) else 0)) -/ split_ifs <;> simp
    rw [a_TC]; split_ifs with l
    --> l : r ≤ a  ⊢ a_C1 a r = ∑ α ∈ range a_k, tC a_n a_t u a_w α (a_n + a) (a_n + r)
    · exact e _ _ l
    --> l : ¬r ≤ a  ⊢ a_C1 r a = ∑ α ∈ range a_k, tC a_n a_t u a_w α (a_n + a) (a_n + r)
    · rw [e _ _ (by omega)]; unfold tC; sums; /-> x✝⁴ : x✝⁵ ∈ range a_k;  x✝² : x✝³ ∈ range a_n;  x✝ : x✝¹ ∈ range a_n  ⊢ (a_w x✝⁵ x✝³ x✝¹ + 1 / 24) * (u x✝⁵ (a_n + r) x✝³ x✝¹ * u x✝⁵ (a_n + a) x✝³ x✝¹ + 2 * (a_t x✝⁵ (a_n + r) x✝¹ x✝³ * a_t x✝⁵ (a_n + a) x✝¹ x✝³)) = (a_w x✝⁵ x✝³ x✝¹ + 1 / 24) * (u x✝⁵ (a_n + a) x✝³ x✝¹ * u x✝⁵ (a_n + r) x✝³ x✝¹ + 2 * (a_t x✝⁵ (a_n + a) x✝¹ x✝³ * a_t x✝⁵ (a_n + r) x✝¹ x✝³)) -/ ring

def a_m2 (l : ℝ) (d e x t : ℕ) : ℝ := mom2 (a_ps (a_ds d)) (a_ps (a_ds e)) (bR t) l (a_dl d x) (a_dl e x)
def a_Mo (d e : ℕ) : ℝ := if ∑ x ∈ range a_nax, (a_dl d x + a_dl e x) % 2 = 0 then
  ∑ t ∈ range nR, a_m2 0 d e 0 t * a_m2 0 d e 1 t * (cR t * (a_m2 0 d e 2 t + wp 2 * a_m2 wk d e 2 t + wm 2 * a_m2 (-wk) d e 2 t)) else 0
def a_R4 : T4 := fun a b c d => a_Mo (a_id a c) (a_id b d)

theorem a_R4_ok (h : FA.Facts) : ∀ a < a_M, ∀ b < a_M, ∀ c < a_M, ∀ d < a_M,
    HasI (fun y => rho 2 (y 0) (y 1) * (pp a_chi a b y * pp a_chi c d y)) (a_R4 a b c d) := by
  obtain ⟨-, -, -, -, -, -, -, hi, hp, ⟨-, ax⟩, -⟩ := h
  --> hi : ∀ a < a_M, ∀ b < a_M, a_ds (a_id a b) < a_ns ∧ a_ps (a_ds (a_id a b)) = a_ex a + a_ex b ∧ ∀ x < 3, a_dl (a_id a b) x = a_l a x + a_l b x
  --> hp : ∀ s < a_ns, ∀ u < a_ns, ∀ t < nR, 0 < a_ps u + bR t ∧ 0 < momP (a_ps s) (a_ps u) (bR t)
  --> ax : a_nax = 2 ∨ a_nax = 3 ∧ wp 2 = wm 2
  intro a ha b hb c hc d hd
  --> a : ℕ;  ha : a < a_M;  b : ℕ;  hb : b < a_M;  c : ℕ;  hc : c < a_M;  d : ℕ;  hd : d < a_M
  obtain ⟨s1, e1, l1⟩ := hi a ha c hc; obtain ⟨s2, e2, l2⟩ := hi b hb d hd
  --> s1 : a_ds (a_id a c) < a_ns;  e1 : a_ps (a_ds (a_id a c)) = a_ex a + a_ex c
  --> l1 : ∀ x < 3, a_dl (a_id a c) x = a_l a x + a_l c x;  s2 : a_ds (a_id b d) < a_ns
  --> e2 : a_ps (a_ds (a_id b d)) = a_ex b + a_ex d;  l2 : ∀ x < 3, a_dl (a_id b d) x = a_l b x + a_l d x
  have hp := hp _ s1 _ s2
  --> hp : ∀ t < nR, 0 < a_ps (a_ds (a_id b d)) + bR t ∧ 0 < momP (a_ps (a_ds (a_id a c))) (a_ps (a_ds (a_id b d))) (bR t)
  have q t (ht : t < nR) l := hasI_quartet (e1 ▸ e2 ▸ hp t ht) l (cen 2) (a_l a) (a_l b) (a_l c) (a_l d)
  simp only [← e1, ← e2, ← l1 0 (by norm_num), ← l1 1 (by norm_num), ← l1 2 (by norm_num), ← l2 0 (by norm_num), ← l2 1 (by norm_num), ← l2 2 (by norm_num)] at q
  unfold a_R4
  --> ⊢ HasI (fun y => rho 2 (y 0) (y 1) * (pp a_chi a b y * pp a_chi c d y)) (a_Mo (a_id a c) (a_id b d))
  generalize a_id a c = D at *; generalize a_id b d = E at *
  --> D : ℕ;  s1 : a_ds D < a_ns;  e1 : a_ps (a_ds D) = a_ex a + a_ex c
  --> l1 : ∀ x < 3, a_dl D x = a_l a x + a_l c x;  E : ℕ;  s2 : a_ds E < a_ns
  --> e2 : a_ps (a_ds E) = a_ex b + a_ex d;  l2 : ∀ x < 3, a_dl E x = a_l b x + a_l d x
  --> hp : ∀ t < nR, 0 < a_ps (a_ds E) + bR t ∧ 0 < momP (a_ps (a_ds D)) (a_ps (a_ds E)) (bR t)
  --> ⊢ HasI (fun y => rho 2 (y 0) (y 1) * (pp a_chi a b y * pp a_chi c d y)) (a_Mo D E)
  refine (HasI.sum fun t ht => (((q t ht 0).add ((q t ht wk).mul (wp 2))).add ((q t ht (-wk)).mul (wm 2))).mul (cR t)).congr (fun y => ?_) ?_
  --> y : Config 2  ⊢ (long)
  · simp only [rho, RR, gsum, sum_mul]; sums
    --> x✝ : x✝¹ ∈ range nR  ⊢ (long)
    simp only [win, pp, a_chi, zero_mul, exp_zero]; ring
  · trans ∑ t ∈ range nR, a_m2 0 D E 0 t * a_m2 0 D E 1 t * (cR t * (a_m2 0 D E 2 t + wp 2 * a_m2 wk D E 2 t + wm 2 * a_m2 (-wk) D E 2 t))
    · sums; simp only [a_m2]; ring
    --> ⊢ ∑ t ∈ range nR, a_m2 0 D E 0 t * a_m2 0 D E 1 t * (cR t * (a_m2 0 D E 2 t + wp 2 * a_m2 wk D E 2 t + wm 2 * a_m2 (-wk) D E 2 t)) = a_Mo D E
    rw [a_Mo]; split_ifs with z
    --> z : ∑ x ∈ range a_nax, (a_dl D x + a_dl E x) % 2 = 0
    --> ⊢ … = ∑ t ∈ range nR, a_m2 0 D E 0 t * a_m2 0 D E 1 t * (cR t * (a_m2 0 D E 2 t + wp 2 * a_m2 wk D E 2 t + wm 2 * a_m2 (-wk) D E 2 t))
    · rfl
    --> z : ¬∑ x ∈ range a_nax, (a_dl D x + a_dl E x) % 2 = 0
    --> ⊢ ∑ t ∈ range nR, a_m2 0 D E 0 t * a_m2 0 D E 1 t * (cR t * (a_m2 0 D E 2 t + wp 2 * a_m2 wk D E 2 t + wm 2 * a_m2 (-wk) D E 2 t)) = 0
    obtain ⟨x, hx, o⟩ := exists_ne_zero_of_sum_ne_zero z
    --> x : ℕ;  hx : x ∈ range a_nax;  o : (a_dl D x + a_dl E x) % 2 ≠ 0
    refine sum_eq_zero fun t ht => ?_
    --> t : ℕ;  ht : t ∈ range nR
    have n l : a_m2 (-l) D E x t = -a_m2 l D E x t := mom2_neg (hp t (mem_range.1 ht)) l (by omega)
    have n0 : a_m2 0 D E x t = 0 := by have := n 0; rw [neg_zero] at this; /-> this : a_m2 0 D E x t = -a_m2 0 D E x t -/ linarith
    have hx := mem_range.1 hx
    --> hx : x < a_nax
    obtain rfl | rfl | ⟨rfl, e⟩ : x = 0 ∨ x = 1 ∨ x = 2 ∧ wp 2 = wm 2 := by
      rcases ax with ax | ⟨ax, e⟩
      --> ax : a_nax = 2
      · omega
      --> ax : a_nax = 3;  e : wp 2 = wm 2
      · simp only [e, and_true]; omega
    · rw [n0]; /-> ⊢ 0 * a_m2 0 D E 1 t * (cR t * (a_m2 0 D E 2 t + wp 2 * a_m2 wk D E 2 t + wm 2 * a_m2 (-wk) D E 2 t)) = 0 -/ ring
    · rw [n0]; /-> ⊢ a_m2 0 D E 0 t * 0 * (cR t * (a_m2 0 D E 2 t + wp 2 * a_m2 wk D E 2 t + wm 2 * a_m2 (-wk) D E 2 t)) = 0 -/ ring
    · rw [n0, n, e]; /-> ⊢ a_m2 0 D E 0 t * a_m2 0 D E 1 t * (cR t * (0 + wm 2 * a_m2 wk D E 2 t + wm 2 * -a_m2 wk D E 2 t)) = 0 -/ ring

def a_WW (p q a b : ℕ) : ℝ := ∑ j ∈ range a_M, a_U j b * ∑ i ∈ range a_M, a_U i a * a_Z i j p q
def a_rr (c s i j : ℕ) : ℝ := if s = 0 then a_R4 (a_pa c i) (a_pb c i) (a_pa c j) (a_pb c j) + a_R4 (a_pa c i) (a_pb c i) (a_pb c j) (a_pa c j)
  else a_R4 (a_pa c i) (a_pb c i) (a_pa c j) (a_pb c j) - a_R4 (a_pa c i) (a_pb c i) (a_pb c j) (a_pa c j)
def a_zz (c s m i : ℕ) : ℝ := a_pw c i * (a_W c m (a_pa c i) (a_pb c i) + (if s = 0 then 1 else -1) * a_W c m (a_pb c i) (a_pa c i))
def a_LL (c s m o : ℕ) : ℝ := ∑ i ∈ range (a_np c), a_zz c s m i * (∑ j ∈ range i, (if j ≤ i then a_rr c s i j else 0) * a_zz c s o j + a_rr c s i i * a_zz c s o i / 2)
def a_Mq (d e : ℕ) : ℕ := if ∑ x ∈ range a_nax, (a_dl d x + a_dl e x) % 2 = 0 then
  fix ((∑ t ∈ range nR, a_m2 0 d e 0 t * a_m2 0 d e 1 t * (cR t * (a_m2 0 d e 2 t + wp 2 * a_m2 wk d e 2 t + wm 2 * a_m2 (-wk) d e 2 t))) * 2 ^ a_me (tri d e)) else 2305843009213693952
def a_rq (d e k : ℕ) : ℕ := fshift (a_Mq d e) (a_me (tri d e) - k)
def a_rbad (d e k : ℕ) : ℕ := fbad (a_Mq d e) + (k - a_me (tri d e))
def a_dr (F : ℕ → ℕ → ℕ → ℕ) (c i j : ℕ) : ℕ := F (a_id (a_pa c i) (a_pa c j)) (a_id (a_pb c i) (a_pb c j)) (a_pk c i + a_pk c j)
def a_xr (F : ℕ → ℕ → ℕ → ℕ) (c i j : ℕ) : ℕ := F (a_id (a_pa c i) (a_pb c j)) (a_id (a_pb c i) (a_pa c j)) (a_pk c i + a_pk c j)
def a_Rq (c s i j : ℕ) : ℕ := if j ≤ i then if s = 0 then a_dr a_rq c i j + a_xr a_rq c i j else a_dr a_rq c i j + (4611686018427387904 - a_xr a_rq c i j) else 0
def a_zy (c s m i : ℕ) : ℝ := a_zz c s m i / (2 ^ a_pk c i * a_zs c s m)
def a_Lq (c s m o : ℕ) : ℝ := ∑ i ∈ range (a_np c), a_zy c s m i * frow (a_Rq c s i) (fun j => fix (a_zy c s o j)) i
def a_Eq (c s m : ℕ) : ℝ := ∑ i ∈ range (a_np c), |a_zy c s m i| * (6 * (i : ℝ) + 3)
def a_one (c s m o : ℕ) : ℝ := |576460752303423488 * a_zs c s m * a_zs c s o * (a_Lq c s m o + a_Lq c s o m) - a_Gd c s m o| +
  |576460752303423488 * a_zs c s m * a_zs c s o| * (a_Eq c s m + a_Eq c s o)
def a_vio (c s : ℕ) : ℕ := ∑ i ∈ range (a_np c), (∑ m ∈ range (a_cn c), fbad (fix (a_zy c s m i)) + ∑ j ∈ range (i + 1), (a_dr a_rbad c i j + a_xr a_rbad c i j))
def a_err (c s : ℕ) : ℝ := ∑ m ∈ range (a_cn c), ∑ o ∈ range (a_cn c), a_one c s m o ^ 8 + a_vio c s
attribute [local irreducible] fix fbad fshift fmul in
theorem a_errs_eq : a_errs = ∑ i ∈ range (a_nc * 2), a_err (i / 2) (i % 2) := rfl

theorem a_close (he : 0 ≤ a_eps) (h : a_errs ≤ a_eps ^ 8 ∧ a_eps ^ 8 < 1 ∧ ∀ c < a_nc, ∀ s < 2, ∀ m < a_cn c, 0 < a_zs c s m) {c s m o : ℕ}
    (hc : c < a_nc) (hs : s < 2) (hm : m < a_cn c) (ho : o < a_cn c) : |(a_LL c s m o + a_LL c s o m) / 8 - a_Gd c s m o| ≤ a_eps := by
  obtain ⟨her, e1, zp⟩ := h
  --> her : a_errs ≤ a_eps ^ 8;  e1 : a_eps ^ 8 < 1;  zp : ∀ c < a_nc, ∀ s < 2, ∀ m < a_cn c, 0 < a_zs c s m
  have zp := zp c hc s hs
  --> zp : ∀ m < a_cn c, 0 < a_zs c s m
  rw [a_errs_eq, sum_range_div_mod] at her
  --> her : ∑ i ∈ range a_nc, ∑ j ∈ range 2, a_err i j ≤ a_eps ^ 8
  have ev (x : ℝ) : 0 ≤ x ^ 8 := by positivity
  have n0 c s : 0 ≤ ∑ m ∈ range (a_cn c), ∑ o ∈ range (a_cn c), a_one c s m o ^ 8 := sum_nonneg fun _ _ => sum_nonneg fun _ _ => ev _
  have n c s : 0 ≤ a_err c s := add_nonneg (n0 c s) (Nat.cast_nonneg _)
  have b : a_err c s ≤ a_eps ^ 8 := ((le_rsum _ (n c) hs).trans (le_rsum (fun c => ∑ s ∈ range 2, a_err c s) (fun _ => sum_nonneg fun _ _ => n _ _) hc)).trans her
  unfold a_err at b
  --> b : ∑ m ∈ range (a_cn c), ∑ o ∈ range (a_cn c), a_one c s m o ^ 8 + ↑(a_vio c s) ≤ a_eps ^ 8
  have v : a_vio c s = 0 := Nat.lt_one_iff.1 (by exact_mod_cast (show (a_vio c s : ℝ) < 1 by linarith only [b, e1, n0 c s]))
  simp only [a_vio, sum_eq_zero_iff, Nat.add_eq_zero_iff, mem_range] at v
  --> v : ∀ i < a_np c, (∀ i_1 < a_cn c, fbad (fix (a_zy c s i_1 i)) = 0) ∧ ∀ i_1 < i + 1, a_dr a_rbad c i i_1 = 0 ∧ a_xr a_rbad c i i_1 = 0
  have fx d e k (z : a_rbad d e k = 0) : Fix (a_Mo d e * 2 ^ k) (a_rq d e k) 2 := by
    obtain ⟨z1, z2⟩ := Nat.add_eq_zero_iff.1 z
    --> z1 : fbad (a_Mq d e) = 0;  z2 : k - a_me (tri d e) = 0
    refine Fix.shift ?_ (Nat.le_of_sub_eq_zero z2)
    --> ⊢ Fix (a_Mo d e * 2 ^ a_me (tri d e)) (a_Mq d e) 1
    unfold a_Mq at z1 ⊢; unfold a_Mo; split_ifs at z1 ⊢
    --> h✝ : ∑ x ∈ range a_nax, (a_dl d x + a_dl e x) % 2 = 0
    --> z1 : fbad (fix ((∑ t ∈ range nR, a_m2 0 d e 0 t * a_m2 0 d e 1 t * (cR t * (a_m2 0 d e 2 t + wp 2 * a_m2 wk d e 2 t + wm 2 * a_m2 (-wk) d e 2 t))) * 2 ^ a_me (tri d e))) = 0
    --> ⊢ Fix ((∑ t ∈ range nR, a_m2 0 d e 0 t * a_m2 0 d e 1 t * (cR t * (a_m2 0 d e 2 t + wp 2 * a_m2 wk d e 2 t + wm 2 * a_m2 (-wk) d e 2 t))) * 2 ^ a_me (tri d e)) (fix ((∑ t ∈ range nR, a_m2 0 d e 0 t * a_m2 0 d e 1 t * (cR t * (a_m2 0 d e 2 t + wp 2 * a_m2 wk d e 2 t + wm 2 * a_m2 (-wk) d e 2 t))) * 2 ^ a_me (tri d e))) 1
    · exact fix_ok z1
    --> h✝ : ¬∑ x ∈ range a_nax, (a_dl d x + a_dl e x) % 2 = 0;  z1 : fbad 2305843009213693952 = 0
    --> ⊢ Fix (0 * 2 ^ a_me (tri d e)) 2305843009213693952 1
    · simp [Fix]
  have k m (hm : m < a_cn c) o (ho : o < a_cn c) : |a_LL c s m o / 8 - 576460752303423488 * a_zs c s m * a_zs c s o * a_Lq c s m o| ≤
      |576460752303423488 * a_zs c s m * a_zs c s o| * a_Eq c s m := by
    rw [a_LL, a_Lq, a_Eq, sum_div, mul_sum, mul_sum, ← sum_sub_distrib]
    --> ⊢ |∑ x ∈ range (a_np c), (a_zz c s m x * (∑ j ∈ range x, (if j ≤ x then a_rr c s x j else 0) * a_zz c s o j + a_rr c s x x * a_zz c s o x / 2) / 8 - … * (a_zy c s m x * frow (a_Rq c s x) (fun j => fix (a_zy c s o j)) x))| ≤ ∑ i ∈ range (a_np c), … * (|a_zy c s m i| * (6 * ↑i + 3))
    refine (abs_sum_le_sum_abs ..).trans (rle fun i hi => ?_)
    --> i : ℕ;  hi : i < a_np c
    --> ⊢ |a_zz c s m i * (∑ j ∈ range i, (if j ≤ i then a_rr c s i j else 0) * a_zz c s o j + a_rr c s i i * a_zz c s o i / 2) / 8 - … * (a_zy c s m i * frow (a_Rq c s i) (fun j => fix (a_zy c s o j)) i)| ≤ …
    obtain ⟨d, hd⟩ : ∃ d : ℕ → ℝ, ∀ j, fterm (a_Rq c s i j) (fix (a_zy c s o j)) = a_rr c s i j * a_zz c s o j * (2 ^ a_pk c i / a_zs c s o / 4611686018427387904) - d j :=
      ⟨_, fun j => (sub_sub_cancel ..).symm⟩
    have z1 := (zp m hm).ne'; have z2 := (zp o ho).ne'
    --> z1 : a_zs c s m ≠ 0;  z2 : a_zs c s o ≠ 0
    have t j (hj : j ≤ i) : |d j| ≤ 6 := by
      obtain ⟨x, y⟩ := (v i hi).2 j (by omega)
      --> x : a_dr a_rbad c i j = 0;  y : a_xr a_rbad c i j = 0
      refine le_of_eq_of_le (congrArg _ ?_) (fterm_ok (r := a_Rq c s i j) s ⟨fx _ _ _ x, fx _ _ _ y, fix_ok ((v j (by omega)).1 o ho)⟩ (if_pos hj))
      rw [hd]; simp only [a_rr, a_R4, a_zy, pow_add]; split_ifs <;> field_simp <;> ring
    have e : |∑ j ∈ range i, d j + d i / 2| ≤ 6 * (i : ℝ) + 3 := (abs_add_le ..).trans (add_le_add
      ((abs_sum_le_sum_abs ..).trans ((rle fun j hj => t j hj.le).trans_eq (by simp [mul_comm]))) (by rw [abs_div, abs_two]; linarith only [t i le_rfl]))
    refine le_of_eq_of_le ?_ (mul_le_mul_of_nonneg_left (mul_le_mul_of_nonneg_left e (abs_nonneg _)) (abs_nonneg _))
    --> ⊢ … = … * (|a_zy c s m i| * |∑ j ∈ range i, d j + d i / 2|)
    rw [← abs_mul, ← abs_mul, frow_eq, rsum (g := fun j => a_rr c s i j * a_zz c s o j) fun j (hj : j < i) => by rw [if_pos hj.le]]
    --> ⊢ |a_zz c s m i * (∑ i_1 ∈ range i, a_rr c s i i_1 * a_zz c s o i_1 + a_rr c s i i * a_zz c s o i / 2) / 8 - … * (a_zy c s m i * (∑ j ∈ range i, fterm (a_Rq c s i j) (fix (a_zy c s o j)) + fterm (a_Rq c s i i) (fix (a_zy c s o i)) / 2))| = |… * (a_zy c s m i * (∑ j ∈ range i, d j + d i / 2))|
    simp only [hd, sum_sub_distrib, ← sum_mul]; congr 1; rw [a_zy]; field_simp; ring
  refine le_trans ?_ (le_of_pow_le_pow_left₀ (a := a_one c s m o) (n := 8) (by norm_num) he (le_trans ?_ b))
  --> ⊢ |(a_LL c s m o + a_LL c s o m) / 8 - a_Gd c s m o| ≤ a_one c s m o
  · have a := abs_le.1 (k m hm o ho); have b := abs_le.1 (k o ho m hm)
    --> a : -(|576460752303423488 * a_zs c s m * a_zs c s o| * a_Eq c s m) ≤ a_LL c s m o / 8 - 576460752303423488 * a_zs c s m * a_zs c s o * a_Lq c s m o ∧ a_LL c s m o / 8 - 576460752303423488 * a_zs c s m * a_zs c s o * a_Lq c s m o ≤ |576460752303423488 * a_zs c s m * a_zs c s o| * a_Eq c s m
    --> b : -(|576460752303423488 * a_zs c s o * a_zs c s m| * a_Eq c s o) ≤ a_LL c s o m / 8 - 576460752303423488 * a_zs c s o * a_zs c s m * a_Lq c s o m ∧ a_LL c s o m / 8 - 576460752303423488 * a_zs c s o * a_zs c s m * a_Lq c s o m ≤ |576460752303423488 * a_zs c s o * a_zs c s m| * a_Eq c s o
    rw [mul_right_comm _ (a_zs c s o)] at b
    --> b : -(|576460752303423488 * a_zs c s m * a_zs c s o| * a_Eq c s o) ≤ a_LL c s o m / 8 - 576460752303423488 * a_zs c s m * a_zs c s o * a_Lq c s o m ∧ a_LL c s o m / 8 - 576460752303423488 * a_zs c s m * a_zs c s o * a_Lq c s o m ≤ |576460752303423488 * a_zs c s m * a_zs c s o| * a_Eq c s o
    unfold a_one; generalize 576460752303423488 * a_zs c s m * a_zs c s o = f at a b
    --> f : ℝ
    --> a : -(|f| * a_Eq c s m) ≤ a_LL c s m o / 8 - f * a_Lq c s m o ∧ a_LL c s m o / 8 - f * a_Lq c s m o ≤ |f| * a_Eq c s m
    --> b : -(|f| * a_Eq c s o) ≤ a_LL c s o m / 8 - f * a_Lq c s o m ∧ a_LL c s o m / 8 - f * a_Lq c s o m ≤ |f| * a_Eq c s o
    --> ⊢ … ≤ |f * (a_Lq c s m o + a_Lq c s o m) - a_Gd c s m o| + |f| * (a_Eq c s m + a_Eq c s o)
    have := abs_le.1 (le_refl |f * (a_Lq c s m o + a_Lq c s o m) - a_Gd c s m o|)
    --> this : -|f * (a_Lq c s m o + a_Lq c s o m) - a_Gd c s m o| ≤ f * (a_Lq c s m o + a_Lq c s o m) - a_Gd c s m o ∧ f * (a_Lq c s m o + a_Lq c s o m) - a_Gd c s m o ≤ |f * (a_Lq c s m o + a_Lq c s o m) - a_Gd c s m o|
    rw [abs_le]; /-> ⊢ -(… + |f| * (a_Eq c s m + a_Eq c s o)) ≤ (a_LL c s m o + a_LL c s o m) / 8 - a_Gd c s m o ∧ (a_LL c s m o + a_LL c s o m) / 8 - a_Gd c s m o ≤ |f * (a_Lq c s m o + a_Lq c s o m) - a_Gd c s m o| + |f| * (a_Eq c s m + a_Eq c s o) -/ constructor <;> linarith only [a.1, a.2, b.1, b.2, this.1, this.2]
  --> ⊢ a_one c s m o ^ 8 ≤ ∑ m ∈ range (a_cn c), ∑ o ∈ range (a_cn c), a_one c s m o ^ 8 + ↑(a_vio c s)
  · exact le_add_of_le_of_nonneg ((le_rsum (fun o => a_one c s m o ^ 8) (fun _ => ev _) ho).trans
      (le_rsum (fun m => ∑ o ∈ range (a_cn c), a_one c s m o ^ 8) (fun _ => sum_nonneg fun _ _ => ev _) hm)) (Nat.cast_nonneg _)

theorem a_gram (h : FA.Facts) : ∀ p < a_n, ∀ q < a_n, ∀ r < a_n, ∀ s < a_n, ∃ v,
    HasI (fun y => rho 2 (y 0) (y 1) * (pc a_M (a_Z · · p q) a_f y * pc a_M (a_Z · · r s) a_f y)) v ∧ |v - a_G p q r s| ≤ 2 * a_eps := by
  have ok := a_R4_ok h
  --> ok : ∀ a < a_M, ∀ b < a_M, ∀ c < a_M, ∀ d < a_M, HasI (fun y => rho 2 (y 0) (y 1) * (pp a_chi a b y * pp a_chi c d y)) (a_R4 a b c d)
  obtain ⟨hA, -, hC, -, -, hcol, hZ, hid, -, ⟨-, ax⟩, hpar, hpl, hcov, ⟨he, her⟩, -⟩ := h
  --> hA : ∀ a < a_M, 0 < a_ex a ∧ a_cm a < a_nc ∧ (∀ x < a_nax, a_l a x % 2 = a_par (a_cm a) x) ∧ ∀ i < a_M, a_cm i = a_cm a ∨ a_U i a = 0
  --> hC : ∀ c < a_nc, (∀ j < a_Cnt c, a_Mem c j < a_M) ∧ ∀ a < a_M, a_cm a ≠ c ∨ (∑ j ∈ range (a_Cnt c), if a_Mem c j = a then 1 else 0) = 1
  --> hcol : ∀ p < a_n, ∀ q < a_n, a_cc p q < a_nc ∧ a_col p q < a_cn (a_cc p q) ∧ a_cp (a_cc p q) (a_col p q) = max p q ∧ a_cq (a_cc p q) (a_col p q) = min p q
  --> hZ : ∀ c < a_nc, ∀ m < a_cn c, ∀ a < a_M, ∀ b < a_M, a_cm b = a_xo (a_cm a) c ∨ a_Z a b (a_cp c m) (a_cq c m) = 0
  --> hid : ∀ a < a_M, ∀ b < a_M, a_ds (a_id a b) < a_ns ∧ a_ps (a_ds (a_id a b)) = a_ex a + a_ex b ∧ ∀ x < 3, a_dl (a_id a b) x = a_l a x + a_l b x
  --> ax : a_nax = 2 ∨ a_nax = 3 ∧ wp 2 = wm 2
  --> hpar : ∀ c < a_nc, ∀ d < a_nc, ∀ a < a_nc, ∀ b < a_nc, c = d ∨ 0 < ∑ x ∈ range a_nax, (a_par a x + a_par (a_xo a c) x + a_par b x + a_par (a_xo b d) x) % 2
  --> hpl : ∀ c < a_nc, ∀ i < a_np c, a_pa c i < a_M ∧ a_pb c i < a_M ∧ a_cm (a_pb c i) = a_xo (a_cm (a_pa c i)) c ∧ a_cm (a_pa c i) = a_xo (a_cm (a_pb c i)) c
  --> hcov : ∀ c < a_nc, ∀ a < a_M, ∀ b < a_M, a_cm b ≠ a_xo (a_cm a) c ∨ ∑ i ∈ range (a_np c), ((if a_pa c i = a ∧ a_pb c i = b then a_pw c i else 0) + if a_pb c i = a ∧ a_pa c i = b then a_pw c i else 0) = 2
  --> he : 0 ≤ a_eps
  --> her : a_errs ≤ a_eps ^ 8 ∧ a_eps ^ 8 < 1 ∧ ∀ c < a_nc, ∀ s < 2, ∀ m < a_cn c, 0 < a_zs c s m
  have hU a (ha : a < a_M) i (hi : i < a_M) (e : a_cm i ≠ a_cm a) := ((hA a ha).2.2.2 i hi).resolve_left e
  --> hU : ∀ a < a_M, ∀ i < a_M, a_cm i ≠ a_cm a → a_U i a = 0
  have flip p q a b : a_WW q p a b = a_WW p q b a := by
    simp only [a_WW, mul_sum]; perm [1, 0]; sums; simp only [a_Z]; /-> x✝² : x✝³ ∈ range a_M;  x✝ : x✝¹ ∈ range a_M  ⊢ a_U x✝¹ b * (a_U x✝³ a * (a_Y x✝³ x✝¹ q p + a_Y x✝¹ x✝³ p q)) = a_U x✝³ a * (a_U x✝¹ b * (a_Y x✝¹ x✝³ p q + a_Y x✝³ x✝¹ q p)) -/ ring
  have supp c (hc : c < a_nc) m (hm : m < a_cn c) : ∀ a < a_M, ∀ b < a_M, a_cm b ≠ a_xo (a_cm a) c → a_WW (a_cp c m) (a_cq c m) a b = 0 := fun a ha b hb e => by
    --> c : ℕ;  hc : c < a_nc;  m : ℕ;  hm : m < a_cn c;  a : ℕ;  ha : a < a_M;  b : ℕ;  hb : b < a_M
    --> e : a_cm b ≠ a_xo (a_cm a) c  ⊢ a_WW (a_cp c m) (a_cq c m) a b = 0
    simp only [a_WW, mul_sum]
    --> ⊢ ∑ x ∈ range a_M, ∑ i ∈ range a_M, a_U x b * (a_U i a * a_Z i x (a_cp c m) (a_cq c m)) = 0
    refine sum_eq_zero fun j hj => sum_eq_zero fun i hi => ?_
    --> j : ℕ;  hj : j ∈ range a_M;  i : ℕ;  hi : i ∈ range a_M
    --> ⊢ a_U j b * (a_U i a * a_Z i j (a_cp c m) (a_cq c m)) = 0
    rw [mem_range] at hi hj
    --> hj : j < a_M;  hi : i < a_M
    rcases (hA a ha).2.2.2 i hi with x | x; swap; /-> x : a_U i a = 0 -/ simp [x]
    --> x : a_cm i = a_cm a
    rcases (hA b hb).2.2.2 j hj with y | y; swap; /-> y : a_U j b = 0 -/ simp [y]
    --> y : a_cm j = a_cm b
    simp [(hZ c hc m hm i hi j hj).resolve_left (by rwa [x, y])]
  have ps c (hc : c < a_nc) := @psum a_M (a_np c) (a_pa c) (a_pb c) (a_pw c) (fun a b => a_cm b = a_xo (a_cm a) c) (fun i hi => ⟨(hpl c hc i hi).1, (hpl c hc i hi).2.1⟩) (hcov c hc)
  --> ps : ∀ c < a_nc, ∀ {W : ℕ → ℕ → ℝ}, (∀ a < a_M, ∀ b < a_M, ¬a_cm b = a_xo (a_cm a) c → W a b = 0) → ∀ (F : ℕ → ℕ → ℝ), S2 a_M W F = ∑ i ∈ range (a_np c), ↑(a_pw c i) / 2 * (W (a_pa c i) (a_pb c i) * F (a_pa c i) (a_pb c i) + W (a_pb c i) (a_pa c i) * F (a_pb c i) (a_pa c i))
  have sym c (hc : c < a_nc) a (ha : a < a_M) b (hb : b < a_M) (e : a_cm b = a_xo (a_cm a) c) : a_cm a = a_xo (a_cm b) c := by
    obtain ⟨i, hi, z⟩ := exists_ne_zero_of_sum_ne_zero (((hcov c hc a ha b hb).resolve_left (not_not.2 e)).trans_ne two_ne_zero)
    --> i : ℕ;  hi : i ∈ range (a_np c)
    --> z : ((if a_pa c i = a ∧ a_pb c i = b then a_pw c i else 0) + if a_pb c i = a ∧ a_pa c i = b then a_pw c i else 0) ≠ 0
    obtain ⟨-, -, x, y⟩ := hpl c hc i (mem_range.1 hi)
    --> x : a_cm (a_pb c i) = a_xo (a_cm (a_pa c i)) c;  y : a_cm (a_pa c i) = a_xo (a_cm (a_pb c i)) c
    split_ifs at z with u v v
    --> u : a_pa c i = a ∧ a_pb c i = b;  v : a_pb c i = a ∧ a_pa c i = b;  z : a_pw c i + a_pw c i ≠ 0
    · rwa [u.1, u.2] at y
    --> u : a_pa c i = a ∧ a_pb c i = b;  v : ¬(a_pb c i = a ∧ a_pa c i = b);  z : a_pw c i + 0 ≠ 0
    · rwa [u.1, u.2] at y
    --> u : ¬(a_pa c i = a ∧ a_pb c i = b);  v : a_pb c i = a ∧ a_pa c i = b;  z : 0 + a_pw c i ≠ 0
    · rwa [v.1, v.2] at x
    --> u : ¬(a_pa c i = a ∧ a_pb c i = b);  v : ¬(a_pb c i = a ∧ a_pa c i = b);  z : 0 + 0 ≠ 0
    · exact (z rfl).elim
  have val c m (hm : m < a_cn c) a (ha : a < a_M) b (hb : b < a_M) (e : a_cm b = a_xo (a_cm a) c) : a_WW (a_cp c m) (a_cq c m) a b = a_W c m a b := by
    obtain ⟨a1, a2⟩ := hC _ (hA a ha).2.1; obtain ⟨b1, b2⟩ := hC _ (hA b hb).2.1
    --> a1 : ∀ j < a_Cnt (a_cm a), a_Mem (a_cm a) j < a_M
    --> a2 : ∀ a_1 < a_M, a_cm a_1 ≠ a_cm a ∨ (∑ j ∈ range (a_Cnt (a_cm a)), if a_Mem (a_cm a) j = a_1 then 1 else 0) = 1
    --> b1 : ∀ j < a_Cnt (a_cm b), a_Mem (a_cm b) j < a_M
    --> b2 : ∀ a < a_M, a_cm a ≠ a_cm b ∨ (∑ j ∈ range (a_Cnt (a_cm b)), if a_Mem (a_cm b) j = a then 1 else 0) = 1
    rw [a_WW, csum b1 b2 _ fun j hj e => by simp [hU b hb j hj e]]
    --> ⊢ ∑ j ∈ range (a_Cnt (a_cm b)), a_U (a_Mem (a_cm b) j) b * ∑ i ∈ range a_M, a_U i a * a_Z i (a_Mem (a_cm b) j) (a_cp c m) (a_cq c m) = a_W c m a b
    refine rsum fun j hj => congrArg _ ?_
    --> j : ℕ;  hj : j < a_Cnt (a_cm b)
    --> ⊢ ∑ i ∈ range a_M, a_U i a * a_Z i (a_Mem (a_cm b) j) (a_cp c m) (a_cq c m) = a_ZH c m a j
    rw [a_ZH, if_pos ⟨hm, e ▸ hj⟩, ← csum a1 a2 (fun i => a_U i a * a_ZT c m i j) fun j hj e => by simp [hU a ha j hj e]]
    --> ⊢ … = ∑ a_1 ∈ range a_M, a_U a_1 a * a_ZT c m a_1 j
    refine rsum fun i hi => ?_
    --> i : ℕ;  hi : i < a_M
    --> ⊢ a_U i a * a_Z i (a_Mem (a_cm b) j) (a_cp c m) (a_cq c m) = a_U i a * a_ZT c m i j
    rcases (hA a ha).2.2.2 i hi with x | x
    --> x : a_cm i = a_cm a
    · rw [a_ZT, if_pos hm, x, e]
    --> x : a_U i a = 0
    · simp [x]
  have col p (hp : p < a_n) q (hq : q < a_n) : ∃ c < a_nc, ∃ m < a_cn c, a_cc p q = c ∧ a_col p q = m ∧
      (∀ a < a_M, ∀ b < a_M, a_cm b ≠ a_xo (a_cm a) c → a_WW p q a b = 0) ∧ ∀ i < a_np c,
      a_zz c 0 m i = a_pw c i * (a_WW p q (a_pa c i) (a_pb c i) + a_WW p q (a_pb c i) (a_pa c i)) ∧
      a_sg p q * a_zz c 1 m i = a_pw c i * (a_WW p q (a_pa c i) (a_pb c i) - a_WW p q (a_pb c i) (a_pa c i)) := by
    obtain ⟨hc, hm, e1, e2⟩ := hcol p hp q hq
    --> hc : a_cc p q < a_nc;  hm : a_col p q < a_cn (a_cc p q);  e1 : a_cp (a_cc p q) (a_col p q) = max p q
    --> e2 : a_cq (a_cc p q) (a_col p q) = min p q
    refine ⟨_, hc, _, hm, rfl, rfl, ?_⟩
    have s := supp _ hc _ hm; have v := val _ _ hm
    --> s : ∀ a < a_M, ∀ b < a_M, a_cm b ≠ a_xo (a_cm a) (a_cc p q) → a_WW (a_cp (a_cc p q) (a_col p q)) (a_cq (a_cc p q) (a_col p q)) a b = 0
    --> v : ∀ a < a_M, ∀ b < a_M, a_cm b = a_xo (a_cm a) (a_cc p q) → a_WW (a_cp (a_cc p q) (a_col p q)) (a_cq (a_cc p q) (a_col p q)) a b = a_W (a_cc p q) (a_col p q) a b
    --> ⊢ (long)
    rw [e1, e2] at s v
    --> s : ∀ a < a_M, ∀ b < a_M, a_cm b ≠ a_xo (a_cm a) (a_cc p q) → a_WW (max p q) (min p q) a b = 0
    --> v : ∀ a < a_M, ∀ b < a_M, a_cm b = a_xo (a_cm a) (a_cc p q) → a_WW (max p q) (min p q) a b = a_W (a_cc p q) (a_col p q) a b
    --> ⊢ (long)
    by_cases l : q ≤ p
    --> l : q ≤ p  ⊢ (long)
    · rw [max_eq_left l, min_eq_right l] at s v
      --> s : ∀ a < a_M, ∀ b < a_M, a_cm b ≠ a_xo (a_cm a) (a_cc p q) → a_WW p q a b = 0
      --> v : ∀ a < a_M, ∀ b < a_M, a_cm b = a_xo (a_cm a) (a_cc p q) → a_WW p q a b = a_W (a_cc p q) (a_col p q) a b
      --> ⊢ (long)
      refine ⟨s, fun i hi => ?_⟩
      --> i : ℕ;  hi : i < a_np (a_cc p q)
      --> ⊢ a_zz (a_cc p q) 0 (a_col p q) i = ↑(a_pw (a_cc p q) i) * (a_WW p q (a_pa (a_cc p q) i) (a_pb (a_cc p q) i) + a_WW p q (a_pb (a_cc p q) i) (a_pa (a_cc p q) i)) ∧ a_sg p q * a_zz (a_cc p q) 1 (a_col p q) i = ↑(a_pw (a_cc p q) i) * (a_WW p q (a_pa (a_cc p q) i) (a_pb (a_cc p q) i) - a_WW p q (a_pb (a_cc p q) i) (a_pa (a_cc p q) i))
      obtain ⟨a, b, x, y⟩ := hpl _ hc i hi
      --> a : a_pa (a_cc p q) i < a_M;  b : a_pb (a_cc p q) i < a_M
      --> x : a_cm (a_pb (a_cc p q) i) = a_xo (a_cm (a_pa (a_cc p q) i)) (a_cc p q)
      --> y : a_cm (a_pa (a_cc p q) i) = a_xo (a_cm (a_pb (a_cc p q) i)) (a_cc p q)
      rw [v _ a _ b x, v _ b _ a y]; /-> ⊢ a_zz (a_cc p q) 0 (a_col p q) i = ↑(a_pw (a_cc p q) i) * (a_W (a_cc p q) (a_col p q) (a_pa (a_cc p q) i) (a_pb (a_cc p q) i) + a_W (a_cc p q) (a_col p q) (a_pb (a_cc p q) i) (a_pa (a_cc p q) i)) ∧ … = ↑(a_pw (a_cc p q) i) * (a_W (a_cc p q) (a_col p q) (a_pa (a_cc p q) i) (a_pb (a_cc p q) i) - a_W (a_cc p q) (a_col p q) (a_pb (a_cc p q) i) (a_pa (a_cc p q) i)) -/ simp [a_zz, a_sg, l, sub_eq_add_neg]
    --> l : ¬q ≤ p  ⊢ (long)
    · rw [max_eq_right (by omega), min_eq_left (by omega)] at s v
      --> s : ∀ a < a_M, ∀ b < a_M, a_cm b ≠ a_xo (a_cm a) (a_cc p q) → a_WW q p a b = 0
      --> v : ∀ a < a_M, ∀ b < a_M, a_cm b = a_xo (a_cm a) (a_cc p q) → a_WW q p a b = a_W (a_cc p q) (a_col p q) a b
      --> ⊢ (long)
      simp only [flip q p]
      refine ⟨fun a ha b hb e => s b hb a ha fun x => e (sym _ hc b hb a ha x), fun i hi => ?_⟩
      --> i : ℕ;  hi : i < a_np (a_cc p q)
      --> ⊢ a_zz (a_cc p q) 0 (a_col p q) i = ↑(a_pw (a_cc p q) i) * (a_WW q p (a_pb (a_cc p q) i) (a_pa (a_cc p q) i) + a_WW q p (a_pa (a_cc p q) i) (a_pb (a_cc p q) i)) ∧ a_sg p q * a_zz (a_cc p q) 1 (a_col p q) i = ↑(a_pw (a_cc p q) i) * (a_WW q p (a_pb (a_cc p q) i) (a_pa (a_cc p q) i) - a_WW q p (a_pa (a_cc p q) i) (a_pb (a_cc p q) i))
      obtain ⟨a, b, x, y⟩ := hpl _ hc i hi
      --> a : a_pa (a_cc p q) i < a_M;  b : a_pb (a_cc p q) i < a_M
      --> x : a_cm (a_pb (a_cc p q) i) = a_xo (a_cm (a_pa (a_cc p q) i)) (a_cc p q)
      --> y : a_cm (a_pa (a_cc p q) i) = a_xo (a_cm (a_pb (a_cc p q) i)) (a_cc p q)
      rw [v _ a _ b x, v _ b _ a y]; simp only [a_zz, a_sg, l, if_true, if_false, one_ne_zero]; constructor <;> ring
  have r1 a ha b hb c hc d hd : a_R4 a b c d = a_R4 c d a b := (ok a ha b hb c hc d hd).2.symm.trans ((ok c hc d hd a ha b hb).congr (fun y => by ring) rfl).2
  have r2 a ha b hb c hc d hd : a_R4 b a d c = a_R4 a b c d := (ok b hb a ha d hd c hc).2.symm.trans
    (((((ok a ha b hb c hc d hd).comp (volume_preserving_finTwoArrow Space).symm).comp (e := Prod.swap) Measure.measurePreserving_swap).comp
      (volume_preserving_finTwoArrow Space)).congr (fun y => by simp [pp, rho_symm _ (y 1)]; left; ring) rfl).2
  intro p hp q hq r hr s hs
  --> p : ℕ;  hp : p < a_n;  q : ℕ;  hq : q < a_n;  r : ℕ;  hr : r < a_n;  s : ℕ;  hs : s < a_n
  refine ⟨_, by unfold a_f; rw [pc_lc, pc_lc]; exact hasI_S2 (F := pp a_chi) (a_WW p q) (a_WW r s) ok, ?_⟩
  --> ⊢ |(S2 a_M (a_WW p q) fun a b => S2 a_M (a_WW r s) (a_R4 a b)) - a_G p q r s| ≤ 2 * a_eps
  obtain ⟨c, hc, m, hm, e1, e2, s1, v1⟩ := col p hp q hq
  --> c : ℕ;  hc : c < a_nc;  m : ℕ;  hm : m < a_cn c;  e1 : a_cc p q = c;  e2 : a_col p q = m
  --> s1 : ∀ a < a_M, ∀ b < a_M, a_cm b ≠ a_xo (a_cm a) c → a_WW p q a b = 0
  --> v1 : ∀ i < a_np c, a_zz c 0 m i = ↑(a_pw c i) * (a_WW p q (a_pa c i) (a_pb c i) + a_WW p q (a_pb c i) (a_pa c i)) ∧ a_sg p q * a_zz c 1 m i = ↑(a_pw c i) * (a_WW p q (a_pa c i) (a_pb c i) - a_WW p q (a_pb c i) (a_pa c i))
  obtain ⟨d, hd, o, ho, e3, e4, s2, v2⟩ := col r hr s hs
  --> d : ℕ;  hd : d < a_nc;  o : ℕ;  ho : o < a_cn d;  e3 : a_cc r s = d;  e4 : a_col r s = o
  --> s2 : ∀ a < a_M, ∀ b < a_M, a_cm b ≠ a_xo (a_cm a) d → a_WW r s a b = 0
  --> v2 : ∀ i < a_np d, a_zz d 0 o i = ↑(a_pw d i) * (a_WW r s (a_pa d i) (a_pb d i) + a_WW r s (a_pb d i) (a_pa d i)) ∧ a_sg r s * a_zz d 1 o i = ↑(a_pw d i) * (a_WW r s (a_pa d i) (a_pb d i) - a_WW r s (a_pb d i) (a_pa d i))
  rw [a_G, e1, e2, e3, e4]
  --> ⊢ |… - if d = c then a_Gd c 0 m o + a_sg p q * a_sg r s * a_Gd c 1 m o else 0| ≤ 2 * a_eps
  split_ifs with e
  --> e : d = c  ⊢ |… - (a_Gd c 0 m o + a_sg p q * a_sg r s * a_Gd c 1 m o)| ≤ 2 * a_eps
  · subst e
    --> hc : d < a_nc;  hm : m < a_cn d;  e1 : a_cc p q = d
    --> s1 : ∀ a < a_M, ∀ b < a_M, a_cm b ≠ a_xo (a_cm a) d → a_WW p q a b = 0
    --> v1 : ∀ i < a_np d, a_zz d 0 m i = ↑(a_pw d i) * (a_WW p q (a_pa d i) (a_pb d i) + a_WW p q (a_pb d i) (a_pa d i)) ∧ a_sg p q * a_zz d 1 m i = ↑(a_pw d i) * (a_WW p q (a_pa d i) (a_pb d i) - a_WW p q (a_pb d i) (a_pa d i))
    --> ⊢ |… - (a_Gd d 0 m o + a_sg p q * a_sg r s * a_Gd d 1 m o)| ≤ 2 * a_eps
    have bd t (ht : t < 2) : |(∑ i ∈ range (a_np d), ∑ j ∈ range (a_np d), a_zz d t m i * a_rr d t i j * a_zz d t o j) / 8 - a_Gd d t m o| ≤ a_eps := by
      rw [tri_sum _ _ fun i hi j hj => by
        --> i : ℕ;  hi : i < a_np d;  j : ℕ;  hj : j < a_np d  ⊢ a_rr d t i j = a_rr d t j i
        obtain ⟨a, b, -⟩ := hpl d hd i hi; obtain ⟨x, y, -⟩ := hpl d hd j hj
        --> a : a_pa d i < a_M;  b : a_pb d i < a_M;  x : a_pa d j < a_M;  y : a_pb d j < a_M
        rw [a_rr, a_rr, r1 _ a _ b _ x _ y, r1 _ a _ b _ y _ x, r2 _ x _ y _ b _ a]]
      --> ⊢ |(∑ i ∈ range (a_np d), a_zz d t m i * (∑ j ∈ range i, (if j ≤ i then a_rr d t i j else 0) * a_zz d t o j + a_rr d t i i * a_zz d t o i / 2) + ∑ i ∈ range (a_np d), a_zz d t o i * (∑ j ∈ range i, (if j ≤ i then a_rr d t i j else 0) * a_zz d t m j + a_rr d t i i * a_zz d t m i / 2)) / 8 - a_Gd d t m o| ≤ a_eps
      exact a_close he her hd ht hm ho
    have : S2 a_M (a_WW p q) (fun a b => S2 a_M (a_WW r s) (a_R4 a b)) =
        (∑ i ∈ range (a_np d), ∑ j ∈ range (a_np d), a_zz d 0 m i * a_rr d 0 i j * a_zz d 0 o j) / 8 +
        a_sg p q * a_sg r s * ((∑ i ∈ range (a_np d), ∑ j ∈ range (a_np d), a_zz d 1 m i * a_rr d 1 i j * a_zz d 1 o j) / 8) := by
      simp only [ps d hd s1, ps d hd s2, mul_sum, sum_div, ← sum_add_distrib]
      refine rsum fun i hi => rsum fun j hj => ?_
      --> i : ℕ;  hi : i < a_np d;  j : ℕ;  hj : j < a_np d  ⊢ (long)
      obtain ⟨a, b, -⟩ := hpl d hd i hi; obtain ⟨x, y, -⟩ := hpl d hd j hj
      --> a : a_pa d i < a_M;  b : a_pb d i < a_M;  x : a_pa d j < a_M;  y : a_pb d j < a_M  ⊢ (long)
      rw [show ∀ a b c d e : ℝ, a * b * (c * d * e / 8) = (a * c) * (b * e) * d / 8 by intros; ring,
        (v1 i hi).1, (v1 i hi).2, (v2 j hj).1, (v2 j hj).2, r2 _ a _ b _ x _ y, r2 _ a _ b _ y _ x]
      simp only [a_rr, if_true, one_ne_zero, if_false]; ring
    rw [this]
    --> ⊢ |(∑ i ∈ range (a_np d), ∑ j ∈ range (a_np d), a_zz d 0 m i * a_rr d 0 i j * a_zz d 0 o j) / 8 + a_sg p q * a_sg r s * ((∑ i ∈ range (a_np d), ∑ j ∈ range (a_np d), a_zz d 1 m i * a_rr d 1 i j * a_zz d 1 o j) / 8) - …| ≤ 2 * a_eps
    have a := abs_le.1 (bd 0 two_pos); have b := abs_le.1 (bd 1 one_lt_two)
    --> a : -a_eps ≤ (∑ i ∈ range (a_np d), ∑ j ∈ range (a_np d), a_zz d 0 m i * a_rr d 0 i j * a_zz d 0 o j) / 8 - a_Gd d 0 m o ∧ (∑ i ∈ range (a_np d), ∑ j ∈ range (a_np d), a_zz d 0 m i * a_rr d 0 i j * a_zz d 0 o j) / 8 - a_Gd d 0 m o ≤ a_eps
    --> b : -a_eps ≤ (∑ i ∈ range (a_np d), ∑ j ∈ range (a_np d), a_zz d 1 m i * a_rr d 1 i j * a_zz d 1 o j) / 8 - a_Gd d 1 m o ∧ (∑ i ∈ range (a_np d), ∑ j ∈ range (a_np d), a_zz d 1 m i * a_rr d 1 i j * a_zz d 1 o j) / 8 - a_Gd d 1 m o ≤ a_eps
    unfold a_sg; /-> ⊢ |… + ((if q ≤ p then 1 else -1) * if s ≤ r then 1 else -1) * … - (a_Gd d 0 m o + ((if q ≤ p then 1 else -1) * if s ≤ r then 1 else -1) * a_Gd d 1 m o)| ≤ 2 * a_eps -/ split_ifs <;> rw [abs_le] <;> constructor <;> linarith [a.1, a.2, b.1, b.2]
  --> e : ¬d = c  ⊢ |(S2 a_M (a_WW p q) fun a b => S2 a_M (a_WW r s) (a_R4 a b)) - 0| ≤ 2 * a_eps
  · rw [S2_zero]; /-> ⊢ |0 - 0| ≤ 2 * a_eps -/ simpa using he
    --> ⊢ ∀ a < a_M, ∀ b < a_M, a_WW p q a b = 0 ∨ S2 a_M (a_WW r s) (a_R4 a b) = 0
    refine fun a ha b hb => or_iff_not_imp_left.2 fun x => S2_zero fun a' ha' b' hb' => or_iff_not_imp_left.2 fun y => if_neg ?_
    --> a : ℕ;  ha : a < a_M;  b : ℕ;  hb : b < a_M;  x : ¬a_WW p q a b = 0;  a' : ℕ;  ha' : a' < a_M;  b' : ℕ
    --> hb' : b' < a_M;  y : ¬a_WW r s a' b' = 0
    --> ⊢ ¬∑ x ∈ range a_nax, (a_dl (a_id a a') x + a_dl (a_id b b') x) % 2 = 0
    have x := not_not.1 (mt (s1 a ha b hb) x); have y := not_not.1 (mt (s2 a' ha' b' hb') y)
    --> x : a_cm b = a_xo (a_cm a) c;  y : a_cm b' = a_xo (a_cm a') d
    have := (hpar c hc d hd _ (hA a ha).2.1 _ (hA a' ha').2.1).resolve_left (Ne.symm e)
    --> this : 0 < ∑ x ∈ range a_nax, (a_par (a_cm a) x + a_par (a_xo (a_cm a) c) x + a_par (a_cm a') x + a_par (a_xo (a_cm a') d) x) % 2
    rw [← x, ← y] at this
    --> this : 0 < ∑ x ∈ range a_nax, (a_par (a_cm a) x + a_par (a_cm b) x + a_par (a_cm a') x + a_par (a_cm b') x) % 2
    refine (this.trans_eq (sum_congr rfl fun k hk => ?_)).ne'
    --> k : ℕ;  hk : k ∈ range a_nax
    --> ⊢ (a_par (a_cm a) k + a_par (a_cm b) k + a_par (a_cm a') k + a_par (a_cm b') k) % 2 = (a_dl (a_id a a') k + a_dl (a_id b b') k) % 2
    have hk := mem_range.1 hk
    --> hk : k < a_nax
    have k3 : k < 3 := by omega
    rw [(hid a ha a' ha').2.2 k k3, (hid b hb b' hb').2.2 k k3, ← (hA a ha).2.2.1 k hk, ← (hA b hb).2.2.1 k hk, ← (hA a' ha').2.2.1 k hk, ← (hA b' hb').2.2.1 k hk]
    --> ⊢ (a_l a k % 2 + a_l b k % 2 + a_l a' k % 2 + a_l b' k % 2) % 2 = (a_l a k + a_l a' k + (a_l b k + a_l b' k)) % 2
    clear * -; omega

theorem a_frag (h : FA.Facts) (hk : Ker.Facts) {ψ : WF} (hψ : St ψ) {dh : ℕ → ℕ → ℝ} {dc : ℝ}
    (hd : ∀ m : SO, 0 ≤ S4 a_n a_V (mD m) + S2 a_n dh (mg m) + dc) :
    0 ≤ (∫ x, pairs (fun x y => 1 / rho 2 x y) x * ψ x ^ 2) +
      S2 a_M (fun a b => a_H1 a b + if a < a_n ∧ b < a_n then dh a b else 0) (gam ψ a_f) + (a_c1 + dc) := by
  have le : a_n ≤ a_M := Nat.le_add_right ..
  obtain ⟨m, e1, e2⟩ := exists_so hψ (a_f_r h) (psd_congr h.2.2.2.2.1 fun i _ j _ => by
    --> i : ℕ;  x✝¹ : i < a_M;  j : ℕ;  x✝ : j < a_M
    --> ⊢ kd i j - ∑ a ∈ range a_M, a_U i a * a_SU j a = dl i j - ip (a_f i) (a_f j)
    rw [a_f, a_f, ip_lc_lc (a_chi_r h) (a_chi_r h)]
    --> ⊢ … = dl i j - ∑ a ∈ range a_M, a_U i a * ∑ b ∈ range a_M, a_U j b * ip (a_chi a) (a_chi b)
    exact congrArg _ (rsum fun a ha => congrArg _ (rsum fun b hb => congrArg _ (ip_gto (add_pos (h.1 a ha).1 (h.1 b hb).1) ..).symm)))
  --> m : SO;  e1 : ∀ p < a_M, ∀ q < a_M, mg m p q = gam ψ a_f p q
  --> e2 : ∀ p < a_M, ∀ q < a_M, ∀ r < a_M, ∀ s < a_M, mD m p q r s = DD ψ a_f p q r s
  have b := bazley hψ le (a_f_r h) (rho_pos hk (a := 2) (by norm_num)) (rho_symm _) (rho_slow hk (by norm_num)) a_Z a_G
    (mul_nonneg two_pos.le h.2.2.2.2.2.2.2.2.2.2.2.2.2.1.1) (a_gram h)
  --> b : ∑ a ∈ range a_M, ∑ b ∈ range a_M, ∑ p ∈ range a_n, ∑ q ∈ range a_n, a_Z a b p q * DD ψ a_f a b p q - S4 a_n (fun p q r s => (a_G p q r s + 2 * a_eps * ↑a_n * ↑a_n * (dl p r * dl q s)) / 2) (DD ψ a_f) ≤ ∫ (x : Config 28), pairs (fun x y => 1 / rho 2 x y) x * ψ x ^ 2
  have x1 : ∑ a ∈ range a_M, ∑ b ∈ range a_M, ∑ p ∈ range a_n, ∑ q ∈ range a_n, a_Z a b p q * DD ψ a_f a b p q =
      2 * ∑ a ∈ range a_M, ∑ r ∈ range a_M, ∑ p ∈ range a_n, ∑ q ∈ range a_n, a_Y a r p q * mD m a r p q := by
    rw [rsum fun a ha => rsum fun b hb => rsum fun p hp => rsum fun q hq => congrArg _ (e2 a ha b hb p (hp.trans_le le) q (hq.trans_le le)).symm]
    --> ⊢ ∑ i ∈ range a_M, ∑ i_1 ∈ range a_M, ∑ i_2 ∈ range a_n, ∑ i_3 ∈ range a_n, a_Z i i_1 i_2 i_3 * mD m i i_1 i_2 i_3 = …
    simp only [a_Z, add_mul, sum_add_distrib, two_mul]
    refine congrArg _ ?_
    --> ⊢ ∑ x ∈ range a_M, ∑ x_1 ∈ range a_M, ∑ x_2 ∈ range a_n, ∑ x_3 ∈ range a_n, a_Y x_1 x x_3 x_2 * mD m x x_1 x_2 x_3 = ∑ x ∈ range a_M, ∑ x_1 ∈ range a_M, ∑ x_2 ∈ range a_n, ∑ x_3 ∈ range a_n, a_Y x x_1 x_2 x_3 * mD m x x_1 x_2 x_3
    perm [1, 0, 3, 2]; sums; /-> x✝⁷ : ℕ;  x✝⁶ : x✝⁷ ∈ range a_M;  x✝⁵ : ℕ;  x✝⁴ : x✝⁵ ∈ range a_M;  x✝³ : ℕ;  x✝² : x✝³ ∈ range a_n;  x✝¹ : ℕ;  x✝ : x✝¹ ∈ range a_n  ⊢ a_Y x✝⁷ x✝⁵ x✝³ x✝¹ * mD m x✝⁵ x✝⁷ x✝¹ x✝³ = a_Y x✝⁷ x✝⁵ x✝³ x✝¹ * mD m x✝⁷ x✝⁵ x✝³ x✝¹ -/ rw [mD_swap]
  have x2 V : S4 a_n V (DD ψ a_f) = S4 a_n V (mD m) := S4_congr fun p hp q hq r hr s hs => by
    --> V : ℕ → ℕ → ℕ → ℕ → ℝ;  p : ℕ;  hp : p < a_n;  q : ℕ;  hq : q < a_n;  r : ℕ;  hr : r < a_n;  s : ℕ
    --> hs : s < a_n  ⊢ V p q r s * DD ψ a_f p q r s = V p q r s * mD m p q r s
    rw [e2 p (by omega) q (by omega) r (by omega) s (by omega)]
  have x3 H : S2 a_M H (gam ψ a_f) = S2 a_M H (mg m) := S2_congr fun p hp q hq => by rw [e1 p hp q hq]
  have d := hd m
  --> d : 0 ≤ S4 a_n a_V (mD m) + S2 a_n dh (mg m) + dc
  unfold a_V at d
  --> d : 0 ≤ S4 a_n (fun p q r s => -1 * (a_TV p q r s + a_TA p q r s - 2 * a_PP p q r s + (a_G p q r s + 2 * a_eps * ↑a_n * ↑a_n * (kd p r * kd q s)) / 2)) (mD m) + S2 a_n dh (mg m) + dc
  rw [S4_mul, S4_add, kd_eq] at d
  --> d : 0 ≤ -1 * (S4 a_n (fun p q r s => …) (mD m) + S4 a_n (fun p q r s => (a_G p q r s + 2 * a_eps * ↑a_n * ↑a_n * (dl p r * dl q s)) / 2) (mD m)) + S2 a_n dh (mg m) + dc
  rw [x1, x2] at b
  --> b : 2 * ∑ a ∈ range a_M, ∑ r ∈ range a_M, ∑ p ∈ range a_n, ∑ q ∈ range a_n, a_Y a r p q * mD m a r p q - S4 a_n … (mD m) ≤ …
  rw [x3, S2_add, S2_cut le]
  --> ⊢ 0 ≤ … + (S2 a_M a_H1 (mg m) + S2 a_n dh (mg m)) + (a_c1 + dc)
  linarith [a_t2 h m]

end Z
end
end

-- Module FAD
def FAD.Facts : Prop :=
  (((0 : ℝ) ≤ (Numerics.«a_eta»)) ∧ (∀ «w» : ℕ, «w» < (4 : ℕ) → (∀ «p» : ℕ, «p» < (Numerics.«a_n») → (∀ «q» : ℕ, «q» < (Numerics.«a_n») → ((Numerics.«a_ix» «w» «p» «q») < (Numerics.«a_ym» «w»)))))) ∧
  (∀ «w» : ℕ, «w» < (4 : ℕ) → (Numerics.psd (Numerics.«a_ym» «w») fun «i» «j» : ℕ => (Numerics.«a_y» «w» «i» «j»))) ∧
  (Numerics.psd ((Numerics.«a_n») * (Numerics.«a_n»)) fun «i» «j» : ℕ => ((Numerics.«a_res» («i» / (Numerics.«a_n»)) («i» % (Numerics.«a_n»)) («j» / (Numerics.«a_n»)) («j» % (Numerics.«a_n»))) + (Numerics.«a_res» («i» % (Numerics.«a_n»)) («i» / (Numerics.«a_n»)) («j» % (Numerics.«a_n»)) («j» / (Numerics.«a_n»))))) ∧
  True
section
noncomputable section
namespace Z
open Finset QM Real Numerics

theorem a_dqg (h : FAD.Facts) (m : SO) : 0 ≤ S4 a_n a_V (mD m) + S2 a_n a_dh (mg m) + a_dc := by
  obtain ⟨⟨e, i⟩, y, p, -⟩ := h
  --> e : 0 ≤ a_eta;  i : ∀ w < 4, ∀ p < a_n, ∀ q < a_n, a_ix w p q < a_ym w
  --> y : ∀ w < 4, psd (a_ym w) fun i j => a_y w i j
  --> p : psd (a_n * a_n) fun i j => a_res (i / a_n) (i % a_n) (j / a_n) (j % a_n) + a_res (i % a_n) (i / a_n) (j % a_n) (j / a_n)
  have k w (hw : w < 4) : P4 a_n (a_yt w) := P4.of (y w hw) (a_ix w) (a_sc w) (i w hw)
  have q : P4 a_n a_yq := psd_add (k 2 (by norm_num)) (k 3 (by norm_num))
  exact dqg m (V := a_V) a_sh e (k 0 (by norm_num)) (k 1 (by norm_num)) q p

end Z
end
end

-- Module Ons
section
noncomputable section
namespace Z
open Finset QM Real QM.Fock

def Gm (a b : ℝ) (P : Space) (c : ℝ) (Q : Space) : ℝ :=
  exp (-‖P - Q‖ ^ 2 / (1 / b + 1 / c - 1 / a)) * √(a / (b * c * (1 / b + 1 / c - 1 / a))) ^ 3
theorem Gm_comm (a b P c Q) : Gm a b P c Q = Gm a c Q b P := by rw [Gm, Gm, norm_sub_rev, add_comm (1 / b), mul_comm b]
theorem Gm_self {a b : ℝ} (ha : 0 < a) (hb : 0 < b) (x P) : Gm a a x b P = gs b P x := by
  rw [Gm, add_sub_cancel_left, show a / (a * b * (1 / b)) = 1 by field_simp, sqrt_one, one_pow, mul_one, gs]
  --> ⊢ rexp (-‖x - P‖ ^ 2 / (1 / b)) = rexp (-b * ‖x - P‖ ^ 2)
  congr 1; /-> ⊢ -‖x - P‖ ^ 2 / (1 / b) = -b * ‖x - P‖ ^ 2 -/ field_simp

theorem Gm_psd {a : ℝ} (ha : 0 < a) {ι : Type} [Fintype ι] (b q : ι → ℝ) (P : ι → Space) (h : ∀ i, 0 < b i ∧ b i < 2 * a) :
    0 ≤ ∑ i, ∑ j, q i * q j * Gm a (b i) (P i) (b j) (P j) := by
  have s i : 0 < 1 / b i - 1 / (2 * a) := sub_pos.2 (one_div_lt_one_div_of_lt (h i).1 (h i).2)
  have k := (posKernel_cloud_overlap P s).nonneg _ (fun i => q ((Fintype.equivFin ι).symm i) / √(b ((Fintype.equivFin ι).symm i)) ^ 3) (Fintype.equivFin ι).symm
  refine (mul_nonneg (pow_nonneg (sqrt_nonneg a) 3) k).trans_eq ?_
  rw [mul_sum]; refine Fintype.sum_equiv (Fintype.equivFin ι).symm _ _ fun i => ?_
  --> i : Fin (Fintype.card ι)  ⊢ (long)
  rw [mul_sum]; refine Fintype.sum_equiv (Fintype.equivFin ι).symm _ _ fun j => ?_
  --> j : Fin (Fintype.card ι)  ⊢ (long)
  generalize (Fintype.equivFin ι).symm i = i; generalize (Fintype.equivFin ι).symm j = j
  --> i j : ι
  --> ⊢ √a ^ 3 * (q i / √(b i) ^ 3 * (rexp (-‖P i - P j‖ ^ 2 / (1 / b i - 1 / (2 * a) + (1 / b j - 1 / (2 * a)))) / √(1 / b i - 1 / (2 * a) + (1 / b j - 1 / (2 * a))) ^ 3) * (q j / √(b j) ^ 3)) = …
  rw [Gm, show 1 / b i - 1 / (2 * a) + (1 / b j - 1 / (2 * a)) = 1 / b i + 1 / b j - 1 / a by ring, sqrt_div ha.le,
    sqrt_mul (mul_pos (h i).1 (h j).1).le, sqrt_mul (h i).1.le]
  --> ⊢ √a ^ 3 * (q i / √(b i) ^ 3 * (rexp (-‖P i - P j‖ ^ 2 / (1 / b i + 1 / b j - 1 / a)) / √(1 / b i + 1 / b j - 1 / a) ^ 3) * (q j / √(b j) ^ 3)) = q i * q j * (rexp (-‖P i - P j‖ ^ 2 / (1 / b i + 1 / b j - 1 / a)) * (√a / (√(b i) * √(b j) * √(1 / b i + 1 / b j - 1 / a))) ^ 3)
  ring

theorem ons {a c : ℝ} (ha : 0 < a) {n m : ℕ} {b : ℕ → ℝ} (hb : ∀ i < n, 0 < b i ∧ b i < 2 * a) (hc : ∀ z < m, 0 < c ∧ c < 2 * a)
    (P Q : ℕ → Space) (q r : ℕ → ℝ) (w : ℝ) (x : Config 28) :
    0 ≤ w ^ 2 * (2 * pairs (fun x y => exp (-a * ‖x - y‖ ^ 2)) x + (28 + ∑ i ∈ range n, ∑ j ∈ range n, q i * q j * Gm a (b i) (P i) (b j) (P j)) -
      2 * ∑ e, ∑ i ∈ range n, q i * gs (b i) (P i) (x e)) +
      2 * w * ∑ z ∈ range m, r z * (∑ e, gs c (Q z) (x e) - ∑ i ∈ range n, q i * Gm a (b i) (P i) c (Q z)) +
      ∑ z ∈ range m, ∑ y ∈ range m, r z * r y * Gm a c (Q z) c (Q y) := by
  refine (Gm_psd ha (ι := Fin 28 ⊕ Fin n ⊕ Fin m) (Sum.elim (fun _ => a) (Sum.elim (b ·) fun _ => c))
    (Sum.elim (fun _ => w) (Sum.elim (fun i => -w * q i) (r ·))) (Sum.elim x (Sum.elim (P ·) (Q ·)))
    (by rintro (i | i | i); exacts [⟨ha, by simp; linarith⟩, hb i i.2, hc i i.2])).trans_eq ?_
  --> ⊢ ∑ i, ∑ j, Sum.elim (fun x => w) (Sum.elim (fun i => -w * q ↑i) fun x => r ↑x) i * Sum.elim (fun x => w) (Sum.elim (fun i => -w * q ↑i) fun x => r ↑x) j * Gm a (Sum.elim (fun x => a) (Sum.elim (fun x => b ↑x) fun x => c) i) (Sum.elim x (Sum.elim (fun x => P ↑x) fun x => Q ↑x) i) (Sum.elim (fun x => a) (Sum.elim (fun x => b ↑x) fun x => c) j) (Sum.elim x (Sum.elim (fun x => P ↑x) fun x => Q ↑x) j) = …
  have e0 : ∑ i, ∑ j, gs a (x j) (x i) = 2 * pairs (fun x y => exp (-a * ‖x - y‖ ^ 2)) x + 28 := by
    have (i j : Fin 28) : gs a (x j) (x i) = (if j < i then gs a (x j) (x i) else 0) + (if i < j then gs a (x i) (x j) else 0) + if i = j then 1 else 0 := by
      rcases lt_trichotomy i j with l | rfl | l
      --> l : i < j
      · simp [l, l.not_gt, l.ne, gs, norm_sub_rev]
      --> ⊢ gs a (x i) (x i) = ((if i < i then gs a (x i) (x i) else 0) + if i < i then gs a (x i) (x i) else 0) + if i = i then 1 else 0
      · simp [gs]
      --> l : j < i
      · simp [l, l.not_gt, l.ne']
    rw [sum_congr rfl fun i _ => sum_congr rfl fun j _ => this i j]
    --> ⊢ ∑ i, ∑ j, (((if j < i then gs a (x j) (x i) else 0) + if i < j then gs a (x i) (x j) else 0) + if i = j then 1 else 0) = …
    simp only [sum_add_distrib]
    --> ⊢ (((∑ x_1, ∑ x_2, if x_2 < x_1 then gs a (x x_2) (x x_1) else 0) + ∑ x_1, ∑ x_2, if x_1 < x_2 then gs a (x x_1) (x x_2) else 0) + ∑ x, ∑ x_1, if x = x_1 then 1 else 0) = …
    rw [sum_comm (f := fun i j : Fin 28 => if i < j then _ else _), two_mul]
    --> ⊢ ((… + ∑ y, ∑ x_1, if x_1 < y then gs a (x x_1) (x y) else 0) + …) = … + pairs (fun x y => rexp (-a * ‖x - y‖ ^ 2)) x + 28
    refine congrArg₂ _ ?_ (by simp)
    --> ⊢ ((∑ x_1, ∑ x_2, if x_2 < x_1 then gs a (x x_2) (x x_1) else 0) + ∑ y, ∑ x_1, if x_1 < y then gs a (x x_1) (x y) else 0) = pairs (fun x y => rexp (-a * ‖x - y‖ ^ 2)) x + pairs (fun x y => rexp (-a * ‖x - y‖ ^ 2)) x
    simp only [← sum_filter, filter_gt_eq_Iio]; /-> ⊢ ∑ x_1, ∑ x_2 < x_1, gs a (x x_2) (x x_1) + ∑ x_1, ∑ x_2 < x_1, gs a (x x_2) (x x_1) = … -/ rfl
  have e1 e (i : Fin n) := Gm_self ha (hb i i.2).1 (x e) (P i)
  --> e1 : ∀ (e : Fin 28) (i : Fin n), Gm a a (x e) (b ↑i) (P ↑i) = gs (b ↑i) (P ↑i) (x e)
  have e2 e (i : Fin m) := Gm_self ha (hc i i.2).1 (x e) (Q i)
  --> e2 : ∀ (e : Fin 28) (i : Fin m), Gm a a (x e) c (Q ↑i) = gs c (Q ↑i) (x e)
  simp only [Fintype.sum_sum_type, Sum.elim_inl, Sum.elim_inr, sum_add_distrib, Gm_self ha ha, e1, e2,
    fun e i => (Gm_comm ..).trans (e1 e i), fun e i => (Gm_comm ..).trans (e2 e i), Gm_comm a c _ (b _), sum_range]
  rw [← add_assoc (2 * _), ← e0]
  simp only [mul_sub, mul_add, mul_sum, sum_sub_distrib]
  simp only [sum_comm (γ := Fin n) (α := Fin 28), sum_comm (γ := Fin m) (α := Fin 28), sum_comm (γ := Fin m) (α := Fin n)]
  rw [← sub_eq_zero]
  rw [show ∀ a b c d e f g h i A E B C F : ℝ, a + (b + c) + (d + (e + f) + (g + (h + i))) - (A + E - B + (C - F) + i) =
    (a - A) + (b + d + B) + (c + g - C) + (e - E) + (f + h + F) by intros; /-> ⊢ a✝ + (b✝ + c✝) + (d✝ + (e✝ + f✝) + (g✝ + (h✝ + i✝))) - (A✝ + E✝ - B✝ + (C✝ - F✝) + i✝) = a✝ - A✝ + (b✝ + d✝ + B✝) + (c✝ + g✝ - C✝) + (e✝ - E✝) + (f✝ + h✝ + F✝) -/ ring]
  have z {u v : ℝ} (a : u = 0) (b : v = 0) : u + v = 0 := by rw [a, b, add_zero]
  refine z (z (z (z ?_ ?_) ?_) ?_) ?_ <;> simp only [← sum_add_distrib, ← sum_sub_distrib] <;>
    exact sum_eq_zero fun _ _ => sum_eq_zero fun _ _ => by ring

variable {ψ : WF} {f g f' g' : Space → ℝ}
def EE (ψ : WF) (f g : Space → ℝ) (x : Config 28) : ℝ := ∑ s ∈ range 2, excite 14 s f g ψ x

theorem pauli_excite (h : Pauli 14 ψ) (s f g) : Pauli 14 (excite 14 s f g ψ) := fun i j ne sp x => by
  --> ⊢ excite 14 s f g ψ (x ∘ ⇑(Equiv.swap i j)) = -excite 14 s f g ψ x
  simp only [excite, ← sum_neg_distrib]
  --> ⊢ ∑ i_1 with spin 14 i_1 = s, f ((x ∘ ⇑(Equiv.swap i j)) i_1) * ∫ (y : Space), g y * ψ (Function.update (x ∘ ⇑(Equiv.swap i j)) i_1 y) = ∑ x_1 with spin 14 x_1 = s, -(f (x x_1) * ∫ (y : Space), g y * ψ (Function.update x x_1 y))
  refine sum_equiv (Equiv.swap i j) (fun k => ?_) fun k _ => ?_
  --> k : Fin 28  ⊢ k ∈ {i | spin 14 i = s} ↔ (Equiv.swap i j) k ∈ {i | spin 14 i = s}
  · simp only [mem_filter_univ, spin, Equiv.swap_apply_def]; /-> ⊢ k ∈ {i | (if ↑i < 14 then 0 else 1) = s} ↔ (if k = i then j else if k = j then i else k) ∈ {i | (if ↑i < 14 then 0 else 1) = s} -/ grind
  --> k : Fin 28;  x✝ : k ∈ {i | spin 14 i = s}
  --> ⊢ f ((x ∘ ⇑(Equiv.swap i j)) k) * ∫ (y : Space), g y * ψ (Function.update (x ∘ ⇑(Equiv.swap i j)) k y) = -(f (x ((Equiv.swap i j) k)) * ∫ (y : Space), g y * ψ (Function.update x ((Equiv.swap i j) k) y))
  · have (y : Space) : Function.update (x ∘ Equiv.swap i j) k y = Function.update x (Equiv.swap i j k) y ∘ Equiv.swap i j := by
      rw [Function.update_comp_equiv]; /-> ⊢ … = Function.update (x ∘ ⇑(Equiv.swap i j)) ((Equiv.symm (Equiv.swap i j)) ((Equiv.swap i j) k)) y -/ simp
    simp only [this, h i j ne sp, mul_neg, integral_neg, Function.comp]

theorem St.emb (h : St ψ) (hf : Rapid f) (hg : Rapid g) {φ : WF} (hφ : Rapid φ) :
    HasI (fun x => EE ψ f g x * φ x) (∑ s ∈ range 2, inner ℝ (destroy s g (embed 14 ψ)) (destroy s f (embed 14 φ))) := by
  simp only [EE, sum_mul]
  --> ⊢ HasI (fun x => ∑ i ∈ range 2, excite 14 i f g ψ x * φ x) …
  refine .sum fun s _ => ?_
  --> s : ℕ;  x✝ : s < 2
  --> ⊢ HasI (fun x => excite 14 s f g ψ x * φ x) (inner ℝ ((destroy s g) (embed 14 ψ)) ((destroy s f) (embed 14 φ)))
  have r : Rapid (excite 14 s f g ψ) := FockSpace.rapid_excite s hf hg h.test.rapid
  refine ⟨(r.mul_slow hφ.slow).integrable, ?_⟩
  --> ⊢ ∫ (x : Config 28), … x = inner ℝ ((destroy s g) (embed 14 ψ)) ((destroy s f) (embed 14 φ))
  rw [← inner_embed (pauli_excite h.pauli s f g) r hφ, ← create_destroy_embed s h.test.rapid hf hg, inner_create]

theorem St.EE2 (h : St ψ) (hf : Rapid f) (hg : Rapid g) (hf' : Rapid f') (hg' : Rapid g') :
    HasI (fun x => EE ψ f g x * EE ψ f' g' x) (Z.ip f f' * g1 ψ g g' + ∑ s ∈ range 2, ∑ t ∈ range 2, spinRdm₂ 14 ψ s t g f' f g') := by
  refine (HasI.sum (n := 2) fun t _ => h.emb hf hg (FockSpace.rapid_excite (up := 14) t hf' hg' h.test.rapid)).congr (fun x => (mul_sum ..).symm) ?_
  --> ⊢ ∑ i ∈ range 2, ∑ s ∈ range 2, inner ℝ ((destroy s g) (embed 14 ψ)) ((destroy s f) (embed 14 (excite 14 i f' g' ψ))) = Z.ip f f' * g1 ψ g g' + …
  have e s t : inner ℝ (destroy s g (embed 14 ψ)) (create t f' (destroy s f (destroy t g' (embed 14 ψ)))) = -spinRdm₂ 14 ψ s t g f' f g' := by
    rw [real_inner_comm, inner_create, destroy_destroy s t, inner_neg_left, real_inner_comm, inner_destroy₂ s t h.pauli h.test.rapid hg hf' hf hg']
  simp only [← create_destroy_embed _ h.test.rapid hf' hg', destroy_create _ _ _ hf hf', inner_sub_right, real_inner_smul_right, e]
  --> ⊢ ∑ x ∈ range 2, ∑ x_1 ∈ range 2, ((if x_1 = x then ∫ (y : Space), f y * f' y else 0) * inner ℝ ((destroy x_1 g) (embed 14 ψ)) ((destroy x g') (embed 14 ψ)) - -spinRdm₂ 14 ψ x_1 x g f' f g') = …
  simp [sum_range_succ, g1, inner_destroy₁ _ h.pauli h.test.rapid hg hg', Z.ip]; ring

theorem St.EE1 (h : St ψ) {v : Space → ℝ} (hv : Measurable v) (hb : ∀ y, |v y| ≤ 1) (c : ℝ) :
    ∃ S : (Space → ℝ) → (Space → ℝ) → ℝ, (∀ f g, S f g = S g f) ∧ ∀ f g, Rapid f → Rapid g →
    HasI (fun x => EE ψ f g x * ((∑ e, v (x e) - c) * ψ x)) (g1 ψ (fun y => v y * f y) g + S f g) := by
  refine ⟨fun f g => ∑ t ∈ range 2, ∑ s ∈ range 2, inner ℝ (destroy s g (embed 14 ψ)) (number t v (destroy s f (embed 14 ψ))) -
    c * ∑ s ∈ range 2, inner ℝ (destroy s g (embed 14 ψ)) (destroy s f (embed 14 ψ)), fun f g => ?_, fun f g hf hg => ?_⟩
  --> f g : Space → ℝ  ⊢ (long)
  · refine congrArg₂ _ ?_ (congrArg _ (rsum fun _ _ => real_inner_comm ..))
    --> ⊢ ∑ t ∈ range 2, ∑ s ∈ range 2, inner ℝ ((destroy s g) (embed 14 ψ)) ((number t v) ((destroy s f) (embed 14 ψ))) = ∑ t ∈ range 2, ∑ s ∈ range 2, inner ℝ ((destroy s f) (embed 14 ψ)) ((number t v) ((destroy s g) (embed 14 ψ)))
    sums; /-> x✝³ : ℕ;  x✝² : x✝³ ∈ range 2;  x✝¹ : ℕ;  x✝ : x✝¹ ∈ range 2  ⊢ inner ℝ ((destroy x✝¹ g) (embed 14 ψ)) ((number x✝³ v) ((destroy x✝¹ f) (embed 14 ψ))) = inner ℝ ((destroy x✝¹ f) (embed 14 ψ)) ((number x✝³ v) ((destroy x✝¹ g) (embed 14 ψ))) -/ rw [← inner_number _ _ _ hv hb, real_inner_comm]
  --> f g : Space → ℝ;  hf : Rapid f;  hg : Rapid g
  --> ⊢ HasI … (g1 ψ (fun y => v y * f y) g + (fun f g => ∑ t ∈ range 2, ∑ s ∈ range 2, inner ℝ ((destroy s g) (embed 14 ψ)) ((number t v) ((destroy s f) (embed 14 ψ))) - c * ∑ s ∈ range 2, inner ℝ ((destroy s g) (embed 14 ψ)) ((destroy s f) (embed 14 ψ))) f g)
  have sl : Slow v := .of_bounded hv 1 hb
  have r t : Rapid fun x : Config 28 => (∑ i with spin 14 i = t, v (x i)) * ψ x :=
    h.test.rapid.slow_mul (Slow.sum _ fun i _ => .of_bounded (by fun_prop) 1 fun x => hb _)
  refine ((HasI.sum (n := 2) fun t _ => h.emb hf hg (r t)).sub ((h.emb hf hg h.test.rapid).mul c)).congr (fun x => ?_) ?_
  --> x : Config 28
  --> ⊢ ∑ i ∈ range 2, EE ψ f g x * ((∑ i with spin 14 i = i, v (x i)) * ψ x) - c * (EE ψ f g x * ψ x) = …
  · rw [sum_by_spin 14 fun e => v (x e), ← mul_sum, ← sum_mul]; /-> ⊢ EE ψ f g x * ((∑ i ∈ range 2, ∑ i with spin 14 i = i, v (x i)) * ψ x) - c * (EE ψ f g x * ψ x) = EE ψ f g x * ((∑ s ∈ range 2, ∑ i with spin 14 i = s, v (x i) - c) * ψ x) -/ ring
  --> ⊢ ∑ i ∈ range 2, ∑ s ∈ range 2, inner ℝ ((destroy s g) (embed 14 ψ)) ((destroy s f) (embed 14 fun x => (∑ i with spin 14 i = i, v (x i)) * ψ x)) - … = g1 ψ (fun y => v y * f y) g + (fun f g => ∑ t ∈ range 2, ∑ s ∈ range 2, inner ℝ ((destroy s g) (embed 14 ψ)) ((number t v) ((destroy s f) (embed 14 ψ))) - c * ∑ s ∈ range 2, inner ℝ ((destroy s g) (embed 14 ψ)) ((destroy s f) (embed 14 ψ))) f g
  have e s t := (sub_eq_iff_eq_add.1 (number_destroy t s (embed 14 ψ) hf hv hb).symm)
  --> e : ∀ (s t : ℕ), (destroy s f) ((number t v) (embed 14 ψ)) = (number t v) ((destroy s f) (embed 14 ψ)) + if s = t then (destroy s fun y => v y * f y) (embed 14 ψ) else 0
  have e2 s := (real_inner_comm ..).trans (inner_destroy₁ s h.pauli h.test.rapid (hf.slow_mul sl) hg)
  --> e2 : ∀ (s : ℕ), inner ℝ ((destroy s g) (embed 14 ψ)) ((destroy s fun x => v x * f x) (embed 14 ψ)) = spinRdm₁ 14 ψ s (fun x => v x * f x) g
  simp only [← number_embed _ h.test.rapid hv hb, e, inner_add_right]
  --> ⊢ ∑ x ∈ range 2, ∑ x_1 ∈ range 2, (inner ℝ ((destroy x_1 g) (embed 14 ψ)) ((number x v) ((destroy x_1 f) (embed 14 ψ))) + inner ℝ ((destroy x_1 g) (embed 14 ψ)) (if x_1 = x then (destroy x_1 fun y => v y * f y) (embed 14 ψ) else 0)) - … = g1 ψ (fun y => v y * f y) g + (… - …)
  simp [sum_range_succ, g1, e2]; ring

theorem gs_mul (b : ℝ) (P Q M x : Space) (h : ∀ k, 2 * M k = P k + Q k) : gs b P x * gs b Q x = exp (-(b / 2) * ‖P - Q‖ ^ 2) * gs (2 * b) M x := by
  have h k : M k = (P k + Q k) / 2 := by linarith [h k]
  simp only [gs, ← exp_add, nsq, PiLp.sub_apply, h]; congr 1; ring

end Z
end
end

-- Module Mol
def Mol.Facts : Prop :=
  (((0 : ℝ) < (Numerics.«zb»)) ∧ (((0 : ℝ) < (Numerics.«kap2»)) ∧ (∀ «p» : ℕ, «p» < (Numerics.«m_n») → (∀ «a» : ℕ, «a» < ((Numerics.«nF») - (Numerics.«nT»)) → ((Numerics.«mU» «p» ((Numerics.«nT») + «a»)) = (0 : ℝ)))))) ∧
  (∀ «k» : ℕ, «k» < (Numerics.«nL») → ((∀ «i» : ℕ, «i» … (the rest restates the numerics in Lean)
section
noncomputable section
namespace Z
open Finset QM Real Numerics

def mf (p : ℕ) : Space → ℝ := lc nF (mU p) pg
def xi (z : ℕ) : Space → ℝ := gs zb (pt fun k => x1 (z1 z k))
def xf (z p : ℕ) (x : Space) : ℝ := xi z x * mf p x
def zeta (q : ℕ) : Space → ℝ := lc zn (fun _ => 1) fun z => lc m_n (Kzf z · q) (xf z)

theorem ptri_eq (r : Rad.Facts) {a b} (ha : a < nP) (hb : b < nP) {e : ℝ} (he : 0 ≤ e) (P : ℕ → ℝ) :
    HasI (fun x => gs e (pt P) x * (pg a x * pg b x)) (∏ k ∈ range 3, ptri a b k e (P k)) := by
  refine ⟨(((pg_t r a ha).rapid.mul_slow (pg_t r b hb).rapid.slow).slow_mul (gs_slow he _)).integrable, ?_⟩
  --> ⊢ ∫ (x : Space), (fun x => gs e (pt P) x * (pg a x * pg b x)) x = ∏ k ∈ range 3, ptri a b k e (P k)
  rw [gs_eq, pg, pg, gto_triple (add_pos_of_pos_of_nonneg (add_pos (pg_pos r a ha) (pg_pos r b hb)) he), prod_range]; /-> ⊢ ∏ k, qm_triple (rA (pr a)) ((cen (rC (pr a))).ofLp k) (lv (pl a) k) (rA (pr b)) ((cen (rC (pr b))).ofLp k) (lv (pl b) k) e ((pt P).ofLp k) (0 k) = ∏ i, ptri a b (↑i) e (P ↑i) -/ rfl

section
variable (r : Rad.Facts) (h : Mol.Facts)
include r
theorem mf_r (p) : Rapid (mf p) := lc_rapid (pg_r r nF_le)
include h
theorem xf_r (z p) : Rapid (xf z p) := (mf_r r p).slow_mul (gs_slow h.1.1.le _)
theorem zeta_r (q) : Rapid (zeta q) := lc_rapid fun _ _ => lc_rapid fun _ _ => xf_r r h ..
theorem mf_eq {p} (hp : p < m_n) : mf p = lc nT (mU p) pg := by
  funext x
  --> x : Space  ⊢ mf p x = lc nT (mU p) pg x
  rw [mf, lc, ← Nat.add_sub_cancel' r.2.2.2.2.2.2.2.1.1, sum_range_add, lc, add_eq_left]
  --> ⊢ ∑ x_1 ∈ range (nF - nT), mU p (nT + x_1) * pg (nT + x_1) x = 0
  exact sum_eq_zero fun a ha => by rw [h.1.2.2 p hp a (mem_range.1 ha), zero_mul]
theorem mS_eq {p q} (hp : p < m_n) (hq : q < m_n) : ip (mf p) (mf q) = mS p q := by
  rw [mf_eq r h hp, mf_eq r h hq, ip_lc_lc (pg_r r (nT_le r)) (pg_r r (nT_le r))]
  --> ⊢ ∑ a ∈ range nT, mU p a * ∑ b ∈ range nT, mU q b * ip (pg a) (pg b) = mS p q
  exact rsum fun a ha => congrArg _ (rsum fun b hb => congrArg _ (pov_eq r (ha.trans_le (nT_le r)) (hb.trans_le (nT_le r))))

theorem mY_eq {p q} (hp : p < m_n) (hq : q < m_n) : ip (fun x => zeta p x + mf (m_n + p) x) (fun x => zeta q x + mf (m_n + q) x) = mY p q := by
  have xr := xf_r r h; have zr := zeta_r r h; have mr := mf_r r; have me := @mf_eq r h; have le := nT_le r
  --> xr : ∀ (z p : ℕ), Rapid (xf z p);  zr : ∀ (q : ℕ), Rapid (zeta q);  mr : ∀ (p : ℕ), Rapid (mf p)
  --> me : ∀ {p : ℕ}, p < m_n → mf p = lc nT (mU p) pg;  le : nT ≤ nP
  obtain ⟨⟨b0, -⟩, -, hx, hk, -⟩ := h
  --> b0 : 0 < zb
  --> hx : ∀ z < zn, ∀ k < 3, ax1 (z1 z k) = k ∧ ∀ y < zn, ax2 (z2 (mid z y) k) = k ∧ 2 * x2 (z2 (mid z y) k) = x1 (z1 z k) + x1 (z1 y k)
  --> hk : ∀ q < m_n, plo q + plen q ≤ m_n ∧ ∀ p < m_n, kix p q = kix q p ∧ ksg p q + ksg q p = 0 ∧ (ksg p q = 0 ∨ (∑ j ∈ range (plen q), if plo q + j = p then 1 else 0) = 1)
  have iz q (hq : q < m_n) g (hg : Rapid g) : ip (zeta q) g = ∑ z ∈ range zn, ∑ j ∈ range (plen q), Kz q z (plo q + j) * ip (xf z (plo q + j)) g := by
    rw [zeta, ip_lc (fun _ _ => lc_rapid fun _ _ => xr ..) hg]
    --> ⊢ ∑ a ∈ range zn, 1 * ip (lc m_n (fun x => Kzf a x q) fun x => xf a x) g = …
    refine rsum fun z _ => ?_
    --> z : ℕ;  x✝ : z < zn  ⊢ 1 * ip (lc m_n (fun x => Kzf z x q) fun x => xf z x) g = …
    rw [ip_lc (fun _ _ => xr ..) hg]
    --> ⊢ 1 * ∑ a ∈ range m_n, Kzf z a q * ip (xf z a) g = …
    simpa [Kz] using cover (range m_n) (fun p => Kzf z p q * ip (xf z p) g) (plen q) 1 (plo q + ·) (fun _ => 1)
      (fun j hj => mem_range.2 (by have := (hk q hq).1; omega)) fun p hp n => ((hk q hq).2 p (mem_range.1 hp)).2.2.resolve_left fun e => n (by simp [Kzf, e])
  have lt q (hq : q < m_n) j (hj : j < plen q) : plo q + j < m_n := by have := (hk q hq).1; /-> this : plo q + plen q ≤ m_n -/ omega
  have zh p (hp : p < m_n) q : ip (zeta p) (mf (m_n + q)) = mZh p q := by
    rw [ip_comm, mf, ip_lc (pg_r r nF_le) (zr p)]
    --> ⊢ ∑ a ∈ range nF, mU (m_n + q) a * ip (pg a) (zeta p) = mZh p q
    refine rsum fun l hl => congrArg _ ?_
    --> l : ℕ;  hl : l < nF  ⊢ ip (pg l) (zeta p) = mZP p l
    rw [ip_comm, iz p hp _ (pg_r r nF_le l hl)]
    --> ⊢ ∑ z ∈ range zn, ∑ j ∈ range (plen p), Kz p z (plo p + j) * ip (xf z (plo p + j)) (pg l) = mZP p l
    refine rsum fun z hz => rsum fun j hj => congrArg _ ?_
    --> z : ℕ;  hz : z < zn;  j : ℕ;  hj : j < plen p  ⊢ ip (xf z (plo p + j)) (pg l) = mO l z (plo p + j)
    refine ((HasI.sum fun a ha => (ptri_eq r (ha.trans_le le) (hl.trans_le nF_le) b0.le fun k => x1 (z1 z k)).mul (mU (plo p + j) a)).congr (fun x => ?_)
      (rsum fun a _ => congrArg _ (prod_congr rfl fun k hk => by rw [mt1, (hx z hz k (mem_range.1 hk)).1]))).2
    --> x : Space
    --> ⊢ ∑ i ∈ range nT, mU (plo p + j) i * (gs zb (pt fun k => x1 (z1 z k)) x * (pg i x * pg l x)) = xf z (plo p + j) x * pg l x
    simp only [xf, me (lt p hp j hj), lc, xi, mul_sum, sum_mul]; sums; /-> x✝ : x✝¹ ∈ range nT  ⊢ mU (plo p + j) x✝¹ * (gs zb (pt fun k => x1 (z1 z k)) x * (pg x✝¹ x * pg l x)) = gs zb (pt fun k => x1 (z1 z k)) x * (mU (plo p + j) x✝¹ * pg x✝¹ x) * pg l x -/ ring
  have hh : ip (mf (m_n + p)) (mf (m_n + q)) = ∑ a ∈ range nF, mU (m_n + p) a * mSh q a := by
    rw [mf, mf, ip_lc_lc (pg_r r nF_le) (pg_r r nF_le)]
    --> ⊢ ∑ a ∈ range nF, mU (m_n + p) a * ∑ b ∈ range nF, mU (m_n + q) b * ip (pg a) (pg b) = …
    exact rsum fun a ha => congrArg _ (rsum fun b hb => congrArg _ (pov_eq r (ha.trans_le nF_le) (hb.trans_le nF_le)))
  have xx y (hy : y < zn) z (hz : z < zn) p (hp : p < m_n) q (hq : q < m_n) : ip (xf y p) (xf z q) = mpre y z * mG2 (mid y z) q p := by
    have t a (ha : a < nT) b (hb : b < nT) : HasI _ (mT2f (mid y z) a b) :=
      (ptri_eq r (ha.trans_le le) (hb.trans_le le) (mul_pos two_pos b0).le fun k => x2 (z2 (mid y z) k)).congr (fun _ => rfl)
        (prod_congr rfl fun k hk => by rw [mt2, ((hx y hy k (mem_range.1 hk)).2 z hz).1])
    --> t : ∀ a < nT, ∀ b < nT, HasI (fun x => gs (2 * zb) (pt fun k => x2 (z2 (mid y z) k)) x * (pg a x * pg b x)) (mT2f (mid y z) a b)
    refine (((HasI.sum fun a ha => HasI.sum fun b hb => (t a ha b hb).mul (mU p a * mU q b)).mul (mpre y z)).congr (fun x => ?_) (congrArg _ (Eq.trans (by sums; /-> x✝² : x✝³ ∈ range nT;  x✝ : x✝¹ ∈ range nT  ⊢ mU p x✝³ * mU q x✝¹ * mT2f (mid y z) x✝³ x✝¹ = mU p x✝³ * mT2f (mid y z) x✝³ x✝¹ * mU q x✝¹ -/ ring)
      (tri_sum nT (mT2f (mid y z)) (fun a ha b hb => (t a ha b hb).2.symm.trans ((t b hb a ha).congr (fun x => by ring) rfl).2) (mU p) (mU q))))).2
    --> x : Space
    --> ⊢ mpre y z * ∑ i ∈ range nT, ∑ i_1 ∈ range nT, mU p i * mU q i_1 * (gs (2 * zb) (pt fun k => x2 (z2 (mid y z) k)) x * (pg i x * pg i_1 x)) = xf y p x * xf z q x
    rw [xf, xf, mul_mul_mul_comm, xi, xi, gs_mul _ (pt fun k => x1 (z1 y k)) (pt fun k => x1 (z1 z k)) (pt fun k => x2 (z2 (mid y z) k)) x fun k => ((hx y hy k k.2).2 z hz).2, pt_dist, me hp, me hq, lc, lc, sum_mul_sum, mul_assoc]
    --> ⊢ … = rexp (-(zb / 2) * ∑ k ∈ range 3, (x1 (z1 y k) - x1 (z1 z k)) ^ 2) * (gs (2 * zb) (pt fun k => x2 (z2 (mid y z) k)) x * ∑ i ∈ range nT, ∑ j ∈ range nT, mU p i * pg i x * (mU q j * pg j x))
    refine congrArg _ ?_
    --> ⊢ ∑ i ∈ range nT, ∑ i_1 ∈ range nT, mU p i * mU q i_1 * (gs (2 * zb) (pt fun k => x2 (z2 (mid y z) k)) x * (pg i x * pg i_1 x)) = gs (2 * zb) (pt fun k => x2 (z2 (mid y z) k)) x * ∑ i ∈ range nT, ∑ j ∈ range nT, mU p i * pg i x * (mU q j * pg j x)
    simp only [mul_sum]; sums; /-> x✝² : x✝³ ∈ range nT;  x✝ : x✝¹ ∈ range nT  ⊢ mU p x✝³ * mU q x✝¹ * (… * (pg x✝³ x * pg x✝¹ x)) = … * (mU p x✝³ * pg x✝³ x * (mU q x✝¹ * pg x✝¹ x)) -/ ring
  have zz : ip (zeta p) (zeta q) = ∑ z ∈ range zn, ∑ j ∈ range (plen p), Kz p z (plo p + j) * mHf z (plo p + j) q := by
    rw [iz p hp _ (zr q)]
    --> ⊢ ∑ z ∈ range zn, ∑ j ∈ range (plen p), Kz p z (plo p + j) * ip (xf z (plo p + j)) (zeta q) = …
    refine rsum fun z hz => rsum fun j hj => congrArg _ ?_
    --> z : ℕ;  hz : z < zn;  j : ℕ;  hj : j < plen p  ⊢ ip (xf z (plo p + j)) (zeta q) = mHf z (plo p + j) q
    rw [ip_comm, iz q hq _ (xr ..)]
    --> ⊢ ∑ z_1 ∈ range zn, ∑ j_1 ∈ range (plen q), Kz q z_1 (plo q + j_1) * ip (xf z_1 (plo q + j_1)) (xf z (plo p + j)) = mHf z (plo p + j) q
    refine rsum fun y hy => ?_
    --> y : ℕ;  hy : y < zn
    --> ⊢ ∑ j_1 ∈ range (plen q), Kz q y (plo q + j_1) * ip (xf y (plo q + j_1)) (xf z (plo p + j)) = mpre y z * ∑ j_1 ∈ range (plen q), Kz q y (plo q + j_1) * mG2 (mid y z) (plo p + j) (plo q + j_1)
    rw [mul_sum]
    --> ⊢ … = ∑ i ∈ range (plen q), mpre y z * (Kz q y (plo q + i) * mG2 (mid y z) (plo p + j) (plo q + i))
    exact rsum fun i hi => by rw [xx y hy z hz _ (lt q hq i hi) _ (lt p hp j hj)]; /-> i : ℕ;  hi : i < plen q  ⊢ Kz q y (plo q + i) * (mpre y z * …) = mpre y z * (Kz q y (plo q + i) * mG2 (mid y z) (plo p + j) (plo q + i)) -/ ring
  rw [ip_add (zr _) (mr _) ((zr _).add (mr _)), ip_comm, ip_comm (mf _), ip_add (zr _) (mr _) (zr _), ip_add (zr _) (mr _) (mr _),
    ip_comm (zeta q) (zeta p), ip_comm (mf (m_n + q)), ip_comm (mf (m_n + q)), zz, zh p hp, zh q hq, hh, mY]
  --> ⊢ ∑ z ∈ range zn, ∑ j ∈ range (plen p), Kz p z (plo p + j) * mHf z (plo p + j) q + mZh p q + (mZh q p + ∑ a ∈ range nF, mU (m_n + p) a * mSh q a) = ∑ z ∈ range zn, ∑ j ∈ range (plen p), Kz p z (plo p + j) * mHf z (plo p + j) q + mZh p q + mZh q p + ∑ a ∈ range nF, mU (m_n + p) a * mSh q a
  ring

theorem zeta_le {u} (hu : Rapid u) : ∑ q ∈ range m_n, ip (zeta q) u * ip (mf q) u + ∑ q ∈ range m_n, ip (mf (m_n + q)) u * ip (mf q) u ≤
    kap2 * (∫ y, u y ^ 2) + 1 / (4 * kap2) * fm m_n mY mf u := by
  have yr : ∀ q < m_n, Rapid fun x => zeta q x + mf (m_n + q) x := fun q _ => (zeta_r r h q).add (mf_r r _)
  have a := ip_lc (c := fun q => ip (mf q) u) yr hu
  --> a : ip (lc m_n (fun q => ip (mf q) u) fun a x => zeta a x + mf (m_n + a) x) u = ∑ a ∈ range m_n, ip (mf a) u * ip (fun x => zeta a x + mf (m_n + a) x) u
  have b := ip_lc_lc (c := fun q => ip (mf q) u) (d := fun q => ip (mf q) u) yr yr
  --> b : ip (lc m_n (fun q => ip (mf q) u) fun a x => zeta a x + mf (m_n + a) x) (lc m_n (fun q => ip (mf q) u) fun a x => zeta a x + mf (m_n + a) x) = ∑ a ∈ range m_n, ip (mf a) u * ∑ b ∈ range m_n, ip (mf b) u * ip (fun x => zeta a x + mf (m_n + a) x) fun x => zeta b x + mf (m_n + b) x
  have R := lc_rapid (c := fun q => ip (mf q) u) yr
  --> R : Rapid (lc m_n (fun q => ip (mf q) u) fun a x => zeta a x + mf (m_n + a) x)
  generalize lc _ _ _ = y at a b R
  --> y : Space → ℝ;  a : ip y u = ∑ a ∈ range m_n, ip (mf a) u * ip (fun x => zeta a x + mf (m_n + a) x) u
  --> b : ip y y = ∑ a ∈ range m_n, ip (mf a) u * ∑ b ∈ range m_n, ip (mf b) u * ip (fun x => zeta a x + mf (m_n + a) x) fun x => zeta b x + mf (m_n + b) x
  --> R : Rapid y
  have k := h.1.2.1
  --> k : 0 < kap2
  refine le_of_eq_of_le ?_ ((HasI.le ⟨(R.mul_slow hu.slow).integrable, a⟩ (((HasI.of (f := fun y => u y ^ 2) (by fun_prop)).mul kap2).add
    (HasI.mul ⟨(R.mul_slow R.slow).integrable, b⟩ (1 / (4 * kap2)))) fun x => ?_).trans_eq (congrArg _ (congrArg _ (rsum fun p hp => ?_))))
  --> ⊢ … = ∑ a ∈ range m_n, ip (mf a) u * ip (fun x => zeta a x + mf (m_n + a) x) u
  · rw [← sum_add_distrib]; sums; rw [ip_add (zeta_r r h _) (mf_r r _) hu]; /-> x✝¹ : ℕ;  x✝ : x✝¹ ∈ range m_n  ⊢ ip (zeta x✝¹) u * ip (mf x✝¹) u + ip (mf (m_n + x✝¹)) u * ip (mf x✝¹) u = ip (mf x✝¹) u * (ip (zeta x✝¹) u + ip (mf (m_n + x✝¹)) u) -/ ring
  --> x : Space  ⊢ y x * u x ≤ kap2 * u x ^ 2 + 1 / (4 * kap2) * (y x * y x)
  · exact sub_nonneg.1 ((show 0 ≤ (y x - 2 * kap2 * u x) ^ 2 / (4 * kap2) by positivity).trans_eq (by field_simp; /-> ⊢ (y x - 2 * kap2 * u x) ^ 2 = kap2 ^ 2 * u x ^ 2 * 4 + y x ^ 2 - y x * kap2 * u x * 4 -/ ring))
  --> p : ℕ;  hp : p < m_n
  --> ⊢ (ip (mf p) u * ∑ b ∈ range m_n, ip (mf b) u * ip (fun x => zeta p x + mf (m_n + p) x) fun x => zeta b x + mf (m_n + b) x) = ∑ q ∈ range m_n, mY p q * (fun a b => ip (mf a) u * ip (mf b) u) p q
  · rw [mul_sum]; /-> ⊢ ∑ i ∈ range m_n, ip (mf p) u * (ip (mf i) u * ip … fun x => zeta i x + mf (m_n + i) x) = … -/ exact rsum fun q hq => by rw [mY_eq r h hp hq]; /-> q : ℕ;  hq : q < m_n  ⊢ ip (mf p) u * (ip (mf q) u * mY p q) = mY p q * (fun a b => ip (mf a) u * ip (mf b) u) p q -/ ring

theorem long_range (k : Ker.Facts) {ψ : WF} (hψ : St ψ) {dh : ℕ → ℕ → ℝ} {dc : ℝ} (hd : ∀ m : SO, 0 ≤ S4 m_n m_V (mD m) + S2 m_n dh (mg m) + dc)
    {A : ℝ} (hA : HasI (fun x => (pairs (fun x y => wL (‖x - y‖ ^ 2)) x - ∑ e, lc nV vM rg (x e)) * ψ x ^ 2) A) :
    0 ≤ A + S2 (m_n + m_n) (fun a b => (if a < m_n ∧ b < m_n then mH a b + dh a b else 0) - dl (m_n + b) a) (gam ψ mf) + (mcon + 28 * (kap + kap2) + dc) := by
  have mr := mf_r r; have xr := xf_r r h
  --> mr : ∀ (p : ℕ), Rapid (mf p);  xr : ∀ (z p : ℕ), Rapid (xf z p)
  have zl := ((Lift.sum (n := m_n) fun q _ => hψ.ip (zeta_r r h q) (mr q)).add (Lift.sum (n := m_n) fun q _ => hψ.ip (mr (m_n + q)) (mr q))).le hψ
    ((hψ.sq.mul kap2).add ((hψ.fm (fun q _ => mr q) mY).mul (1 / (4 * kap2)))) fun u hu => zeta_le r h hu.rapid
  --> zl : ∑ a ∈ range m_n, g1 ψ (zeta a) (mf a) + ∑ a ∈ range m_n, g1 ψ (mf (m_n + a)) (mf a) ≤ kap2 * 28 + 1 / (4 * kap2) * S2 m_n mY (gam ψ mf)
  have se := @mS_eq r h
  --> se : ∀ {p q : ℕ}, p < m_n → q < m_n → ip (mf p) (mf q) = mS p q
  obtain ⟨⟨b0, -⟩, hf, -, hk, hT, hS, -⟩ := h
  --> b0 : 0 < zb
  --> hf : ∀ k < nL, (∀ i < fn k, fl k i < nV ∧ 0 < rA (fl k i) ∧ rA (fl k i) < 2 * aL k) ∧ (zk k = 0 ∨ zk k = zn ∧ zb < 2 * aL k)
  --> hk : ∀ q < m_n, plo q + plen q ≤ m_n ∧ ∀ p < m_n, kix p q = kix q p ∧ ksg p q + ksg q p = 0 ∧ (ksg p q = 0 ∨ (∑ j ∈ range (plen q), if plo q + j = p then 1 else 0) = 1)
  --> hT : psd nK fun m o => kd m o - ∑ k ∈ range nL, cL k / 2 * ∑ z ∈ range (zk k), zT k z m * zGT k z o
  --> hS : psd m_n fun p q => kd p q - mS p q
  let K m p q := ksg p q * Kd m (kix p q)
  obtain ⟨Φ, hΦ⟩ : ∃ Φ : ℕ → WF, ∀ m x, Φ m x = ∑ p ∈ range m_n, ∑ q ∈ range m_n, K m p q * EE ψ (mf p) (mf q) x := ⟨_, fun _ _ => rfl⟩
  have i2 : HasI (fun x => ∑ m ∈ range nK, Φ m x * Φ m x)
      (S2 m_n (fun q s => ∑ p ∈ range m_n, ∑ r ∈ range m_n, K4 p q r s * mS p r) (gam ψ mf) - S4 m_n m_V (DD ψ mf)) := by
    refine (HasI.sum (n := m_n) fun p _ => .sum (n := m_n) fun q _ => .sum (n := m_n) fun a _ => .sum (n := m_n) fun s _ =>
      (hψ.EE2 (mr p) (mr q) (mr a) (mr s)).mul (K4 p q a s)).congr (fun x => ?_) ?_
    --> x : Config 28
    --> ⊢ ∑ i ∈ range m_n, ∑ i_1 ∈ range m_n, ∑ i_2 ∈ range m_n, ∑ i_3 ∈ range m_n, K4 i i_1 i_2 i_3 * (EE ψ (mf i) (mf i_1) x * EE ψ (mf i_2) (mf i_3) x) = ∑ m ∈ range nK, Φ m x * Φ m x
    · simp only [hΦ, sum_mul]; simp only [K4, KK, mul_sum, sum_mul, K]; perm [4, 0, 1, 2, 3]; sums; ring
    --> ⊢ ∑ i ∈ range m_n, ∑ i_1 ∈ range m_n, ∑ i_2 ∈ range m_n, ∑ i_3 ∈ range m_n, K4 i i_1 i_2 i_3 * (ip (mf i) (mf i_2) * g1 ψ (mf i_1) (mf i_3) + ∑ s ∈ range 2, ∑ t ∈ range 2, spinRdm₂ 14 ψ s t (mf i_1) (mf i_2) (mf i) (mf i_3)) = … - S4 m_n m_V (DD ψ mf)
    · simp only [mul_add, sum_add_distrib, sub_eq_add_neg, S2, S4, ← sum_neg_distrib, sum_mul]
      refine congrArg₂ _ ?_ ?_
      --> ⊢ ∑ x ∈ range m_n, ∑ x_1 ∈ range m_n, ∑ x_2 ∈ range m_n, ∑ x_3 ∈ range m_n, K4 x x_1 x_2 x_3 * (ip (mf x) (mf x_2) * g1 ψ (mf x_1) (mf x_3)) = ∑ x ∈ range m_n, ∑ x_1 ∈ range m_n, ∑ x_2 ∈ range m_n, ∑ i ∈ range m_n, K4 x_2 x i x_1 * mS x_2 i * gam ψ mf x x_1
      · perm [1, 3, 0, 2]; /-> ⊢ ∑ x ∈ range m_n, ∑ y ∈ range m_n, ∑ x_1 ∈ range m_n, ∑ x_2 ∈ range m_n, K4 x_1 x x_2 y * (ip (mf x_1) (mf x_2) * g1 ψ (mf x) (mf y)) = … -/ exact rsum fun q _ => rsum fun s _ => rsum fun p hp => rsum fun a ha => by rw [se hp ha, mul_assoc]; /-> q : ℕ;  x✝¹ : q < m_n;  s : ℕ;  x✝ : s < m_n;  p : ℕ;  hp : p < m_n;  a : ℕ;  ha : a < m_n  ⊢ K4 p q a s * (mS p a * g1 ψ (mf q) (mf s)) = K4 p q a s * (mS p a * gam ψ mf q s) -/ rfl
      --> ⊢ ∑ x ∈ range m_n, ∑ x_1 ∈ range m_n, ∑ x_2 ∈ range m_n, ∑ x_3 ∈ range m_n, K4 x x_1 x_2 x_3 * ∑ s ∈ range 2, ∑ t ∈ range 2, spinRdm₂ 14 ψ s t (mf x_1) (mf x_2) (mf x) (mf x_3) = ∑ x ∈ range m_n, ∑ x_1 ∈ range m_n, ∑ x_2 ∈ range m_n, ∑ x_3 ∈ range m_n, -(m_V x x_1 x_2 x_3 * DD ψ mf x x_1 x_2 x_3)
      · perm [1, 2, 0, 3]; simp only [m_V, neg_mul, neg_neg]; /-> ⊢ ∑ x ∈ range m_n, ∑ y ∈ range m_n, ∑ x_1 ∈ range m_n, ∑ x_2 ∈ range m_n, K4 x_1 x y x_2 * ∑ s ∈ range 2, ∑ t ∈ range 2, spinRdm₂ 14 ψ s t (mf x) (mf y) (mf x_1) (mf x_2) = ∑ x ∈ range m_n, ∑ x_1 ∈ range m_n, ∑ x_2 ∈ range m_n, ∑ x_3 ∈ range m_n, K4 x_2 x x_1 x_3 * DD ψ mf x x_1 x_2 x_3 -/ rfl
  have i1 m z c : HasI (fun x => Φ m x * ((∑ e, xi z (x e) - c) * ψ x)) (∑ p ∈ range m_n, ∑ q ∈ range m_n, K m p q * g1 ψ (xf z p) (mf q)) := by
    obtain ⟨S, sy, e⟩ := hψ.EE1 (v := xi z) (by unfold xi gs; fun_prop) (fun y => by
      --> y : Space  ⊢ |xi z y| ≤ 1
      rw [xi, abs_of_pos (gs_pos ..)]; exact exp_le_one_iff.2 (mul_nonpos_of_nonpos_of_nonneg (by linarith) (sq_nonneg _))) c
    --> S : (Space → ℝ) → (Space → ℝ) → ℝ;  sy : ∀ (f g : Space → ℝ), S f g = S g f
    --> e : ∀ (f g : Space → ℝ), Rapid f → Rapid g → HasI (fun x => EE ψ f g x * ((∑ e, xi z (x e) - c) * ψ x)) (g1 ψ (fun y => xi z y * f y) g + S f g)
    refine (HasI.sum (n := m_n) fun p _ => .sum (n := m_n) fun q _ => (e _ _ (mr p) (mr q)).mul (K m p q)).congr (fun x => by simp only [hΦ, sum_mul, mul_assoc]) ?_
    --> ⊢ ∑ i ∈ range m_n, ∑ i_1 ∈ range m_n, K m i i_1 * (g1 ψ (fun y => xi z y * mf i y) (mf i_1) + S (mf i) (mf i_1)) = ∑ p ∈ range m_n, …
    simp only [mul_add, sum_add_distrib]
    --> ⊢ ∑ x ∈ range m_n, ∑ x_1 ∈ range m_n, K m x x_1 * g1 ψ (fun y => xi z y * mf x y) (mf x_1) + ∑ x ∈ range m_n, ∑ x_1 ∈ range m_n, K m x x_1 * S (mf x) (mf x_1) = …
    refine add_eq_left.2 (CharZero.eq_neg_self_iff.1 ?_)
    --> ⊢ … = -∑ x ∈ range m_n, ∑ x_1 ∈ range m_n, K m x x_1 * S (mf x) (mf x_1)
    simp only [← sum_neg_distrib]; perm [1, 0]
    --> ⊢ ∑ y ∈ range m_n, ∑ x ∈ range m_n, K m x y * S (mf x) (mf y) = ∑ x ∈ range m_n, ∑ x_1 ∈ range m_n, -(K m x x_1 * S (mf x) (mf x_1))
    refine rsum fun q hq => rsum fun p hp => ?_
    --> q : ℕ;  hq : q < m_n;  p : ℕ;  hp : p < m_n
    --> ⊢ K m p q * S (mf p) (mf q) = -(K m q p * S (mf q) (mf p))
    obtain ⟨a, b, -⟩ := (hk q hq).2 p hp
    --> a : kix p q = kix q p;  b : ksg p q + ksg q p = 0
    simp only [K]; rw [a, eq_neg_of_add_eq_zero_left b, sy]; /-> ⊢ -ksg q p * Kd m (kix q p) * S (mf q) (mf p) = -(ksg q p * Kd m (kix q p) * S (mf q) (mf p)) -/ ring
  let c k z := ∑ i ∈ range (fn k), fq k i * Gm (aL k) (rA (fl k i)) (cen (rC (fl k i))) zb (pt fun x => x1 (z1 z x))
  have i3 := HasI.sum (n := nL) fun k _ => .sum (n := zk k) fun z _ => .sum (n := nK) fun m _ => (i1 m z (c k z)).mul (cL k * zT k z m)
  --> i3 : HasI (fun x => ∑ i ∈ range nL, ∑ i_1 ∈ range (zk i), ∑ i_2 ∈ range nK, cL i * zT i i_1 i_2 * (Φ i_2 x * ((∑ e, xi i_1 (x e) - c i i_1) * ψ x))) (∑ i ∈ range nL, ∑ i_1 ∈ range (zk i), ∑ i_2 ∈ range nK, cL i * zT i i_1 i_2 * ∑ p ∈ range m_n, ∑ q ∈ range m_n, K i_2 p q * g1 ψ (xf i_1 p) (mf q))
  replace i3 := i3.congr (w := ∑ q ∈ range m_n, g1 ψ (zeta q) (mf q)) (fun _ => rfl) (by
    --> ⊢ ∑ i ∈ range nL, ∑ i_1 ∈ range (zk i), ∑ i_2 ∈ range nK, cL i * zT i i_1 i_2 * ∑ p ∈ range m_n, ∑ q ∈ range m_n, K i_2 p q * g1 ψ (xf i_1 p) (mf q) = ∑ q ∈ range m_n, g1 ψ (zeta q) (mf q)
    have l q : g1 ψ (zeta q) (mf q) = ∑ z ∈ range zn, ∑ p ∈ range m_n, Kzf z p q * g1 ψ (xf z p) (mf q) := by
      have a := hψ.ip (f := zeta q) (lc_rapid fun _ _ => lc_rapid fun _ _ => xr ..) (mr q)
      --> a : Lift ψ (fun u => ip (zeta q) u * ip (mf q) u) (g1 ψ (zeta q) (mf q))
      have b := Lift.sum (n := zn) fun z _ => .sum (n := m_n) fun p _ => (hψ.ip (xr z p) (mr q)).mul (Kzf z p q)
      --> b : Lift ψ (fun u => ∑ a ∈ range zn, ∑ a_1 ∈ range m_n, Kzf a a_1 q * (ip (xf a a_1) u * ip (mf q) u)) (∑ a ∈ range zn, ∑ a_1 ∈ range m_n, Kzf a a_1 q * g1 ψ (xf a a_1) (mf q))
      have e u (hu : Test u) : ip (zeta q) u * ip (mf q) u = ∑ z ∈ range zn, ∑ p ∈ range m_n, Kzf z p q * (ip (xf z p) u * ip (mf q) u) := by
        rw [zeta, ip_lc (fun _ _ => lc_rapid fun _ _ => xr ..) hu.rapid]
        --> ⊢ (∑ a ∈ range zn, 1 * ip (lc m_n (fun x => Kzf a x q) fun x => xf a x) u) * ip (mf q) u = …
        simp only [ip_lc (fun _ _ => xr _ _) hu.rapid, one_mul, sum_mul, mul_assoc]
      exact (a.le hψ b fun u hu => (e u hu).le).antisymm (b.le hψ a fun u hu => (e u hu).ge)
    symm; simp only [l, Kzf, zTb, sum_mul]; perm [4, 1, 3, 2, 0]
    --> ⊢ ∑ x ∈ range nL, ∑ x_1 ∈ range zn, ∑ x_2 ∈ range nK, ∑ y ∈ range m_n, ∑ x_3 ∈ range m_n, (if zk x = 0 then 0 else cL x * zT x x_1 x_2) * (ksg y x_3 * Kd x_2 (kix y x_3)) * g1 ψ (xf x_1 y) (mf x_3) = …
    refine rsum fun k hk => ?_
    --> k : ℕ;  hk : k < nL
    --> ⊢ ∑ x ∈ range zn, ∑ x_1 ∈ range nK, ∑ y ∈ range m_n, ∑ x_2 ∈ range m_n, (if zk k = 0 then 0 else cL k * zT k x x_1) * (ksg y x_2 * Kd x_1 (kix y x_2)) * g1 ψ (xf x y) (mf x_2) = ∑ i ∈ range (zk k), ∑ i_1 ∈ range nK, cL k * zT k i i_1 * ∑ p ∈ range m_n, ∑ q ∈ range m_n, K i_1 p q * g1 ψ (xf i p) (mf q)
    by_cases e : zk k = 0
    --> e : zk k = 0
    · simp [e]
    --> e : ¬zk k = 0
    · simp only [e, if_false, mul_sum]; rw [((hf k hk).2.resolve_left e).1]; sums; simp only [K]; /-> x✝⁶ : x✝⁷ ∈ range zn;  x✝⁴ : x✝⁵ ∈ range nK;  x✝² : x✝³ ∈ range m_n;  x✝ : x✝¹ ∈ range m_n  ⊢ cL k * zT k x✝⁷ x✝⁵ * (ksg x✝³ x✝¹ * Kd x✝⁵ (kix x✝³ x✝¹)) * g1 ψ (xf x✝⁷ x✝³) (mf x✝¹) = cL k * zT k x✝⁷ x✝⁵ * (ksg x✝³ x✝¹ * Kd x✝⁵ (kix x✝³ x✝¹) * g1 ψ (xf x✝⁷ x✝³) (mf x✝¹)) -/ ring)
  --> i3 : HasI … (∑ q ∈ range m_n, g1 ψ (zeta q) (mf q))
  have main := (HasI.of (f := fun _ : Config 28 => 0) (integrable_zero ..)).le (((hA.add (HasI.mul ⟨(hψ.test.pow 2).integrable, hψ.norm⟩ (mcon + 28 * kap))).add i3).add i2) fun x => by
    --> x : Config 28
    --> ⊢ 0 ≤ (pairs (fun x y => wL (‖x - y‖ ^ 2)) x - ∑ e, lc nV vM rg (x e)) * ψ x ^ 2 + (mcon + 28 * kap) * ψ x ^ 2 + ∑ i ∈ range nL, ∑ i_1 ∈ range (zk i), ∑ i_2 ∈ range nK, cL i * zT i i_1 i_2 * (Φ i_2 x * ((∑ e, xi i_1 (x e) - c i i_1) * ψ x)) + ∑ m ∈ range nK, Φ m x * Φ m x
    have o := sum_nonneg (s := range nL) fun j hj => mul_nonneg (half_pos (k.2.1 j (mem_range.1 hj)).1).le
      (ons (k.2.1 j (mem_range.1 hj)).2 (n := fn j) (m := zk j) (b := fun i => rA (fl j i)) (c := zb) (fun i hi => ((hf j (mem_range.1 hj)).1 i hi).2)
        (fun z hz => ⟨b0, ((hf j (mem_range.1 hj)).2.resolve_left (by omega)).2⟩) (fun i => cen (rC (fl j i))) (fun z => pt fun x => x1 (z1 z x))
        (fq j) (fun z => ∑ m ∈ range nK, zT j z m * Φ m x) (ψ x) x)
    simp only [mul_add (cL _ / 2), sum_add_distrib] at o
    refine o.trans (add_le_add (congrArg₂ _ ?_ ?_).le (le_of_eq_of_le ?_ ((psd_le hT (Φ · x)).trans_eq (rsum fun m hm => dsum hm _))))
    --> ⊢ ∑ x_1 ∈ range nL, cL x_1 / 2 * (ψ x ^ 2 * (2 * pairs (fun x y => rexp (-aL x_1 * ‖x - y‖ ^ 2)) x + (28 + ∑ i ∈ range (fn x_1), ∑ j ∈ range (fn x_1), fq x_1 i * fq x_1 j * Gm (aL x_1) (rA (fl x_1 i)) (cen (rC (fl x_1 i))) (rA (fl x_1 j)) (cen (rC (fl x_1 j)))) - 2 * ∑ e, ∑ i ∈ range (fn x_1), fq x_1 i * gs (rA (fl x_1 i)) (cen (rC (fl x_1 i))) (x e))) = …
    · have e1 y : lc nV vM rg y = ∑ j ∈ range nL, ∑ i ∈ range (fn j), cL j * (fq j i * rg (fl j i) y) + kap := by
        simp only [lc, vM, add_mul, sum_add_distrib, sum_mul]
        --> ⊢ ∑ x ∈ range nV, ∑ x_1 ∈ range nL, ∑ i ∈ range (fn x_1), (if fl x_1 i = x then cL x_1 * fq x_1 i else 0) * rg x y + ∑ x ∈ range nV, (if x = 0 then kap else 0) * rg x y = …
        refine congrArg₂ _ ?_ (by simp [r.1.2.2.1.trans_le r.1.2.1, rg, gs, r.1.2.2.2])
        --> ⊢ ∑ x ∈ range nV, ∑ x_1 ∈ range nL, ∑ i ∈ range (fn x_1), (if fl x_1 i = x then cL x_1 * fq x_1 i else 0) * rg x y = ∑ j ∈ range nL, ∑ i ∈ range (fn j), cL j * (fq j i * rg (fl j i) y)
        perm [1, 2, 0]; /-> ⊢ ∑ x ∈ range nL, ∑ y_1 ∈ range (fn x), ∑ x_1 ∈ range nV, (if fl x y_1 = x_1 then cL x * fq x y_1 else 0) * rg x_1 y = … -/ exact rsum fun j hj => rsum fun i hi => by simp [((hf j hj).1 i hi).1, mul_assoc]
      have e2 : pairs (fun x y => wL (‖x - y‖ ^ 2)) x = ∑ j ∈ range nL, cL j * pairs (fun x y => exp (-aL j * ‖x - y‖ ^ 2)) x := by
        simp only [pairs, wL, gsum, mul_sum]; perm [2, 0, 1]; /-> ⊢ ∑ y ∈ range nL, ∑ x_1, ∑ x_2 < x_1, cL y * rexp (-aL y * ‖x x_1 - x x_2‖ ^ 2) = ∑ x_1 ∈ range nL, ∑ x_2, ∑ i < x_2, cL x_1 * rexp (-aL x_1 * ‖x x_2 - x i‖ ^ 2) -/ rfl
      have e3 : ∑ e, lc nV vM rg (x e) = ∑ j ∈ range nL, cL j * ∑ e, ∑ i ∈ range (fn j), fq j i * rg (fl j i) (x e) + 28 * kap := by
        simp only [e1, sum_add_distrib, mul_sum]; /-> ⊢ ∑ x_1, ∑ j ∈ range nL, ∑ i ∈ range (fn j), cL j * (fq j i * rg (fl j i) (x x_1)) + ∑ x, kap = ∑ x_1 ∈ range nL, ∑ x_2, ∑ i ∈ range (fn x_1), cL x_1 * (fq x_1 i * rg (fl x_1 i) (x x_2)) + 28 * kap -/ exact congrArg₂ _ sum_comm (by simp)
      rw [e2, e3, mcon, show ∀ a b c d w : ℝ, (a - (b + c)) * w + (d + c) * w = (a - b + d) * w by intros; ring, ← sum_sub_distrib, ← sum_add_distrib, sum_mul]
      --> ⊢ … = ∑ i ∈ range nL, (cL i * pairs (fun x y => rexp (-aL i * ‖x - y‖ ^ 2)) x - cL i * ∑ e, ∑ i_1 ∈ range (fn i), fq i i_1 * rg (fl i i_1) (x e) + cL i / 2 * (28 + ∑ i_1 ∈ range (fn i), ∑ j ∈ range (fn i), fq i i_1 * fq i j * gamma (aL i) (rA (fl i i_1)) (rA (fl i j)) (∑ x ∈ range 3, (CX (rC (fl i i_1)) x - CX (rC (fl i j)) x) ^ 2))) * ψ x ^ 2
      refine rsum fun j _ => ?_
      --> j : ℕ;  x✝ : j < nL  ⊢ (long)
      simp only [Gm, gamma, cen, pt_dist, rg]; ring
    --> ⊢ ∑ x_1 ∈ range nL, cL x_1 / 2 * (2 * ψ x * ∑ z ∈ range (zk x_1), (∑ m ∈ range nK, zT x_1 z m * Φ m x) * (∑ e, gs zb (pt fun x => x1 (z1 z x)) (x e) - ∑ i ∈ range (fn x_1), fq x_1 i * Gm (aL x_1) (rA (fl x_1 i)) (cen (rC (fl x_1 i))) zb (pt fun x => x1 (z1 z x)))) = …
    · refine rsum fun j _ => ?_
      --> j : ℕ;  x✝ : j < nL
      --> ⊢ cL j / 2 * (2 * ψ x * ∑ z ∈ range (zk j), (∑ m ∈ range nK, zT j z m * Φ m x) * (… - ∑ i ∈ range (fn j), fq j i * Gm (aL j) (rA (fl j i)) (cen (rC (fl j i))) zb (pt fun x => x1 (z1 z x)))) = ∑ i ∈ range (zk j), ∑ i_1 ∈ range nK, cL j * zT j i i_1 * (Φ i_1 x * ((∑ e, xi i (x e) - c j i) * ψ x))
      rw [mul_sum, mul_sum]; refine rsum fun z _ => ?_
      --> z : ℕ;  x✝ : z < zk j
      --> ⊢ cL j / 2 * (2 * ψ x * ((∑ m ∈ range nK, zT j z m * Φ m x) * …)) = ∑ i ∈ range nK, cL j * zT j z i * (Φ i x * ((∑ e, xi z (x e) - c j z) * ψ x))
      rw [sum_mul, mul_sum, mul_sum]; sums; simp only [c, xi]; /-> x✝ : x✝¹ ∈ range nK  ⊢ cL j / 2 * (2 * ψ x * (zT j z x✝¹ * Φ x✝¹ x * …)) = cL j * zT j z x✝¹ * (Φ x✝¹ x * ((∑ e, gs zb (pt fun x => x1 (z1 z x)) (x e) - ∑ i ∈ range (fn j), fq j i * Gm (aL j) (rA (fl j i)) (cen (rC (fl j i))) zb (pt fun x => x1 (z1 z x))) * ψ x)) -/ ring
    --> ⊢ ∑ x_1 ∈ range nL, cL x_1 / 2 * ∑ z ∈ range (zk x_1), ∑ y ∈ range (zk x_1), ((∑ m ∈ range nK, zT x_1 z m * Φ m x) * ∑ m ∈ range nK, zT x_1 y m * Φ m x) * Gm (aL x_1) zb (pt fun x => x1 (z1 z x)) zb (pt fun x => x1 (z1 y x)) = S2 nK (fun i j => ∑ k ∈ range nL, cL k / 2 * ∑ z ∈ range (zk k), zT k z i * zGT k z j) fun a b => Φ a x * Φ b x
    · have g j z y : Gm (aL j) zb (pt fun x => x1 (z1 z x)) zb (pt fun x => x1 (z1 y x)) = zG j z y := by rw [Gm, pt_dist]; /-> ⊢ rexp ((-∑ k ∈ range 3, (x1 (z1 z k) - x1 (z1 y k)) ^ 2) / (1 / zb + 1 / zb - 1 / aL j)) * √(aL j / (zb * zb * (1 / zb + 1 / zb - 1 / aL j))) ^ 3 = zG j z y -/ rfl
      simp only [g, sum_mul_sum]; simp only [S2, zGT, mul_sum, sum_mul]; perm [3, 4, 0, 1, 2]; sums; /-> x✝⁹ : ℕ;  x✝⁸ : x✝⁹ ∈ range nK;  x✝⁷ : ℕ;  x✝⁶ : x✝⁷ ∈ range nK;  x✝⁵ : ℕ;  x✝⁴ : x✝⁵ ∈ range nL;  x✝³ : ℕ;  x✝² : x✝³ ∈ range (zk x✝⁵);  x✝¹ : ℕ;  x✝ : x✝¹ ∈ range (zk x✝⁵)  ⊢ cL x✝⁵ / 2 * (zT x✝⁵ x✝³ x✝⁹ * Φ x✝⁹ x * (zT x✝⁵ x✝¹ x✝⁷ * Φ x✝⁷ x) * zG x✝⁵ x✝³ x✝¹) = cL x✝⁵ / 2 * (zT x✝⁵ x✝³ x✝⁹ * (zG x✝⁵ x✝³ x✝¹ * zT x✝⁵ x✝¹ x✝⁷)) * (Φ x✝⁹ x * Φ x✝⁷ x) -/ ring
  --> main : ∫ (x : Config 28), 0 ≤ A + (mcon + 28 * kap) * 1 + ∑ q ∈ range m_n, g1 ψ (zeta q) (mf q) + (S2 m_n (fun q s => ∑ p ∈ range m_n, ∑ r ∈ range m_n, K4 p q r s * mS p r) (gam ψ mf) - S4 m_n m_V (DD ψ mf))
  obtain ⟨m, e1, e2⟩ := exists_so hψ (fun p _ => mr p) (psd_congr hS fun p hp q hq => by rw [se hp hq]; /-> p : ℕ;  hp : p < m_n;  q : ℕ;  hq : q < m_n  ⊢ kd p q - mS p q = dl p q - mS p q -/ rfl)
  --> m : SO;  e1 : ∀ p < m_n, ∀ q < m_n, mg m p q = gam ψ mf p q
  --> e2 : ∀ p < m_n, ∀ q < m_n, ∀ r < m_n, ∀ s < m_n, mD m p q r s = DD ψ mf p q r s
  have d := hd m
  --> d : 0 ≤ S4 m_n m_V (mD m) + S2 m_n dh (mg m) + dc
  rw [S4_congr (V' := m_V) (D' := DD ψ mf) fun p hp q hq r hr s hs => by rw [e2 p hp q hq r hr s hs],
    S2_congr (h' := dh) (g' := gam ψ mf) fun p hp q hq => by rw [e1 p hp q hq]] at d
  --> d : 0 ≤ S4 m_n m_V (DD ψ mf) + S2 m_n dh (gam ψ mf) + dc
  have e : S2 (m_n + m_n) (fun a b => dl (m_n + b) a) (gam ψ mf) = ∑ q ∈ range m_n, g1 ψ (mf (m_n + q)) (mf q) := by
    rw [S2, sum_comm, sum_range_add, rsum (n := m_n) fun b hb => dsum (by omega) _]
    --> ⊢ ∑ i ∈ range m_n, gam ψ mf (m_n + i) i + ∑ x ∈ range m_n, ∑ x_1 ∈ range (m_n + m_n), dl (m_n + (m_n + x)) x_1 * gam ψ mf x_1 (m_n + x) = …
    exact add_eq_left.2 (sum_eq_zero fun b _ => by simp [dl])
  rw [S2_sub, S2_cut (Nat.le_add_right ..), e]
  --> ⊢ 0 ≤ A + (S2 m_n (fun a b => mH a b + dh a b) (gam ψ mf) - ∑ q ∈ range m_n, g1 ψ (mf (m_n + q)) (mf q)) + (mcon + 28 * (kap + kap2) + dc)
  unfold mH
  --> ⊢ 0 ≤ A + (S2 m_n (fun a b => ∑ p ∈ range m_n, ∑ r ∈ range m_n, K4 p a r b * mS p r + 1 / (4 * kap2) * mY a b + dh a b) (gam ψ mf) - …) + (mcon + 28 * (kap + kap2) + dc)
  rw [S2_add, S2_add, S2_mul]
  --> ⊢ 0 ≤ A + (S2 m_n (fun a b => …) (gam ψ mf) + 1 / (4 * kap2) * S2 m_n mY (gam ψ mf) + S2 m_n dh (gam ψ mf) - …) + (mcon + 28 * (kap + kap2) + dc)
  rw [integral_zero] at main
  --> main : 0 ≤ A + (mcon + 28 * kap) * 1 + ∑ q ∈ range m_n, g1 ψ (zeta q) (mf q) + (S2 m_n (fun q s => ∑ p ∈ range m_n, ∑ r ∈ range m_n, K4 p q r s * mS p r) (gam ψ mf) - S4 m_n m_V (DD ψ mf))
  linarith
end

end Z
end
end

-- Module MolD
def MolD.Facts : Prop :=
  (((0 : ℝ) ≤ (Numerics.«m_eta»)) ∧ (∀ «w» : ℕ, «w» < (4 : ℕ) → (∀ «p» : ℕ, «p» < (Numerics.«m_n») → (∀ «q» : ℕ, «q» < (Numerics.«m_n») → ((Numerics.«m_ix» «w» «p» «q») < (Numerics.«m_ym» «w»)))))) ∧
  (∀ «w» : ℕ, «w» < (4 : ℕ) → (Numerics.psd (Numerics.«m_ym» «w») fun «i» «j» : ℕ => (Numerics.«m_y» «w» «i» «j»))) ∧
  (Numerics.psd ((Numerics.«m_n») * (Numerics.«m_n»)) fun «i» «j» : ℕ => ((Numerics.«m_res» («i» / (Numerics.«m_n»)) («i» % (Numerics.«m_n»)) («j» / (Numerics.«m_n»)) («j» % (Numerics.«m_n»))) + (Numerics.«m_res» («i» % (Numerics.«m_n»)) («i» / (Numerics.«m_n»)) («j» % (Numerics.«m_n»)) («j» / (Numerics.«m_n»))))) ∧
  True
section
noncomputable section
namespace Z
open Finset QM Real Numerics

theorem m_dqg (h : MolD.Facts) (m : SO) : 0 ≤ S4 m_n m_V (mD m) + S2 m_n m_dh (mg m) + m_dc := by
  obtain ⟨⟨e, i⟩, y, p, -⟩ := h
  --> e : 0 ≤ m_eta;  i : ∀ w < 4, ∀ p < m_n, ∀ q < m_n, m_ix w p q < m_ym w
  --> y : ∀ w < 4, psd (m_ym w) fun i j => m_y w i j
  --> p : psd (m_n * m_n) fun i j => m_res (i / m_n) (i % m_n) (j / m_n) (j % m_n) + m_res (i % m_n) (i / m_n) (j % m_n) (j / m_n)
  have k w (hw : w < 4) : P4 m_n (m_yt w) := P4.of (y w hw) (m_ix w) (m_sc w) (i w hw)
  have q : P4 m_n m_yq := psd_add (k 2 (by norm_num)) (k 3 (by norm_num))
  exact dqg m (V := m_V) m_sh e (k 0 (by norm_num)) (k 1 (by norm_num)) q p

end Z
end
end

-- Module HG
def HG.Facts : Prop :=
  (∀ «k» : ℕ, «k» < (Numerics.«g_kn») → ((0 : ℝ) ≤ (Numerics.«g_ka» «k»))) ∧
  (∀ «h» : ℕ, «h» < (Numerics.«g_nh») → (((0 : ℝ) < (Numerics.«g_p» (Numerics.«g_hs» «h»))) ∧ (((((Numerics.«g_hl» «h» (0 : ℕ)) + (Numerics.«g_hl» «h» (1 : ℕ))) + (Numerics.«g_hl» «h» (2 : ℕ))) ≤ (Numerics.«g_sL» (Numerics.«g_hs» «h»))) ∧ ((∀ «n» : ℕ, «n» < (((2 : ℕ) * (Numerics.«g_sL» (Numerics.«g_hs» «h»))) + (1 : ℕ)) → ((Numerics.«g_rs» ((Numerics.«g_row» (Numerics.«g_hs» «h»)) + «n»)) = (Numerics.«g_hs» «h»))) ∧ (∀ «g» : ℕ, «g» < («h» + (1 : ℕ)) → (((Numerics.«g_hs» «g») ≤ (Numerics.«g_hs» «h»)) ∧ ((Numerics.«g_sL» (Numerics.«g_hs» «g»)) ≤ (Numerics.«g_sL» (Numerics.«g_hs» «h»))))))))) ∧
  True
section
noncomputable section
namespace Z
open Finset QM Real Numerics

def g_H (h : ℕ) (x : Space) : ℝ := hermiteGauss (g_p (g_hs h)) (lv (g_hl h)) (pt (g_P (g_hs h)) - x)
abbrev g_ker := kern g_kn g_kc g_ka
theorem g_H_r (f : HG.Facts) {h} (hh : h < g_nh) : Rapid (g_H h) := HermiteGaussian.rapid (f.2.1 h hh).1

theorem g_H_eq (f : HG.Facts) {h r1 r2 t u v : ℕ} (e : h < g_nh ∧ g_s1 (g_hs h) = r1 ∧ g_s2 (g_hs h) = r2 ∧ g_hl h 0 = t ∧ g_hl h 1 = u ∧ g_hl h 2 = v) :
    0 < rA r1 + rA r2 ∧ ∀ x, g_H h x = hermiteGauss (rA r1 + rA r2) ![t, u, v] (productCentre (rA r1) (cen (rC r1)) (rA r2) (cen (rC r2)) - x) := by
  obtain ⟨hh, rfl, rfl, rfl, rfl, rfl⟩ := e
  --> hh : h < g_nh
  --> ⊢ 0 < rA (g_s1 (g_hs h)) + rA (g_s2 (g_hs h)) ∧ ∀ (x : Space), g_H h x = hermiteGauss (rA (g_s1 (g_hs h)) + rA (g_s2 (g_hs h))) ![g_hl h 0, g_hl h 1, g_hl h 2] (productCentre (rA (g_s1 (g_hs h))) (cen (rC (g_s1 (g_hs h)))) (rA (g_s2 (g_hs h))) (cen (rC (g_s2 (g_hs h)))) - x)
  refine ⟨(f.2.1 h hh).1, fun x => ?_⟩
  --> x : Space
  rw [show ![g_hl h 0, g_hl h 1, g_hl h 2] = lv (g_hl h) by funext k; fin_cases k <;> rfl]; /-> ⊢ g_H h x = hermiteGauss … (lv (g_hl h)) … -/ rfl

theorem g_K0_eq (f : HG.Facts) {h g : ℕ} (hh : h < g_nh) (hg : g ≤ h) : g_K0 h g = inter g_ker (g_H h) (g_H g) := by
  obtain ⟨p1, L1, ro, o⟩ := f.2.1 h hh
  --> p1 : 0 < g_p (g_hs h);  L1 : g_hl h 0 + g_hl h 1 + g_hl h 2 ≤ g_sL (g_hs h)
  --> ro : ∀ n < 2 * g_sL (g_hs h) + 1, g_rs (g_row (g_hs h) + n) = g_hs h
  --> o : ∀ g < h + 1, g_hs g ≤ g_hs h ∧ g_sL (g_hs g) ≤ g_sL (g_hs h)
  obtain ⟨p2, L2, -⟩ := f.2.1 g (by omega)
  --> p2 : 0 < g_p (g_hs g);  L2 : g_hl g 0 + g_hl g 1 + g_hl g 2 ≤ g_sL (g_hs g)
  obtain ⟨o1, o2⟩ := o g (by omega)
  --> o1 : g_hs g ≤ g_hs h;  o2 : g_sL (g_hs g) ≤ g_sL (g_hs h)
  obtain ⟨R, md, b, e⟩ := kern_md g_kc f.1 p1 p2 (pt (g_P (g_hs h))) (pt (g_P (g_hs g)))
  --> R : ℕ → ℕ → ℕ → ℕ → ℝ;  md : MD (pt (g_P (g_hs h)) - pt (g_P (g_hs g))) R
  --> e : ∀ (l l' : ℕ → ℕ), (inter (kern g_kn g_kc g_ka) (fun x => hermiteGauss (g_p (g_hs h)) (lv l) (pt (g_P (g_hs h)) - x)) fun x => hermiteGauss (g_p (g_hs g)) (lv l') (pt (g_P (g_hs g)) - x)) = (-1) ^ (l' 0 + l' 1 + l' 2) * R (l 0 + l' 0) (l 1 + l' 1) (l 2 + l' 2) 0
  refine Eq.trans ?_ (e (g_hl h) (g_hl g)).symm
  --> ⊢ g_K0 h g = (-1) ^ (g_hl g 0 + g_hl g 1 + g_hl g 2) * R (g_hl h 0 + g_hl g 0) (g_hl h 1 + g_hl g 1) (g_hl h 2 + g_hl g 2) 0
  simp only [g_K0]
  clear o e
  generalize g_hs h = s at *; generalize g_hs g = s' at *
  --> s : ℕ;  p1 : 0 < g_p s;  L1 : g_hl h 0 + g_hl h 1 + g_hl h 2 ≤ g_sL s
  --> ro : ∀ n < 2 * g_sL s + 1, g_rs (g_row s + n) = s;  s' : ℕ;  p2 : 0 < g_p s'
  --> L2 : g_hl g 0 + g_hl g 1 + g_hl g 2 ≤ g_sL s';  o1 : s' ≤ s;  o2 : g_sL s' ≤ g_sL s
  --> md : MD (pt (g_P s) - pt (g_P s')) R
  --> ⊢ (if (g_hl g 0 + g_hl g 1 + g_hl g 2) % 2 = 0 then g_R (g_hl h 0 + g_hl g 0) (g_hl h 1 + g_hl g 1) (g_hl h 2 + g_hl g 2) (g_row s) s' (g_P s 0 - g_P s' 0) (g_P s 1 - g_P s' 1) (g_P s 2 - g_P s' 2) else -g_R (g_hl h 0 + g_hl g 0) (g_hl h 1 + g_hl g 1) (g_hl h 2 + g_hl g 2) (g_row s) s' (g_P s 0 - g_P s' 0) (g_P s 1 - g_P s' 1) (g_P s 2 - g_P s' 2)) = …
  have key (N : ℕ) : ∀ t u v n, t + u + v < N → t + u + v + n ≤ g_sL s + g_sL s' →
      g_R t u v (g_row s + n) s' (g_P s 0 - g_P s' 0) (g_P s 1 - g_P s' 1) (g_P s 2 - g_P s' 2) = R t u v n := by
    induction N with
    --> ⊢ ∀ (t u v n : ℕ), t + u + v < 0 → …
    | zero => intros; /-> a✝¹ : t✝ + u✝ + v✝ < 0;  a✝ : t✝ + u✝ + v✝ + n✝ ≤ g_sL s + g_sL s'  ⊢ g_R t✝ u✝ v✝ (g_row s + n✝) s' (g_P s 0 - g_P s' 0) (g_P s 1 - g_P s' 1) (g_P s 2 - g_P s' 2) = R t✝ u✝ v✝ n✝ -/ omega
    | succ N ih =>
      --> ih : ∀ (t u v n : ℕ), t + u + v < N → t + u + v + n ≤ g_sL s + g_sL s' → g_R t u v (g_row s + n) s' (g_P s 0 - g_P s' 0) (g_P s 1 - g_P s' 1) (g_P s 2 - g_P s' 2) = R t u v n
      --> ⊢ ∀ (t u v n : ℕ), t + u + v < N + 1 → …
      intro t u v n h1 h2
      --> t u v n : ℕ;  h1 : t + u + v < N + 1;  h2 : t + u + v + n ≤ g_sL s + g_sL s'
      rw [g_R]; simp only [Nat.add_assoc]
      rcases t with _ | t; rcases u with _ | u; rcases v with _ | v
      --> h1 : 0 + 0 + 0 < N + 1;  h2 : 0 + 0 + 0 + n ≤ g_sL s + g_sL s'  ⊢ (long)
      · simp only [if_true, g_F, ro n (by omega), Nat.add_sub_cancel_left]
        --> ⊢ (if s' ≤ s ∧ n ≤ g_sL s + g_sL s' then g_Fn s s' n else 0) = R 0 0 0 n
        rw [if_pos ⟨o1, by omega⟩, b, pt_dist]; simp only [g_Fn, g_B, o1, if_true, boysn_eq]; rfl
      --> h1 : 0 + 0 + (v + 1) < N + 1;  h2 : 0 + 0 + (v + 1) + n ≤ g_sL s + g_sL s'  ⊢ (long)
      · rw [md.z, ← ih _ _ _ _ (by omega) (by omega), ← ih _ _ _ _ (by omega) (by omega)]; rcases v with _ | v <;> simp
      --> h1 : 0 + (u + 1) + v < N + 1;  h2 : 0 + (u + 1) + v + n ≤ g_sL s + g_sL s'  ⊢ (long)
      · rw [md.y, ← ih _ _ _ _ (by omega) (by omega), ← ih _ _ _ _ (by omega) (by omega)]; rcases u with _ | u <;> simp
      --> h1 : t + 1 + u + v < N + 1;  h2 : t + 1 + u + v + n ≤ g_sL s + g_sL s'  ⊢ (long)
      · rw [md.x, ← ih _ _ _ _ (by omega) (by omega), ← ih _ _ _ _ (by omega) (by omega)]; rcases t with _ | t <;> simp
  have := key _ (g_hl h 0 + g_hl g 0) (g_hl h 1 + g_hl g 1) (g_hl h 2 + g_hl g 2) 0 (Nat.lt_succ_self _) (by omega)
  --> this : g_R (g_hl h 0 + g_hl g 0) (g_hl h 1 + g_hl g 1) (g_hl h 2 + g_hl g 2) (g_row s + 0) s' (g_P s 0 - g_P s' 0) (g_P s 1 - g_P s' 1) (g_P s 2 - g_P s' 2) = R (g_hl h 0 + g_hl g 0) (g_hl h 1 + g_hl g 1) (g_hl h 2 + g_hl g 2) 0
  simp only [Nat.add_zero] at this
  --> this : g_R (g_hl h 0 + g_hl g 0) (g_hl h 1 + g_hl g 1) (g_hl h 2 + g_hl g 2) (g_row s) s' (g_P s 0 - g_P s' 0) (g_P s 1 - g_P s' 1) (g_P s 2 - g_P s' 2) = …
  rw [this]; split_ifs with z
  --> z : (g_hl g 0 + g_hl g 1 + g_hl g 2) % 2 = 0
  --> ⊢ … = (-1) ^ (g_hl g 0 + g_hl g 1 + g_hl g 2) * R (g_hl h 0 + g_hl g 0) (g_hl h 1 + g_hl g 1) (g_hl h 2 + g_hl g 2) 0
  · rw [(Nat.even_iff.2 z).neg_one_pow, one_mul]
  --> z : ¬(g_hl g 0 + g_hl g 1 + g_hl g 2) % 2 = 0
  --> ⊢ -… = (-1) ^ (g_hl g 0 + g_hl g 1 + g_hl g 2) * R (g_hl h 0 + g_hl g 0) (g_hl h 1 + g_hl g 1) (g_hl h 2 + g_hl g 2) 0
  · rw [(Nat.odd_iff.2 (by omega)).neg_one_pow, neg_one_mul]

theorem g_K_eq (f : HG.Facts) {h g : ℕ} (hh : h < g_nh) (hg : g < g_nh) : inter g_ker (g_H h) (g_H g) = g_K1 (g_fi h g) (g_fj h g) := by
  wlog l : g ≤ h
  --> this : HG.Facts → ∀ {h g : ℕ}, h < g_nh → g < g_nh → g ≤ h → inter g_ker (g_H h) (g_H g) = g_K1 (g_fi h g) (g_fj h g)
  --> l : ¬g ≤ h
  · rw [inter_comm f.1 (g_H_r f hh) (g_H_r f hg), this f hg hh (by omega)]; /-> ⊢ g_K1 (g_fi g h) (g_fj g h) = g_K1 (g_fi h g) (g_fj h g) -/ simp only [g_fi, g_fj, max_comm, min_comm]
  --> l : g ≤ h
  rw [← g_K0_eq f hh l, g_fi, g_fj, max_eq_left l, min_eq_right l]
  --> ⊢ g_K0 h g = g_K1 (if 2 * h < g_nh then h else g_nh - 1 - h) (if 2 * h < g_nh then g else g_nh - g)
  split_ifs
  --> h✝ : 2 * h < g_nh  ⊢ g_K0 h g = g_K1 h g
  · rw [g_K1, if_pos l]
  --> h✝ : ¬2 * h < g_nh  ⊢ g_K0 h g = g_K1 (g_nh - 1 - h) (g_nh - g)
  · rw [g_K1, if_neg (by omega)]; /-> ⊢ g_K0 h g = g_K0 (g_nh - 1 - (g_nh - 1 - h)) (g_nh - (g_nh - g)) -/ congr 1 <;> omega

end Z
end
end

-- Module Tree
def Tree.Facts : Prop :=
  (∀ «w» : ℕ, «w» < (2 : ℕ) → (((0 : ℕ) < (Numerics.«bn» «w»)) ∧ (((0 : ℕ) < (Numerics.«tn» «w»)) ∧ (((16 : ℝ) ≤ (Numerics.«bh» «w» (0 : ℕ))) ∧ ((∀ «j» : ℕ, «j» < (Numerics.«tn» «w») → (∀ «k» : ℕ, «k» < (3 : ℕ) → ((|((Numerics.«bx» «w» (0 : ℕ) «k») - (Numerics.«CX» … (the rest restates the numerics in Lean)
section
noncomputable section
namespace Z
open Finset QM Real Numerics

theorem ghi_ge {a t : ℝ} (ha : 0 ≤ a) (t0 : 0 ≤ t) (t1 : t ≤ 1) (H x : ℝ) :
    exp (-a * (x + t * H) ^ 2) ≤ (1 - t) * ghi a H x + t * ghi a H (x + H) :=
  (exp_le_exp.2 (by nlinarith [mul_nonneg ha (sq_nonneg (H * (t - 1 / 2)))])).trans (exp_chord t0 t1 _ _)

theorem damp {d D : ℝ} (h : |d| ≤ D) : exp D * (1 - D) ≤ exp d * (1 - d) := by
  have a : exp D * (1 - D) ≤ exp |d| * (1 - |d|) := by
    have m : AntitoneOn (fun y => exp y * (1 - y)) (Set.Ici 0) := antitoneOn_of_hasDerivWithinAt_nonpos (convex_Ici 0) (by fun_prop)
      (fun y _ => ((hasDerivAt_exp y).fun_mul ((hasDerivAt_id' y).const_sub 1)).hasDerivWithinAt) fun y hy => by
        --> y : ℝ;  hy : y ∈ interior (Set.Ici 0)  ⊢ rexp y * (1 - y) + rexp y * -1 ≤ 0
        have : 0 ≤ y := interior_subset hy
        nlinarith [exp_pos y]
    exact m (abs_nonneg d) ((abs_nonneg d).trans h) h
  refine a.trans ?_
  --> ⊢ rexp |d| * (1 - |d|) ≤ rexp d * (1 - d)
  rcases le_total 0 d with p | p
  --> p : 0 ≤ d
  · rw [abs_of_nonneg p]
  --> p : d ≤ 0
  have m : Monotone fun y => exp (-y) * (1 + y) - exp y * (1 - y) := monotone_of_hasDerivAt_nonneg
    (fun y => ((hasDerivAt_neg' y).exp.fun_mul ((hasDerivAt_id' y).const_add 1)).fun_sub ((hasDerivAt_exp y).fun_mul ((hasDerivAt_id' y).const_sub 1))) fun y => by
      --> y : ℝ  ⊢ 0 y ≤ rexp (-y) * -1 * (1 + y) + rexp (-y) * 1 - (rexp y * (1 - y) + rexp y * -1)
      simp only [Pi.zero_apply]
      --> ⊢ 0 ≤ rexp (-y) * -1 * (1 + y) + rexp (-y) * 1 - (rexp y * (1 - y) + rexp y * -1)
      rcases le_total 0 y with p | p
      --> p : 0 ≤ y
      · nlinarith [exp_le_exp.2 (show -y ≤ y by linarith)]
      --> p : y ≤ 0
      · nlinarith [exp_le_exp.2 (show y ≤ -y by linarith)]
  have := m p
  --> this : (fun y => rexp (-y) * (1 + y) - rexp y * (1 - y)) d ≤ (fun y => rexp (-y) * (1 + y) - rexp y * (1 - y)) 0
  simp at this; rw [abs_of_nonpos p]; /-> this : rexp (-d) * (1 + d) ≤ rexp d * (1 - d)  ⊢ rexp (-d) * (1 - -d) ≤ rexp d * (1 - d) -/ linarith

theorem glo_le {a t H : ℝ} (ha : 0 ≤ a) (hH : 0 ≤ H) (t0 : 0 ≤ t) (t1 : t ≤ 1) (x : ℝ) :
    (1 - t) * glo a H x + t * glo a H (x + H) ≤ exp (-a * (x + t * H) ^ 2) := by
  have aH := mul_nonneg ha hH
  --> aH : 0 ≤ a * H
  set d := a * H * (x + H / 2) with hd
  have b0 : |d| ≤ a * H * (|x| + H / 2) := by
    rw [abs_mul, abs_of_nonneg aH]; gcongr; rw [abs_le]; /-> ⊢ -(|x| + H / 2) ≤ x + H / 2 ∧ x + H / 2 ≤ |x| + H / 2 -/ constructor <;> linarith [le_abs_self x, neg_abs_le x]
  have b1 : |d| ≤ a * H * (|x + H| + H / 2) := by
    rw [abs_mul, abs_of_nonneg aH]; gcongr; rw [abs_le]; /-> ⊢ -(|x + H| + H / 2) ≤ x + H / 2 ∧ x + H / 2 ≤ |x + H| + H / 2 -/ constructor <;> linarith [le_abs_self (x + H), neg_abs_le (x + H)]
  rcases le_total 1 |d| with l | l
  --> l : 1 ≤ |d|
  · simp only [glo]; rw [max_eq_left (by linarith), max_eq_left (by linarith)]; /-> ⊢ (1 - t) * (rexp (a * H * (|x| + H / 2) - a * x * x) * 0) + t * (rexp (a * H * (|x + H| + H / 2) - a * (x + H) * (x + H)) * 0) ≤ rexp (-a * (x + t * H) ^ 2) -/ simpa using (exp_pos _).le
  --> l : |d| ≤ 1
  have k (y e : ℝ) (h : |e| ≤ a * H * (|y| + H / 2)) (l : |e| ≤ 1) : glo a H y ≤ exp (e - a * y * y) * (1 - e) := by
    simp only [glo, exp_sub, div_mul_eq_mul_div]
    --> ⊢ rexp (a * H * (|y| + H / 2)) * max 0 (1 - a * H * (|y| + H / 2)) / rexp (a * y * y) ≤ rexp e * (1 - e) / rexp (a * y * y)
    refine div_le_div_of_nonneg_right ?_ (exp_pos _).le
    --> ⊢ rexp (a * H * (|y| + H / 2)) * max 0 (1 - a * H * (|y| + H / 2)) ≤ rexp e * (1 - e)
    rw [mul_max_of_nonneg _ _ (exp_pos _).le, mul_zero]
    --> ⊢ max 0 (rexp (a * H * (|y| + H / 2)) * (1 - a * H * (|y| + H / 2))) ≤ rexp e * (1 - e)
    exact max_le (mul_nonneg (exp_pos _).le (by linarith [le_abs_self e])) (damp h)
  have k0 := mul_le_mul_of_nonneg_left (k x (-d) (by rwa [abs_neg]) (by rwa [abs_neg])) (sub_nonneg.2 t1)
  --> k0 : (1 - t) * glo a H x ≤ (1 - t) * (rexp (-d - a * x * x) * (1 - -d))
  have k1 := mul_le_mul_of_nonneg_left (k (x + H) d b1 l) t0
  --> k1 : t * glo a H (x + H) ≤ t * (rexp (d - a * (x + H) * (x + H)) * (1 - d))
  rw [show d - a * (x + H) * (x + H) = -d - a * x * x by rw [hd]; ring] at k1
  --> k1 : t * glo a H (x + H) ≤ t * (rexp (-d - a * x * x) * (1 - d))
  have := (exp_tan (-a * x * x - 2 * t * d) (-d - a * x * x)).trans (exp_le_exp.2 (show _ ≤ -a * (x + t * H) ^ 2 by
    rw [hd]; /-> ⊢ -a * x * x - 2 * t * (a * H * (x + H / 2)) ≤ -a * (x + t * H) ^ 2 -/ nlinarith only [mul_nonneg (mul_nonneg aH hH) (mul_nonneg t0 (sub_nonneg.2 t1))]))
  --> this : rexp (-d - a * x * x) * (1 + (-a * x * x - 2 * t * d - (-d - a * x * x))) ≤ rexp (-a * (x + t * H) ^ 2)
  linarith only [this, k0, k1]

theorem leaf (w b : ℕ) (h0 : 0 < tn w) (hA : ∀ j < tn w, 0 ≤ rA (tr j)) (h : bad w b = 0) (x : Space)
    (hx : ∀ k : Fin 3, |x k - bx w b k| ≤ bh w b) : lc (tn w) (tc w) (fun j => rg (tr j)) x ≤ tlim w := by
  have hH : 0 ≤ bh w b / 4 := by linarith [(abs_nonneg _).trans (hx 0)]
  have ax (k : Fin 3) : ∃ l : ℕ → ℝ, (∀ i, 0 ≤ l i) ∧ ∑ i ∈ range 9, l i = 1 ∧ ∀ j < tn w,
      if 0 < tc w j then exp (-rA (tr j) * (x - cen (rC (tr j))) k ^ 2) ≤ ∑ i ∈ range 9, l i * gnode w b j k i
      else ∑ i ∈ range 9, l i * gnode w b j k i ≤ exp (-rA (tr j) * (x - cen (rC (tr j))) k ^ 2) := by
    obtain ⟨p, q⟩ := abs_le.1 (hx k)
    --> p : -bh w b ≤ x.ofLp k - bx w b ↑k;  q : x.ofLp k - bx w b ↑k ≤ bh w b
    obtain ⟨i, hi, t, t0, t1, e⟩ := mesh (fun i => bx w b k - bh w b + i * (bh w b / 4)) (n := 8) (by norm_num) (s := x k)
      (by push_cast; linarith) (by push_cast; /-> ⊢ x.ofLp k ≤ bx w b ↑k - bh w b + 8 * (bh w b / 4) -/ linarith)
    --> i : ℕ;  hi : i < 8;  t : ℝ;  t0 : 0 ≤ t;  t1 : t ≤ 1
    --> e : x.ofLp k = (1 - t) * (bx w b ↑k - bh w b + ↑i * (bh w b / 4)) + t * (bx w b ↑k - bh w b + ↑(i + 1) * (bh w b / 4))
    have s (f : ℕ → ℝ) : ∑ n ∈ range 9, (dl i n * (1 - t) + dl (i + 1) n * t) * f n = (1 - t) * f i + t * f (i + 1) := by
      simp only [add_mul, mul_assoc, sum_add_distrib]; /-> ⊢ ∑ x ∈ range 9, dl i x * ((1 - t) * f x) + ∑ x ∈ range 9, dl (i + 1) x * (t * f x) = (1 - t) * f i + t * f (i + 1) -/ rw [dsum (by omega), dsum (by omega)]
    refine ⟨fun n => dl i n * (1 - t) + dl (i + 1) n * t, fun n => by simp only [dl]; split_ifs <;> linarith, by simpa using s 1, fun j hj => ?_⟩
    --> j : ℕ;  hj : j < tn w
    --> ⊢ if 0 < tc w j then … ≤ ∑ i_1 ∈ range 9, (fun n => dl i n * (1 - t) + dl (i + 1) n * t) i_1 * gnode w b j (↑k) i_1 else ∑ i_1 ∈ range 9, (fun n => dl i n * (1 - t) + dl (i + 1) n * t) i_1 * gnode w b j (↑k) i_1 ≤ …
    have e1 : (x - cen (rC (tr j))) k = bx w b k - bh w b + i * (bh w b / 4) - CX (rC (tr j)) k + t * (bh w b / 4) := by
      simp only [PiLp.sub_apply, cen, pt_apply, e]; push_cast; /-> ⊢ (1 - t) * (bx w b ↑k - bh w b + ↑i * (bh w b / 4)) + t * (bx w b ↑k - bh w b + (↑i + 1) * (bh w b / 4)) - CX (rC (tr j)) ↑k = … -/ ring
    have e2 : bx w b k - bh w b + (i + 1 : ℕ) * (bh w b / 4) - CX (rC (tr j)) k = bx w b k - bh w b + i * (bh w b / 4) - CX (rC (tr j)) k + bh w b / 4 := by
      push_cast; /-> ⊢ bx w b ↑k - bh w b + (↑i + 1) * (bh w b / 4) - CX (rC (tr j)) ↑k = … -/ ring
    rw [s, e1]; simp only [gnode, e2]
    split_ifs
    --> h✝ : 0 < tc w j
    --> ⊢ rexp (-rA (tr j) * (bx w b ↑k - bh w b + ↑i * (bh w b / 4) - CX (rC (tr j)) ↑k + t * (bh w b / 4)) ^ 2) ≤ (1 - t) * ghi (rA (tr j)) (bh w b / 4) (bx w b ↑k - bh w b + ↑i * (bh w b / 4) - CX (rC (tr j)) ↑k) + t * ghi (rA (tr j)) (bh w b / 4) (bx w b ↑k - bh w b + ↑i * (bh w b / 4) - CX (rC (tr j)) ↑k + bh w b / 4)
    · exact ghi_ge (hA j hj) t0 t1 ..
    --> h✝ : ¬0 < tc w j
    --> ⊢ (1 - t) * glo (rA (tr j)) (bh w b / 4) (bx w b ↑k - bh w b + ↑i * (bh w b / 4) - CX (rC (tr j)) ↑k) + t * glo (rA (tr j)) (bh w b / 4) (bx w b ↑k - bh w b + ↑i * (bh w b / 4) - CX (rC (tr j)) ↑k + bh w b / 4) ≤ rexp (-rA (tr j) * (bx w b ↑k - bh w b + ↑i * (bh w b / 4) - CX (rC (tr j)) ↑k + t * (bh w b / 4)) ^ 2)
    · exact glo_le (hA j hj) hH t0 t1 ..
  choose l l0 l1 l2 using ax
  --> l : Fin 3 → ℕ → ℝ;  l0 : ∀ (k : Fin 3) (i : ℕ), 0 ≤ l k i
  --> l1 : ∀ (k : Fin 3), ∑ i ∈ range 9, l k i = 1
  --> l2 : ∀ (k : Fin 3), ∀ j < tn w, if 0 < tc w j then rexp (-rA (tr j) * (x - cen (rC (tr j))).ofLp k ^ 2) ≤ ∑ i ∈ range 9, l k i * gnode w b j (↑k) i else ∑ i ∈ range 9, l k i * gnode w b j (↑k) i ≤ rexp (-rA (tr j) * (x - cen (rC (tr j))).ofLp k ^ 2)
  have near j (hj : j < tn w) : tc w j * rg (tr j) x ≤ tc w j * ∏ k : Fin 3, ∑ i ∈ range 9, l k i * gnode w b j k i := by
    rw [rg, gs, HermiteGaussian.exp_norm_sq]
    --> ⊢ tc w j * ∏ k, rexp (-rA (tr j) * (x - cen (rC (tr j))).ofLp k ^ 2) ≤ …
    by_cases p : 0 < tc w j
    --> p : 0 < tc w j
    · exact mul_le_mul_of_nonneg_left (prod_le_prod (fun _ _ => (exp_pos _).le) fun k _ => by simpa only [p, if_true] using l2 k j hj) p.le
    --> p : ¬0 < tc w j
    · refine mul_le_mul_of_nonpos_left (prod_le_prod (fun k _ => sum_nonneg fun i _ => mul_nonneg (l0 k i) ?_) fun k _ => by
        --> k : Fin 3;  x✝ : k ∈ univ
        --> ⊢ ∑ i ∈ range 9, l k i * gnode w b j (↑k) i ≤ rexp (-rA (tr j) * (x - cen (rC (tr j))).ofLp k ^ 2)
        simpa only [p, if_false] using l2 k j hj) (not_lt.1 p)
      --> k : Fin 3;  x✝¹ : k ∈ univ;  i : ℕ;  x✝ : i ∈ range 9  ⊢ 0 ≤ gnode w b j (↑k) i
      simp only [gnode, p, if_false, glo]; /-> ⊢ 0 ≤ rexp (rA (tr j) * (bh w b / 4) * (|bx w b ↑k - bh w b + ↑i * (bh w b / 4) - CX (rC (tr j)) ↑k| + bh w b / 4 / 2) - rA (tr j) * (bx w b ↑k - bh w b + ↑i * (bh w b / 4) - CX (rC (tr j)) ↑k) * (bx w b ↑k - bh w b + ↑i * (bh w b / 4) - CX (rC (tr j)) ↑k)) * max 0 (1 - rA (tr j) * (bh w b / 4) * (|bx w b ↑k - bh w b + ↑i * (bh w b / 4) - CX (rC (tr j)) ↑k| + bh w b / 4 / 2)) -/ positivity
  have far j (hj : j < tn w) : tc w j * rg (tr j) x ≤ gfar w b j := by
    rw [gfar]; split_ifs with p
    --> p : 0 < tc w j
    --> ⊢ tc w j * rg (tr j) x ≤ tc w j * rexp (-rA (tr j) * ∑ k ∈ range 3, max 0 (|bx w b k - CX (rC (tr j)) k| - bh w b) ^ 2)
    · refine mul_le_mul_of_nonneg_left (exp_le_exp.2 (mul_le_mul_of_nonpos_left ?_ (neg_nonpos.2 (hA j hj)))) p.le
      --> ⊢ ∑ k ∈ range 3, max 0 (|bx w b k - CX (rC (tr j)) k| - bh w b) ^ 2 ≤ ‖x - cen (rC (tr j))‖ ^ 2
      rw [EuclideanSpace.real_norm_sq_eq, sum_range]
      --> ⊢ ∑ i, max 0 (|bx w b ↑i - CX (rC (tr j)) ↑i| - bh w b) ^ 2 ≤ ∑ i, (x - cen (rC (tr j))).ofLp i ^ 2
      refine sum_le_sum fun k _ => sq_le_sq.2 ?_
      --> k : Fin 3;  x✝ : k ∈ univ
      --> ⊢ |max 0 (|bx w b ↑k - CX (rC (tr j)) ↑k| - bh w b)| ≤ |(x - cen (rC (tr j))).ofLp k|
      rw [abs_of_nonneg (le_max_left ..)]
      --> ⊢ max 0 (|bx w b ↑k - CX (rC (tr j)) ↑k| - bh w b) ≤ |(x - cen (rC (tr j))).ofLp k|
      refine max_le (abs_nonneg _) ?_
      --> ⊢ |bx w b ↑k - CX (rC (tr j)) ↑k| - bh w b ≤ |(x - cen (rC (tr j))).ofLp k|
      simp only [PiLp.sub_apply, cen, pt_apply]
      --> ⊢ |bx w b ↑k - CX (rC (tr j)) ↑k| - bh w b ≤ |x.ofLp k - CX (rC (tr j)) ↑k|
      linarith [hx k, abs_sub_le (bx w b k) (x k) (CX (rC (tr j)) k), abs_sub_comm (x k) (bx w b k)]
    --> p : ¬0 < tc w j  ⊢ tc w j * rg (tr j) x ≤ 0
    · exact mul_nonpos_of_nonpos_of_nonneg (not_lt.1 p) (gs_pos ..).le
  obtain ⟨L, hL⟩ : ∃ L : ℕ → ℕ, ∀ i, (∑ j ∈ range (i + 1), bstep (boff w b + j)) % tn w = L i := ⟨_, fun _ => rfl⟩
  have lt i : L i < tn w := hL i ▸ Nat.mod_lt _ h0
  obtain ⟨M, hM⟩ : ∃ M : ℕ → ℕ, ∀ j, (∑ i ∈ range (bcnt w b), if L i = j then 1 else 0) = M j := ⟨_, fun _ => rfl⟩
  simp only [bad, hL, hM] at h
  --> h : (∑ x ∈ range (tn w), (M x - 1) + ∑ x ∈ range 9, ∑ x_1 ∈ range 9, ∑ x_2 ∈ range 9, if ∑ x_3 ∈ range (bcnt w b), tc w (L x_3) * gnode w b (L x_3) 0 x * gnode w b (L x_3) 1 x_1 * gnode w b (L x_3) 2 x_2 ≤ tlim w - ∑ x ∈ range (tn w), if M x = 0 then gfar w b x else 0 then 0 else 1) = 0
  obtain ⟨h1, h2⟩ := Nat.add_eq_zero_iff.1 h
  --> h1 : ∑ x ∈ range (tn w), (M x - 1) = 0
  --> h2 : (∑ x ∈ range 9, ∑ x_1 ∈ range 9, ∑ x_2 ∈ range 9, if ∑ x_3 ∈ range (bcnt w b), tc w (L x_3) * gnode w b (L x_3) 0 x * gnode w b (L x_3) 1 x_1 * gnode w b (L x_3) 2 x_2 ≤ tlim w - ∑ x ∈ range (tn w), if M x = 0 then gfar w b x else 0 then 0 else 1) = 0
  simp only [sum_eq_zero_iff, mem_range, ite_eq_left_iff, one_ne_zero, imp_false, not_not] at h1 h2
  --> h1 : ∀ i < tn w, M i - 1 = 0
  --> h2 : ∀ i < 9, ∀ i_1 < 9, ∀ i_2 < 9, ∑ x ∈ range (bcnt w b), tc w (L x) * gnode w b (L x) 0 i * gnode w b (L x) 1 i_1 * gnode w b (L x) 2 i_2 ≤ …
  have a : lc (tn w) (tc w) (fun j => rg (tr j)) x ≤ ∑ j ∈ range (tn w), (M j * (tc w j * rg (tr j) x) + if M j = 0 then gfar w b j else 0) := rle fun j hj => by
    --> j : ℕ;  hj : j < tn w
    --> ⊢ tc w j * (fun j => rg (tr j)) j x ≤ ↑(M j) * (tc w j * rg (tr j) x) + if M j = 0 then gfar w b j else 0
    have := h1 j hj
    --> this : M j - 1 = 0
    obtain e | e : M j = 0 ∨ M j = 1 := by omega
    · simpa [e] using far j hj
    · simp [e]
  have e : ∑ j ∈ range (tn w), M j * (tc w j * rg (tr j) x) = ∑ i ∈ range (bcnt w b), tc w (L i) * rg (tr (L i)) x := by
    simp only [← hM]; push_cast; simp only [sum_mul]; perm [1, 0]
    --> ⊢ ∑ y ∈ range (bcnt w b), ∑ x_1 ∈ range (tn w), (if L y = x_1 then 1 else 0) * (tc w x_1 * rg (tr x_1) x) = …
    exact rsum fun i _ => by simp [lt i]
  rw [sum_add_distrib, e] at a
  --> a : … ≤ ∑ i ∈ range (bcnt w b), tc w (L i) * rg (tr (L i)) x + ∑ x ∈ range (tn w), if M x = 0 then gfar w b x else 0
  generalize (∑ j ∈ range (tn w), if M j = 0 then gfar w b j else 0) = F at a h2
  --> F : ℝ
  --> a : lc (tn w) (tc w) (fun j => rg (tr j)) x ≤ ∑ i ∈ range (bcnt w b), tc w (L i) * rg (tr (L i)) x + F
  --> h2 : ∀ i < 9, ∀ i_1 < 9, ∀ i_2 < 9, … ≤ tlim w - F
  have c := rle (n := 9) fun i hi => mul_le_mul_of_nonneg_left (rle (n := 9) fun k hk => mul_le_mul_of_nonneg_left
    (rle (n := 9) fun m hm => mul_le_mul_of_nonneg_left (h2 i hi k hk m hm) (l0 2 m)) (l0 1 k)) (l0 0 i)
  --> c : ∑ i ∈ range 9, l 0 i * ∑ i_1 ∈ range 9, l 1 i_1 * ∑ i_2 ∈ range 9, l 2 i_2 * ∑ x ∈ range (bcnt w b), tc w (L x) * gnode w b (L x) 0 i * gnode w b (L x) 1 i_1 * gnode w b (L x) 2 i_2 ≤ ∑ i ∈ range 9, l 0 i * ∑ i ∈ range 9, l 1 i * ∑ i ∈ range 9, l 2 i * (tlim w - F)
  conv_rhs at c => simp only [← sum_mul, l1, one_mul]
  --> c : … ≤ tlim w - F
  have d := (rle (n := bcnt w b) fun i _ => near _ (lt i)).trans (le_of_eq_of_le (by
    --> ⊢ ∑ i ∈ range (bcnt w b), tc w (L i) * ∏ k, ∑ i_1 ∈ range 9, l k i_1 * gnode w b (L i) (↑k) i_1 = ∑ i ∈ range 9, l 0 i * ∑ i_1 ∈ range 9, l 1 i_1 * ∑ i_2 ∈ range 9, l 2 i_2 * ∑ x ∈ range (bcnt w b), tc w (L x) * gnode w b (L x) 0 i * gnode w b (L x) 1 i_1 * gnode w b (L x) 2 i_2
    simp only [Fin.prod_univ_three, mul_assoc, sum_mul]; simp only [mul_sum]; perm [1, 2, 3, 0]; sums
    --> x✝⁶ : x✝⁷ ∈ range 9;  x✝⁴ : x✝⁵ ∈ range 9;  x✝² : x✝³ ∈ range 9;  x✝ : x✝¹ ∈ range (bcnt w b)
    --> ⊢ tc w (L x✝¹) * (l 0 x✝⁷ * (gnode w b (L x✝¹) (↑0) x✝⁷ * (l 1 x✝⁵ * (gnode w b (L x✝¹) (↑1) x✝⁵ * (l 2 x✝³ * gnode w b (L x✝¹) (↑2) x✝³))))) = l 0 x✝⁷ * (l 1 x✝⁵ * (l 2 x✝³ * (tc w (L x✝¹) * (gnode w b (L x✝¹) 0 x✝⁷ * (gnode w b (L x✝¹) 1 x✝⁵ * gnode w b (L x✝¹) 2 x✝³)))))
    simp only [Fin.val_zero, Fin.val_one, Fin.val_two]; ring) c)
  --> d : ∑ i ∈ range (bcnt w b), tc w (L i) * rg (tr (L i)) x ≤ tlim w - F
  linarith

theorem tree_ok (hr : Rad.Facts) (h : Tree.Facts) {w : ℕ} (hw : w < 2) (x : Space) : lc (tn w) (tc w) (fun j => rg (tr j)) x ≤ tlim w := by
  have hA : ∀ j < tn w, 0 ≤ rA (tr j) := h.2.2.1.2.1
  obtain ⟨b0, t0, h16, hc, ho⟩ := h.1 w hw
  --> b0 : 0 < bn w;  t0 : 0 < tn w;  h16 : 16 ≤ bh w 0
  --> hc : ∀ j < tn w, ∀ k < 3, |bx w 0 k - CX (rC (tr j)) k| ≤ 16
  --> ho : (∑ j ∈ range (tn w), if rA (tr j) = 0 then tc w j else max (tc w j) 0 * rexp (-rA (tr j) * (bh w 0 - 16) ^ 2)) ≤ tlim w
  have key (n : ℕ) : ∀ b < bn w, bn w ≤ b + n → (∀ k : Fin 3, |x k - bx w b k| ≤ bh w b) → lc (tn w) (tc w) (fun j => rg (tr j)) x ≤ tlim w := by
    induction n with
    --> ⊢ ∀ b < bn w, bn w ≤ b + 0 → …
    | zero => intros; /-> a✝² : b✝ < bn w;  a✝¹ : bn w ≤ b✝ + 0;  a✝ : ∀ (k : Fin 3), |x.ofLp k - bx w b✝ ↑k| ≤ bh w b✝ -/ omega
    | succ n ih =>
      --> ih : ∀ b < bn w, bn w ≤ b + n → (∀ (k : Fin 3), |x.ofLp k - bx w b ↑k| ≤ bh w b) → lc (tn w) (tc w) (fun j => rg (tr j)) x ≤ tlim w
      --> ⊢ ∀ b < bn w, bn w ≤ b + (n + 1) → …
      intro b hb hn hx
      --> b : ℕ;  hb : b < bn w;  hn : bn w ≤ b + (n + 1);  hx : ∀ (k : Fin 3), |x.ofLp k - bx w b ↑k| ≤ bh w b
      rcases h.2.1 w hw b hb with ⟨-, l⟩ | ⟨c1, c2, c⟩
      --> l : bad w b = 0
      · exact leaf w b t0 hA l x hx
      --> c1 : b < bch w b;  c2 : bch w b + 8 ≤ bn w
      --> c : ∀ i < 8, bh w (bch w b + i) = bh w b / 2 ∧ ∀ k < 3, bx w (bch w b + i) k = bx w b k + (if i / 2 ^ k % 2 = 0 then -1 else 1) * (bh w b / 2)
      obtain ⟨i, hi⟩ := (by decide : ∀ f : Fin 3 → Bool, ∃ i : Fin 8, ∀ k : Fin 3, i.val / 2 ^ k.val % 2 = 0 ↔ f k) fun k => decide (x k ≤ bx w b k)
      --> i : Fin 8;  hi : ∀ (k : Fin 3), ↑i / 2 ^ ↑k % 2 = 0 ↔ decide (x.ofLp k ≤ bx w b ↑k) = true
      obtain ⟨e1, e2⟩ := c i i.2
      --> e1 : bh w (bch w b + ↑i) = bh w b / 2
      --> e2 : ∀ k < 3, bx w (bch w b + ↑i) k = bx w b k + (if ↑i / 2 ^ k % 2 = 0 then -1 else 1) * (bh w b / 2)
      refine ih (bch w b + i) (by omega) (by omega) fun k => ?_
      --> k : Fin 3  ⊢ |x.ofLp k - bx w (bch w b + ↑i) ↑k| ≤ bh w (bch w b + ↑i)
      obtain ⟨p, q⟩ := abs_le.1 (hx k)
      --> p : -bh w b ≤ x.ofLp k - bx w b ↑k;  q : x.ofLp k - bx w b ↑k ≤ bh w b
      simp only [e1, e2 k k.2, hi k, decide_eq_true_eq, abs_le]
      --> ⊢ -(bh w b / 2) ≤ x.ofLp k - (bx w b ↑k + (if x.ofLp k ≤ bx w b ↑k then -1 else 1) * (bh w b / 2)) ∧ x.ofLp k - (bx w b ↑k + (if x.ofLp k ≤ bx w b ↑k then -1 else 1) * (bh w b / 2)) ≤ bh w b / 2
      split_ifs <;> constructor <;> linarith
  by_cases ins : ∀ k : Fin 3, |x k - bx w 0 k| ≤ bh w 0
  --> ins : ∀ (k : Fin 3), |x.ofLp k - bx w 0 ↑k| ≤ bh w 0
  · exact key (bn w) 0 b0 (by omega) ins
  --> ins : ¬∀ (k : Fin 3), |x.ofLp k - bx w 0 ↑k| ≤ bh w 0
  obtain ⟨k, hk⟩ := not_forall.1 ins
  --> k : Fin 3;  hk : ¬|x.ofLp k - bx w 0 ↑k| ≤ bh w 0
  refine le_trans (rle fun j hj => ?_) ho
  --> j : ℕ;  hj : j < tn w
  --> ⊢ tc w j * (fun j => rg (tr j)) j x ≤ if rA (tr j) = 0 then tc w j else max (tc w j) 0 * rexp (-rA (tr j) * (bh w 0 - 16) ^ 2)
  split_ifs with e
  --> e : rA (tr j) = 0  ⊢ tc w j * (fun j => rg (tr j)) j x ≤ tc w j
  · simp [rg, gs, e]
  --> e : ¬rA (tr j) = 0
  --> ⊢ tc w j * (fun j => rg (tr j)) j x ≤ max (tc w j) 0 * rexp (-rA (tr j) * (bh w 0 - 16) ^ 2)
  refine (mul_le_mul (le_max_left ..) (exp_le_exp.2 (mul_le_mul_of_nonpos_left ?_ (neg_nonpos.2 (hA j hj)))) (gs_pos ..).le (le_max_right ..))
  --> ⊢ (bh w 0 - 16) ^ 2 ≤ ‖x - cen (rC (tr j))‖ ^ 2
  refine pow_le_pow_left₀ (sub_nonneg.2 h16) (le_trans ?_ (PiLp.norm_apply_le _ k)) 2
  --> ⊢ bh w 0 - 16 ≤ ‖(x - cen (rC (tr j))).ofLp k‖
  simp only [PiLp.sub_apply, cen, pt_apply, Real.norm_eq_abs]
  --> ⊢ bh w 0 - 16 ≤ |x.ofLp k - CX (rC (tr j)) ↑k|
  linarith [hc j hj k k.2, abs_sub_le (x k) (CX (rC (tr j)) k) (bx w 0 k), abs_sub_comm (CX (rC (tr j)) k) (bx w 0 k)]

theorem tree_eq (h : Tree.Facts) (w x) : lc (tn w) (tc w) (fun j => rg (tr j)) x =
    ∑ j ∈ range nJ, (if w = 0 then -jc j else jc j / rA (pr (nF + j))) * rg (pr (nF + j)) x + if w = 0 then lc nV vC rg x - lc nV vAct rg x else 0 := by
  obtain ⟨le, -, lt⟩ := h.2.2.1
  --> le : nV ≤ nRad;  lt : ∀ j < nJ, pr (nF + j) < nRad
  simp only [lc, tc, tn, Numerics.tr, add_mul, sum_add_distrib, sum_mul]
  --> ⊢ ∑ x_1 ∈ range nRad, ∑ i ∈ range nJ, (if pr (nF + i) = x_1 then if w = 0 then -jc i else jc i / rA (pr (nF + i)) else 0) * rg x_1 x + ∑ x_1 ∈ range nRad, (if w = 0 ∧ x_1 < nV then vC x_1 - vAct x_1 else 0) * rg x_1 x = … + if w = 0 then ∑ a ∈ range nV, vC a * rg a x - ∑ a ∈ range nV, vAct a * rg a x else 0
  refine congrArg₂ _ ?_ ?_
  --> ⊢ ∑ x_1 ∈ range nRad, ∑ i ∈ range nJ, (if pr (nF + i) = x_1 then if w = 0 then -jc i else jc i / rA (pr (nF + i)) else 0) * rg x_1 x = ∑ j ∈ range nJ, (if w = 0 then -jc j else jc j / rA (pr (nF + j))) * rg (pr (nF + j)) x
  · perm [1, 0]; /-> ⊢ ∑ y ∈ range nJ, ∑ x_1 ∈ range nRad, (if pr (nF + y) = x_1 then if w = 0 then -jc y else jc y / rA (pr (nF + y)) else 0) * rg x_1 x = … -/ exact rsum fun j hj => by simp only [ite_mul _ _ (0 : ℝ), zero_mul, sum_ite_eq, mem_range, lt j hj, if_true]
  --> ⊢ ∑ x_1 ∈ range nRad, (if w = 0 ∧ x_1 < nV then vC x_1 - vAct x_1 else 0) * rg x_1 x = if w = 0 then ∑ a ∈ range nV, vC a * rg a x - ∑ a ∈ range nV, vAct a * rg a x else 0
  · by_cases e : w = 0
    --> e : w = 0
    · simp only [e, true_and, if_true, ite_mul, zero_mul, ← sum_filter, ← sum_sub_distrib, sub_mul]; congr 1; ext; simp; /-> ⊢ a✝ < nV → a✝ < nRad -/ omega
    --> e : ¬w = 0
    · simp [e]

end Z
end
end

-- Module Poisson
section
noncomputable section
namespace Z
open Finset QM Real

theorem slow_dir (k : Fin 3) : Slow fun x : Space => x k / ‖x‖ := .of_bounded (by fun_prop) 1 fun x => by
  --> ⊢ |x.ofLp k / ‖x‖| ≤ 1
  rw [abs_div, abs_norm]
  --> ⊢ |x.ofLp k| / ‖x‖ ≤ 1
  exact div_le_one_of_le₀ (PiLp.norm_apply_le x k) (norm_nonneg _)

theorem weak_inv (k : Fin 3) :
    WeakDeriv (unit k) (fun x : Space => 1 / ‖x‖) fun x => -(1 / ‖x‖ ^ 2 * (x k / ‖x‖)) := …  -- left out, as it's proved elsewhere

theorem poisson0 {u : Space → ℝ} (hu : Test u) : ∫ y, lap u y / ‖y‖ = -(4 * π) * u 0 := …  -- left out, as it's proved elsewhere

theorem poisson {u : Space → ℝ} (hu : Test u) (x : Space) : ∫ y, lap u y / ‖x - y‖ = -(4 * π) * u x := by
  have hv : Test fun y => u (y + x) := ⟨hu.smooth.comp (by fun_prop), hu.compact.comp_homeomorph (.addRight x)⟩
  have hp (v : Space) (f : Space → ℝ) : pd v (fun y => f (y + x)) = fun y => pd v f (y + x) := by
    funext y; simp [pd, fderiv_comp_add_right]
  have := poisson0 hv
  rw [← integral_add_right_eq_self _ x]
  simpa [lap, hp] using this

def cou (f g : Space → ℝ) : ℝ := ∫ x, ∫ y, f x * g y / ‖x - y‖

theorem ip_lap {f u : Space → ℝ} (hf : ∀ k, Trial (pd (unit k) f)) (hu : Trial u) :
    ip (lap f) u = -∑ k, ∫ x, pd (unit k) f x * pd (unit k) u x := by
  simp only [ip, lap, sum_mul]
  --> ⊢ ∫ (y : Space), ∑ i, pd (unit i) (pd (unit i) f) y * u y = …
  rw [integral_finsetSum _ fun k _ => ((Rapid.pd (hf k) _).mul_slow hu.rapid.slow).integrable, ← sum_neg_distrib]
  --> ⊢ ∑ i, ∫ (a : Space), pd (unit i) (pd (unit i) f) a * u a = ∑ x, -∫ (x_1 : Space), pd (unit x) f x_1 * pd (unit x) u x_1
  exact sum_congr rfl fun k _ => by rw [by_parts (hf k).tempered hu, neg_neg]

theorem green_le {f u : Space → ℝ} (hf : Rapid f) (hu : Test u) {t : ℝ} (ht : 0 < t) :
    2 * ip f u - cou f f / (2 * π * t) ≤ t * (∫ x, gradSq u x) / 2 := by
  have key (g : Space → ℝ) : ∫ x, ∫ y, g x * (-t / 2 * lap u y) / ‖x - y‖ = 2 * π * t * ip g u := by
    simp only [mul_div_assoc, integral_const_mul, poisson hu, ip]
    --> ⊢ ∫ (x : Space), g x * (-t / 2 * (-(4 * π) * u x)) = 2 * π * t * ∫ (y : Space), g y * u y
    rw [← integral_const_mul]; congr 1; funext x; /-> x : Space  ⊢ g x * (-t / 2 * (-(4 * π) * u x)) = 2 * π * t * (g x * u x) -/ ring
  have h := coulomb_tangent_le hf (hu.lap.rapid.const_mul (-t / 2))
  --> h : (2 * ∫ (x : Space) (y : Space), f x * (-t / 2 * lap u y) / ‖x - y‖) - ∫ (x : Space) (y : Space), -t / 2 * lap u x * (-t / 2 * lap u y) / ‖x - y‖ ≤ ∫ (x : Space) (y : Space), f x * f y / ‖x - y‖
  rw [key, key] at h
  --> h : 2 * (2 * π * t * ip f u) - 2 * π * t * ip (fun x => -t / 2 * lap u x) u ≤ …
  have e : ip (fun x => -t / 2 * lap u x) u = t * (∫ x, gradSq u x) / 2 := by
    have := ip_lap (fun k => (hu.pd (unit k)).trial) hu.trial
    --> this : ip (lap u) u = -∑ k, ∫ (x : Space), pd (unit k) u x * pd (unit k) u x
    simp only [ip, mul_assoc, integral_const_mul, gradSq] at this ⊢
    --> this : ∫ (y : Space), lap u y * u y = -∑ k, ∫ (x : Space), pd (unit k) u x * pd (unit k) u x
    --> ⊢ -t / 2 * ∫ (a : Space), lap u a * u a = (t * ∫ (x : Space), ∑ k, pd (unit k) u x ^ 2) / 2
    rw [this, integral_finsetSum _ fun k _ => ((hu.pd _).pow 2).integrable]
    --> ⊢ -t / 2 * -∑ k, ∫ (x : Space), pd (unit k) u x * pd (unit k) u x = (t * ∑ i, ∫ (a : Space), pd (unit i) u a ^ 2) / 2
    simp only [sq]; /-> ⊢ … = (t * ∑ x, ∫ (a : Space), pd (unit x) u a * pd (unit x) u a) / 2 -/ ring
  rw [e] at h
  --> h : 2 * (2 * π * t * ip f u) - 2 * π * t * ((t * ∫ (x : Space), gradSq u x) / 2) ≤ …
  rw [sub_le_comm, le_div_iff₀ (by positivity)]
  --> ⊢ (2 * ip f u - (t * ∫ (x : Space), gradSq u x) / 2) * (2 * π * t) ≤ cou f f
  unfold cou; /-> ⊢ … ≤ ∫ (x : Space) (y : Space), f x * f y / ‖x - y‖ -/ linarith

end Z
end
end

-- Module One
def One.Facts : Prop :=
  (((Numerics.«g_kn») = (0 : ℕ)) ∧ (∀ «l» : ℕ, «l» < Numerics.«nG» → (∀ «j» : ℕ, «j» < (Numerics.«gm» «l») → ((Numerics.«gnz» «l» «j») < (Numerics.«g_nh»))))) ∧
  (∀ «l» : ℕ, «l» < Numerics.«nG» → (∀ «i» : ℕ, «i» < (Numerics.«gni» «l») → (∀ «t» : ℕ, «t» < ((Numerics.«gl» «l» … (the rest restates the numerics in Lean)
section
noncomputable section
namespace Z
open Finset QM Real Numerics

def F1 (l : ℕ) : Space → ℝ := lc (gni l) (gco l) fun i x =>
  gto (rA (pr (gb l))) (pt (CX (rC (pr (gb l))))) (lv (gl l i)) x * gto (rA (gr2 l i)) (pt (CX (rC (gr2 l i)))) (lv fun _ => 0) x

theorem F1_eq (g : HG.Facts) (h : One.Facts) {l} (hl : l < nG) : F1 l = lc (gm l) (gc l) fun j => g_H (gnz l j) :=
  collect (k := fun _ _ => 0) (pos := gpos l) fun i hi t ht u hu v hv => by
    --> ⊢ 0 < rA (pr (gb l)) + rA (gr2 l i) ∧ gpos l i t u v < gm l ∧ ∀ (x : Space), g_H (gnz l (gpos l i t u v)) x = hermiteGauss (rA (pr (gb l)) + rA (gr2 l i)) ![t, u, v] (productCentre (rA (pr (gb l))) (pt (CX (rC (pr (gb l))))) (rA (gr2 l i)) (pt (CX (rC (gr2 l i)))) - x)
    obtain ⟨p, e⟩ := h.2.1 l hl i hi t ht u hu v hv
    --> p : gpos l i t u v < gm l
    --> e : g_s1 (g_hs (gh l i t u v)) = pr (gb l) ∧ g_s2 (g_hs (gh l i t u v)) = gr2 l i ∧ g_hl (gh l i t u v) 0 = t ∧ g_hl (gh l i t u v) 1 = u ∧ g_hl (gh l i t u v) 2 = v
    obtain ⟨a, b⟩ := g_H_eq g ⟨h.1.2 l hl _ p, e⟩
    --> a : 0 < rA (pr (gb l)) + rA (gr2 l i)
    --> b : ∀ (x : Space), g_H (gnz l (gpos l i t u v)) x = hermiteGauss (rA (pr (gb l)) + rA (gr2 l i)) ![t, u, v] (productCentre (rA (pr (gb l))) (cen (rC (pr (gb l)))) (rA (gr2 l i)) (cen (rC (gr2 l i))) - x)
    exact ⟨a, p, b⟩
theorem F1_r (g : HG.Facts) (h : One.Facts) {l} (hl : l < nG) : Rapid (F1 l) :=
  F1_eq g h hl ▸ lc_rapid fun j hj => g_H_r g (h.1.2 l hl j hj)
theorem G1_eq (g : HG.Facts) (h : One.Facts) {l m} (hl : l < nG) (hm : m < nG) : inter g_ker (F1 l) (F1 m) = G1 l m := by
  rw [F1_eq g h hl, F1_eq g h hm, inter_lc (kern_weight g.1) (fun j hj => g_H_r g (h.1.2 l hl j hj)) fun j hj => g_H_r g (h.1.2 m hm j hj)]
  --> ⊢ ∑ a ∈ range (gm l), gc l a * ∑ b ∈ range (gm m), gc m b * inter (kern g_kn g_kc g_ka) (g_H (gnz l a)) (g_H (gnz m b)) = G1 l m
  exact rsum fun i hi => congrArg _ (rsum fun j hj => congrArg _ (g_K_eq g (h.1.2 l hl i hi) (h.1.2 m hm j hj)))

theorem rg_gto (v x) : gto (rA v) (pt (CX (rC v))) (lv fun _ => 0) x = rg v x := by simp [gto, lv, rg, gs, cen]
theorem F1_plain (r : Rad.Facts) {l} (hl : l < nP) : F1 l = pg l := by
  obtain ⟨-, -, p, z⟩ := r.1
  --> p : 0 < nAct;  z : rA 0 = 0
  have : gl l 0 = pl l := by funext k; /-> k : ℕ  ⊢ gl l 0 k = pl l k -/ simp [gl, gb, hl, p.ne']
  funext x
  --> x : Space  ⊢ F1 l x = pg l x
  simp [F1, lc, gni, gco, gb, gr2, hl, rg_gto, rg, gs, z, this, pg, cen]
theorem F1_rho (r : Rad.Facts) (a x) : F1 (nP + a) x = lc nV vAct rg x * pg a x - theta / 2 * lap (pg a) x := by
  obtain ⟨-, le, p, z⟩ := r.1
  --> le : nAct ≤ nV;  p : 0 < nAct;  z : rA 0 = 0
  have b : gb (nP + a) = a := by simp [gb]
  rw [F1, gni, if_neg (by omega), lc, sum_range_add, sub_eq_add_neg]
  refine congrArg₂ _ ?_ ?_
  --> ⊢ ∑ x_1 ∈ range nAct, gco (nP + a) x_1 * (gto (rA (pr (gb (nP + a)))) (pt (CX (rC (pr (gb (nP + a)))))) (lv (gl (nP + a) x_1)) x * gto (rA (gr2 (nP + a) x_1)) (pt (CX (rC (gr2 (nP + a) x_1)))) (lv fun x => 0) x) = lc nV vAct rg x * pg a x
  · rw [lc, ← Nat.add_sub_cancel' le, sum_range_add, add_mul, sum_mul, sum_eq_zero (s := range (nV - nAct)) (by simp [vAct]), zero_mul, add_zero]
    --> ⊢ … = ∑ i ∈ range nAct, vAct i * rg i x * pg a x
    refine rsum fun i hi => ?_
    --> i : ℕ;  hi : i < nAct
    --> ⊢ gco (nP + a) i * (gto (rA (pr (gb (nP + a)))) (pt (CX (rC (pr (gb (nP + a)))))) (lv (gl (nP + a) i)) x * gto (rA (gr2 (nP + a) i)) (pt (CX (rC (gr2 (nP + a) i)))) (lv fun x => 0) x) = vAct i * rg i x * pg a x
    have : gl (nP + a) i = pl a := by funext k; /-> k : ℕ  ⊢ gl (nP + a) i k = pl a k -/ simp [gl, b, hi.not_ge]
    simp [gco, gr2, hi, b, this, rg_gto, pg, cen]; /-> ⊢ vAct i * (gto (rA (pr a)) (pt (CX (rC (pr a)))) (lv (pl a)) x * rg i x) = vAct i * rg i x * gto (rA (pr a)) (pt (CX (rC (pr a)))) (lv (pl a)) x -/ ring
  --> ⊢ ∑ x_1 ∈ range 9, gco (nP + a) (nAct + x_1) * (gto (rA (pr (gb (nP + a)))) (pt (CX (rC (pr (gb (nP + a)))))) (lv (gl (nP + a) (nAct + x_1))) x * gto (rA (gr2 (nP + a) (nAct + x_1))) (pt (CX (rC (gr2 (nP + a) (nAct + x_1))))) (lv fun x => 0) x) = -(theta / 2 * lap (pg a) x)
  · have e (k : Fin 3) w (hw : w < 3) : lv (gl (nP + a) (nAct + (3 * k + w))) = Function.update (lv (pl a)) k (pl a k + 2 * w - 2) := by
      funext j
      --> j : Fin 3
      --> ⊢ lv (gl (nP + a) (nAct + (3 * ↑k + w))) j = Function.update (lv (pl a)) k (pl a ↑k + 2 * w - 2) j
      have : (3 * k.val + w) / 3 = k := by omega
      by_cases c : j = k
      --> c : j = k
      · simp [lv, gl, b, this, c, Nat.mod_eq_of_lt hw]
      --> c : ¬j = k
      · simp [lv, gl, b, this, c, Fin.val_inj, Ne.symm c]
    have s (F : ℕ → ℝ) : ∑ i ∈ range 9, F i = ∑ k : Fin 3, (F (3 * k + 0) + F (3 * k + 1) + F (3 * k + 2)) := by
      simp [sum_range_succ, Fin.sum_univ_three, add_assoc]
    rw [s, pg, lap_gto, mul_sum, ← sum_neg_distrib]
    refine sum_congr rfl fun k _ => ?_
    --> k : Fin 3;  x✝ : k ∈ univ  ⊢ (long)
    rw [e k 0 (by omega), e k 1 (by omega), e k 2 (by omega)]
    have d1 : (3 * k.val + 1) / 3 = k := by omega
    have d2 : (3 * k.val + 2) / 3 = k := by omega
    have u1 P : gto 0 P (lv fun _ => 0) x = 1 := by simp [gto, lv]
    --> u1 : ∀ (P : Space), gto 0 P (lv fun x => 0) x = 1  ⊢ (long)
    have u2 : Function.update (lv (pl a)) k (pl a k) = lv (pl a) := Function.update_eq_self ..
    simp [gco, gr2, b, u1, u2, z, d1, d2, lapc, pick, show lv (pl a) k = pl a k from rfl, cen]; ring

theorem poincare {a : ℝ} (ha : 0 < a) (P : Space) {d : Space → ℝ} (hd : Trial d) :
    ∫ x, gs a P x * d x ^ 2 ≤ 1 / (2 * a) * (∫ x, gs a P x * gradSq d x) + √(a / π) ^ 3 * ip (gs a P) d ^ 2 := by
  have h := gaussian_poincare ha P 1 hd
  --> h : (2 * a * ↑1 * ∫ (x : Space), rexp (-a * ‖x - P‖ ^ 2) * d x ^ 2) - ∑ m ∈ shellsBelow 1, 2 * a * (↑1 - ↑(m 0) - ↑(m 1) - ↑(m 2)) * (∫ (x : Space), oscillatorState (fun x => a) P m x * rexp (-(a / 2) * ‖x - P‖ ^ 2) * d x) ^ 2 ≤ ∫ (x : Space), rexp (-a * ‖x - P‖ ^ 2) * gradSq d x
  have e x : oscillatorState (fun _ => a) P ![0, 0, 0] x * exp (-(a / 2) * ‖x - P‖ ^ 2) * d x = √(√(a / π)) ^ 3 * (gs a P x * d x) := by
    have : gs a P x = exp (-(a / 2) * ‖x - P‖ ^ 2) * exp (-(a / 2) * ‖x - P‖ ^ 2) := by rw [gs, ← exp_add]; /-> ⊢ rexp (-a * ‖x - P‖ ^ 2) = rexp (-(a / 2) * ‖x - P‖ ^ 2 + -(a / 2) * ‖x - P‖ ^ 2) -/ ring_nf
    rw [this, HermiteGaussian.exp_norm_sq]
    --> ⊢ (… * ∏ k, rexp (-(a / 2) * (x - P).ofLp k ^ 2)) * d x = √√(a / π) ^ 3 * (((∏ k, rexp (-(a / 2) * (x - P).ofLp k ^ 2)) * ∏ k, rexp (-(a / 2) * (x - P).ofLp k ^ 2)) * d x)
    simp [oscillatorState, oscillatorMode, Fin.prod_univ_three]; ring
  --> e : ∀ (x : Space), oscillatorState (fun x => a) P ![0, 0, 0] x * rexp (-(a / 2) * ‖x - P‖ ^ 2) * d x = √√(a / π) ^ 3 * (gs a P x * d x)
  rw [sum_shellsBelow] at h
  --> h : … - ∑ i ∈ range 1, ∑ j ∈ range (1 - i), ∑ k ∈ range (1 - i - j), 2 * a * (↑1 - ↑(![i, j, k] 0) - ↑(![i, j, k] 1) - ↑(![i, j, k] 2)) * (∫ (x : Space), oscillatorState (fun x => a) P ![i, j, k] x * rexp (-(a / 2) * ‖x - P‖ ^ 2) * d x) ^ 2 ≤ …
  simp only [sum_range_one, Nat.sub_zero, e, integral_const_mul, mul_pow, pow_right_comm _ 3 2, sq_sqrt (sqrt_nonneg _), Matrix.cons_val] at h
  --> h : … - 2 * a * (↑1 - ↑0 - ↑0 - ↑0) * (√(a / π) ^ 3 * (∫ (a_1 : Space), gs a P a_1 * d a_1) ^ 2) ≤ …
  rw [← sub_le_iff_le_add, one_div_mul_eq_div, le_div_iff₀ (by positivity)]
  --> ⊢ ((∫ (x : Space), gs a P x * d x ^ 2) - √(a / π) ^ 3 * ip (gs a P) d ^ 2) * (2 * a) ≤ …
  refine le_of_eq_of_le ?_ h
  --> ⊢ … = (2 * a * ↑1 * ∫ (x : Space), rexp (-a * ‖x - P‖ ^ 2) * d x ^ 2) - 2 * a * (↑1 - ↑0 - ↑0 - ↑0) * (√(a / π) ^ 3 * (∫ (a_1 : Space), gs a P a_1 * d a_1) ^ 2)
  simp only [gs, ip]; push_cast; /-> ⊢ ((∫ (x : Space), rexp (-a * ‖x - P‖ ^ 2) * d x ^ 2) - √(a / π) ^ 3 * (∫ (y : Space), rexp (-a * ‖y - P‖ ^ 2) * d y) ^ 2) * (2 * a) = (2 * a * 1 * …) - 2 * a * (1 - 0 - 0 - 0) * (√(a / π) ^ 3 * (∫ (y : Space), rexp (-a * ‖y - P‖ ^ 2) * d y) ^ 2) -/ ring

theorem whiten {n m : ℕ} {L A : ℕ → ℕ → ℝ} (h : psd m fun i j => kd i j - ∑ a ∈ range n, L i a * ∑ b ∈ range n, L j b * A a b) (y : ℕ → ℝ) :
    ∃ c : ℕ → ℝ, ∑ i ∈ range m, (∑ a ∈ range n, L i a * y a) ^ 2 ≤ 2 * ∑ a ∈ range n, c a * y a - ∑ a ∈ range n, c a * ∑ b ∈ range n, c b * A a b := by
  obtain ⟨z, hz⟩ : ∃ z : ℕ → ℝ, ∀ i, ∑ a ∈ range n, L i a * y a = z i := ⟨_, fun _ => rfl⟩
  refine ⟨fun a => ∑ i ∈ range m, z i * L i a, ?_⟩
  --> ⊢ … ≤ 2 * ∑ a ∈ range n, (fun a => ∑ i ∈ range m, z i * L i a) a * y a - ∑ a ∈ range n, (fun a => ∑ i ∈ range m, z i * L i a) a * ∑ b ∈ range n, (fun a => ∑ i ∈ range m, z i * L i a) b * A a b
  have p := (psd_le h z).trans_eq (rsum fun i hi => dsum hi _)
  --> p : (S2 m (fun i j => ∑ a ∈ range n, L i a * ∑ b ∈ range n, L j b * A a b) fun a b => z a * z b) ≤ ∑ i ∈ range m, (fun a b => z a * z b) i i
  have e1 : ∑ a ∈ range n, (∑ i ∈ range m, z i * L i a) * y a = ∑ i ∈ range m, z i * z i := by
    simp only [sum_mul]; perm [1, 0]; /-> ⊢ ∑ y_1 ∈ range m, ∑ x ∈ range n, z y_1 * L y_1 x * y x = ∑ i ∈ range m, z i * z i -/ simp only [mul_assoc, ← mul_sum, hz]
  have e2 : ∑ a ∈ range n, (∑ i ∈ range m, z i * L i a) * ∑ b ∈ range n, (∑ i ∈ range m, z i * L i b) * A a b ≤ _ := le_of_eq_of_le (by
    --> ⊢ ∑ a ∈ range n, (∑ i ∈ range m, z i * L i a) * ∑ b ∈ range n, (∑ i ∈ range m, z i * L i b) * A a b = S2 m (fun i j => ∑ a ∈ range n, L i a * ∑ b ∈ range n, L j b * A a b) fun a b => z a * z b
    simp only [S2, sum_mul]; simp only [mul_sum, sum_mul]; perm [1, 3, 0, 2]; sums; ring) p
  --> e2 : ∑ a ∈ range n, (∑ i ∈ range m, z i * L i a) * ∑ b ∈ range n, (∑ i ∈ range m, z i * L i b) * A a b ≤ ∑ i ∈ range m, (fun a b => z a * z b) i i
  simp only [hz, sq]; /-> ⊢ ∑ x ∈ range m, z x * z x ≤ 2 * ∑ x ∈ range n, (∑ i ∈ range m, z i * L i x) * y x - ∑ x ∈ range n, (∑ i ∈ range m, z i * L i x) * ∑ x_1 ∈ range n, (∑ i ∈ range m, z i * L i x_1) * A x x_1 -/ linarith

theorem inner_bound (r : Rad.Facts) (t : Tree.Facts) (h : One.Facts) {u : Space → ℝ} (hu : Test u) :
    ∑ i ∈ range nT, (∑ a ∈ range nT, RC i a * (∑ j ∈ range nJ, jdS a j * ip (pg (nF + j)) u + ip (F1 (nP + a)) u)) ^ 2 ≤
      theta * (∫ x, gradSq u x) / 2 + (∫ x, (lc nV vAct rg x + lc nV vDel rg x) * u x ^ 2) + ∑ j ∈ range nJ, jd j * ip (pg (nF + j)) u ^ 2 := by
  obtain ⟨c, hc⟩ := whiten (A := fun a b => Rm (max a b) (min a b)) h.2.2.1 fun a => ∑ j ∈ range nJ, jdS a j * ip (pg (nF + j)) u + ip (F1 (nP + a)) u
  --> c : ℕ → ℝ
  --> hc : ∑ i ∈ range nT, (∑ a ∈ range nT, RC i a * (∑ j ∈ range nJ, jdS a j * ip (pg (nF + j)) u + ip (F1 (nP + a)) u)) ^ 2 ≤ 2 * ∑ a ∈ range nT, c a * (∑ j ∈ range nJ, jdS a j * ip (pg (nF + j)) u + ip (F1 (nP + a)) u) - ∑ a ∈ range nT, c a * ∑ b ∈ range nT, c b * Rm (max a b) (min a b)
  refine hc.trans ?_; clear hc
  --> ⊢ 2 * ∑ a ∈ range nT, c a * … - ∑ a ∈ range nT, c a * ∑ b ∈ range nT, c b * Rm (max a b) (min a b) ≤ …
  have le := nT_le r
  --> le : nT ≤ nP
  have pT a (ha : a < nT) := pg_t r a (ha.trans_le le)
  --> pT : ∀ a < nT, Trial (pg a)
  have jl j (hj : j < nJ) : nF + j < nP := by unfold nP; /-> ⊢ nF + j < nF + nJ -/ omega
  have sl := pot_slow r
  --> sl : ∀ (c : ℕ → ℝ), Slow (lc nV c rg)
  obtain ⟨v, ev⟩ : ∃ v, v = lc nT c pg := ⟨_, rfl⟩
  have hv : Trial v := ev ▸ lc_trial pT
  obtain ⟨d, ed⟩ : ∃ d, d = fun x => u x + -1 * v x := ⟨_, rfl⟩
  have hd : Trial d := ed ▸ hu.trial.add (hv.const_mul _)
  have w0 : Weight fun _ : Space => (0 : ℝ) := .const 0
  --> w0 : Weight fun x => 0
  let T := form₁ fun _ => 0
  have Ts f (hf : Trial f) : T f f = (∫ x, gradSq f x) / 2 := by simpa using form₁_self w0 hf
  have I {V f : Space → ℝ} (s : Slow V) (hf : Trial f) := HasI.of (f := fun x => V x * f x ^ 2) (by
    --> V f : Space → ℝ;  s : Slow V;  hf : Trial f  ⊢ Integrable (fun x => V x * f x ^ 2) volume
    simpa only [sq] using ((hf.rapid.mul_slow hf.rapid.slow).slow_mul s).integrable)
  --> I : ∀ {V f : Space → ℝ}, Slow V → Trial f → HasI (fun x => V x * f x ^ 2) (∫ (x : Space), V x * f x ^ 2)
  have base : 0 ≤ theta * T d d + (∫ x, lc nV vAct rg x * d x ^ 2) - (∫ x, lc nV vC rg x * d x ^ 2) + ∑ j ∈ range nJ, jd j * ip (pg (nF + j)) d ^ 2 := by
    have s j (hj : j < nJ) : Slow (rg (pr (nF + j))) := gs_slow (pg_pos r _ (jl j hj)).le _
    have a := ((I (sl vC) hd).sub (I (sl vAct) hd)).le (HasI.sum fun j hj => (I (s j hj) hd).mul (jc j)) fun x => by
      --> x : Space
      --> ⊢ lc nV vC rg x * d x ^ 2 - lc nV vAct rg x * d x ^ 2 ≤ ∑ i ∈ range nJ, jc i * (rg (pr (nF + i)) x * d x ^ 2)
      have := tree_ok r t two_pos x
      --> this : lc (tn 0) (tc 0) (fun j => rg (tr j)) x ≤ tlim 0
      simp only [tree_eq t, if_true, neg_mul, sum_neg_distrib, tlim] at this
      --> this : -∑ x_1 ∈ range nJ, jc x_1 * rg (pr (nF + x_1)) x + (lc nV vC rg x - lc nV vAct rg x) ≤ 0
      simp only [← mul_assoc, ← sum_mul, ← sub_mul]
      --> ⊢ (lc nV vC rg x - lc nV vAct rg x) * d x ^ 2 ≤ (∑ i ∈ range nJ, jc i * rg (pr (nF + i)) x) * d x ^ 2
      refine mul_le_mul_of_nonneg_right ?_ (sq_nonneg _)
      --> ⊢ lc nV vC rg x - lc nV vAct rg x ≤ ∑ i ∈ range nJ, jc i * rg (pr (nF + i)) x
      linarith
    --> a : (∫ (x : Space), lc nV vC rg x * d x ^ 2) - ∫ (x : Space), lc nV vAct rg x * d x ^ 2 ≤ ∑ i ∈ range nJ, jc i * ∫ (x : Space), rg (pr (nF + i)) x * d x ^ 2
    have b := (HasI.sum fun j hj => (HasI.of ((Rapid.gradSq hd).slow_mul (s j hj)).integrable).mul (jc j / rA (pr (nF + j)))).le
      ((HasI.of (Rapid.gradSq hd).integrable).mul theta) fun x => by
      --> x : Space
      --> ⊢ ∑ i ∈ range nJ, jc i / rA (pr (nF + i)) * (rg (pr (nF + i)) x * gradSq d x) ≤ theta * gradSq d x
      simp only [← mul_assoc, ← sum_mul]
      --> ⊢ (∑ i ∈ range nJ, jc i / rA (pr (nF + i)) * rg (pr (nF + i)) x) * gradSq d x ≤ theta * gradSq d x
      refine mul_le_mul_of_nonneg_right (le_of_eq_of_le ?_ (tree_ok r t one_lt_two x)) (sum_nonneg fun _ _ => sq_nonneg _)
      --> ⊢ ∑ i ∈ range nJ, jc i / rA (pr (nF + i)) * rg (pr (nF + i)) x = lc (tn 1) (tc 1) (fun j => rg (tr j)) x
      simp [tree_eq t]
    --> b : ∑ i ∈ range nJ, jc i / rA (pr (nF + i)) * ∫ (x : Space), rg (pr (nF + i)) x * gradSq d x ≤ theta * ∫ (x : Space), gradSq d x
    have p : ∑ j ∈ range nJ, jc j * (∫ x, rg (pr (nF + j)) x * d x ^ 2) ≤ ∑ j ∈ range nJ,
        (1 / 2 * (jc j / rA (pr (nF + j)) * ∫ x, rg (pr (nF + j)) x * gradSq d x) + jd j * ip (pg (nF + j)) d ^ 2) := rle fun j hj => by
      --> j : ℕ;  hj : j < nJ
      --> ⊢ jc j * ∫ (x : Space), rg (pr (nF + j)) x * d x ^ 2 ≤ 1 / 2 * (jc j / rA (pr (nF + j)) * ∫ (x : Space), rg (pr (nF + j)) x * gradSq d x) + jd j * ip (pg (nF + j)) d ^ 2
      obtain ⟨c0, l0⟩ := r.2.2.2.2.2.2.2.1.2.2 j hj
      --> c0 : 0 ≤ jc j;  l0 : ∀ k < 3, pl (nF + j) k = 0
      have : pg (nF + j) = rg (pr (nF + j)) := by rw [rg, gs_eq, pg]; congr 1; funext k; /-> k : Fin 3  ⊢ lv (pl (nF + j)) k = 0 k -/ exact l0 k k.2
      refine (mul_le_mul_of_nonneg_left (poincare (pg_pos r _ (jl j hj)) _ hd) c0).trans_eq ?_
      --> ⊢ jc j * ((1 / (2 * rA (pr (nF + j))) * ∫ (x : Space), gs (rA (pr (nF + j))) (cen (rC (pr (nF + j)))) x * gradSq d x) + √(rA (pr (nF + j)) / π) ^ 3 * ip (gs (rA (pr (nF + j))) (cen (rC (pr (nF + j))))) d ^ 2) = …
      rw [this, jd, rg]; /-> ⊢ … = 1 / 2 * (jc j / rA (pr (nF + j)) * ∫ (x : Space), gs (rA (pr (nF + j))) (cen (rC (pr (nF + j)))) x * gradSq d x) + jc j * √(rA (pr (nF + j)) / π) ^ 3 * ip (gs (rA (pr (nF + j))) (cen (rC (pr (nF + j))))) d ^ 2 -/ ring
    rw [sum_add_distrib, ← mul_sum] at p
    --> p : … ≤ (1 / 2 * ∑ i ∈ range nJ, jc i / rA (pr (nF + i)) * ∫ (x : Space), rg (pr (nF + i)) x * gradSq d x) + ∑ x ∈ range nJ, jd x * ip (pg (nF + x)) d ^ 2
    rw [Ts d hd]; /-> ⊢ 0 ≤ ((theta * ((∫ (x : Space), gradSq d x) / 2) + …) - …) + … -/ linarith
  have kin : T d d = T u u - 2 * T v u + T v v := by
    have n := hv.const_mul (-1)
    --> n : Trial fun x => -1 * v x
    simp only [T, ed]
    --> ⊢ (form₁ (fun x => 0) (fun x => u x + -1 * v x) fun x => u x + -1 * v x) = form₁ (fun x => 0) u u - 2 * form₁ (fun x => 0) v u + form₁ (fun x => 0) v v
    rw [form₁_add w0 hu.trial n (hu.trial.add n), form₁_const_mul, form₁_comm, form₁_comm (φ := v), form₁_add w0 hu.trial n hu.trial, form₁_add w0 hu.trial n hv,
      form₁_const_mul, form₁_const_mul, form₁_comm (φ := u) (ψ := v)]; /-> ⊢ form₁ (fun x => 0) u u + -1 * form₁ (fun x => 0) v u + -1 * (form₁ (fun x => 0) v u + -1 * form₁ (fun x => 0) v v) = … -/ ring
  have cross : HasI (fun x => lc nV vAct rg x * (v x * u x)) (∑ a ∈ range nT, c a * ip (F1 (nP + a)) u - theta * T v u) := by
    refine (HasI.sum fun a ha => (HasI.of (((pT a ha).rapid.slow_mul (sl vAct)).mul_slow hu.rapid.slow).integrable).mul (c a)).congr (fun x => ?_) ?_
    --> x : Space  ⊢ ∑ i ∈ range nT, c i * (lc nV vAct rg x * pg i x * u x) = lc nV vAct rg x * (v x * u x)
    · generalize lc nV vAct rg x = V; simp only [ev, lc, sum_mul, mul_sum]; sums; /-> V : ℝ;  x✝¹ : ℕ;  x✝ : x✝¹ ∈ range nT  ⊢ c x✝¹ * (V * pg x✝¹ x * u x) = V * (c x✝¹ * pg x✝¹ x * u x) -/ ring
    --> ⊢ ∑ i ∈ range nT, c i * ∫ (x : Space), lc nV vAct rg x * pg i x * u x = … - theta * T v u
    rw [show T v u = ∑ a ∈ range nT, c a * form₁ (fun _ => 0) (pg a) u by rw [ev]; exact form₁_sum w0 (range nT) c (fun a ha => pT a (mem_range.1 ha)) hu.trial, mul_sum, ← sum_sub_distrib]
    --> ⊢ … = ∑ x ∈ range nT, (c x * ip (F1 (nP + x)) u - theta * (c x * form₁ (fun x => 0) (pg x) u))
    refine rsum fun a ha => ?_
    --> a : ℕ;  ha : a < nT
    --> ⊢ c a * ∫ (x : Space), lc nV vAct rg x * pg a x * u x = c a * ip (F1 (nP + a)) u - theta * (c a * form₁ (fun x => 0) (pg a) u)
    have p := pg_pos r a (ha.trans_le le)
    --> p : 0 < rA (pr a)
    have e := (((HasI.of (((pT a ha).rapid.slow_mul (sl vAct)).mul_slow hu.rapid.slow).integrable).sub (HasI.mul (f := fun x => lap (pg a) x * u x)
      ⟨((trial_lap_gto p).rapid.mul_slow hu.rapid.slow).integrable, ip_lap (trial_pd_gto p) hu.trial⟩ (theta / 2))).congr
      (g := fun x => F1 (nP + a) x * u x) (fun x => by rw [F1_rho r]; ring) rfl).2
    --> e : ∫ (x : Space), (fun x => F1 (nP + a) x * u x) x = (∫ (x : Space), lc nV vAct rg x * pg a x * u x) - theta / 2 * -∑ k, ∫ (x : Space), pd (unit k) (pg a) x * pd (unit k) u x
    rw [ip, e, form₁_eq w0 (pT a ha) hu.trial]; simp only [zero_mul, integral_zero, ← sum_div, pg]; ring
  have rm a (ha : a < nT) b (hb : b < nT) : HasI (fun x => lc nV vR rg x * (pg a x * pg b x))
      (Rm (max a b) (min a b) - theta * T (pg a) (pg b) - ∑ j ∈ range nJ, jd j * (jS a j * jS b j)) := by
    clear * - r ha hb le w0 pT
    wlog l : b ≤ a generalizing a b
    --> this : ∀ a < nT, ∀ b < nT, b ≤ a → HasI (fun x => lc nV vR rg x * (pg a x * pg b x)) (Rm (max a b) (min a b) - theta * T (pg a) (pg b) - ∑ j ∈ range nJ, jd j * (jS a j * jS b j))
    --> l : ¬b ≤ a
    · simpa only [mul_comm (pg a _), mul_comm (jS a _), max_comm a, min_comm a, T, form₁_comm (φ := pg a)] using this b hb a ha (by omega)
    --> l : b ≤ a
    refine (HasI.sum fun v hv => (ptri_eq r (ha.trans_le le) (hb.trans_le le) (r.1.1 v hv) (CX (rC v))).mul (vR v)).congr (fun x => by simp only [lc, sum_mul, mul_assoc]; rfl) ?_
    --> ⊢ ∑ i ∈ range nV, vR i * ∏ k ∈ range 3, ptri a b k (rA i) (CX (rC i) k) = … - …
    have e : T (pg a) (pg b) = ∑ k ∈ range 3, (∏ x ∈ range 3, if x = k then qm_slopes (rA (pr a)) (CX (rC (pr a)) x) (pl a x) (rA (pr b)) (CX (rC (pr b)) x) (pl b x)
        else qm_overlap (rA (pr a)) (CX (rC (pr a)) x) (pl a x) (rA (pr b)) (CX (rC (pr b)) x) (pl b x)) / 2 := by
      simp only [T, form₁_eq w0 (pT a ha) (pT b hb), zero_mul, integral_zero, add_zero]
      --> ⊢ ∑ k, (∫ (x : Space), pd (unit k) (pg a) x * pd (unit k) (pg b) x) / 2 = …
      simp only [pg, gto_slopes (add_pos (pg_pos r a (ha.trans_le le)) (pg_pos r b (hb.trans_le le))), sum_range, prod_range, Fin.val_inj]; rfl
    rw [max_eq_left l, min_eq_right l, Rm, if_pos l, e]; simp only [jdS, mul_assoc]; ring
  have sv j (hj : j < nJ) : ip (pg (nF + j)) v = ∑ a ∈ range nT, c a * jS a j := by
    rw [ip_comm, ev, ip_lc (pg_r r le) (pg_t r _ (jl j hj)).rapid]
    --> ⊢ ∑ a ∈ range nT, c a * ip (pg a) (pg (nF + j)) = ∑ a ∈ range nT, c a * jS a j
    exact rsum fun a ha => by rw [ip_comm, pov_eq r (jl j hj) (ha.trans_le le)]; /-> a : ℕ;  ha : a < nT  ⊢ c a * pov (nF + j) a = c a * jS a j -/ rfl
  have self : HasI (fun x => lc nV vR rg x * (v x * v x))
      (∑ a ∈ range nT, c a * ∑ b ∈ range nT, c b * Rm (max a b) (min a b) - theta * T v v - ∑ j ∈ range nJ, jd j * (∑ a ∈ range nT, c a * jS a j) ^ 2) := by
    refine (HasI.sum fun a ha => .sum fun b hb => (rm a ha b hb).mul (c a * c b)).congr (fun x => ?_) ?_
    --> x : Space
    --> ⊢ ∑ i ∈ range nT, ∑ i_1 ∈ range nT, c i * c i_1 * (lc nV vR rg x * (pg i x * pg i_1 x)) = lc nV vR rg x * (v x * v x)
    · generalize lc nV vR rg x = V; simp only [ev, lc, sum_mul_sum]; simp only [mul_sum]; sums; /-> V : ℝ;  x✝³ : ℕ;  x✝² : x✝³ ∈ range nT;  x✝¹ : ℕ;  x✝ : x✝¹ ∈ range nT  ⊢ c x✝³ * c x✝¹ * (V * (pg x✝³ x * pg x✝¹ x)) = V * (c x✝³ * pg x✝³ x * (c x✝¹ * pg x✝¹ x)) -/ ring
    --> ⊢ ∑ i ∈ range nT, ∑ i_1 ∈ range nT, c i * c i_1 * (Rm (max i i_1) (min i i_1) - theta * T (pg i) (pg i_1) - ∑ j ∈ range nJ, jd j * (jS i j * jS i_1 j)) = … - …
    rw [show T v v = ∑ a ∈ range nT, ∑ b ∈ range nT, c a * T (pg a) (pg b) * c b by rw [ev]; /-> ⊢ T (lc nT c pg) (lc nT c pg) = ∑ a ∈ range nT, ∑ b ∈ range nT, c a * T (pg a) (pg b) * c b -/ exact form₁_sum_sum w0 (range nT) (range nT) c c (fun a ha => pT a (mem_range.1 ha)) fun a ha => pT a (mem_range.1 ha)]
    --> ⊢ … = … - theta * ∑ a ∈ range nT, ∑ b ∈ range nT, c a * T (pg a) (pg b) * c b - …
    simp only [mul_sub, sum_sub_distrib, sq, sum_mul_sum]; simp only [mul_sum, T]
    refine congrArg₂ _ (congrArg₂ _ ?_ ?_) ?_
    --> ⊢ ∑ x ∈ range nT, ∑ x_1 ∈ range nT, c x * c x_1 * Rm (max x x_1) (min x x_1) = ∑ x ∈ range nT, ∑ i ∈ range nT, c x * (c i * Rm (max x i) (min x i))
    · sums; /-> x✝³ : ℕ;  x✝² : x✝³ ∈ range nT;  x✝¹ : ℕ;  x✝ : x✝¹ ∈ range nT  ⊢ c x✝³ * c x✝¹ * Rm (max x✝³ x✝¹) (min x✝³ x✝¹) = c x✝³ * (c x✝¹ * Rm (max x✝³ x✝¹) (min x✝³ x✝¹)) -/ ring
    --> ⊢ ∑ x ∈ range nT, ∑ x_1 ∈ range nT, c x * c x_1 * (theta * form₁ (fun x => 0) (pg x) (pg x_1)) = ∑ x ∈ range nT, ∑ i ∈ range nT, theta * (c x * form₁ (fun x => 0) (pg x) (pg i) * c i)
    · sums; /-> x✝³ : ℕ;  x✝² : x✝³ ∈ range nT;  x✝¹ : ℕ;  x✝ : x✝¹ ∈ range nT  ⊢ c x✝³ * c x✝¹ * (theta * form₁ (fun x => 0) (pg x✝³) (pg x✝¹)) = theta * (c x✝³ * form₁ (fun x => 0) (pg x✝³) (pg x✝¹) * c x✝¹) -/ ring
    --> ⊢ ∑ x ∈ range nT, ∑ x_1 ∈ range nT, ∑ i ∈ range nJ, c x * c x_1 * (jd i * (jS x i * jS x_1 i)) = ∑ x ∈ range nJ, ∑ x_1 ∈ range nT, ∑ i ∈ range nT, jd x * (c x_1 * jS x_1 x * (c i * jS i x))
    · perm [2, 0, 1]; sums; /-> x✝⁵ : ℕ;  x✝⁴ : x✝⁵ ∈ range nJ;  x✝³ : ℕ;  x✝² : x✝³ ∈ range nT;  x✝¹ : ℕ;  x✝ : x✝¹ ∈ range nT  ⊢ c x✝³ * c x✝¹ * (jd x✝⁵ * (jS x✝³ x✝⁵ * jS x✝¹ x✝⁵)) = jd x✝⁵ * (c x✝³ * jS x✝³ x✝⁵ * (c x✝¹ * jS x✝¹ x✝⁵)) -/ ring
  have fr : ∑ j ∈ range nJ, jd j * ip (pg (nF + j)) d ^ 2 = ∑ j ∈ range nJ, jd j * ip (pg (nF + j)) u ^ 2 + ∑ j ∈ range nJ, jd j * (∑ a ∈ range nT, c a * jS a j) ^ 2 -
      2 * ∑ a ∈ range nT, c a * ∑ j ∈ range nJ, jdS a j * ip (pg (nF + j)) u := by
    have : ∑ a ∈ range nT, c a * ∑ j ∈ range nJ, jdS a j * ip (pg (nF + j)) u = ∑ j ∈ range nJ, jd j * ip (pg (nF + j)) u * ∑ a ∈ range nT, c a * jS a j := by
      simp only [mul_sum, jdS]; perm [1, 0]; sums; /-> x✝³ : ℕ;  x✝² : x✝³ ∈ range nJ;  x✝¹ : ℕ;  x✝ : x✝¹ ∈ range nT  ⊢ c x✝¹ * (jd x✝³ * jS x✝¹ x✝³ * ip (pg (nF + x✝³)) u) = jd x✝³ * ip (pg (nF + x✝³)) u * (c x✝¹ * jS x✝¹ x✝³) -/ ring
    rw [this, mul_sum, ← sum_add_distrib, ← sum_sub_distrib]
    --> ⊢ … = ∑ x ∈ range nJ, (jd x * ip (pg (nF + x)) u ^ 2 + jd x * (∑ a ∈ range nT, c a * jS a x) ^ 2 - 2 * (jd x * ip (pg (nF + x)) u * ∑ a ∈ range nT, c a * jS a x))
    refine rsum fun j hj => ?_
    --> j : ℕ;  hj : j < nJ
    --> ⊢ jd j * ip (pg (nF + j)) d ^ 2 = jd j * ip (pg (nF + j)) u ^ 2 + jd j * (∑ a ∈ range nT, c a * jS a j) ^ 2 - 2 * (jd j * ip (pg (nF + j)) u * ∑ a ∈ range nT, c a * jS a j)
    rw [← sv j hj, show d = fun x => u x - v x by rw [ed]; funext x; ring, ip_comm, ip_sub hu.rapid hv.rapid (pg_t r _ (jl j hj)).rapid, ip_comm u, ip_comm v]; /-> ⊢ jd j * (ip (pg (nF + j)) u - ip (pg (nF + j)) v) ^ 2 = jd j * ip (pg (nF + j)) u ^ 2 + jd j * ip (pg (nF + j)) v ^ 2 - 2 * (jd j * ip (pg (nF + j)) u * ip (pg (nF + j)) v) -/ ring
  have pw := ((((I (sl vAct) hd).sub (I (sl vC) hd)).add (cross.mul 2)).sub self).le (I ((sl vAct).add (sl vDel)) hu.trial) fun x => by
    --> x : Space
    --> ⊢ lc nV vAct rg x * d x ^ 2 - lc nV vC rg x * d x ^ 2 + 2 * (lc nV vAct rg x * (v x * u x)) - lc nV vR rg x * (v x * v x) ≤ …
    have e := envelope r x
    --> e : |lc nV vDel rg x| ≤ lc nV vE rg x
    rw [show u x = d x + v x by rw [ed]; /-> ⊢ u x = (fun x => u x + -1 * v x) x + v x -/ ring]
    --> ⊢ … + 2 * (lc nV vAct rg x * (v x * (d x + v x))) - lc nV vR rg x * (v x * v x) ≤ (lc nV vAct rg x + lc nV vDel rg x) * (d x + v x) ^ 2
    generalize d x = D; generalize v x = V
    --> D V : ℝ
    --> ⊢ lc nV vAct rg x * D ^ 2 - lc nV vC rg x * D ^ 2 + 2 * (lc nV vAct rg x * (V * (D + V))) - lc nV vR rg x * (V * V) ≤ (lc nV vAct rg x + lc nV vDel rg x) * (D + V) ^ 2
    have a : lc nV vR rg x = lc nV vAct rg x + lc nV (fun v => vE v * vLam v) rg x - lc nV vDel rg x := by
      simp only [lc, vR, add_mul, sub_mul, sum_add_distrib, sum_sub_distrib]
    have b : lc nV vE rg x * |2 * V * D + D ^ 2| ≤ lc nV vC rg x * D ^ 2 + lc nV (fun v => vE v * vLam v) rg x * V ^ 2 := by
      simp only [lc, sum_mul, ← sum_add_distrib]
      --> ⊢ ∑ i ∈ range nV, vE i * rg i x * |2 * V * D + D ^ 2| ≤ ∑ x_1 ∈ range nV, (vC x_1 * rg x_1 x * D ^ 2 + vE x_1 * vLam x_1 * rg x_1 x * V ^ 2)
      refine rle fun i hi => ?_
      --> i : ℕ;  hi : i < nV
      --> ⊢ vE i * rg i x * |2 * V * D + D ^ 2| ≤ vC i * rg i x * D ^ 2 + vE i * vLam i * rg i x * V ^ 2
      obtain ⟨-, e0, l0, -⟩ := r.2.1 i hi
      --> e0 : 0 ≤ vE i;  l0 : 0 < vLam i
      have k (s : ℝ) (hs : s ^ 2 = 1) : s * (2 * V * D) ≤ 1 / vLam i * D ^ 2 + vLam i * V ^ 2 :=
        sub_nonneg.1 ((show 0 ≤ (s * D - vLam i * V) ^ 2 / vLam i by positivity).trans_eq (by field_simp; /-> s : ℝ;  hs : s ^ 2 = 1  ⊢ (s * D - vLam i * V) ^ 2 = D ^ 2 + vLam i ^ 2 * V ^ 2 - s * D * vLam i * V * 2 -/ linear_combination D ^ 2 * hs))
      have : |2 * V * D + D ^ 2| ≤ (1 + 1 / vLam i) * D ^ 2 + vLam i * V ^ 2 := by
        rw [abs_le]; /-> ⊢ -((1 + 1 / vLam i) * D ^ 2 + vLam i * V ^ 2) ≤ 2 * V * D + D ^ 2 ∧ 2 * V * D + D ^ 2 ≤ … -/ constructor <;> linarith only [k 1 (by norm_num), k (-1) (by norm_num), sq_nonneg D]
      exact (mul_le_mul_of_nonneg_left this (mul_nonneg e0 (gs_pos ..).le)).trans_eq (by rw [vC, rg]; /-> ⊢ vE i * gs (rA i) (cen (rC i)) x * ((1 + 1 / vLam i) * D ^ 2 + vLam i * V ^ 2) = vE i * (1 + 1 / vLam i) * gs (rA i) (cen (rC i)) x * D ^ 2 + vE i * vLam i * gs (rA i) (cen (rC i)) x * V ^ 2 -/ ring)
    have c := (neg_abs_le (lc nV vDel rg x * (2 * V * D + D ^ 2)))
    --> ev : v = lc nT c✝ pg
    --> cross : HasI (fun x => lc nV vAct rg x * (v x * u x)) (∑ a ∈ range nT, c✝ a * ip (F1 (nP + a)) u - theta * T v u)
    --> sv : ∀ j < nJ, ip (pg (nF + j)) v = ∑ a ∈ range nT, c✝ a * jS a j
    --> self : HasI … (∑ a ∈ range nT, c✝ a * ∑ b ∈ range nT, c✝ b * Rm (max a b) (min a b) - theta * T v v - ∑ j ∈ range nJ, jd j * (∑ a ∈ range nT, c✝ a * jS a j) ^ 2)
    --> fr : … = … + ∑ j ∈ range nJ, jd j * (∑ a ∈ range nT, c✝ a * jS a j) ^ 2 - 2 * ∑ a ∈ range nT, c✝ a * …
    --> c : -|lc nV vDel rg x * (2 * V * D + D ^ 2)| ≤ lc nV vDel rg x * (2 * V * D + D ^ 2)
    rw [abs_mul] at c
    --> c : -(|lc nV vDel rg x| * |2 * V * D + D ^ 2|) ≤ lc nV vDel rg x * (2 * V * D + D ^ 2)
    rw [a]; /-> ⊢ … - (lc nV vAct rg x + lc nV (fun v => vE v * vLam v) rg x - lc nV vDel rg x) * (V * V) ≤ … -/ linarith only [b, c, mul_le_mul_of_nonneg_right e (abs_nonneg (2 * V * D + D ^ 2))]
  --> pw : ((∫ (x : Space), lc nV vAct rg x * d x ^ 2) - ∫ (x : Space), lc nV vC rg x * d x ^ 2) + 2 * (∑ a ∈ range nT, c a * ip (F1 (nP + a)) u - theta * T v u) - (∑ a ∈ range nT, c a * ∑ b ∈ range nT, c b * Rm (max a b) (min a b) - theta * T v v - ∑ j ∈ range nJ, jd j * (∑ a ∈ range nT, c a * jS a j) ^ 2) ≤ ∫ (x : Space), (lc nV vAct rg x + lc nV vDel rg x) * u x ^ 2
  rw [kin, fr, Ts u hu.trial] at base
  --> base : 0 ≤ ((theta * ((∫ (x : Space), gradSq u x) / 2 - 2 * T v u + T v v) + …) - …) + (∑ j ∈ range nJ, jd j * ip (pg (nF + j)) u ^ 2 + ∑ j ∈ range nJ, jd j * (∑ a ∈ range nT, c a * jS a j) ^ 2 - 2 * ∑ a ∈ range nT, c a * ∑ j ∈ range nJ, jdS a j * ip (pg (nF + j)) u)
  simp only [mul_add (c _), sum_add_distrib]
  --> ⊢ 2 * (∑ x ∈ range nT, c x * ∑ j ∈ range nJ, jdS x j * ip (pg (nF + j)) u + ∑ x ∈ range nT, c x * ip (F1 (nP + x)) u) - … ≤ …
  linarith only [base, pw]

end Z
end
end

-- Module Low
def Low.Facts : Prop :=
  (((Numerics.«foff» (3 : ℕ)) = (0 : ℕ)) ∧ (∀ «g» : ℕ, «g» < (4 : ℕ) → (((Numerics.«foff» «g») + (Numerics.«flen» «g»)) ≤ (Numerics.«nF»)))) ∧
  (∀ «a» : ℕ, «a» < Numerics.«o_M» → (((Numerics.«rA» (Numerics.«pr» ((Numerics.«foff» (0 : ℕ)) + «a»))) = (Numerics.«o_ex» «a»)) ∧ … (the rest restates the numerics in Lean)
section
noncomputable section
namespace Z
open Finset QM Real Numerics

theorem schur {n m : ℕ} {A B C L : ℕ → ℕ → ℝ} {y z : ℕ → ℝ} {E : ℝ}
    (h : ∀ c : ℕ → ℝ, 2 * (∑ r ∈ range n, y r * y r - ∑ p ∈ range m, c p * z p) - ∑ r ∈ range n, y r * ∑ q ∈ range n, y q * A r q +
      2 * ∑ r ∈ range n, y r * ∑ p ∈ range m, c p * B r p - ∑ p ∈ range m, c p * ∑ q ∈ range m, c q * C p q ≤ E)
    (h1 : psd m fun i j => kd i j - ∑ p ∈ range m, L i p * ∑ q ∈ range m, L j q * (kd p q + C p q))
    (h2 : psd n fun r q => kd r q + ∑ i ∈ range m, (∑ p ∈ range m, L i p * B r p) * (∑ p ∈ range m, L i p * B q p) - A r q) :
    ∑ r ∈ range n, y r ^ 2 ≤ E + ∑ p ∈ range m, z p ^ 2 := by
  obtain ⟨c, hc⟩ := whiten h1 fun p => ∑ r ∈ range n, y r * B r p
  --> c : ℕ → ℝ
  --> hc : ∑ i ∈ range m, (∑ a ∈ range m, L i a * ∑ r ∈ range n, y r * B r a) ^ 2 ≤ 2 * ∑ a ∈ range m, c a * ∑ r ∈ range n, y r * B r a - ∑ a ∈ range m, c a * ∑ b ∈ range m, c b * (kd a b + C a b)
  have h := h c
  --> h : 2 * (∑ r ∈ range n, y r * y r - ∑ p ∈ range m, c p * z p) - ∑ r ∈ range n, y r * ∑ q ∈ range n, y q * A r q + 2 * ∑ r ∈ range n, y r * ∑ p ∈ range m, c p * B r p - ∑ p ∈ range m, c p * ∑ q ∈ range m, c q * C p q ≤ E
  have k := psd_le h2 y
  --> k : (S2 n A fun a b => y a * y b) ≤ S2 n (fun i j => kd i j + ∑ i_1 ∈ range m, (∑ p ∈ range m, L i_1 p * B i p) * ∑ p ∈ range m, L i_1 p * B j p) fun a b => y a * y b
  rw [S2_add, S2_gram n m fun i r => ∑ p ∈ range m, L i p * B r p, show S2 n kd _ = ∑ r ∈ range n, y r * y r from rsum fun i hi => dsum hi _] at k
  --> k : (S2 n A fun a b => y a * y b) ≤ ∑ r ∈ range n, y r * y r + ∑ j ∈ range m, (∑ a ∈ range n, (∑ p ∈ range m, L j p * B a p) * y a) ^ 2
  have e1 i : ∑ r ∈ range n, (∑ p ∈ range m, L i p * B r p) * y r = ∑ p ∈ range m, L i p * ∑ r ∈ range n, y r * B r p := by
    simp only [mul_sum, sum_mul]; perm [1, 0]; sums; /-> x✝² : x✝³ ∈ range m;  x✝ : x✝¹ ∈ range n  ⊢ L i x✝³ * B x✝¹ x✝³ * y x✝¹ = L i x✝³ * (y x✝¹ * B x✝¹ x✝³) -/ ring
  have e2 : S2 n A (fun a b => y a * y b) = ∑ r ∈ range n, y r * ∑ q ∈ range n, y q * A r q := by simp only [S2, mul_sum]; sums; /-> x✝² : x✝³ ∈ range n;  x✝ : x✝¹ ∈ range n  ⊢ A x✝³ x✝¹ * (y x✝³ * y x✝¹) = y x✝³ * (y x✝¹ * A x✝³ x✝¹) -/ ring
  have e3 : ∑ p ∈ range m, c p * ∑ r ∈ range n, y r * B r p = ∑ r ∈ range n, y r * ∑ p ∈ range m, c p * B r p := by
    simp only [mul_sum]; perm [1, 0]; sums; /-> x✝² : x✝³ ∈ range n;  x✝ : x✝¹ ∈ range m  ⊢ c x✝¹ * (y x✝³ * B x✝³ x✝¹) = y x✝³ * (c x✝¹ * B x✝³ x✝¹) -/ ring
  have e4 : ∑ p ∈ range m, c p * ∑ q ∈ range m, c q * C p q + 2 * ∑ p ∈ range m, c p * z p ≤
      ∑ p ∈ range m, c p * ∑ q ∈ range m, c q * (kd p q + C p q) + ∑ p ∈ range m, z p ^ 2 := by
    rw [mul_sum, ← sum_add_distrib, ← sum_add_distrib]
    --> ⊢ ∑ x ∈ range m, (c x * ∑ q ∈ range m, c q * C x q + 2 * (c x * z x)) ≤ ∑ x ∈ range m, (c x * ∑ q ∈ range m, c q * (kd x q + C x q) + z x ^ 2)
    refine rle fun p hp => ?_
    --> p : ℕ;  hp : p < m
    --> ⊢ c p * ∑ q ∈ range m, c q * C p q + 2 * (c p * z p) ≤ c p * ∑ q ∈ range m, c q * (kd p q + C p q) + z p ^ 2
    simp only [mul_add, sum_add_distrib, kd, mul_ite, mul_one, mul_zero, sum_ite_eq, mem_range, hp, if_true]
    --> ⊢ c p * ∑ q ∈ range m, c q * C p q + 2 * (c p * z p) ≤ c p * c p + c p * ∑ q ∈ range m, c q * C p q + z p ^ 2
    linarith only [sq_nonneg (c p - z p)]
  simp only [e1] at k
  --> k : (S2 n A fun a b => y a * y b) ≤ ∑ r ∈ range n, y r * y r + ∑ x ∈ range m, (∑ p ∈ range m, L x p * ∑ r ∈ range n, y r * B r p) ^ 2
  simp only [sq (y _)]; /-> ⊢ ∑ x ∈ range n, y x * y x ≤ E + ∑ p ∈ range m, z p ^ 2 -/ linarith

def F2 (s g i : ℕ) : Space → ℝ := lc (qlen s g) (qW s g i) fun j => F1 (qlo s g i + j)
def ff (g a : ℕ) : Space → ℝ := lc (flen g) (fU g a) fun j => pg (foff g + j)

theorem squares (g : HG.Facts) (o : One.Facts) (h : Low.Facts) {u : Space → ℝ} (hu : Test u) :
    ∑ g ∈ range 6, ∑ i ∈ range (qcnt 0 g), ip (F2 0 g i) u ^ 2 ≤ tleft * (∫ x, gradSq u x) / 2 + ∑ g ∈ range 6, ∑ i ∈ range (qcnt 1 g), ip (F2 1 g i) u ^ 2 := by
  obtain ⟨-, -, -, -, -, hq, hc, ⟨t0, h1⟩, h2, -⟩ := h
  --> hq : ∀ s < 2, ∀ r < qn s, qg s r < 6 ∧ qi s r < qcnt s (qg s r) ∧ qlo s (qg s r) (qi s r) + qlen s (qg s r) ≤ nG
  --> hc : ∀ s < 2, ∀ g < 6, ∀ i < qcnt s g, (∑ r ∈ range (qn s), if qg s r = g ∧ qi s r = i then 1 else 0) = 1
  --> t0 : 0 < tleft;  h1 : psd (qn 1) fun i j => kd i j - ∑ p ∈ range (qn 1), qL i p * qCL j p
  --> h2 : psd (qn 0) fun r q => kd r q + qZ (max r q) (min r q) - G2 0 r 0 q
  let F s r := F2 s (qg s r) (qi s r)
  have flat s (hs : s < 2) : ∑ g ∈ range 6, ∑ i ∈ range (qcnt s g), ip (F2 s g i) u ^ 2 = ∑ r ∈ range (qn s), ip (F s r) u ^ 2 := by
    have := cover ((range 6).sigma fun g => range (qcnt s g)) (fun x => ip (F2 s x.1 x.2) u ^ 2) (qn s) 1 (fun r => ⟨qg s r, qi s r⟩) (fun _ => 1)
      (fun r hr => by simpa using ⟨(hq s hs r hr).1, (hq s hs r hr).2.1⟩) fun ⟨g, i⟩ hx _ => by
        --> x✝¹ : (_ : ℕ) × ℕ;  g i : ℕ;  hx : ⟨g, i⟩ ∈ (range 6).sigma fun g => range (qcnt s g)
        --> x✝ : ip (F2 s ⟨g, i⟩.fst ⟨g, i⟩.snd) u ^ 2 ≠ 0
        --> ⊢ (∑ i_1 ∈ range (qn s), if ⟨qg s i_1, qi s i_1⟩ = ⟨g, i⟩ then 1 else 0) = 1
        simp only [mem_sigma, mem_range] at hx
        --> hx : g < 6 ∧ i < qcnt s g
        simpa only [Sigma.mk.injEq, heq_eq_eq] using hc s hs g hx.1 i hx.2
    --> this : ↑1 * ∑ x ∈ (range 6).sigma fun g => range (qcnt s g), ip (F2 s x.fst x.snd) u ^ 2 = ∑ i ∈ range (qn s), ↑1 * ip (F2 s ⟨qg s i, qi s i⟩.fst ⟨qg s i, qi s i⟩.snd) u ^ 2
    simpa only [sum_sigma, Nat.cast_one, one_mul] using this
  have lt s (hs : s < 2) r (hr : r < qn s) j (hj : j < qlen s (qg s r)) : qlo s (qg s r) (qi s r) + j < nG := by have := (hq s hs r hr).2.2; /-> this : qlo s (qg s r) (qi s r) + qlen s (qg s r) ≤ nG -/ omega
  have fr s (hs : s < 2) r (hr : r < qn s) : Rapid (F s r) := lc_rapid fun j hj => F1_r g o (lt s hs r hr j hj)
  have w := kern_weight (c := g_kc) g.1
  --> w : Weight (kern g_kn g_kc g_ka)
  have G s (hs : s < 2) t (ht : t < 2) c d : inter g_ker (lc (qn s) c (F s)) (lc (qn t) d (F t)) / tfac =
      ∑ r ∈ range (qn s), c r * ∑ q ∈ range (qn t), d q * G2 s r t q := by
    rw [inter_lc w (fr s hs) (fr t ht)]
    --> ⊢ (∑ a ∈ range (qn s), c a * ∑ b ∈ range (qn t), d b * inter (kern g_kn g_kc g_ka) (F s a) (F t b)) / tfac = …
    simp only [sum_div, mul_div_assoc]
    --> ⊢ ∑ x ∈ range (qn s), c x * ∑ x_1 ∈ range (qn t), d x_1 * (inter (kern g_kn g_kc g_ka) (F s x) (F t x_1) / tfac) = …
    refine rsum fun r hr => congrArg _ (rsum fun q hq => congrArg _ (congrArg (· / tfac) ?_))
    --> r : ℕ;  hr : r < qn s;  q : ℕ;  hq : q < qn t
    --> ⊢ inter (kern g_kn g_kc g_ka) (F s r) (F t q) = ∑ j ∈ range (qlen s (qg s r)), qWt s r j * qWG t q (qlo s (qg s r) (qi s r) + j)
    refine (inter_lc w (fun j hj => F1_r g o (lt s hs r hr j hj)) fun j hj => F1_r g o (lt t ht q hq j hj)).trans (rsum fun i hi => ?_)
    --> i : ℕ;  hi : i < qlen s (qg s r)
    --> ⊢ qW s (qg s r) (qi s r) i * ∑ b ∈ range (qlen t (qg t q)), qW t (qg t q) (qi t q) b * inter (kern g_kn g_kc g_ka) (F1 (qlo s (qg s r) (qi s r) + i)) (F1 (qlo t (qg t q) (qi t q) + b)) = qWt s r i * qWG t q (qlo s (qg s r) (qi s r) + i)
    rw [qWt, if_pos ⟨hr, hi⟩]; simp only [qWG, hq, if_true]
    --> ⊢ … = qW s (qg s r) (qi s r) i * ∑ j ∈ range (qlen t (qg t q)), qWt t q j * G1 (qlo s (qg s r) (qi s r) + i) (qlo t (qg t q) (qi t q) + j)
    exact congrArg _ (rsum fun j hj => by rw [qWt, if_pos ⟨hq, hj⟩, G1_eq g o (lt s hs r hr i hi) (lt t ht q hq j hj)])
  rw [flat 0 two_pos, flat 1 one_lt_two]
  --> ⊢ ∑ r ∈ range (qn 0), ip (F 0 r) u ^ 2 ≤ … + ∑ r ∈ range (qn 1), ip (F 1 r) u ^ 2
  refine schur (A := (G2 0 · 0 ·)) (B := (G2 0 · 1 ·)) (C := (G2 1 · 1 ·)) (L := qL) (fun c => ?_) h1 (psd_congr h2 fun r _ q _ => ?_)
  --> c : ℕ → ℝ
  --> ⊢ 2 * (∑ r ∈ range (qn 0), ip (F 0 r) u * ip (F 0 r) u - ∑ p ∈ range (qn 1), c p * ip (F 1 p) u) - ∑ r ∈ range (qn 0), ip (F 0 r) u * ∑ q ∈ range (qn 0), ip (F 0 q) u * G2 0 r 0 q + 2 * ∑ r ∈ range (qn 0), ip (F 0 r) u * ∑ p ∈ range (qn 1), c p * G2 0 r 1 p - ∑ p ∈ range (qn 1), c p * ∑ q ∈ range (qn 1), c q * G2 1 p 1 q ≤ …
  · let f : ℕ → Space → ℝ := fun i => if i = 0 then lc (qn 0) (fun r => ip (F 0 r) u) (F 0) else lc (qn 1) c (F 1)
    have r0 : Rapid (f 0) := lc_rapid (fr 0 two_pos); have r1 : Rapid (f 1) := lc_rapid (fr 1 one_lt_two)
    have r : ∀ i < 2, Rapid (f i) := fun i hi => by interval_cases i <;> assumption
    have k := green_le (lc_rapid (c := fun i => if i = 0 then 1 else -1) r) hu t0
    --> k : 2 * ip (lc 2 (fun i => if i = 0 then 1 else -1) f) u - cou (lc 2 (fun i => if i = 0 then 1 else -1) f) (lc 2 (fun i => if i = 0 then 1 else -1) f) / (2 * π * tleft) ≤ (tleft * ∫ (x : Space), gradSq u x) / 2
    have e f : cou f f = inter g_ker f f := by simp [cou, inter, g_ker, kern, o.1.1, div_eq_mul_inv]
    rw [e, inter_lc w r r, ip_lc r hu.rapid, show 2 * π * tleft = tfac from rfl] at k
    --> k : 2 * ∑ a ∈ range 2, (if a = 0 then 1 else -1) * ip (f a) u - (∑ a ∈ range 2, (if a = 0 then 1 else -1) * ∑ b ∈ range 2, (if b = 0 then 1 else -1) * inter (kern g_kn g_kc g_ka) (f a) (f b)) / tfac ≤ …
    simp only [sum_range_succ, sum_range_zero, inter_comm g.1 r1 r0] at k
    simp only [f, if_true, one_ne_zero, if_false, ip_lc (fr 0 two_pos) hu.rapid, ip_lc (fr 1 one_lt_two) hu.rapid] at k
    rw [← G 0 two_pos 0 two_pos, ← G 0 two_pos 1 one_lt_two, ← G 1 one_lt_two 1 one_lt_two]
    --> ⊢ … - inter g_ker (lc (qn 0) (fun r => ip (F 0 r) u) (F 0)) (lc (qn 0) (fun q => ip (F 0 q) u) (F 0)) / tfac + 2 * (inter g_ker (lc (qn 0) (fun r => ip (F 0 r) u) (F 0)) (lc (qn 1) c (F 1)) / tfac) - inter g_ker (lc (qn 1) c (F 1)) (lc (qn 1) c (F 1)) / tfac ≤ …
    exact le_of_eq_of_le (by ring) k
  --> r : ℕ;  x✝¹ : r < qn 0;  q : ℕ;  x✝ : q < qn 0
  --> ⊢ kd r q + qZ (max r q) (min r q) - G2 0 r 0 q = kd r q + ∑ i ∈ range (qn 1), (∑ p ∈ range (qn 1), qL i p * G2 0 r 1 p) * ∑ p ∈ range (qn 1), qL i p * G2 0 q 1 p - G2 0 r 0 q
  · rw [qZ, if_pos min_le_max]
    --> ⊢ kd r q + ∑ i ∈ range (qn 1), qLB (max r q) i * qLB (min r q) i - G2 0 r 0 q = …
    refine congrArg (· - _) (congrArg _ (rsum fun i _ => ?_))
    --> i : ℕ;  x✝ : i < qn 1  ⊢ qLB (max r q) i * qLB (min r q) i = …
    rcases le_total r q with l | l
    --> l : r ≤ q
    · rw [max_eq_right l, min_eq_left l, mul_comm]; /-> ⊢ qLB r i * qLB q i = (∑ p ∈ range (qn 1), qL i p * G2 0 r 1 p) * ∑ p ∈ range (qn 1), qL i p * G2 0 q 1 p -/ rfl
    --> l : q ≤ r
    · rw [max_eq_left l, min_eq_right l]; rfl

theorem one_body (r : Rad.Facts) (t : Tree.Facts) (g : HG.Facts) (o : One.Facts) (h : Low.Facts) {u : Space → ℝ} (hu : Test u) :
    ∑ g ∈ range 4, fm (fdim g) (fH g) (ff g) u ≤ 1 / 2 * (∫ x, gradSq u x) + (∫ x, (vnuc x + lc nV vM rg x) * u x ^ 2) +
      ∑ i ∈ range nW, ip (lc nF (fW i) pg) u * ip (lc nF (fW i) pg) u := by
  have sq := squares g o h hu
  --> sq : ∑ g ∈ range 6, ∑ i ∈ range (qcnt 0 g), ip (F2 0 g i) u ^ 2 ≤ (tleft * ∫ (x : Space), gradSq u x) / 2 + ∑ g ∈ range 6, ∑ i ∈ range (qcnt 1 g), ip (F2 1 g i) u ^ 2
  have ib := inner_bound r t o hu
  --> ib : ∑ i ∈ range nT, (∑ a ∈ range nT, RC i a * (∑ j ∈ range nJ, jdS a j * ip (pg (nF + j)) u + ip (F1 (nP + a)) u)) ^ 2 ≤ ((theta * ∫ (x : Space), gradSq u x) / 2 + ∫ (x : Space), (lc nV vAct rg x + lc nV vDel rg x) * u x ^ 2) + ∑ j ∈ range nJ, jd j * ip (pg (nF + j)) u ^ 2
  have a : ∑ g ∈ range 4, fm (fdim g) (fH g) (ff g) u ≤ ∑ g ∈ range 4, (∑ i ∈ range (qcnt 0 g), ip (F2 0 g i) u ^ 2 - ∑ i ∈ range (qcnt 1 g), ip (F2 1 g i) u ^ 2) := rle fun k hk => by
    --> k : ℕ;  hk : k < 4
    --> ⊢ fm (fdim k) (fH k) (ff k) u ≤ ∑ i ∈ range (qcnt 0 k), ip (F2 0 k i) u ^ 2 - ∑ i ∈ range (qcnt 1 k), ip (F2 1 k i) u ^ 2
    have lt j (hj : j < flen k) : foff k + j < nP := by have := h.1.2 k hk; have := nF_le; /-> this✝ : foff k + flen k ≤ nF;  this : nF ≤ nP -/ omega
    have e s i : ip (F2 s k i) u = ∑ a ∈ range (fdim k), fD s k i a * ip (ff k a) u := by
      rw [← ip_lc (f := ff k) (fun a _ => lc_rapid fun j hj => (pg_t r _ (lt j hj)).rapid) hu.rapid]
      --> ⊢ ip (F2 s k i) u = ip (lc (fdim k) (fD s k i) (ff k)) u
      unfold ff; rw [lc_lc]; congr 1; funext x
      --> x : Space
      --> ⊢ F2 s k i x = lc (flen k) (fun b => ∑ a ∈ range (fdim k), fD s k i a * fU k a b) (fun j => pg (foff k + j)) x
      simp only [F2, lc, qlen, qW, qlo, hk, if_true]
      --> ⊢ ∑ x_1 ∈ range (flen k), (∑ a ∈ range (fdim k), fD s k i a * fU k a x_1) * F1 (foff k + x_1) x = ∑ x_1 ∈ range (flen k), (∑ a ∈ range (fdim k), fD s k i a * fU k a x_1) * pg (foff k + x_1) x
      exact rsum fun j hj => by rw [F1_plain r (lt j hj)]
    refine (psd_le (h.2.2.2.2.1 k hk) fun a => ip (ff k a) u).trans_eq ?_
    --> ⊢ (S2 (fdim k) (fun i j => ∑ i_1 ∈ range (fcnt 0 k), fD 0 k i_1 i * fD 0 k i_1 j - ∑ i_1 ∈ range (fcnt 1 k), fD 1 k i_1 i * fD 1 k i_1 j) fun a b => ip (ff k a) u * ip (ff k b) u) = …
    rw [S2_sub, S2_gram, S2_gram]; /-> ⊢ ∑ j ∈ range (fcnt 0 k), (∑ a ∈ range (fdim k), fD 0 k j a * ip (ff k a) u) ^ 2 - ∑ j ∈ range (fcnt 1 k), (∑ a ∈ range (fdim k), fD 1 k j a * ip (ff k a) u) ^ 2 = … -/ simp only [e, qcnt, hk, if_true]
  have jl j (hj : j < nJ) : nF + j < nP := by unfold nP; omega
  have b : ∑ i ∈ range (qcnt 0 4), ip (F2 0 4 i) u ^ 2 = ∑ j ∈ range nJ, jd j * ip (pg (nF + j)) u ^ 2 := rsum (n := nJ) fun j hj => by
    --> j : ℕ;  hj : j < nJ  ⊢ ip (F2 0 4 j) u ^ 2 = jd j * ip (pg (nF + j)) u ^ 2
    have : 0 ≤ jd j := mul_nonneg (r.2.2.2.2.2.2.2.1.2.2 j hj).1 (by positivity)
    simp [F2, ip, lc, qlen, qW, qlo, F1_plain r (jl j hj), mul_assoc, integral_const_mul, mul_pow, this]
  have c : ∑ i ∈ range (qcnt 1 4), ip (F2 1 4 i) u ^ 2 ≤ _ := le_of_eq_of_le (rsum (n := nT) fun i hi => by
    --> i : ℕ;  hi : i < nT
    --> ⊢ ip (F2 1 4 i) u ^ 2 = (∑ a ∈ range nT, RC i a * (∑ j ∈ range nJ, jdS a j * ip (pg (nF + j)) u + ip (F1 (nP + a)) u)) ^ 2
    rw [F2, show qlen 1 4 = nJ + nT from rfl, show qlo 1 4 i = nF from rfl, ip_lc (fun j hj => F1_r g o (by unfold nG nP; omega)) hu.rapid, sum_range_add]
    --> ⊢ (∑ x ∈ range nJ, qW 1 4 i x * ip (F1 (nF + x)) u + ∑ x ∈ range nT, qW 1 4 i (nJ + x) * ip (F1 (nF + (nJ + x))) u) ^ 2 = …
    simp only [mul_add, sum_add_distrib, mul_sum]
    --> ⊢ … = (∑ x ∈ range nT, ∑ i_1 ∈ range nJ, RC i x * (jdS x i_1 * ip (pg (nF + i_1)) u) + ∑ x ∈ range nT, RC i x * ip (F1 (nP + x)) u) ^ 2
    refine congrArg (· ^ 2) (congrArg₂ _ ?_ (rsum fun a _ => by simp [qW, nP, add_assoc]))
    --> ⊢ ∑ x ∈ range nJ, qW 1 4 i x * ip (F1 (nF + x)) u = ∑ x ∈ range nT, ∑ i_1 ∈ range nJ, RC i x * (jdS x i_1 * ip (pg (nF + i_1)) u)
    rw [sum_comm]; exact rsum fun j hj => by simp [qW, hj, F1_plain r (jl j hj), sum_mul, mul_assoc]) ib
  --> c : ∑ i ∈ range (qcnt 1 4), ip (F2 1 4 i) u ^ 2 ≤ ((theta * ∫ (x : Space), gradSq u x) / 2 + ∫ (x : Space), (lc nV vAct rg x + lc nV vDel rg x) * u x ^ 2) + ∑ j ∈ range nJ, jd j * ip (pg (nF + j)) u ^ 2
  have d : ∑ i ∈ range (qcnt 1 5), ip (F2 1 5 i) u ^ 2 = ∑ i ∈ range nW, ip (lc nF (fW i) pg) u * ip (lc nF (fW i) pg) u := rsum (n := nW) fun i _ => by
    --> i : ℕ;  x✝ : i < nW  ⊢ ip (F2 1 5 i) u ^ 2 = ip (lc nF (fW i) pg) u * ip (lc nF (fW i) pg) u
    rw [_root_.sq, show F2 1 5 i = lc nF (fW i) pg from funext fun x => rsum (n := nF) fun j hj => by simp [qW, qlo, F1_plain r (hj.trans_le nF_le)]]
  rw [sum_range_succ _ 5, sum_range_succ _ 4, sum_range_succ _ 5, sum_range_succ _ 4, b, d, show qcnt 0 5 = 0 from rfl, sum_range_zero, tleft] at sq
  --> sq : ∑ x ∈ range 4, ∑ i ∈ range (qcnt 0 x), ip (F2 0 x i) u ^ 2 + ∑ j ∈ range nJ, jd j * ip (pg (nF + j)) u ^ 2 + 0 ≤ ((1 - theta - 8 * ∑ a ∈ range 5, nZ a * hd a) * ∫ (x : Space), gradSq u x) / 2 + (∑ x ∈ range 4, ∑ i ∈ range (qcnt 1 x), ip (F2 1 x i) u ^ 2 + ∑ i ∈ range (qcnt 1 4), ip (F2 1 4 i) u ^ 2 + ∑ i ∈ range nW, ip (lc nF (fW i) pg) u * ip (lc nF (fW i) pg) u)
  rw [sum_sub_distrib] at a
  --> a : … ≤ ∑ x ∈ range 4, ∑ i ∈ range (qcnt 0 x), ip (F2 0 x i) u ^ 2 - ∑ x ∈ range 4, ∑ i ∈ range (qcnt 1 x), ip (F2 1 x i) u ^ 2
  have I {V : Space → ℝ} (s : Weight V) := HasI.of (s.mul_rapid (hu.pow 2).rapid).integrable
  --> I : ∀ {V : Space → ℝ}, Weight V → HasI (fun x => V x * u x ^ 2) (∫ (x : Space), V x * u x ^ 2)
  have sl := pot_slow r
  --> sl : ∀ (c : ℕ → ℝ), Slow (lc nV c rg)
  have n := (I ((sl vAct).add (sl vDel)).weight).le ((I (vnuc_weight.add (sl vM).weight)).add (HasI.sum (n := 5) fun a _ => (I (Hardy.weight (cen a)).2).mul (nZ a * hd a))) fun x => by
    --> x : Space
    --> ⊢ (lc nV vAct rg x + lc nV vDel rg x) * u x ^ 2 ≤ (vnuc x + lc nV vM rg x) * u x ^ 2 + ∑ i ∈ range 5, nZ i * hd i * (1 / ‖x - cen i‖ ^ 2 * u x ^ 2)
    simp only [← mul_assoc _ _ (u x ^ 2), ← sum_mul, ← add_mul]
    --> ⊢ … ≤ (vnuc x + lc nV vM rg x + ∑ i ∈ range 5, nZ i * hd i * (1 / ‖x - cen i‖ ^ 2)) * u x ^ 2
    refine mul_le_mul_of_nonneg_right ?_ (sq_nonneg _)
    --> ⊢ lc nV vAct rg x + lc nV vDel rg x ≤ vnuc x + lc nV vM rg x + …
    have : lc nV vAct rg x + lc nV vDel rg x + lc nV (fun v => nZ (rC v) * vF v) rg x = lc nV vM rg x := by
      simp only [lc, ← sum_add_distrib]; sums; unfold vAct vDel; /-> x✝¹ : ℕ;  x✝ : x✝¹ ∈ range nV  ⊢ (if x✝¹ < nAct then vD x✝¹ + vM x✝¹ else 0) * rg x✝¹ x + (-nZ (rC x✝¹) * vF x✝¹ + if x✝¹ < nAct then -vD x✝¹ else vM x✝¹) * rg x✝¹ x + nZ (rC x✝¹) * vF x✝¹ * rg x✝¹ x = vM x✝¹ * rg x✝¹ x -/ split_ifs <;> ring
    unfold vnuc; /-> ⊢ lc nV vAct rg x + lc nV vDel rg x ≤ -∑ a ∈ range 5, nZ a * yuk ‖x - cen a‖ + lc nV vM rg x + … -/ linarith only [this, nuclear r x]
  --> n : ∫ (x : Space), (lc nV vAct rg x + lc nV vDel rg x) * u x ^ 2 ≤ (∫ (x : Space), (vnuc x + lc nV vM rg x) * u x ^ 2) + ∑ i ∈ range 5, nZ i * hd i * ∫ (x : Space), 1 / ‖x - cen i‖ ^ 2 * u x ^ 2
  have hy := rle (n := 5) fun a ha => mul_le_mul_of_nonneg_left (hardy hu (cen a))
    (mul_nonneg (show 0 ≤ nZ a by unfold nZ; split_ifs <;> norm_num) (r.2.2.2.2.2.1 a ha).2.1)
  --> hy : ∑ i ∈ range 5, nZ i * hd i * ∫ (x : Space), 1 / ‖x - cen i‖ ^ 2 * u x ^ 2 ≤ ∑ i ∈ range 5, nZ i * hd i * (4 * ∫ (x : Space), gradSq u x)
  rw [← sum_mul] at hy
  --> hy : … ≤ (∑ i ∈ range 5, nZ i * hd i) * (4 * ∫ (x : Space), gradSq u x)
  linarith only [sq, a, c, n, hy]

theorem lower_ok (k : Ker.Facts) (r : Rad.Facts) (t : Tree.Facts) (g : HG.Facts) (o : One.Facts) (f0 : FO.Facts) (d0 : FOD.Facts)
    (f1 : FB.Facts) (d1 : FBD.Facts) (f2 : FA.Facts) (d2 : FAD.Facts) (m : Mol.Facts) (dm : MolD.Facts) (h : Low.Facts) : lower ≤ SS.groundEnergy := by
  refine regular.le_groundEnergy_iff_states.2 fun ψ ⟨s1, s2, s3, s4⟩ => ?_
  --> ψ : (Fin 28 → Space) → ℝ;  x✝ : SS.IsState ψ;  s1 : ContDiff ℝ (↑⊤) ψ;  s2 : HasCompactSupport ψ
  --> s3 : SS.Allowed ψ;  s4 : ∫ (x : Fin 28 → Space), ψ x ^ 2 = 1  ⊢ lower ≤ SS.energy ψ
  have hψ : St ψ := ⟨⟨s1, s2⟩, s3, s4⟩
  have wr i : Rapid (lc nF (fW i) pg) := lc_rapid (pg_r r nF_le)
  have wv := vnuc_weight.add (pot_slow r vM).weight
  --> wv : Weight fun x => vnuc x + lc nV vM rg x
  have ob := (Lift.sum (n := 4) fun g hg => hψ.fm (n := fdim g) (f := ff g) (fun a _ => lc_rapid fun j hj => pg_r r nF_le _ (by have := h.1.2 g hg; omega)) (fH g)).le hψ
    (((hψ.kin.mul (1 / 2)).add (hψ.pot wv)).add (Lift.sum (n := nW) fun i _ => hψ.ip (wr i) (wr i))) fun u hu => one_body r t g o h hu
  --> ob : ∑ a ∈ range 4, S2 (fdim a) (fH a) (gam ψ (ff a)) ≤ ((1 / 2 * ∑ i, ∫ (x : Config 28), gradSqOf i ψ x) + ∑ i, ∫ (x : Config 28), (vnuc (x i) + lc nV vM rg (x i)) * ψ x ^ 2) + ∑ a ∈ range nW, g1 ψ (lc nF (fW a) pg) (lc nF (fW a) pg)
  have fill : ∑ i ∈ range nW, g1 ψ (lc nF (fW i) pg) (lc nF (fW i) pg) ≤ 2 * filled := by
    rw [filled, mul_sum]
    --> ⊢ … ≤ ∑ i ∈ range nW, 2 * ∑ a ∈ range nF, fW i a * ∑ b ∈ range nF, fW i b * pS a b
    refine rle fun i _ => (hψ.occ (wr i)).trans_eq (congrArg _ ?_)
    --> i : ℕ;  x✝ : i < nW
    --> ⊢ ip (lc nF (fW i) pg) (lc nF (fW i) pg) = ∑ a ∈ range nF, fW i a * ∑ b ∈ range nF, fW i b * pS a b
    rw [ip_lc_lc (pg_r r nF_le) (pg_r r nF_le)]
    --> ⊢ ∑ a ∈ range nF, fW i a * ∑ b ∈ range nF, fW i b * ip (pg a) (pg b) = …
    exact rsum fun a ha => congrArg _ (rsum fun b hb => congrArg _ (pov_eq r (ha.trans_le nF_le) (hb.trans_le nF_le)))
  have same {g n A : ℕ} {ex : ℕ → ℝ} {l : ℕ → ℕ → ℕ} (U : ℕ → ℕ → ℝ) (e : ∀ a < n, rA (pr (foff g + a)) = ex a ∧ rC (pr (foff g + a)) = A ∧ ∀ k < 3, pl (foff g + a) k = l a k) :
      (fun i => lc n (U i) fun j => pg (foff g + j)) = fun i => lc n (U i) fun a => gto (ex a) (cen A) (lv (l a)) := by
    funext i x
    --> i : ℕ;  x : Space
    --> ⊢ lc n (U i) (fun j => pg (foff g + j)) x = lc n (U i) (fun a => gto (ex a) (cen A) (lv (l a))) x
    refine rsum fun a ha => congrArg _ ?_
    --> a : ℕ;  ha : a < n  ⊢ (fun j => pg (foff g + j)) a x = (fun a => gto (ex a) (cen A) (lv (l a))) a x
    obtain ⟨e1, e2, e3⟩ := e a ha
    --> e1 : rA (pr (foff g + a)) = ex a;  e2 : rC (pr (foff g + a)) = A
    --> e3 : ∀ k < 3, pl (foff g + a) k = l a k
    simp only [pg, e1, e2]; congr 1; funext k; /-> k : Fin 3  ⊢ lv (pl (foff g + a)) k = lv (l a) k -/ exact e3 k k.2
  have a0 : 0 ≤ _ + S2 (fdim 0) (fH 0) (gam ψ o_f) + _ := o_frag f0 k hψ (o_dqg d0)
  --> a0 : 0 ≤ (∫ (x : Config 28), pairs (fun x y => 1 / rho 0 x y) x * ψ x ^ 2) + S2 (fdim 0) (fH 0) (gam ψ o_f) + (o_c1 + o_dc)
  have a1 : 0 ≤ _ + S2 (fdim 1) (fH 1) (gam ψ b_f) + _ := b_frag f1 k hψ (b_dqg d1)
  --> a1 : 0 ≤ (∫ (x : Config 28), pairs (fun x y => 1 / rho 1 x y) x * ψ x ^ 2) + S2 (fdim 1) (fH 1) (gam ψ b_f) + (b_c1 + b_dc)
  have a2 : 0 ≤ _ + S2 (fdim 2) (fH 2) (gam ψ a_f) + _ := a_frag f2 k hψ (a_dqg d2)
  --> a2 : 0 ≤ (∫ (x : Config 28), pairs (fun x y => 1 / rho 2 x y) x * ψ x ^ 2) + S2 (fdim 2) (fH 2) (gam ψ a_f) + (a_c1 + a_dc)
  rw [sum_range_succ, sum_range_succ, sum_range_succ, sum_range_one, show ff 0 = o_f from same o_U h.2.1, show ff 1 = b_f from same b_U h.2.2.1,
    show ff 2 = a_f from same a_U h.2.2.2.1, show ff 3 = mf by unfold ff; simp only [h.1.1, Nat.zero_add]; rfl] at ob
  --> ob : S2 (fdim 0) (fH 0) (gam ψ o_f) + S2 (fdim 1) (fH 1) (gam ψ b_f) + S2 (fdim 2) (fH 2) (gam ψ a_f) + S2 (fdim 3) (fH 3) (gam ψ mf) ≤ …
  have I {V : WF} (s : Weight V) := HasI.of (s.mul_rapid (hψ.test.pow 2).rapid).integrable
  --> I : ∀ {V : WF}, Weight V → HasI (fun x => V x * ψ x ^ 2) (∫ (x : Config 28), V x * ψ x ^ 2)
  have ir a (ha : a < 3) : HasI _ (∫ x, pairs (fun x y => 1 / rho a x y) x * ψ x ^ 2) := I (Slow.sum _ fun i _ => Slow.sum _ fun j _ => rho_slow k ha 28 i j).weight
  --> ir : ∀ a < 3, HasI (fun x => pairs (fun x y => 1 / rho a x y) x * ψ x ^ 2) (∫ (x : Config 28), pairs (fun x y => 1 / rho a x y) x * ψ x ^ 2)
  have ex {a : ℝ} (ha : 0 ≤ a) {f : Config 28 → Space} (hf : Measurable f) : Slow fun x => exp (-a * ‖f x‖ ^ 2) := .of_bounded (by fun_prop) 1 fun x => by
    --> a : ℝ;  ha : 0 ≤ a;  f : Config 28 → Space;  hf : Measurable f;  x : Config 28
    --> ⊢ |rexp (-a * ‖f x‖ ^ 2)| ≤ 1
    rw [abs_exp]; /-> ⊢ rexp (-a * ‖f x‖ ^ 2) ≤ 1 -/ exact exp_le_one_iff.2 (mul_nonpos_of_nonpos_of_nonneg (by linarith) (sq_nonneg _))
  have il := I (V := fun x => pairs (fun x y => wL (‖x - y‖ ^ 2)) x - ∑ e, lc nV vM rg (x e)) (Slow.sub
    (Slow.sum _ fun i _ => Slow.sum _ fun j _ => Slow.sum _ fun l hl => (ex (k.2.1 l (mem_range.1 hl)).2.le (by fun_prop)).const_mul _)
    (Slow.sum _ fun i _ => Slow.sum _ fun v hv => (ex (r.1.1 v (mem_range.1 hv)) (by fun_prop)).const_mul _)).weight
  --> il : HasI (fun x => (pairs (fun x y => wL (‖x - y‖ ^ 2)) x - ∑ e, lc nV vM rg (x e)) * ψ x ^ 2) (∫ (x : Config 28), (pairs (fun x y => wL (‖x - y‖ ^ 2)) x - ∑ e, lc nV vM rg (x e)) * ψ x ^ 2)
  have a3 : 0 ≤ _ + S2 (fdim 3) (fH 3) (gam ψ mf) + _ := long_range r m k hψ (m_dqg dm) il
  --> a3 : 0 ≤ (∫ (x : Config 28), (pairs (fun x y => wL (‖x - y‖ ^ 2)) x - ∑ e, lc nV vM rg (x e)) * ψ x ^ 2) + S2 (fdim 3) (fH 3) (gam ψ mf) + (mcon + 28 * (kap + kap2) + m_dc)
  have tot := (((((HasI.mul ⟨(hψ.test.pow 2).integrable, s4⟩ (Enuc - 378 * kc0)).add (HasI.fsum (s := univ) fun i _ =>
    I (V := fun x => vnuc (x i) + lc nV vM rg (x i)) (wv.comp (A := fun x : Config 28 => x i) (by fun_prop)))).add il).add
    (((ir 0 (by omega)).add (ir 1 (by omega))).add (ir 2 (by omega))))).le' (I regular.weight) (by
    --> ⊢ ∀ᵐ (x : Config 28), (Enuc - 378 * kc0) * ψ x ^ 2 + ∑ i, (vnuc (x i) + lc nV vM rg (x i)) * ψ x ^ 2 + (pairs (fun x y => wL (‖x - y‖ ^ 2)) x - ∑ e, lc nV vM rg (x e)) * ψ x ^ 2 + (pairs (fun x y => 1 / rho 0 x y) x * ψ x ^ 2 + pairs (fun x y => 1 / rho 1 x y) x * ψ x ^ 2 + pairs (fun x y => 1 / rho 2 x y) x * ψ x ^ 2) ≤ SS.potential x * ψ x ^ 2
    filter_upwards [ae_distinct] with x hx
    --> x : Config 28;  hx : ∀ (i j : Fin 28), i ≠ j → x i ≠ x j
    simp only [← sum_mul, ← add_mul]
    --> ⊢ (Enuc - 378 * kc0 + ∑ i, (vnuc (x i) + lc nV vM rg (x i)) + … + (pairs (fun x y => 1 / rho 0 x y) x + pairs (fun x y => 1 / rho 1 x y) x + pairs (fun x y => 1 / rho 2 x y) x)) * ψ x ^ 2 ≤ SS.potential x * ψ x ^ 2
    refine mul_le_mul_of_nonneg_right ?_ (sq_nonneg _)
    --> ⊢ … + … ≤ SS.potential x
    have p := sum_le_sum (s := univ) fun i _ => sum_le_sum (s := Iio i) fun j hj => ker_split k (hx i j (mem_Iio.1 hj).ne')
    --> p : ∑ i, ∑ i_1 < i, (wL (‖x i - x i_1‖ ^ 2) - kc0 + (1 / rho 0 (x i) (x i_1) + 1 / rho 1 (x i) (x i_1) + 1 / rho 2 (x i) (x i_1))) ≤ ∑ i, ∑ i_1 < i, yuk ‖x i - x i_1‖
    have c : ∑ i : Fin 28, ∑ _j ∈ Iio i, kc0 = 378 * kc0 := by
      simp only [sum_const, Fin.card_Iio, nsmul_eq_mul, ← sum_mul]; congr 1; /-> ⊢ ∑ i, ↑↑i = 378 -/ norm_cast
    simp only [sum_add_distrib, sum_sub_distrib, c] at p
    --> p : ∑ x_1, ∑ x_2 < x_1, wL (‖x x_1 - x x_2‖ ^ 2) - 378 * kc0 + (∑ x_1, ∑ x_2 < x_1, 1 / rho 0 (x x_1) (x x_2) + ∑ x_1, ∑ x_2 < x_1, 1 / rho 1 (x x_1) (x x_2) + ∑ x_1, ∑ x_2 < x_1, 1 / rho 2 (x x_1) (x x_2)) ≤ ∑ i, ∑ i_1 < i, yuk ‖x i - x i_1‖
    simp only [pot_eq, pairs, sum_add_distrib]; /-> ⊢ Enuc - 378 * kc0 + (∑ x_1, vnuc (x x_1) + ∑ x_1, lc nV vM rg (x x_1)) + (∑ x_1, ∑ x_2 < x_1, wL (‖x x_1 - x x_2‖ ^ 2) - ∑ x_1, lc nV vM rg (x x_1)) + (∑ x_1, ∑ x_2 < x_1, 1 / rho 0 (x x_1) (x x_2) + ∑ x_1, ∑ x_2 < x_1, 1 / rho 1 (x x_1) (x x_2) + ∑ x_1, ∑ x_2 < x_1, 1 / rho 2 (x x_1) (x x_2)) ≤ Enuc + ∑ x_1, vnuc (x x_1) + ∑ x_1, ∑ x_2 < x_1, yuk ‖x x_1 - x x_2‖ -/ linarith only [p])
  rw [energy_eq regular.weight hψ.test.trial, lower, show enuc = Enuc from rfl]
  --> ⊢ Enuc - 378 * kc0 - (o_c1 + o_dc) - (b_c1 + b_dc) - (a_c1 + a_dc) - (mcon + 28 * (kap + kap2) + m_dc) - 2 * filled ≤ ∑ i, (∫ (x : Config 28), gradSqOf i ψ x) / (2 * SS.mass i) + ∫ (x : Fin 28 → Space), SS.potential x * ψ x ^ 2
  simp only [show ∀ i, SS.mass i = 1 from fun _ => rfl, ← sum_div]
  --> ⊢ … ≤ (∑ i, ∫ (x : Config 28), gradSqOf i ψ x) / (2 * 1) + …
  linarith only [tot, a0, a1, a2, a3, ob, fill]

end Z
end
end

-- Module Main
def Main.Facts : Prop :=
  ((-(325.37981 : ℝ)) ≤ (Numerics.«lower»)) ∧
  ((Numerics.«upper») < (-(321.05882 : ℝ))) ∧
  True
theorem Facts.Ker (h : _root_.Facts) : Ker.Facts :=
  ⟨h.1, h.2.1, h.2.2.1, h.2.2.2.1, h.2.2.2.2.1, h.2.2.2.2.2.1, h.2.2.2.2.2.2.1, trivial⟩
theorem Facts.Rad (h : _root_.Facts) : Rad.Facts := …  -- left out, as it's much like another proof
theorem Facts.HU (h : _root_.Facts) : HU.Facts :=
  ⟨h.2.2.2.2.2.2.2.2.2.2.2.2.2.2.2.1, h.2.2.2.2.2.2.2.2.2.2.2.2.2.2.2.2.1, trivial⟩
theorem Facts.Up (h : _root_.Facts) : Up.Facts := …  -- left out, as it's much like another proof
theorem Facts.FO (h : _root_.Facts) : FO.Facts := …  -- left out, as it's much like another proof
theorem Facts.FOD (h : _root_.Facts) : FOD.Facts :=
  ⟨h.2.2.2.2.2.2.2.2.2.2.2.2.2.2.2.2.2.2.2.2.2.2.2.2.2.2.2.2.2.2.2.2.2.2.2.2.2.2.2.2.2.2.2.2.2.2.1, h.2.2.2.2.2.2.2.2.2.2.2.2.2.2.2.2.2.2.2.2.2.2.2.2.2.2.2.2.2.2.2.2.2.2.2.2.2.2.2.2.2.2.2.2.2.2.2.1, h.2.2.2.2.2.2.2.2.2.2.2.2.2.2.2.2.2.2.2.2.2.2.2.2.2.2.2.2.2.2.2.2.2.2.2.2.2.2.2.2.2.2.2.2.2.2.2.2.1, trivial⟩
theorem Facts.FB (h : _root_.Facts) : FB.Facts :=
  ⟨h.2.2.2.2.2.2.2.2.2.2.2.2.2.2.2.2.2.2.2.2.2.2.2.2.2.2.2.2.2.2.2.2.2.2.2.2.2.2.2.2.2.2.2.2.2.2.2.2.2.1, h.2.2.2.2.2.2.2.2.2.2.2.2.2.2.2.2.2.2.2.2.2.2.2.2.2.2.2.2.2.2.2.2.2.2.2.2.2.2.2.2.2.2.2.2.2.2.2.2.2.2.1, h.2.2.2.2.2.2.2.2.2.2.2.2.2.2.2.2.2.2.2.2.2.2.2.2.2.2.2.2.2.2.2.2.2.2.2.2.2.2.2.2.2.2.2.2.2.2.2.2.2.2.2.1, h.2.2.2.2.2.2.2.2.2.2.2.2.2.2.2.2.2.2.2.2.2.2.2.2.2.2.2.2.2.2.2.2.2.2.2.2.2.2.2.2.2.2.2.2.2.2.2.2.2.2.2.2.1, h.2.2.2.2.2.2.2.2.2.2.2.2.2.2.2.2.2.2.2.2.2.2.2.2.2.2.2.2.2.2.2.2.2.2.2.2.2.2.2.2.2.2.2.2.2.2.2.2.2.2.2.2.2.1, h.2.2.2.2.2.2.2.2.2.2.2.2.2.2.2.2.2.2.2.2.2.2.2.2.2.2.2.2.2.2.2.2.2.2.2.2.2.2.2.2.2.2.2.2.2.2.2.2.2.2.2.2.2.2.1, h.2.2.2.2.2.2.2.2.2.2.2.2.2.2.2.2.2.2.2.2.2.2.2.2.2.2.2.2.2.2.2.2.2.2.2.2.2.2.2.2.2.2.2.2.2.2.2.2.2.2.2.2.2.2.2.1, h.2.2.2.2.2.2.2.2.2.2.2.2.2.2.2.2.2.2.2.2.2.2.2.2.2.2.2.2.2.2.2.2.2.2.2.2.2.2.2.2.2.2.2.2.2.2.2.2.2.2.2.2.2.2.2.2.1, h.2.2.2.2.2.2.2.2.2.2.2.2.2.2.2.2.2.2.2.2.2.2.2.2.2.2.2.2.2.2.2.2.2.2.2.2.2.2.2.2.2.2.2.2.2.2.2.2.2.2.2.2.2.2.2.2.2.1, h.2.2.2.2.2.2.2.2.2.2.2.2.2.2.2.2.2.2.2.2.2.2.2.2.2.2.2.2.2.2.2.2.2.2.2.2.2.2.2.2.2.2.2.2.2.2.2.2.2.2.2.2.2.2.2.2.2.2.1, h.2.2.2.2.2.2.2.2.2.2.2.2.2.2.2.2.2.2.2.2.2.2.2.2.2.2.2.2.2.2.2.2.2.2.2.2.2.2.2.2.2.2.2.2.2.2.2.2.2.2.2.2.2.2.2.2.2.2.2.1, h.2.2.2.2.2.2.2.2.2.2.2.2.2.2.2.2.2.2.2.2.2.2.2.2.2.2.2.2.2.2.2.2.2.2.2.2.2.2.2.2.2.2.2.2.2.2.2.2.2.2.2.2.2.2.2.2.2.2.2.2.1, h.2.2.2.2.2.2.2.2.2.2.2.2.2.2.2.2.2.2.2.2.2.2.2.2.2.2.2.2.2.2.2.2.2.2.2.2.2.2.2.2.2.2.2.2.2.2.2.2.2.2.2.2.2.2.2.2.2.2.2.2.2.1, h.2.2.2.2.2.2.2.2.2.2.2.2.2.2.2.2.2.2.2.2.2.2.2.2.2.2.2.2.2.2.2.2.2.2.2.2.2.2.2.2.2.2.2.2.2.2.2.2.2.2.2.2.2.2.2.2.2.2.2.2.2.2.1, trivial⟩
theorem Facts.FBD (h : _root_.Facts) : FBD.Facts :=
  ⟨h.2.2.2.2.2.2.2.2.2.2.2.2.2.2.2.2.2.2.2.2.2.2.2.2.2.2.2.2.2.2.2.2.2.2.2.2.2.2.2.2.2.2.2.2.2.2.2.2.2.2.2.2.2.2.2.2.2.2.2.2.2.2.2.1, h.2.2.2.2.2.2.2.2.2.2.2.2.2.2.2.2.2.2.2.2.2.2.2.2.2.2.2.2.2.2.2.2.2.2.2.2.2.2.2.2.2.2.2.2.2.2.2.2.2.2.2.2.2.2.2.2.2.2.2.2.2.2.2.2.1, h.2.2.2.2.2.2.2.2.2.2.2.2.2.2.2.2.2.2.2.2.2.2.2.2.2.2.2.2.2.2.2.2.2.2.2.2.2.2.2.2.2.2.2.2.2.2.2.2.2.2.2.2.2.2.2.2.2.2.2.2.2.2.2.2.2.1, trivial⟩
theorem Facts.FA (h : _root_.Facts) : FA.Facts :=
  ⟨h.2.2.2.2.2.2.2.2.2.2.2.2.2.2.2.2.2.2.2.2.2.2.2.2.2.2.2.2.2.2.2.2.2.2.2.2.2.2.2.2.2.2.2.2.2.2.2.2.2.2.2.2.2.2.2.2.2.2.2.2.2.2.2.2.2.2.1, h.2.2.2.2.2.2.2.2.2.2.2.2.2.2.2.2.2.2.2.2.2.2.2.2.2.2.2.2.2.2.2.2.2.2.2.2.2.2.2.2.2.2.2.2.2.2.2.2.2.2.2.2.2.2.2.2.2.2.2.2.2.2.2.2.2.2.2.1, h.2.2.2.2.2.2.2.2.2.2.2.2.2.2.2.2.2.2.2.2.2.2.2.2.2.2.2.2.2.2.2.2.2.2.2.2.2.2.2.2.2.2.2.2.2.2.2.2.2.2.2.2.2.2.2.2.2.2.2.2.2.2.2.2.2.2.2.2.1, h.2.2.2.2.2.2.2.2.2.2.2.2.2.2.2.2.2.2.2.2.2.2.2.2.2.2.2.2.2.2.2.2.2.2.2.2.2.2.2.2.2.2.2.2.2.2.2.2.2.2.2.2.2.2.2.2.2.2.2.2.2.2.2.2.2.2.2.2.2.1, h.2.2.2.2.2.2.2.2.2.2.2.2.2.2.2.2.2.2.2.2.2.2.2.2.2.2.2.2.2.2.2.2.2.2.2.2.2.2.2.2.2.2.2.2.2.2.2.2.2.2.2.2.2.2.2.2.2.2.2.2.2.2.2.2.2.2.2.2.2.2.1, h.2.2.2.2.2.2.2.2.2.2.2.2.2.2.2.2.2.2.2.2.2.2.2.2.2.2.2.2.2.2.2.2.2.2.2.2.2.2.2.2.2.2.2.2.2.2.2.2.2.2.2.2.2.2.2.2.2.2.2.2.2.2.2.2.2.2.2.2.2.2.2.1, h.2.2.2.2.2.2.2.2.2.2.2.2.2.2.2.2.2.2.2.2.2.2.2.2.2.2.2.2.2.2.2.2.2.2.2.2.2.2.2.2.2.2.2.2.2.2.2.2.2.2.2.2.2.2.2.2.2.2.2.2.2.2.2.2.2.2.2.2.2.2.2.2.1, h.2.2.2.2.2.2.2.2.2.2.2.2.2.2.2.2.2.2.2.2.2.2.2.2.2.2.2.2.2.2.2.2.2.2.2.2.2.2.2.2.2.2.2.2.2.2.2.2.2.2.2.2.2.2.2.2.2.2.2.2.2.2.2.2.2.2.2.2.2.2.2.2.2.1, h.2.2.2.2.2.2.2.2.2.2.2.2.2.2.2.2.2.2.2.2.2.2.2.2.2.2.2.2.2.2.2.2.2.2.2.2.2.2.2.2.2.2.2.2.2.2.2.2.2.2.2.2.2.2.2.2.2.2.2.2.2.2.2.2.2.2.2.2.2.2.2.2.2.2.1, h.2.2.2.2.2.2.2.2.2.2.2.2.2.2.2.2.2.2.2.2.2.2.2.2.2.2.2.2.2.2.2.2.2.2.2.2.2.2.2.2.2.2.2.2.2.2.2.2.2.2.2.2.2.2.2.2.2.2.2.2.2.2.2.2.2.2.2.2.2.2.2.2.2.2.2.1, h.2.2.2.2.2.2.2.2.2.2.2.2.2.2.2.2.2.2.2.2.2.2.2.2.2.2.2.2.2.2.2.2.2.2.2.2.2.2.2.2.2.2.2.2.2.2.2.2.2.2.2.2.2.2.2.2.2.2.2.2.2.2.2.2.2.2.2.2.2.2.2.2.2.2.2.2.1, h.2.2.2.2.2.2.2.2.2.2.2.2.2.2.2.2.2.2.2.2.2.2.2.2.2.2.2.2.2.2.2.2.2.2.2.2.2.2.2.2.2.2.2.2.2.2.2.2.2.2.2.2.2.2.2.2.2.2.2.2.2.2.2.2.2.2.2.2.2.2.2.2.2.2.2.2.2.1, h.2.2.2.2.2.2.2.2.2.2.2.2.2.2.2.2.2.2.2.2.2.2.2.2.2.2.2.2.2.2.2.2.2.2.2.2.2.2.2.2.2.2.2.2.2.2.2.2.2.2.2.2.2.2.2.2.2.2.2.2.2.2.2.2.2.2.2.2.2.2.2.2.2.2.2.2.2.2.1, h.2.2.2.2.2.2.2.2.2.2.2.2.2.2.2.2.2.2.2.2.2.2.2.2.2.2.2.2.2.2.2.2.2.2.2.2.2.2.2.2.2.2.2.2.2.2.2.2.2.2.2.2.2.2.2.2.2.2.2.2.2.2.2.2.2.2.2.2.2.2.2.2.2.2.2.2.2.2.2.1, trivial⟩
theorem Facts.FAD (h : _root_.Facts) : FAD.Facts :=
  ⟨h.2.2.2.2.2.2.2.2.2.2.2.2.2.2.2.2.2.2.2.2.2.2.2.2.2.2.2.2.2.2.2.2.2.2.2.2.2.2.2.2.2.2.2.2.2.2.2.2.2.2.2.2.2.2.2.2.2.2.2.2.2.2.2.2.2.2.2.2.2.2.2.2.2.2.2.2.2.2.2.2.1, h.2.2.2.2.2.2.2.2.2.2.2.2.2.2.2.2.2.2.2.2.2.2.2.2.2.2.2.2.2.2.2.2.2.2.2.2.2.2.2.2.2.2.2.2.2.2.2.2.2.2.2.2.2.2.2.2.2.2.2.2.2.2.2.2.2.2.2.2.2.2.2.2.2.2.2.2.2.2.2.2.2.1, h.2.2.2.2.2.2.2.2.2.2.2.2.2.2.2.2.2.2.2.2.2.2.2.2.2.2.2.2.2.2.2.2.2.2.2.2.2.2.2.2.2.2.2.2.2.2.2.2.2.2.2.2.2.2.2.2.2.2.2.2.2.2.2.2.2.2.2.2.2.2.2.2.2.2.2.2.2.2.2.2.2.2.1, trivial⟩
theorem Facts.Mol (h : _root_.Facts) : Mol.Facts := …  -- left out, as it's much like another proof
theorem Facts.MolD (h : _root_.Facts) : MolD.Facts :=
  ⟨h.2.2.2.2.2.2.2.2.2.2.2.2.2.2.2.2.2.2.2.2.2.2.2.2.2.2.2.2.2.2.2.2.2.2.2.2.2.2.2.2.2.2.2.2.2.2.2.2.2.2.2.2.2.2.2.2.2.2.2.2.2.2.2.2.2.2.2.2.2.2.2.2.2.2.2.2.2.2.2.2.2.2.2.2.2.2.2.2.2.1, h.2.2.2.2.2.2.2.2.2.2.2.2.2.2.2.2.2.2.2.2.2.2.2.2.2.2.2.2.2.2.2.2.2.2.2.2.2.2.2.2.2.2.2.2.2.2.2.2.2.2.2.2.2.2.2.2.2.2.2.2.2.2.2.2.2.2.2.2.2.2.2.2.2.2.2.2.2.2.2.2.2.2.2.2.2.2.2.2.2.2.1, h.2.2.2.2.2.2.2.2.2.2.2.2.2.2.2.2.2.2.2.2.2.2.2.2.2.2.2.2.2.2.2.2.2.2.2.2.2.2.2.2.2.2.2.2.2.2.2.2.2.2.2.2.2.2.2.2.2.2.2.2.2.2.2.2.2.2.2.2.2.2.2.2.2.2.2.2.2.2.2.2.2.2.2.2.2.2.2.2.2.2.2.1, trivial⟩
theorem Facts.HG (h : _root_.Facts) : HG.Facts :=
  ⟨h.2.2.2.2.2.2.2.2.2.2.2.2.2.2.2.2.2.2.2.2.2.2.2.2.2.2.2.2.2.2.2.2.2.2.2.2.2.2.2.2.2.2.2.2.2.2.2.2.2.2.2.2.2.2.2.2.2.2.2.2.2.2.2.2.2.2.2.2.2.2.2.2.2.2.2.2.2.2.2.2.2.2.2.2.2.2.2.2.2.2.2.2.1, h.2.2.2.2.2.2.2.2.2.2.2.2.2.2.2.2.2.2.2.2.2.2.2.2.2.2.2.2.2.2.2.2.2.2.2.2.2.2.2.2.2.2.2.2.2.2.2.2.2.2.2.2.2.2.2.2.2.2.2.2.2.2.2.2.2.2.2.2.2.2.2.2.2.2.2.2.2.2.2.2.2.2.2.2.2.2.2.2.2.2.2.2.2.1, trivial⟩
theorem Facts.Tree (h : _root_.Facts) : Tree.Facts := …  -- left out, as it's much like another proof
theorem Facts.One (h : _root_.Facts) : One.Facts := …  -- left out, as it's much like another proof
theorem Facts.Low (h : _root_.Facts) : Low.Facts :=
  ⟨h.2.2.2.2.2.2.2.2.2.2.2.2.2.2.2.2.2.2.2.2.2.2.2.2.2.2.2.2.2.2.2.2.2.2.2.2.2.2.2.2.2.2.2.2.2.2.2.2.2.2.2.2.2.2.2.2.2.2.2.2.2.2.2.2.2.2.2.2.2.2.2.2.2.2.2.2.2.2.2.2.2.2.2.2.2.2.2.2.2.2.2.2.2.2.2.2.2.2.2.2.1, h.2.2.2.2.2.2.2.2.2.2.2.2.2.2.2.2.2.2.2.2.2.2.2.2.2.2.2.2.2.2.2.2.2.2.2.2.2.2.2.2.2.2.2.2.2.2.2.2.2.2.2.2.2.2.2.2.2.2.2.2.2.2.2.2.2.2.2.2.2.2.2.2.2.2.2.2.2.2.2.2.2.2.2.2.2.2.2.2.2.2.2.2.2.2.2.2.2.2.2.2.2.1, h.2.2.2.2.2.2.2.2.2.2.2.2.2.2.2.2.2.2.2.2.2.2.2.2.2.2.2.2.2.2.2.2.2.2.2.2.2.2.2.2.2.2.2.2.2.2.2.2.2.2.2.2.2.2.2.2.2.2.2.2.2.2.2.2.2.2.2.2.2.2.2.2.2.2.2.2.2.2.2.2.2.2.2.2.2.2.2.2.2.2.2.2.2.2.2.2.2.2.2.2.2.2.1, h.2.2.2.2.2.2.2.2.2.2.2.2.2.2.2.2.2.2.2.2.2.2.2.2.2.2.2.2.2.2.2.2.2.2.2.2.2.2.2.2.2.2.2.2.2.2.2.2.2.2.2.2.2.2.2.2.2.2.2.2.2.2.2.2.2.2.2.2.2.2.2.2.2.2.2.2.2.2.2.2.2.2.2.2.2.2.2.2.2.2.2.2.2.2.2.2.2.2.2.2.2.2.2.1, h.2.2.2.2.2.2.2.2.2.2.2.2.2.2.2.2.2.2.2.2.2.2.2.2.2.2.2.2.2.2.2.2.2.2.2.2.2.2.2.2.2.2.2.2.2.2.2.2.2.2.2.2.2.2.2.2.2.2.2.2.2.2.2.2.2.2.2.2.2.2.2.2.2.2.2.2.2.2.2.2.2.2.2.2.2.2.2.2.2.2.2.2.2.2.2.2.2.2.2.2.2.2.2.2.1, h.2.2.2.2.2.2.2.2.2.2.2.2.2.2.2.2.2.2.2.2.2.2.2.2.2.2.2.2.2.2.2.2.2.2.2.2.2.2.2.2.2.2.2.2.2.2.2.2.2.2.2.2.2.2.2.2.2.2.2.2.2.2.2.2.2.2.2.2.2.2.2.2.2.2.2.2.2.2.2.2.2.2.2.2.2.2.2.2.2.2.2.2.2.2.2.2.2.2.2.2.2.2.2.2.2.1, h.2.2.2.2.2.2.2.2.2.2.2.2.2.2.2.2.2.2.2.2.2.2.2.2.2.2.2.2.2.2.2.2.2.2.2.2.2.2.2.2.2.2.2.2.2.2.2.2.2.2.2.2.2.2.2.2.2.2.2.2.2.2.2.2.2.2.2.2.2.2.2.2.2.2.2.2.2.2.2.2.2.2.2.2.2.2.2.2.2.2.2.2.2.2.2.2.2.2.2.2.2.2.2.2.2.2.1, h.2.2.2.2.2.2.2.2.2.2.2.2.2.2.2.2.2.2.2.2.2.2.2.2.2.2.2.2.2.2.2.2.2.2.2.2.2.2.2.2.2.2.2.2.2.2.2.2.2.2.2.2.2.2.2.2.2.2.2.2.2.2.2.2.2.2.2.2.2.2.2.2.2.2.2.2.2.2.2.2.2.2.2.2.2.2.2.2.2.2.2.2.2.2.2.2.2.2.2.2.2.2.2.2.2.2.2.1, h.2.2.2.2.2.2.2.2.2.2.2.2.2.2.2.2.2.2.2.2.2.2.2.2.2.2.2.2.2.2.2.2.2.2.2.2.2.2.2.2.2.2.2.2.2.2.2.2.2.2.2.2.2.2.2.2.2.2.2.2.2.2.2.2.2.2.2.2.2.2.2.2.2.2.2.2.2.2.2.2.2.2.2.2.2.2.2.2.2.2.2.2.2.2.2.2.2.2.2.2.2.2.2.2.2.2.2.2.1, trivial⟩
theorem Facts.Main (h : _root_.Facts) : Main.Facts :=
  ⟨h.2.2.2.2.2.2.2.2.2.2.2.2.2.2.2.2.2.2.2.2.2.2.2.2.2.2.2.2.2.2.2.2.2.2.2.2.2.2.2.2.2.2.2.2.2.2.2.2.2.2.2.2.2.2.2.2.2.2.2.2.2.2.2.2.2.2.2.2.2.2.2.2.2.2.2.2.2.2.2.2.2.2.2.2.2.2.2.2.2.2.2.2.2.2.2.2.2.2.2.2.2.2.2.2.2.2.2.2.2.1, h.2.2.2.2.2.2.2.2.2.2.2.2.2.2.2.2.2.2.2.2.2.2.2.2.2.2.2.2.2.2.2.2.2.2.2.2.2.2.2.2.2.2.2.2.2.2.2.2.2.2.2.2.2.2.2.2.2.2.2.2.2.2.2.2.2.2.2.2.2.2.2.2.2.2.2.2.2.2.2.2.2.2.2.2.2.2.2.2.2.2.2.2.2.2.2.2.2.2.2.2.2.2.2.2.2.2.2.2.2.2.1, trivial⟩
section
open Z Numerics in
theorem main : Facts → Claim (-325.37981) ∧ ¬Claim (-321.05882) := fun h =>
  ⟨le_trans h.Main.1 (lower_ok h.Ker h.Rad h.Tree h.HG h.One h.FO h.FOD h.FB h.FBD h.FA h.FAD h.Mol h.MolD h.Low),
    not_le.2 (upper_ok h.Up h.HU h.Main.2.1)⟩
end
```
